# Free energy of a quantum antiferromagnet on the breathing kagome lattice: bounds proved in Lean

## Problem

Each cell x of an L by L torus has three spins 1/2 (S = Pauli matrices / 2), called A(x), B(x) and C(x). With T(a, b, c) = a·b + b·c + c·a, the Hamiltonian is

H = Σ over x of [ T(A(x), B(x), C(x)) + (7/10) T(A(x), B(x−(1,0)), C(x−(0,1))) ].

The partition function at inverse temperature 3/2 is Z(L) = trace of exp(−(3/2) H). The number is the limit of log Z(L) / L², with the natural logarithm.

## Result

The exact value is between 2.836342380499625 and 2.836342406056699. The gap is 9.0e-9 of its size.

## The claim in Lean 4

```lean
import Mathlib

namespace Problem

noncomputable section

abbrev Cell (L : ℕ) := ZMod L × ZMod L

abbrev Site (L : ℕ) := Cell L × Fin 3

abbrev Config (L : ℕ) := Site L → Bool

variable (L : ℕ) [NeZero L]

/-- The operator `S(p)·S(q)`, which for `p ≠ q` is half the swap of the two spins, minus 1/4. -/
def exchange (p q : Site L) : Matrix (Config L) (Config L) ℝ :=
  Matrix.of fun s t => (if t = s ∘ Equiv.swap p q then 1 / 2 else 0) - (if t = s then 1 / 4 else 0)

def triangle (a b c : Site L) : Matrix (Config L) (Config L) ℝ :=
  exchange L a b + exchange L b c + exchange L c a

def hamiltonian : Matrix (Config L) (Config L) ℝ :=
  ∑ x : Cell L, (triangle L (x, 0) (x, 1) (x, 2)
    + (7 / 10 : ℝ) • triangle L (x, 0) (x - (1, 0), 1) (x - (0, 1), 2))

def partition : ℝ := (NormedSpace.exp ((-3 / 2 : ℝ) • hamiltonian L)).trace

end

end Problem

noncomputable def value : ℝ :=
  Filter.limsup (fun n : ℕ => Real.log (Problem.partition (n + 1)) / ((n : ℝ) + 1) ^ 2) Filter.atTop

def Lower (b : ℝ) : Prop := b ≤ value

def Upper (b : ℝ) : Prop := value ≤ b
```

## Numerical facts for the lower bound

The proof assumes some finite numerical facts, as the proposition `Facts`, with their definitions in the namespace `Numerics`. They were checked in ball arithmetic by a generated program, which isn't shown.

## Proof for the lower bound

Comments that start with `-->` or `/->` are Lean's own output: what is new in the first goal and its hypotheses before the next tactic, apart from very long entries. In them, … is a subterm that hasn't changed since that goal or hypothesis was last shown.

```lean
section -- K.Loop

/-! Reordering nested sums, and sums written as recursions. -/
theorem pull0 {M α0 : Type*} [AddCommMonoid M] {s0 : Finset α0} {f : α0 → M} :
    ∑ x0 ∈ s0, f x0 = ∑ x0 ∈ s0, f x0 :=
  rfl
theorem pull1 {M α0 α1 : Type*} [AddCommMonoid M] {s0 : Finset α0} {s1 : Finset α1} {f : α0 → α1 → M} :
    ∑ x0 ∈ s0, ∑ x1 ∈ s1, f x0 x1 = ∑ x1 ∈ s1, ∑ x0 ∈ s0, f x0 x1 :=
  (Finset.sum_congr rfl fun _ _ => pull0).trans Finset.sum_comm
theorem pull2 {M α0 α1 α2 : Type*} [AddCommMonoid M] {s0 : Finset α0} {s1 : Finset α1} {s2 : Finset α2} {f : α0 → α1 → α2 → M} :
    ∑ x0 ∈ s0, ∑ x1 ∈ s1, ∑ x2 ∈ s2, f x0 x1 x2 = ∑ x2 ∈ s2, ∑ x0 ∈ s0, ∑ x1 ∈ s1, f x0 x1 x2 :=
  (Finset.sum_congr rfl fun _ _ => pull1).trans Finset.sum_comm
theorem pull3 {M α0 α1 α2 α3 : Type*} [AddCommMonoid M] {s0 : Finset α0} {s1 : Finset α1} {s2 : Finset α2} {s3 : Finset α3} {f : α0 → α1 → α2 → α3 → M} :
    ∑ x0 ∈ s0, ∑ x1 ∈ s1, ∑ x2 ∈ s2, ∑ x3 ∈ s3, f x0 x1 x2 x3 = ∑ x3 ∈ s3, ∑ x0 ∈ s0, ∑ x1 ∈ s1, ∑ x2 ∈ s2, f x0 x1 x2 x3 :=
  (Finset.sum_congr rfl fun _ _ => pull2).trans Finset.sum_comm
theorem pull4 {M α0 α1 α2 α3 α4 : Type*} [AddCommMonoid M] {s0 : Finset α0} {s1 : Finset α1} {s2 : Finset α2} {s3 : Finset α3} {s4 : Finset α4} {f : α0 → α1 → α2 → α3 → α4 → M} :
    ∑ x0 ∈ s0, ∑ x1 ∈ s1, ∑ x2 ∈ s2, ∑ x3 ∈ s3, ∑ x4 ∈ s4, f x0 x1 x2 x3 x4 = ∑ x4 ∈ s4, ∑ x0 ∈ s0, ∑ x1 ∈ s1, ∑ x2 ∈ s2, ∑ x3 ∈ s3, f x0 x1 x2 x3 x4 :=
  (Finset.sum_congr rfl fun _ _ => pull3).trans Finset.sum_comm
theorem pull5 {M α0 α1 α2 α3 α4 α5 : Type*} [AddCommMonoid M] {s0 : Finset α0} {s1 : Finset α1} {s2 : Finset α2} {s3 : Finset α3} {s4 : Finset α4} {s5 : Finset α5} {f : α0 → α1 → α2 → α3 → α4 → α5 → M} :
    ∑ x0 ∈ s0, ∑ x1 ∈ s1, ∑ x2 ∈ s2, ∑ x3 ∈ s3, ∑ x4 ∈ s4, ∑ x5 ∈ s5, f x0 x1 x2 x3 x4 x5 = ∑ x5 ∈ s5, ∑ x0 ∈ s0, ∑ x1 ∈ s1, ∑ x2 ∈ s2, ∑ x3 ∈ s3, ∑ x4 ∈ s4, f x0 x1 x2 x3 x4 x5 :=
  (Finset.sum_congr rfl fun _ _ => pull4).trans Finset.sum_comm
theorem pull6 {M α0 α1 α2 α3 α4 α5 α6 : Type*} [AddCommMonoid M] {s0 : Finset α0} {s1 : Finset α1} {s2 : Finset α2} {s3 : Finset α3} {s4 : Finset α4} {s5 : Finset α5} {s6 : Finset α6} {f : α0 → α1 → α2 → α3 → α4 → α5 → α6 → M} :
    ∑ x0 ∈ s0, ∑ x1 ∈ s1, ∑ x2 ∈ s2, ∑ x3 ∈ s3, ∑ x4 ∈ s4, ∑ x5 ∈ s5, ∑ x6 ∈ s6, f x0 x1 x2 x3 x4 x5 x6 = ∑ x6 ∈ s6, ∑ x0 ∈ s0, ∑ x1 ∈ s1, ∑ x2 ∈ s2, ∑ x3 ∈ s3, ∑ x4 ∈ s4, ∑ x5 ∈ s5, f x0 x1 x2 x3 x4 x5 x6 :=
  (Finset.sum_congr rfl fun _ _ => pull5).trans Finset.sum_comm
theorem pull7 {M α0 α1 α2 α3 α4 α5 α6 α7 : Type*} [AddCommMonoid M] {s0 : Finset α0} {s1 : Finset α1} {s2 : Finset α2} {s3 : Finset α3} {s4 : Finset α4} {s5 : Finset α5} {s6 : Finset α6} {s7 : Finset α7} {f : α0 → α1 → α2 → α3 → α4 → α5 → α6 → α7 → M} :
    ∑ x0 ∈ s0, ∑ x1 ∈ s1, ∑ x2 ∈ s2, ∑ x3 ∈ s3, ∑ x4 ∈ s4, ∑ x5 ∈ s5, ∑ x6 ∈ s6, ∑ x7 ∈ s7, f x0 x1 x2 x3 x4 x5 x6 x7 = ∑ x7 ∈ s7, ∑ x0 ∈ s0, ∑ x1 ∈ s1, ∑ x2 ∈ s2, ∑ x3 ∈ s3, ∑ x4 ∈ s4, ∑ x5 ∈ s5, ∑ x6 ∈ s6, f x0 x1 x2 x3 x4 x5 x6 x7 :=
  (Finset.sum_congr rfl fun _ _ => pull6).trans Finset.sum_comm
theorem pull8 {M α0 α1 α2 α3 α4 α5 α6 α7 α8 : Type*} [AddCommMonoid M] {s0 : Finset α0} {s1 : Finset α1} {s2 : Finset α2} {s3 : Finset α3} {s4 : Finset α4} {s5 : Finset α5} {s6 : Finset α6} {s7 : Finset α7} {s8 : Finset α8} {f : α0 → α1 → α2 → α3 → α4 → α5 → α6 → α7 → α8 → M} :
    ∑ x0 ∈ s0, ∑ x1 ∈ s1, ∑ x2 ∈ s2, ∑ x3 ∈ s3, ∑ x4 ∈ s4, ∑ x5 ∈ s5, ∑ x6 ∈ s6, ∑ x7 ∈ s7, ∑ x8 ∈ s8, f x0 x1 x2 x3 x4 x5 x6 x7 x8 = ∑ x8 ∈ s8, ∑ x0 ∈ s0, ∑ x1 ∈ s1, ∑ x2 ∈ s2, ∑ x3 ∈ s3, ∑ x4 ∈ s4, ∑ x5 ∈ s5, ∑ x6 ∈ s6, ∑ x7 ∈ s7, f x0 x1 x2 x3 x4 x5 x6 x7 x8 :=
  (Finset.sum_congr rfl fun _ _ => pull7).trans Finset.sum_comm
theorem pull9 {M α0 α1 α2 α3 α4 α5 α6 α7 α8 α9 : Type*} [AddCommMonoid M] {s0 : Finset α0} {s1 : Finset α1} {s2 : Finset α2} {s3 : Finset α3} {s4 : Finset α4} {s5 : Finset α5} {s6 : Finset α6} {s7 : Finset α7} {s8 : Finset α8} {s9 : Finset α9} {f : α0 → α1 → α2 → α3 → α4 → α5 → α6 → α7 → α8 → α9 → M} :
    ∑ x0 ∈ s0, ∑ x1 ∈ s1, ∑ x2 ∈ s2, ∑ x3 ∈ s3, ∑ x4 ∈ s4, ∑ x5 ∈ s5, ∑ x6 ∈ s6, ∑ x7 ∈ s7, ∑ x8 ∈ s8, ∑ x9 ∈ s9, f x0 x1 x2 x3 x4 x5 x6 x7 x8 x9 = ∑ x9 ∈ s9, ∑ x0 ∈ s0, ∑ x1 ∈ s1, ∑ x2 ∈ s2, ∑ x3 ∈ s3, ∑ x4 ∈ s4, ∑ x5 ∈ s5, ∑ x6 ∈ s6, ∑ x7 ∈ s7, ∑ x8 ∈ s8, f x0 x1 x2 x3 x4 x5 x6 x7 x8 x9 :=
  (Finset.sum_congr rfl fun _ _ => pull8).trans Finset.sum_comm
theorem pull10 {M α0 α1 α2 α3 α4 α5 α6 α7 α8 α9 α10 : Type*} [AddCommMonoid M] {s0 : Finset α0} {s1 : Finset α1} {s2 : Finset α2} {s3 : Finset α3} {s4 : Finset α4} {s5 : Finset α5} {s6 : Finset α6} {s7 : Finset α7} {s8 : Finset α8} {s9 : Finset α9} {s10 : Finset α10} {f : α0 → α1 → α2 → α3 → α4 → α5 → α6 → α7 → α8 → α9 → α10 → M} :
    ∑ x0 ∈ s0, ∑ x1 ∈ s1, ∑ x2 ∈ s2, ∑ x3 ∈ s3, ∑ x4 ∈ s4, ∑ x5 ∈ s5, ∑ x6 ∈ s6, ∑ x7 ∈ s7, ∑ x8 ∈ s8, ∑ x9 ∈ s9, ∑ x10 ∈ s10, f x0 x1 x2 x3 x4 x5 x6 x7 x8 x9 x10 = ∑ x10 ∈ s10, ∑ x0 ∈ s0, ∑ x1 ∈ s1, ∑ x2 ∈ s2, ∑ x3 ∈ s3, ∑ x4 ∈ s4, ∑ x5 ∈ s5, ∑ x6 ∈ s6, ∑ x7 ∈ s7, ∑ x8 ∈ s8, ∑ x9 ∈ s9, f x0 x1 x2 x3 x4 x5 x6 x7 x8 x9 x10 :=
  (Finset.sum_congr rfl fun _ _ => pull9).trans Finset.sum_comm
open Lean in
/-- `sperm abc cab` matches nested sums whose variables come in these two orders. -/
macro "sperm " a:ident b:ident : tactic => do
  let mut l := a.getId.toString.toList
  let mut t ← `(tactic| skip)
  for c in b.getId.toString.toList do
    let p := mkIdent (.mkSimple s!"pull{l.idxOf c}")
    let x := mkIdent (.mkSimple s!"{c}")
    let h := mkIdent (.mkSimple s!"h{c}")
    t ← `(tactic| ($t; refine Eq.trans $p (Finset.sum_congr rfl fun $x $h => ?_)))
    l := l.erase c
  return t
open Lean in
macro "scongr " l:(colGt ident)* : tactic => do
  let mut t ← `(tactic| skip)
  for x in l do
    let h := mkIdent (.mkSimple s!"h{x.getId}")
    t ← `(tactic| ($t; (refine Finset.sum_congr rfl fun $x $h => ?_); try simp only [Finset.mem_range] at $h:ident))
  return t
theorem loop0 {M : Type} [AddCommMonoid M] {f t : ℕ → M} 
    (h : ∀ n, f n = if n = 0 then 0 else if n = 1 then t (n - 1) else f (n - 1) + t (n - 1)) (n : ℕ) :
    f n = ∑ i ∈ Finset.range n, t i := by
  induction n with
  --> ⊢ f 0 = ∑ i ∈ Finset.range 0, t i
  | zero => simpa using h 0
  --> ih : f n = ∑ i ∈ Finset.range n, t i  ⊢ f (n + 1) = ∑ i ∈ Finset.range (n + 1), t i
  | succ n ih => rw [h, Finset.sum_range_succ, if_neg n.succ_ne_zero]; simp only [Nat.add_sub_cancel, ih]; clear h; /-> ⊢ (if n + 1 = 1 then t n else ∑ i ∈ Finset.range n, t i + t n) = ∑ i ∈ Finset.range n, t i + t n -/ split_ifs <;> simp_all
theorem loop1 {M : Type} [AddCommMonoid M] {f t : ℕ → M} {c : ℕ → Prop} {_ : DecidablePred c} 
    (h : ∀ n, f n = if n = 0 then 0 else if c (n - 1) then f (n - 1) + t (n - 1) else f (n - 1)) (n : ℕ) :
    f n = ∑ i ∈ Finset.range n, if c i then t i else 0 := by
  induction n with
  --> ⊢ f 0 = ∑ i ∈ Finset.range 0, if c i then t i else 0
  | zero => simpa using h 0
  --> ih : f n = ∑ i ∈ Finset.range n, if c i then t i else 0
  --> ⊢ f (n + 1) = ∑ i ∈ Finset.range (n + 1), if c i then t i else 0
  | succ n ih => rw [h, Finset.sum_range_succ, if_neg n.succ_ne_zero]; simp only [Nat.add_sub_cancel, ih]; clear h; /-> ⊢ (if c n then (∑ i ∈ Finset.range n, if c i then t i else 0) + t n else ∑ i ∈ Finset.range n, if c i then t i else 0) = (∑ i ∈ Finset.range n, if c i then t i else 0) + if c n then t n else 0 -/ split_ifs <;> simp_all
theorem loop2 {M : Type} [AddCommMonoid M] {f t : ℕ → M} {c : ℕ → Prop} {_ : DecidablePred c} 
    (h : ∀ n, f n = if n = 0 then 0 else if c (n - 1) then f (n - 1) else f (n - 1) + t (n - 1)) (n : ℕ) :
    f n = ∑ i ∈ Finset.range n, if c i then 0 else t i := …  -- left out, as it's much like another proof
theorem sum_if {α M : Type*} [AddCommMonoid M] (p : Prop) {d : α → Decidable p} [Decidable p] (s : Finset α) (f : α → M) :
    ∑ a ∈ s, @ite _ p (d a) (f a) 0 = if p then ∑ a ∈ s, f a else 0 := by by_cases h : p <;> simp [h]

end

section -- K.Lin

/-! Euclidean, operator and Schatten norms of real matrices. -/
noncomputable section
namespace K
open Finset Matrix
variable {α β γ δ : Type} [Fintype α] [Fintype β] [Fintype γ] [Fintype δ]
abbrev Mat (α β : Type) := Matrix α β ℝ

theorem le_of_sq {a b : ℝ} (hb : 0 ≤ b) (h : a ^ 2 ≤ b ^ 2) : a ≤ b := (abs_le_of_sq_le_sq' h hb).2
theorem mul_le {a b c d : ℝ} (h : a ≤ c) (k : b ≤ d) (ha : 0 ≤ a := by simp [mul_nonneg])
    (hb : 0 ≤ b := by simp [mul_nonneg]) : a * b ≤ c * d := mul_le_mul h k hb (ha.trans h)
theorem mul_le_l {a b d : ℝ} (k : b ≤ d) (ha : 0 ≤ a := by simp [mul_nonneg]) : a * b ≤ a * d :=
  mul_le_mul_of_nonneg_left k ha
theorem mul_le_r {a b d : ℝ} (k : b ≤ d) (ha : 0 ≤ a := by simp [mul_nonneg]) : b * a ≤ d * a :=
  mul_le_mul_of_nonneg_right k ha

def en (x : α → ℝ) : ℝ := ‖(WithLp.toLp 2 x : EuclideanSpace ℝ α)‖
@[simp] theorem en_nonneg (x : α → ℝ) : 0 ≤ en x := norm_nonneg _
@[simp] theorem en_zero : en (0 : α → ℝ) = 0 := by simp [en]
theorem en_sq (x : α → ℝ) : en x ^ 2 = ∑ i, x i ^ 2 := by simp [en, EuclideanSpace.norm_sq_eq]
theorem en_dot (x : α → ℝ) : en x ^ 2 = x ⬝ᵥ x := by rw [en_sq]; simp [dotProduct, sq]
theorem en_eq (x : α → ℝ) : en x = √(∑ i, x i ^ 2) := by simp [← en_sq]
theorem en_add (x y : α → ℝ) : en (x + y) ≤ en x + en y := by simp [en, norm_add_le]
theorem en_smul (c : ℝ) (x : α → ℝ) : en (c • x) = |c| * en x := by simp [en, norm_smul]
theorem en_sum {ι : Type} (s : Finset ι) (x : ι → α → ℝ) : en (∑ i ∈ s, x i) ≤ ∑ i ∈ s, en (x i) :=
  le_sum_of_subadditive _ en_zero.le en_add _ _
theorem en_comp (x : α → ℝ) {f : β → α} (h : f.Injective) : en (fun b => x (f b)) ≤ en x := le_of_sq (by simp) (by
  --> ⊢ (en fun b => x (f b)) ^ 2 ≤ en x ^ 2
  simpa [en_sq] using sum_le_univ_sum_of_nonneg (s := univ.map ⟨f, h⟩) fun a => sq_nonneg (x a))
theorem abs_dot (x y : α → ℝ) : |x ⬝ᵥ y| ≤ en x * en y :=
  le_of_sq (by simp [mul_nonneg]) (by rw [sq_abs, mul_pow, en_sq, en_sq]; exact sum_mul_sq_le_sq_mul_sq _ _ _)
theorem dot_le (x y : α → ℝ) : x ⬝ᵥ y ≤ en x * en y := (le_abs_self _).trans (abs_dot x y)
theorem dot_T (M : Mat α β) (x : α → ℝ) (y : β → ℝ) : x ⬝ᵥ M *ᵥ y = (Mᵀ *ᵥ x) ⬝ᵥ y := by
  rw [dotProduct_mulVec, mulVec_transpose]
theorem en_mulVec_sq (M : Mat α β) (x : β → ℝ) : en (M *ᵥ x) ^ 2 = x ⬝ᵥ (Mᵀ * M) *ᵥ x := by
  rw [← mulVec_mulVec, dot_T, en_dot]; /-> ⊢ M *ᵥ x ⬝ᵥ M *ᵥ x = Mᵀᵀ *ᵥ x ⬝ᵥ M *ᵥ x -/ rfl

section
open scoped Matrix.Norms.L2Operator Classical
def op (M : Mat α β) : ℝ := ‖M‖
@[simp] theorem op_nonneg (M : Mat α β) : 0 ≤ op M := norm_nonneg _
theorem op_add (M N : Mat α β) : op (M + N) ≤ op M + op N := norm_add_le _ _
theorem op_smul (c : ℝ) (M : Mat α β) : op (c • M) = |c| * op M := norm_smul _ _
@[simp] theorem op_T (M : Mat α β) : op Mᵀ = op M := l2_opNorm_conjTranspose M
theorem op_mul (M : Mat α β) (N : Mat β γ) : op (M * N) ≤ op M * op N := l2_opNorm_mul _ _
theorem op_sq (M : Mat α β) : op M ^ 2 = op (Mᵀ * M) := (sq _).trans (l2_opNorm_conjTranspose_mul_self M).symm
theorem en_mulVec (M : Mat α β) (x : β → ℝ) : en (M *ᵥ x) ≤ op M * en x := l2_opNorm_mulVec M (WithLp.toLp 2 x)
theorem op_le {M : Mat α β} {c : ℝ} (hc : 0 ≤ c) (h : ∀ x, en (M *ᵥ x) ≤ c * en x) : op M ≤ c := by
  rw [op, l2_opNorm_def]; /-> ⊢ ‖(toEuclideanLin ≪≫ₗ LinearMap.toContinuousLinearMap) M‖ ≤ c -/ exact ContinuousLinearMap.opNorm_le_bound _ hc fun x => h x.ofLp
end
theorem op_le_sq {M : Mat α β} {c : ℝ} (hc : 0 ≤ c) (h : ∀ x, en (M *ᵥ x) ^ 2 ≤ c ^ 2 * en x ^ 2) : op M ≤ c :=
  op_le hc fun x => le_of_sq (by simp [mul_nonneg, hc]) (by rw [mul_pow]; /-> ⊢ en (M *ᵥ x) ^ 2 ≤ c ^ 2 * en x ^ 2 -/ exact h x)
theorem op_le_sqrt {M : Mat α β} {c : ℝ} (h : ∀ x, en (M *ᵥ x) ^ 2 ≤ c * en x ^ 2) : op M ≤ √c :=
  op_le_sq (by simp) fun x => (h x).trans (mul_le_r (by simp [Real.sq_sqrt']))
theorem en_mulVec2 (M : Mat α β) (x : β → ℝ) : en (M *ᵥ x) ^ 2 ≤ op M ^ 2 * en x ^ 2 := by
  rw [← mul_pow]; /-> ⊢ en (M *ᵥ x) ^ 2 ≤ (op M * en x) ^ 2 -/ exact pow_le_pow_left₀ (by simp) (en_mulVec M x) 2
theorem quad_le (M : Mat α α) (x : α → ℝ) : x ⬝ᵥ M *ᵥ x ≤ op M * en x ^ 2 :=
  (dot_le _ _).trans ((mul_le_l (en_mulVec M x)).trans_eq (by ring))
theorem op_diag [DecidableEq α] {d : α → ℝ} {c : ℝ} (hc : 0 ≤ c) (h : ∀ i, |d i| ≤ c) : op (diagonal d) ≤ c :=
  op_le_sq hc fun x => by
    --> ⊢ en (diagonal d *ᵥ x) ^ 2 ≤ c ^ 2 * en x ^ 2
    simp only [en_sq, mul_sum, mulVec_diagonal, mul_pow]
    --> ⊢ ∑ x_1, d x_1 ^ 2 * x x_1 ^ 2 ≤ ∑ i, c ^ 2 * x i ^ 2
    exact sum_le_sum fun i _ => mul_le_r (sq_le_sq.2 ((h i).trans (le_abs_self _))) (sq_nonneg _)
theorem op_one [DecidableEq α] : op (1 : Mat α α) ≤ 1 := op_le zero_le_one (by simp)
theorem op_iso [DecidableEq β] {E : Mat α β} (h : Eᵀ * E = 1) : op E ≤ 1 :=
  le_of_sq zero_le_one (by rw [op_sq, h]; /-> ⊢ op 1 ≤ 1 ^ 2 -/ simpa using op_one)
theorem op_proj {P : Mat α α} (h : Pᵀ * P = P) : op P ≤ 1 := by
  have := op_sq P; rw [h] at this; /-> this : op P ^ 2 = op P -/ nlinarith

def hs (M : Mat α β) : ℝ := en fun p : α × β => M p.1 p.2
@[simp] theorem hs_nonneg (M : Mat α β) : 0 ≤ hs M := en_nonneg _
theorem hs_sq (M : Mat α β) : hs M ^ 2 = ∑ i, ∑ k, M i k ^ 2 := by rw [hs, en_sq, Fintype.sum_prod_type]
theorem hs_eq (M : Mat α β) : hs M = √(∑ i, ∑ k, M i k ^ 2) := by simp [← hs_sq]
theorem hs_rows (M : Mat α β) : hs M ^ 2 = ∑ i, en (M i) ^ 2 := by simp only [hs_sq, en_sq]
@[simp] theorem hs_T (M : Mat α β) : hs Mᵀ = hs M := by rw [hs_eq, hs_eq, sum_comm]; /-> ⊢ √(∑ y, ∑ x, Mᵀ x y ^ 2) = √(∑ i, ∑ k, M i k ^ 2) -/ rfl
theorem hs_cols (M : Mat α β) : hs M ^ 2 = ∑ i, en (Mᵀ i) ^ 2 := by rw [← hs_T, hs_rows]
theorem hs_tr (M : Mat α β) : hs M ^ 2 = trace (Mᵀ * M) := by
  rw [hs_sq, sum_comm]; /-> ⊢ ∑ y, ∑ x, M x y ^ 2 = (Mᵀ * M).trace -/ simp [trace, mul_apply, sq]
theorem hs_add (M N : Mat α β) : hs (M + N) ≤ hs M + hs N := en_add _ _
theorem hs_smul (c : ℝ) (M : Mat α β) : hs (c • M) = |c| * hs M := en_smul _ _
theorem hs_mul (M : Mat α β) (N : Mat β γ) : hs (M * N) ≤ op M * hs N :=
  le_of_sq (by simp [mul_nonneg]) (by
    --> ⊢ hs (M * N) ^ 2 ≤ (op M * hs N) ^ 2
    rw [mul_pow, hs_cols, hs_cols, mul_sum]; /-> ⊢ ∑ i, en ((M * N)ᵀ i) ^ 2 ≤ ∑ i, op M ^ 2 * en (Nᵀ i) ^ 2 -/ exact sum_le_sum fun i _ => en_mulVec2 M (Nᵀ i))
theorem hs_mul' (M : Mat α β) (N : Mat β γ) : hs (M * N) ≤ hs M * op N := by
  rw [← hs_T, mul_comm]; /-> ⊢ hs (M * N)ᵀ ≤ op N * hs M -/ simpa using hs_mul Nᵀ Mᵀ
theorem tr_le (M : Mat α β) (N : Mat β α) : trace (M * N) ≤ hs M * hs N := by
  rw [← hs_T N]; refine le_trans (le_of_eq ?_) (dot_le _ _)
  --> ⊢ (M * N).trace = (fun p => M p.1 p.2) ⬝ᵥ fun p => Nᵀ p.1 p.2
  simp [trace, mul_apply, dotProduct, Fintype.sum_prod_type]
theorem op_le_hs (M : Mat α β) : op M ≤ hs M := op_le_sq (by simp) fun x => by
  --> ⊢ en (M *ᵥ x) ^ 2 ≤ hs M ^ 2 * en x ^ 2
  rw [hs_sq, en_sq, en_sq, sum_mul]; /-> ⊢ ∑ i, (M *ᵥ x) i ^ 2 ≤ ∑ i, (∑ k, M i k ^ 2) * ∑ i, x i ^ 2 -/ exact sum_le_sum fun i _ => sum_mul_sq_le_sq_mul_sq _ _ _

def s4 (M : Mat α β) : ℝ := √(hs (Mᵀ * M))
@[simp] theorem s4_nonneg (M : Mat α β) : 0 ≤ s4 M := Real.sqrt_nonneg _
theorem s4_sq (M : Mat α β) : s4 M ^ 2 = hs (Mᵀ * M) := by simp [s4]
theorem hs_cross (M : Mat α β) (N : Mat γ β) : hs (M * Nᵀ) ^ 2 = trace (Mᵀ * M * (Nᵀ * N)) := by
  rw [hs_tr, transpose_mul, Matrix.mul_assoc, trace_mul_comm]; /-> ⊢ (Mᵀ * (M * Nᵀ) * Nᵀᵀ).trace = (Mᵀ * M * (Nᵀ * N)).trace -/ simp [Matrix.mul_assoc]
@[simp] theorem s4_T (M : Mat α β) : s4 Mᵀ = s4 M := by
  rw [s4, s4]; congr 1
  --> ⊢ hs (Mᵀᵀ * Mᵀ) = hs (Mᵀ * M)
  rw [← sq_eq_sq₀ (by simp) (by simp), transpose_transpose, hs_cross, hs_tr]; /-> ⊢ (Mᵀ * M * (Mᵀ * M)).trace = ((Mᵀ * M)ᵀ * (Mᵀ * M)).trace -/ simp
theorem hs_s4 (M : Mat α β) (N : Mat β γ) : hs (M * N) ≤ s4 M * s4 N :=
  le_of_sq (by simp [mul_nonneg]) (by rw [mul_pow, ← s4_T N, s4_sq, s4_sq]; /-> ⊢ hs (M * N) ^ 2 ≤ hs (Mᵀ * M) * hs (Nᵀᵀ * Nᵀ) -/ exact (hs_cross M Nᵀ).trans_le (tr_le _ _))
theorem s4_add (M N : Mat α β) : s4 (M + N) ≤ s4 M + s4 N := le_of_sq (by simp [add_nonneg]) (by
  --> ⊢ s4 (M + N) ^ 2 ≤ (s4 M + s4 N) ^ 2
  rw [s4_sq, transpose_add, Matrix.add_mul, Matrix.mul_add, Matrix.mul_add]
  --> ⊢ hs (Mᵀ * M + Mᵀ * N + (Nᵀ * M + Nᵀ * N)) ≤ (s4 M + s4 N) ^ 2
  grw [hs_add, hs_add, hs_add, hs_s4, hs_s4, hs_s4, hs_s4]; simp only [s4_T]; /-> ⊢ s4 M * s4 M + s4 M * s4 N + (s4 N * s4 M + s4 N * s4 N) ≤ (s4 M + s4 N) ^ 2 -/ linarith)
theorem s4_mul (M : Mat α β) (N : Mat β γ) : s4 (M * N) ≤ s4 M * op N := le_of_sq (by simp [mul_nonneg]) (by
  --> ⊢ s4 (M * N) ^ 2 ≤ (s4 M * op N) ^ 2
  rw [mul_pow, s4_sq, s4_sq, transpose_mul, Matrix.mul_assoc, ← Matrix.mul_assoc Mᵀ]
  --> ⊢ hs (Nᵀ * (Mᵀ * M * N)) ≤ hs (Mᵀ * M) * op N ^ 2
  exact (hs_mul _ _).trans ((mul_le_l (hs_mul' _ _)).trans_eq (by rw [op_T]; /-> ⊢ op N * (hs (Mᵀ * M) * op N) = hs (Mᵀ * M) * op N ^ 2 -/ ring)))

def sn (p : ℕ) (M : Mat α β) : ℝ := if p = 0 then op M else if p = 1 then s4 M else hs M
@[simp] theorem sn_nonneg (p) (M : Mat α β) : 0 ≤ sn p M := by unfold sn; /-> ⊢ 0 ≤ if p = 0 then op M else if p = 1 then s4 M else hs M -/ split_ifs <;> simp
@[simp] theorem sn_T (p) (M : Mat α β) : sn p Mᵀ = sn p M := by simp [sn]
theorem sn_add (p) (M N : Mat α β) : sn p (M + N) ≤ sn p M + sn p N := by
  unfold sn; split_ifs; /-> h✝ : p = 0  ⊢ op (M + N) ≤ op M + op N -/ exacts [op_add _ _, s4_add _ _, hs_add _ _]
theorem sn_smul (p) (c : ℝ) (M : Mat α β) : sn p (c • M) = |c| * sn p M := by
  simp [sn, op_smul, hs_smul, s4, ← mul_assoc, Real.sqrt_mul_self_eq_abs]
@[simp] theorem sn_zero (p) : sn p (0 : Mat α β) = 0 := by simpa using sn_smul p 0 (0 : Mat α β)
@[simp] theorem sn_neg (p) (M : Mat α β) : sn p (-M) = sn p M := by simpa using sn_smul p (-1) M
theorem sn_sub (p) (M N : Mat α β) : sn p (M - N) ≤ sn p M + sn p N := by
  simpa [sub_eq_add_neg] using sn_add p M (-N)
theorem sn_sum (p) {ι : Type} (s : Finset ι) (x : ι → Mat α β) : sn p (∑ i ∈ s, x i) ≤ ∑ i ∈ s, sn p (x i) :=
  le_sum_of_subadditive _ (sn_zero p).le (sn_add p) _ _
theorem sn_mul' (p) (M : Mat α β) (N : Mat β γ) : sn p (M * N) ≤ sn p M * op N := by
  unfold sn; split_ifs; /-> h✝ : p = 0  ⊢ op (M * N) ≤ op M * op N -/ exacts [op_mul _ _, s4_mul _ _, hs_mul' _ _]
theorem sn_mul (p) (M : Mat α β) (N : Mat β γ) : sn p (M * N) ≤ op M * sn p N := by
  rw [← sn_T, transpose_mul, mul_comm]; /-> ⊢ sn p (Nᵀ * Mᵀ) ≤ sn p N * op M -/ simpa using sn_mul' p Nᵀ Mᵀ
theorem sn_contr (p) {M : Mat α β} (h : op M ≤ 1) (N : Mat β γ) : sn p (M * N) ≤ sn p N :=
  (sn_mul p M N).trans (mul_le_of_le_one_left (by simp) h)
theorem sn_contr' (p) (M : Mat α β) {N : Mat β γ} (h : op N ≤ 1) : sn p (M * N) ≤ sn p M :=
  (sn_mul' p M N).trans (mul_le_of_le_one_right (by simp) h)
theorem sn_le_hs (p) (M : Mat α β) : sn p M ≤ hs M := by
  unfold sn; split_ifs
  --> h✝ : p = 0  ⊢ op M ≤ hs M
  exacts [op_le_hs _, le_of_sq (by simp) (by rw [s4_sq, sq]; exact (hs_mul' _ _).trans (mul_le (by simp) (op_le_hs _))), le_rfl]
theorem sn_pyth (p) {M : Mat α β} {A : Mat γ β} {B : Mat δ β} (h : Mᵀ * M = Aᵀ * A + Bᵀ * B) :
    sn p M ^ 2 ≤ sn p A ^ 2 + sn p B ^ 2 := by
  unfold sn; /-> ⊢ (if p = 0 then op M else if p = 1 then s4 M else hs M) ^ 2 ≤ (if p = 0 then op A else if p = 1 then s4 A else hs A) ^ 2 + (if p = 0 then op B else if p = 1 then s4 B else hs B) ^ 2 -/ split_ifs <;> simp only [op_sq, s4_sq, hs_tr, h, op_add, hs_add, trace_add, le_rfl]
theorem sn_congr (p) {M : Mat α β} {A : Mat γ β} (h : Mᵀ * M = Aᵀ * A) : sn p M = sn p A := by
  rw [← sq_eq_sq₀ (by simp) (by simp)]; unfold sn; /-> ⊢ (if p = 0 then op M else if p = 1 then s4 M else hs M) ^ 2 = (if p = 0 then op A else if p = 1 then s4 A else hs A) ^ 2 -/ split_ifs <;> simp only [op_sq, s4_sq, hs_tr, h]
theorem sn_congr' (p) {M : Mat α β} {A : Mat α γ} (h : M * Mᵀ = A * Aᵀ) : sn p M = sn p A := by
  simpa using sn_congr p (M := Mᵀ) (A := Aᵀ) h

theorem eig [DecidableEq α] {A : Mat α α} (h : Aᵀ = A) :
    ∃ (V : Mat α α) (d : α → ℝ), Vᵀ * V = 1 ∧ V * Vᵀ = 1 ∧ A = V * diagonal d * Vᵀ := by
  have H : A.IsHermitian := h
  exact ⟨H.eigenvectorUnitary, H.eigenvalues, H.eigenvectorUnitary.2.1, H.eigenvectorUnitary.2.2, H.spectral_theorem⟩

/-- `t` bounds the real eigenvalues. -/
def Sp (M : Mat α α) (t : ℝ) : Prop := 0 ≤ t ∧ ∀ (l : ℝ) x, x ≠ 0 → M *ᵥ x = l • x → |l| ≤ t
theorem Sp.mono {M : Mat α α} {t u} (h : Sp M t) (k : t ≤ u) : Sp M u :=
  ⟨h.1.trans k, fun l x a b => (h.2 l x a b).trans k⟩
theorem sp_op (M : Mat α α) : Sp M (op M) := ⟨by simp, fun l x h e => by
  --> ⊢ |l| ≤ op M
  have := en_mulVec M x
  --> this : en (M *ᵥ x) ≤ op M * en x
  rw [e, en_smul] at this
  --> this : |l| * en x ≤ op M * en x
  exact le_of_mul_le_mul_right this (by simpa [en] using h)⟩
theorem Sp.comm {A : Mat α β} {B : Mat β α} {t} (h : Sp (A * B) t) : Sp (B * A) t := ⟨h.1, fun l x hx e => by
  --> ⊢ |l| ≤ t
  by_cases hl : l = 0
  --> hl : l = 0
  · simpa [hl] using h.1
  --> hl : ¬l = 0
  refine h.2 l (A *ᵥ x) (fun z => ?_) (by rw [← mulVec_smul, ← e]; /-> ⊢ (A * B) *ᵥ A *ᵥ x = A *ᵥ (B * A) *ᵥ x -/ simp [Matrix.mul_assoc])
  --> z : A *ᵥ x = 0  ⊢ False
  rw [← mulVec_mulVec, z, eq_comm] at e; /-> e : l • x = B *ᵥ 0 -/ simp_all⟩
theorem Sp.sqrt {M : Mat α α} {t} (h : Sp (M * M) t) : Sp M √t := ⟨by simp, fun l x hx e =>
  Real.abs_le_sqrt ((le_abs_self _).trans (h.2 _ x hx (by simp [← mulVec_mulVec, e, mulVec_smul, smul_smul, sq])))⟩
theorem Sp.op_le {M : Mat α α} {t} (h : Sp M t) (s : Mᵀ = M) : op M ≤ t := by
  classical
  obtain ⟨V, d, h1, h2, e⟩ := eig s
  --> V : Mat α α;  d : α → ℝ;  h1 : Vᵀ * V = 1;  h2 : V * Vᵀ = 1;  e : M = V * diagonal d * Vᵀ
  have k : M * V = V * diagonal d := by simp [e, Matrix.mul_assoc, h1]
  rw [e]
  --> ⊢ op (V * diagonal d * Vᵀ) ≤ t
  refine (sn_contr' 0 _ (op_iso h2)).trans ((sn_contr 0 (op_iso h1) _).trans (op_diag h.1 fun i => h.2 _ (Vᵀ i) (fun z => ?_) ?_))
  --> i : α;  z : Vᵀ i = 0  ⊢ False
  · simpa [mul_apply, -transpose_apply, z] using congr($h1 i i)
  --> i : α  ⊢ M *ᵥ Vᵀ i = d i • Vᵀ i
  · ext j; /-> j : α  ⊢ (M *ᵥ Vᵀ i) j = (d i • Vᵀ i) j -/ exact congr($k j i).trans (by simp [mul_comm])
theorem Sp.op_sq {M : Mat α β} {t} (h : Sp (Mᵀ * M) t) : op M ^ 2 ≤ t := (K.op_sq M).trans_le (h.op_le (by simp))

theorem tr_pow_comm [DecidableEq α] [DecidableEq β] (A : Mat α β) (B : Mat β α) (k : ℕ) :
    trace ((A * B) ^ (k + 1)) = trace ((B * A) ^ (k + 1)) := by
  have : (A * B) ^ k * A = A * (B * A) ^ k := by
    induction k with
    --> ⊢ (A * B) ^ 0 * A = A * (B * A) ^ 0
    | zero => simp
    --> ih : (A * B) ^ k * A = A * (B * A) ^ k  ⊢ (A * B) ^ (k + 1) * A = A * (B * A) ^ (k + 1)
    | succ k ih => simp only [pow_succ', Matrix.mul_assoc, ih]
  rw [pow_succ, ← Matrix.mul_assoc, this, trace_mul_cycle, pow_succ']
theorem pinch [DecidableEq α] (A : Mat β α) (B : Mat γ α) {k} (h : k < 3) :
    trace ((Aᵀ * A) ^ (k + 1)) + trace ((Bᵀ * B) ^ (k + 1)) ≤ trace ((Aᵀ * A + Bᵀ * B) ^ (k + 1)) := by
  have h1 := (sq_nonneg _).trans_eq (hs_cross A B)
  --> h1 : 0 ≤ (Aᵀ * A * (Bᵀ * B)).trace
  have h2 := (sq_nonneg _).trans_eq (hs_cross (Aᵀ * A) B)
  --> h2 : 0 ≤ ((Aᵀ * A)ᵀ * (Aᵀ * A) * (Bᵀ * B)).trace
  have h3 := (sq_nonneg _).trans_eq (hs_cross (Bᵀ * B) A)
  --> h3 : 0 ≤ ((Bᵀ * B)ᵀ * (Bᵀ * B) * (Aᵀ * A)).trace
  simp only [transpose_mul, transpose_transpose] at h2 h3
  --> h2 : 0 ≤ (Aᵀ * A * (Aᵀ * A) * (Bᵀ * B)).trace;  h3 : 0 ≤ (Bᵀ * B * (Bᵀ * B) * (Aᵀ * A)).trace
  generalize Aᵀ * A = X at *; generalize Bᵀ * B = Y at *
  --> X Y : Matrix α α ℝ;  h1 : 0 ≤ (X * Y).trace;  h2 : 0 ≤ (X * X * Y).trace;  h3 : 0 ≤ (Y * Y * X).trace
  --> ⊢ (X ^ (k + 1)).trace + (Y ^ (k + 1)).trace ≤ ((X + Y) ^ (k + 1)).trace
  interval_cases k <;> simp only [pow_succ, pow_zero, one_mul, mul_add, add_mul, trace_add] <;>
    linarith [trace_mul_comm X Y, trace_mul_cycle X X Y, trace_mul_cycle X Y X, trace_mul_cycle Y Y X, trace_mul_cycle Y X Y]
theorem op_six [DecidableEq β] (A : Mat α β) : op A ^ 6 ≤ trace ((Aᵀ * A) ^ 3) := by
  have h : hs (A * (Aᵀ * A)) ^ 2 = trace ((Aᵀ * A) ^ 3) := by rw [hs_tr]; /-> ⊢ ((A * (Aᵀ * A))ᵀ * (A * (Aᵀ * A))).trace = ((Aᵀ * A) ^ 3).trace -/ simp [pow_succ, Matrix.mul_assoc]
  have k : (op A ^ 2) ^ 2 ≤ op A * hs (A * (Aᵀ * A)) := by
    rw [op_sq, op_sq, transpose_mul, Matrix.mul_assoc]; /-> ⊢ op (Aᵀ * (Aᵀᵀ * (Aᵀ * A))) ≤ op A * hs (A * (Aᵀ * A)) -/ exact (op_mul _ _).trans (mul_le (by simp) (op_le_hs _))
  rw [← h, pow_mul _ 3 2]
  --> ⊢ (op A ^ 3) ^ 2 ≤ hs (A * (Aᵀ * A)) ^ 2
  refine pow_le_pow_left₀ (by simp) ?_ 2
  --> ⊢ op A ^ 3 ≤ hs (A * (Aᵀ * A))
  rcases (op_nonneg A).eq_or_lt with z | z
  --> z : 0 = op A
  · simp [← z]
  --> z : 0 < op A
  · exact le_of_mul_le_mul_left (by linarith) z

/-- Balanced factorisation. -/
theorem balanced [DecidableEq α] (M : Mat α α) : ∃ R S X Y : Mat α α, R * Sᵀ = M ∧ R = M * X ∧ S = Mᵀ * Y ∧
    R * Rᵀ * (R * Rᵀ) = M * Mᵀ ∧ S * Sᵀ * (S * Sᵀ) = Mᵀ * M := by
  obtain ⟨V, d, h1, h2, e⟩ := eig (A := Mᵀ * M) (by simp)
  --> V : Mat α α;  d : α → ℝ;  h1 : Vᵀ * V = 1;  h2 : V * Vᵀ = 1;  e : Mᵀ * M = V * diagonal d * Vᵀ
  have h1' (X : Mat α α) : Vᵀ * (V * X) = X := by simp [← mul_assoc, h1]
  obtain ⟨W, rfl⟩ : ∃ W, M = W * Vᵀ := ⟨M * V, by simp [mul_assoc, h2]⟩
  --> ⊢ ∃ R S X Y, R * Sᵀ = W * Vᵀ ∧ R = W * Vᵀ * X ∧ S = (W * Vᵀ)ᵀ * Y ∧ R * Rᵀ * (R * Rᵀ) = W * Vᵀ * (W * Vᵀ)ᵀ ∧ S * Sᵀ * (S * Sᵀ) = (W * Vᵀ)ᵀ * (W * Vᵀ)
  have k : Wᵀ * W = diagonal d := by simpa [mul_assoc, h1, h1'] using congr(Vᵀ * $e * V)
  have k' (X : Mat α α) : Wᵀ * (W * X) = diagonal d * X := by simp [← mul_assoc, k]
  obtain ⟨r, hr⟩ : ∃ r : α → ℝ, ∀ i, r i ^ 2 = en (Wᵀ i) := ⟨fun i => √(en (Wᵀ i)), by simp⟩
  have hd (i) : d i = (r i ^ 2) ^ 2 := by rw [hr, en_dot]; /-> ⊢ d i = Wᵀ i ⬝ᵥ Wᵀ i -/ exact (congr($k i i).trans (by simp)).symm
  have dd (a b : α → ℝ) (X : Mat α α) : diagonal a * (diagonal b * X) = diagonal (a * b) * X := by
    simp [← mul_assoc]; /-> ⊢ (diagonal fun i => a i * b i) * X = diagonal (a * b) * X -/ rfl
  have hw (a : α → ℝ) (h : ∀ i, r i ≠ 0 → a i = 1) (X : Mat α α) : W * (diagonal a * X) = W * X := by
    rw [← mul_assoc]; congr 1; ext j i; by_cases z : r i = 0
    --> j i : α;  z : r i = 0  ⊢ (W * diagonal a) j i = W j i
    · have : Wᵀ i = 0 := by simpa [z, en] using (hr i).symm
      simp [show W j i = 0 from congr($this j)]
    --> j i : α;  z : ¬r i = 0  ⊢ (W * diagonal a) j i = W j i
    · simp [h i z]
  refine ⟨W * diagonal r⁻¹, V * diagonal r, V * diagonal r⁻¹, W * diagonal (r⁻¹ ^ 3), ?_, ?_, ?_, ?_, ?_⟩ <;>
    simp only [transpose_mul, transpose_transpose, diagonal_transpose, mul_assoc, h1', k', dd, diagonal_mul_diagonal]
  --> ⊢ W * (diagonal (r⁻¹ * r) * Vᵀ) = W * Vᵀ
  · exact hw _ (fun i z => by simp [z]) _
  --> ⊢ V * diagonal r = V * diagonal fun i => d i * (r⁻¹ ^ 3) i
  · congr 2; ext i; simp [hd]; /-> i : α  ⊢ r i = (r i ^ 2) ^ 2 * (r i ^ 3)⁻¹ -/ grind
  --> ⊢ W * (diagonal (r⁻¹ * (r⁻¹ * (d * (r⁻¹ * r⁻¹)))) * Wᵀ) = W * Wᵀ
  · exact hw _ (fun i z => by simp [hd]; field_simp) _
  --> ⊢ V * (diagonal (r * (r * (r * r))) * Vᵀ) = V * (diagonal d * Vᵀ)
  · congr 3; ext i; simp [hd]; /-> i : α  ⊢ r i * (r i * (r i * r i)) = (r i ^ 2) ^ 2 -/ ring

theorem sym_op (Y : Mat α β) {R : Mat α γ} {N : Mat α δ} (h : R * Rᵀ * (R * Rᵀ) = N * Nᵀ) (p) :
    sn p (Yᵀ * (R * Rᵀ)) = sn p (Yᵀ * N) :=
  sn_congr' p (by simpa [Matrix.mul_assoc] using congr(Yᵀ * $h * Y))
theorem interp_op {M : Mat α α} (s : Mᵀ = M) {R : Mat α γ} {N : Mat α δ} (h : R * Rᵀ * (R * Rᵀ) = N * Nᵀ) :
    op (Rᵀ * (M * R)) ≤ op (M * N) := by
  refine (Sp.comm ((sp_op _).mono ?_)).op_le (by simp [s, Matrix.mul_assoc])
  --> ⊢ op (M * R * Rᵀ) ≤ op (M * N)
  rw [Matrix.mul_assoc, ← s]; /-> ⊢ op (Mᵀ * (R * Rᵀ)) ≤ op (Mᵀ * N) -/ exact (sym_op M h 0).le
theorem interp_hs {M : Mat α α} (s : Mᵀ = M) {R : Mat α γ} {N : Mat α δ} (h : R * Rᵀ * (R * Rᵀ) = N * Nᵀ) :
    hs (Rᵀ * (M * R)) ^ 2 ≤ hs (M * N) ^ 2 := by
  have : hs _ = hs _ := sym_op M h 2
  --> this : hs (Mᵀ * (R * Rᵀ)) = hs (Mᵀ * N)
  rw [s] at this
  --> this : hs (M * (R * Rᵀ)) = hs (M * N)
  rw [hs_tr, ← this, sq]; refine le_trans (le_of_eq ?_) (tr_le _ _)
  --> ⊢ ((Rᵀ * (M * R))ᵀ * (Rᵀ * (M * R))).trace = (M * (R * Rᵀ) * (M * (R * Rᵀ))).trace
  simp only [transpose_mul, Matrix.mul_assoc]; rw [trace_mul_comm]; /-> ⊢ (Mᵀ * (Rᵀᵀ * (Rᵀ * (M * R))) * Rᵀ).trace = (M * (R * (Rᵀ * (M * (R * Rᵀ))))).trace -/ simp [s, Matrix.mul_assoc]

open Kronecker in
theorem op_kron (A : Mat α β) (B : Mat γ δ) : op (A ⊗ₖ B) ≤ op A * op B := op_le (by simp [mul_nonneg]) fun x => by
  --> ⊢ en (kroneckerMap (fun x1 x2 => x1 * x2) A B *ᵥ x) ≤ op A * op B * en x
  have : en ((A ⊗ₖ B) *ᵥ x) = hs (A * (of (fun b d => x (b, d)) * Bᵀ)) := by
    unfold hs; congr 1; ext p
    --> p : α × γ
    --> ⊢ (kroneckerMap (fun x1 x2 => x1 * x2) A B *ᵥ x) p = (A * ((of fun b d => x (b, d)) * Bᵀ)) p.1 p.2
    simp [mulVec, dotProduct, mul_apply, Fintype.sum_prod_type, mul_sum, mul_assoc, mul_comm (x _)]
  rw [this, mul_assoc, mul_comm _ (en x), ← op_T B]; /-> ⊢ hs (A * ((of fun b d => x (b, d)) * Bᵀ)) ≤ op A * (en x * op Bᵀ) -/ exact (hs_mul _ _).trans (mul_le_l (hs_mul' _ _))

/-! Three-leg tensors, stored as their first flattening. -/
open Kronecker
abbrev Ten (α β γ : Type) := Mat α (β × γ)
def rot (T : Ten α β γ) : Ten β γ α := of fun b p => T p.2 (b, p.1)
def swp (T : Ten α β γ) : Ten α γ β := of fun a p => T a (p.2, p.1)
@[simp] theorem rot_apply (T : Ten α β γ) (b p) : rot T b p = T p.2 (b, p.1) := rfl
@[simp] theorem swp_apply (T : Ten α β γ) (a p) : swp T a p = T a (p.2, p.1) := rfl
variable {α' β' γ' α'' β'' γ'' : Type} [Fintype α'] [Fintype β'] [Fintype γ']
def ap (T : Ten α β γ) (A : Mat α α') (B : Mat β β') (C : Mat γ γ') : Ten α' β' γ' := Aᵀ * (T * (B ⊗ₖ C))
theorem ap_apply (T : Ten α β γ) (A : Mat α α') (B : Mat β β') (C : Mat γ γ') (a p) :
    ap T A B C a p = ∑ x, ∑ y, ∑ z, T x (y, z) * (A x a * B y p.1 * C z p.2) := by
  simp [ap, mul_apply, Fintype.sum_prod_type, mul_sum]; scongr x y z; /-> x : α;  hx : x ∈ univ;  y : β;  hy : y ∈ univ;  z : γ;  hz : z ∈ univ  ⊢ A x a * (T x (y, z) * (B y p.1 * C z p.2)) = T x (y, z) * (A x a * B y p.1 * C z p.2) -/ ring
theorem rot_ap (T : Ten α β γ) (A : Mat α α') (B : Mat β β') (C : Mat γ γ') : rot (ap T A B C) = ap (rot T) B C A := by
  ext a p; simp [ap_apply]; sperm xyz yzx; /-> a : β';  p : γ' × α';  y : β;  hy : y ∈ univ;  z : γ;  hz : z ∈ univ;  x : α;  hx : x ∈ univ  ⊢ T x (y, z) * (A x p.2 * B y a * C z p.1) = T x (y, z) * (B y a * C z p.1 * A x p.2) -/ ring
theorem swp_ap (T : Ten α β γ) (A : Mat α α') (B : Mat β β') (C : Mat γ γ') : swp (ap T A B C) = ap (swp T) A C B := by
  ext a p; simp [ap_apply]; sperm xyz xzy; /-> a : α';  p : γ' × β';  x : α;  hx : x ∈ univ;  z : γ;  hz : z ∈ univ;  y : β;  hy : y ∈ univ  ⊢ T x (y, z) * (A x a * B y p.2 * C z p.1) = T x (y, z) * (A x a * C z p.1 * B y p.2) -/ ring
theorem ap_ap (T : Ten α β γ) (A : Mat α α') (B : Mat β β') (C : Mat γ γ') (X : Mat α' α'') (Y : Mat β' β'')
    (Z : Mat γ' γ'') : ap (ap T A B C) X Y Z = ap T (A * X) (B * Y) (C * Z) := by
  simp [ap, mul_kronecker_mul, Matrix.mul_assoc]
theorem ap_sub (T U : Ten α β γ) (A : Mat α α') (B : Mat β β') (C : Mat γ γ') :
    ap (T - U) A B C = ap T A B C - ap U A B C := by simp [ap, Matrix.sub_mul, Matrix.mul_sub]
@[simp] theorem hs_rot (T : Ten α β γ) : hs (rot T) = hs T := by
  simp only [hs_eq, Fintype.sum_prod_type]; congr 1; sperm yzx xyz; /-> x : α;  hx : x ∈ univ;  y : β;  hy : y ∈ univ;  z : γ;  hz : z ∈ univ  ⊢ rot T y (z, x) ^ 2 = T x (y, z) ^ 2 -/ rfl
@[simp] theorem sn_swp (p) (T : Ten α β γ) : sn p (swp T) = sn p T := sn_congr' p (by
  --> ⊢ swp T * (swp T)ᵀ = T * Tᵀ
  ext a b; simp only [mul_apply, Fintype.sum_prod_type]; /-> a b : α  ⊢ ∑ x, ∑ y, swp T a (x, y) * (swp T)ᵀ (x, y) b = ∑ x, ∑ y, T a (x, y) * Tᵀ (x, y) b -/ exact sum_comm)
theorem sn_ap (p) (T : Ten α β γ) {A : Mat α α'} {B : Mat β β'} {C : Mat γ γ'} (a : op A ≤ 1) (b : op B ≤ 1)
    (c : op C ≤ 1) : sn p (ap T A B C) ≤ sn p T :=
  (sn_contr p (by simpa) _).trans (sn_contr' p _ ((op_kron _ _).trans (by simpa using mul_le b c)))
/-- Leg `o` against the others, or the Hilbert-Schmidt norm for `o = 3`. -/
def tn (o : ℕ) (T : Ten α β γ) : ℝ := if o = 0 then op T else if o = 1 then op (rot T) else if o = 2 then op (rot (rot T)) else hs T
@[simp] theorem tn_nonneg (o) (T : Ten α β γ) : 0 ≤ tn o T := by unfold tn; /-> ⊢ 0 ≤ if o = 0 then op T else if o = 1 then op (rot T) else if o = 2 then op (rot (rot T)) else hs T -/ split_ifs <;> simp
theorem tn_le_hs (o) (T : Ten α β γ) : tn o T ≤ hs T := by
  unfold tn; /-> ⊢ (if o = 0 then op T else if o = 1 then op (rot T) else if o = 2 then op (rot (rot T)) else hs T) ≤ hs T -/ split_ifs <;> first | rfl | exact (op_le_hs _).trans (by simp)
theorem tn_ap (o) (T : Ten α β γ) {A : Mat α α'} {B : Mat β β'} {C : Mat γ γ'} (a : op A ≤ 1) (b : op B ≤ 1)
    (c : op C ≤ 1) : tn o (ap T A B C) ≤ tn o T := by
  simp only [tn, rot_ap]; split_ifs
  --> h✝ : o = 0  ⊢ op (ap T A B C) ≤ op T
  exacts [sn_ap 0 _ a b c, sn_ap 0 _ b c a, sn_ap 0 _ c a b, sn_ap 2 _ a b c]

-- Left out here: 1130 repetitive declarations (pw2_eq, tri_eq, dm_eq, …, NR_eq).
end K
end
theorem Numerics.BIG_eq : Numerics.«BIG» = (((4 : ℝ)) ^ (67108864 : ℕ)) := (rfl)

-- Left out here: 550 repetitive declarations (sq_eq, zeta_eq, cd_eq, …, cgzero).
theorem HF.cgeps [h : HF] : (((Numerics.«cgI» (1 : ℕ) (1 : ℕ) (1 : ℕ) (0 : ℕ) (1 : ℕ) (2 : ℕ)) = (-(1 : ℝ))) ∧ (((Numerics.«cgV» (1 : ℕ) (1 : ℕ) (1 : ℕ) (0 : ℕ) (1 : ℕ) (2 : ℕ)) = (1 : ℕ)) ∧ ((Numerics.«cgN» (1 : ℕ) (1 : ℕ) (1 : ℕ)) = (6 : ℕ)))) := h.out.2.2.2.2.2.1

-- Left out here: 45 repetitive declarations (bessel, rows, lines, …, pair).
theorem HF.result [h : HF] : ((((2836342380499625 : ℝ) / (Nat.cast ((10 : ℕ) ^ (15 : ℕ)) : ℝ)) ≤ ((Numerics.«val» - Numerics.«err») - ((1 : ℝ) / (Nat.cast ((10 : ℕ) ^ (12 : ℕ)) : ℝ)))) ∧ (((Numerics.«val» + Numerics.«err») + ((1 : ℝ) / (Nat.cast ((10 : ℕ) ^ (12 : ℕ)) : ℝ))) ≤ ((2836342406056699 : ℝ) / (Nat.cast ((10 : ℕ) ^ (15 : ℕ)) : ℝ)))) := h.out.2.2.2.2.2.2.2.2.2.2.2.2.2.2.2.2.2.2.2.2.2.2.2.2.2.2.2.2.2.2.2.2.2.2.2.2.2.2.2.2.2.2.2.2.2.2.2.2.2.2.2.1

end

section -- K.SO3


/-! Clebsch-Gordan coefficients, from the checked integer data. -/
noncomputable section
namespace K
open Finset
open Numerics (tri dm sg cgI cgA cgS cgV cgW cgN nine ninep uu)

theorem dm_def (j) : dm j = 2 * j + 1 := rfl
@[simp] theorem dm_pos (j) : 0 < dm j := Nat.succ_pos _
@[simp] theorem dm_ne (j) : dm j ≠ 0 := Nat.succ_ne_zero _
@[simp] theorem dm_zero : dm 0 = 1 := rfl
@[simp] theorem dm_one : dm 1 = 3 := rfl
theorem tri_iff {a b c} : tri a b c = 1 ↔ a ≤ b + c ∧ b ≤ a + c ∧ c ≤ a + b := by simp [Numerics.tri_eq]
theorem tri_ite (a b c) : tri a b c = if tri a b c = 1 then 1 else 0 := by rw [Numerics.tri_eq]; /-> ⊢ (if a ≤ b + c ∧ b ≤ a + c ∧ c ≤ a + b then 1 else 0) = if (if a ≤ b + c ∧ b ≤ a + c ∧ c ≤ a + b then 1 else 0) = 1 then 1 else 0 -/ grind
theorem sg_add (a b) : sg (a + b) = sg a * sg b := by simp only [Numerics.sg_eq]; grind
theorem sg_congr {a b} (h : a % 2 = b % 2 := by omega) : sg a = sg b := by simp only [Numerics.sg_eq, h]
theorem sg_even {a} (h : a % 2 = 0 := by omega) : sg a = 1 := if_pos h
@[simp] theorem sg_sg (a) : sg a * sg a = 1 := by rw [← sg_add]; exact sg_even
@[simp] theorem sg_sg' (a x) : sg a * (sg a * x) = x := by simp [← mul_assoc]
@[simp] theorem abs_sg (a) : |sg a| = 1 := by rw [Numerics.sg_eq]; split_ifs <;> simp

def cg (a b c m n p : ℕ) : ℝ := if a < 7 ∧ b < 7 ∧ c < 7 ∧ m < dm a ∧ n < dm b ∧ p < dm c then
  cgI a b c m n p * (√(cgW a m) * √(cgW b n) * √(cgW c p)) / √(cgN a b c) else 0
def CG (a b c m n p : ℕ) : ℝ := √(dm c) * cg a b c m n p
def cpl (a b c : ℕ) (F : ℕ → ℕ → ℝ) (p : ℕ) : ℝ := ∑ m ∈ range (dm a), ∑ n ∈ range (dm b), CG a b c m n p * F m n
theorem cpl_congr {a b c F G p} (h : ∀ m < dm a, ∀ n < dm b, F m n = G m n) : cpl a b c F p = cpl a b c G p := by
  scongr m n; /-> m : ℕ;  hm : m < dm a;  n : ℕ;  hn : n < dm b  ⊢ CG a b c m n p * F m n = CG a b c m n p * G m n -/ rw [h m hm n hn]
theorem sum_cpl {ι : Type} (s : Finset ι) (a b c p) (F : ι → ℕ → ℕ → ℝ) :
    ∑ i ∈ s, cpl a b c (F i) p = cpl a b c (fun m n => ∑ i ∈ s, F i m n) p := by
  simp only [cpl, mul_sum]; /-> ⊢ ∑ i ∈ s, ∑ m ∈ range (dm a), ∑ n ∈ range (dm b), CG a b c m n p * F i m n = ∑ x ∈ range (dm a), ∑ x_1 ∈ range (dm b), ∑ i ∈ s, CG a b c x x_1 p * F i x x_1 -/ exact pull2.symm
theorem mul_cpl (x a b c F p) : x * cpl a b c F p = cpl a b c (fun m n => x * F m n) p := by
  simp only [cpl, mul_sum, mul_left_comm]
theorem cpl_mul (x a b c F p) : cpl a b c F p * x = cpl a b c (fun m n => F m n * x) p := by
  simp only [cpl, sum_mul, mul_assoc]
theorem cpl_mul_cpl (a b c F p d e f G q) :
    cpl a b c F p * cpl d e f G q = cpl a b c (fun m n => cpl d e f (fun u v => F m n * G u v) q) p := by
  rw [cpl_mul]; /-> ⊢ cpl a b c (fun m n => F m n * cpl d e f G q) p = … -/ simp only [mul_cpl]
@[simp] theorem cpl_zero (a b c p) : cpl a b c (fun _ _ => 0) p = 0 := by simp [cpl]
theorem cgN_pos (a b c) : (0 : ℝ) < cgN a b c := by rw [Numerics.cgN_eq]; /-> ⊢ 0 < ↑(max 1 (∑ m ∈ range 13, ∑ n ∈ range 13, ∑ p ∈ range 13, cgA a b c m n p ^ 2 * cgV a b c m n p)) -/ exact Nat.cast_pos.2 (by simp)
theorem sq_sqrt_nat (n : ℕ) : √n ^ 2 = n := by simp

variable [HF]
theorem cg_sym (a b c m n p) : (tri a b c ≠ 1 → cg a b c m n p = 0) ∧ cg a b c m n p = cg b c a n p m ∧
    cg a b c m n p = sg (a + b + c) * cg b a c n m p := by
  by_cases h : a < 7 ∧ b < 7 ∧ c < 7 ∧ m < dm a ∧ n < dm b ∧ p < dm c
  --> h : a < 7 ∧ b < 7 ∧ c < 7 ∧ m < dm a ∧ n < dm b ∧ p < dm c
  · have ⟨h1, h2, h3, h4, h5, h6⟩ := h
    --> h1 : a < 7;  h2 : b < 7;  h3 : c < 7;  h4 : m < dm a;  h5 : n < dm b;  h6 : p < dm c
    obtain ⟨e1, e2, e3, e4, e5⟩ := HF.cgsym a h1 b h2 c h3 m h4 n h5 p h6
    --> e1 : tri a b c = 1 ∨ cgI a b c m n p = 0;  e2 : cgI a b c m n p = cgI b c a n p m
    --> e3 : cgI a b c m n p = sg (a + b + c) * cgI b a c n m p;  e4 : cgN a b c = cgN b c a
    --> e5 : cgN a b c = cgN b a c
    simp only [cg, h, and_self, if_true, ← e2, ← e4, ← e5]
    exact ⟨fun k => by simp [e1.resolve_left k], by ring, by rw [e3]; /-> ⊢ sg (a + b + c) * cgI b a c n m p * (√↑(cgW a m) * √↑(cgW b n) * √↑(cgW c p)) / √↑(cgN a b c) = sg (a + b + c) * (cgI b a c n m p * (√↑(cgW b n) * √↑(cgW a m) * √↑(cgW c p)) / √↑(cgN a b c)) -/ ring⟩
  --> h : ¬(a < 7 ∧ b < 7 ∧ c < 7 ∧ m < dm a ∧ n < dm b ∧ p < dm c)
  · unfold cg; rw [if_neg h, if_neg (by tauto), if_neg (by tauto)]; /-> ⊢ (tri a b c ≠ 1 → 0 = 0) ∧ 0 = 0 ∧ 0 = sg (a + b + c) * 0 -/ simp
theorem cg_cyc (a b c m n p) : cg a b c m n p = cg b c a n p m := (cg_sym ..).2.1
theorem cg_swap (a b c m n p) : cg a b c m n p = sg (a + b + c) * cg b a c n m p := (cg_sym ..).2.2
theorem CG_tri {a b c} (h : tri a b c ≠ 1) (m n p) : CG a b c m n p = 0 := by rw [CG, (cg_sym ..).1 h, mul_zero]
theorem cpl_tri {a b c} (h : tri a b c ≠ 1) (F p) : cpl a b c F p = 0 := by simp [cpl, CG_tri h]
theorem cpl_swap (a b c F p) : cpl a b c F p = sg (a + b + c) * cpl b a c (fun m n => F n m) p := by
  simp only [cpl, CG, mul_sum, cg_swap a b]; sperm mn nm; /-> n : ℕ;  hn : n ∈ range (dm b);  m : ℕ;  hm : m ∈ range (dm a)  ⊢ √↑(dm c) * (sg (a + b + c) * cg b a c n m p) * F m n = sg (a + b + c) * (√↑(dm c) * cg b a c n m p * F m n) -/ ring
theorem CG_orth {a b c d p q} (h : a < 7 ∧ b < 7 ∧ c < 7 ∧ d < 7) (hp : p < dm c) (hq : q < dm d) :
    cpl a b c (CG a b d · · q) p = if c = d ∧ p = q ∧ tri a b c = 1 then 1 else 0 := by
  have e := congr($(HF.cgorth a h.1 b h.2.1 c h.2.2.1 d h.2.2.2 p hp q hq) *
    (√(dm d) * √(cgW d q) / (√(dm c) * √(cgW c p) * √(cgN a b c) * √(cgN a b d))))
  --> e : (∑ m ∈ range (dm a), ∑ n ∈ range (dm b), cgI a b c m n p * cgI a b d m n q * ↑(cgV a b c m n p)) * ↑(dm c) * (√↑(dm d) * √↑(cgW d q) / (√↑(dm c) * √↑(cgW c p) * √↑(cgN a b c) * √↑(cgN a b d))) = ↑(if c = d ∧ p = q ∧ tri a b c = 1 then cgN a b c else 0) * (√↑(dm d) * √↑(cgW d q) / (√↑(dm c) * √↑(cgW c p) * √↑(cgN a b c) * √↑(cgN a b d)))
  have := cgN_pos a b c; have := cgN_pos a b d; have := HF.cgW c h.2.2.1 p hp; have := dm_pos c
  --> this✝² : 0 < ↑(cgN a b c);  this✝¹ : 0 < ↑(cgN a b d);  this✝ : 0 < cgW c p;  this : 0 < dm c
  refine Eq.trans ?_ (e.trans ?_)
  --> ⊢ … = (∑ m ∈ range (dm a), ∑ n ∈ range (dm b), cgI a b c m n p * cgI a b d m n q * ↑(cgV a b c m n p)) * ↑(dm c) * (√↑(dm d) * √↑(cgW d q) / (√↑(dm c) * √↑(cgW c p) * √↑(cgN a b c) * √↑(cgN a b d)))
  · simp only [sum_mul]; scongr m n; simp [CG, cg, h, hm, hn, hp, hq, Numerics.cgV_eq]; field_simp; simp only [sq_sqrt_nat]; /-> m : ℕ;  hm : m < dm a;  n : ℕ;  hn : n < dm b  ⊢ ↑(dm c) * cgI a b c m n p * ↑(cgW a m) * ↑(cgW b n) * ↑(cgW c p) * cgI a b d m n q * √↑(cgW d q) = cgI a b c m n p * cgI a b d m n q * √↑(cgW d q) * ↑(cgW a m) * ↑(cgW b n) * ↑(cgW c p) * ↑(dm c) -/ ring
  --> ⊢ ↑(if c = d ∧ p = q ∧ tri a b c = 1 then cgN a b c else 0) * (√↑(dm d) * √↑(cgW d q) / (√↑(dm c) * √↑(cgW c p) * √↑(cgN a b c) * √↑(cgN a b d))) = …
  · split_ifs with k
    --> k : c = d ∧ p = q ∧ tri a b c = 1
    --> ⊢ ↑(cgN a b c) * (√↑(dm d) * √↑(cgW d q) / (√↑(dm c) * √↑(cgW c p) * √↑(cgN a b c) * √↑(cgN a b d))) = 1
    · obtain ⟨rfl, rfl, -⟩ := k; field_simp; /-> h : a < 7 ∧ b < 7 ∧ c < 7 ∧ c < 7;  this : 0 < ↑(cgN a b c);  hq : p < dm c;  e : (∑ m ∈ range (dm a), ∑ n ∈ range (dm b), cgI a b c m n p * cgI a b c m n p * ↑(cgV a b c m n p)) * ↑(dm c) * (√↑(dm c) * √↑(cgW c p) / (… * √↑(cgN a b c))) = ↑(if c = c ∧ p = p ∧ tri a b c = 1 then cgN a b c else 0) * (√↑(dm c) * √↑(cgW c p) / (… * √↑(cgN a b c)))  ⊢ ↑(cgN a b c) = √↑(cgN a b c) ^ 2 -/ simp
    --> k : ¬(c = d ∧ p = q ∧ tri a b c = 1)
    --> ⊢ ↑0 * (√↑(dm d) * √↑(cgW d q) / (√↑(dm c) * √↑(cgW c p) * √↑(cgN a b c) * √↑(cgN a b d))) = 0
    · simp
theorem CG_compl {a b m n u v} (ha : a < 4) (hb : b < 4) (hm : m < dm a) (hn : n < dm b) (hu : u < dm a) (hv : v < dm b) :
    ∑ c ∈ range 7, ∑ p ∈ range (dm c), CG a b c m n p * CG a b c u v p = if m = u ∧ n = v then 1 else 0 := by
  have e := congr($(HF.cgcompl a ha b hb m hm u hu n hn v hv) * (√(cgW a u) * √(cgW b v) / (√(cgW a m) * √(cgW b n) * 112927670856000)))
  --> e : (∑ c ∈ range 7, ∑ p ∈ range (dm c), ↑(112927670856000 * dm c) / ↑(cgN a b c) * (cgI a b c m n p * cgI a b c u v p * ↑(cgV a b c m n p))) * (√↑(cgW a u) * √↑(cgW b v) / (√↑(cgW a m) * √↑(cgW b n) * 112927670856000)) = ↑(if m = u ∧ n = v then 112927670856000 else 0) * (√↑(cgW a u) * √↑(cgW b v) / (√↑(cgW a m) * √↑(cgW b n) * 112927670856000))
  have h : a < 7 ∧ b < 7 := by omega
  have := HF.cgW a h.1 m hm; have := HF.cgW b h.2 n hn
  --> this✝ : 0 < cgW a m;  this : 0 < cgW b n
  refine Eq.trans ?_ (e.trans ?_)
  --> ⊢ … = (∑ c ∈ range 7, ∑ p ∈ range (dm c), ↑(112927670856000 * dm c) / ↑(cgN a b c) * (cgI a b c m n p * cgI a b c u v p * ↑(cgV a b c m n p))) * (√↑(cgW a u) * √↑(cgW b v) / (√↑(cgW a m) * √↑(cgW b n) * 112927670856000))
  · simp only [sum_mul]; scongr c p; have := cgN_pos a b c
    --> c : ℕ;  hc : c < 7;  p : ℕ;  hp : p < dm c;  this : 0 < ↑(cgN a b c)
    --> ⊢ CG a b c m n p * CG a b c u v p = … * …
    simp [CG, cg, h, hm, hn, hp, hu, hv, hc, Numerics.cgV_eq]; field_simp; simp only [sq_sqrt_nat]; /-> ⊢ ↑(dm c) * cgI a b c m n p * ↑(cgW a m) * ↑(cgW b n) * ↑(cgW c p) * cgI a b c u v p * √↑(cgW a u) * √↑(cgW b v) * ↑(cgN a b c) = cgI a b c m n p * ↑(cgN a b c) * cgI a b c u v p * √↑(cgW a u) * √↑(cgW b v) * ↑(dm c) * ↑(cgW a m) * ↑(cgW b n) * ↑(cgW c p) -/ ring
  --> ⊢ ↑(if m = u ∧ n = v then 112927670856000 else 0) * (√↑(cgW a u) * √↑(cgW b v) / (√↑(cgW a m) * √↑(cgW b n) * 112927670856000)) = if m = u ∧ n = v then 1 else 0
  · split_ifs with k
    --> k : m = u ∧ n = v
    --> ⊢ ↑112927670856000 * (√↑(cgW a u) * √↑(cgW b v) / (√↑(cgW a m) * √↑(cgW b n) * 112927670856000)) = 1
    · obtain ⟨rfl, rfl⟩ := k; field_simp; /-> hu : m < dm a;  hv : n < dm b;  e : (∑ c ∈ range 7, ∑ p ∈ range (dm c), … * (cgI a b c m n p * cgI a b c m n p * ↑(cgV a b c m n p))) * (√↑(cgW a m) * √↑(cgW b n) / …) = ↑(if m = m ∧ n = n then 112927670856000 else 0) * (√↑(cgW a m) * √↑(cgW b n) / …)  ⊢ ↑112927670856000 = 112927670856000 -/ simp
    --> k : ¬(m = u ∧ n = v)
    --> ⊢ ↑0 * (√↑(cgW a u) * √↑(cgW b v) / (√↑(cgW a m) * √↑(cgW b n) * 112927670856000)) = 0
    · simp
theorem cg_zero {j m n} (h : j < 7) (hm : m < dm j) (hn : n < dm j) : cg 0 j j 0 m n = if m = n then (√(dm j))⁻¹ else 0 := by
  obtain ⟨a, b⟩ := HF.cgzero j h m hm n hn
  --> a : 0 ≤ cgI 0 j j 0 m n
  --> b : cgI 0 j j 0 m n * cgI 0 j j 0 m n * ↑(cgV 0 j j 0 m n) * ↑(dm j) = ↑(if m = n then cgN 0 j j else 0)
  have := cgN_pos 0 j j; have := dm_pos j
  --> this✝ : 0 < ↑(cgN 0 j j);  this : 0 < dm j
  rw [cg, if_pos (by simp [h, hm, hn]), ← sq_eq_sq₀ (by positivity) (by positivity)]
  --> ⊢ (cgI 0 j j 0 m n * (√↑(cgW 0 0) * √↑(cgW j m) * √↑(cgW j n)) / √↑(cgN 0 j j)) ^ 2 = (if m = n then (√↑(dm j))⁻¹ else 0) ^ 2
  rw [Numerics.cgV_eq] at b; push_cast at b
  --> b : cgI 0 j j 0 m n * cgI 0 j j 0 m n * (↑(cgW 0 0) * ↑(cgW j m) * ↑(cgW j n)) * ↑(dm j) = if m = n then ↑(cgN 0 j j) else 0
  split_ifs at * <;> simp only [div_pow, mul_pow, inv_pow, sq_sqrt_nat] <;> field_simp
  --> h✝ : m = n
  --> b : cgI 0 j j 0 m n * cgI 0 j j 0 m n * (↑(cgW 0 0) * ↑(cgW j m) * ↑(cgW j n)) * ↑(dm j) = ↑(cgN 0 j j)
  --> ⊢ cgI 0 j j 0 m n ^ 2 * ↑(cgW 0 0) * ↑(cgW j m) * ↑(cgW j n) * ↑(dm j) = ↑(cgN 0 j j)
  · linarith
  --> h✝ : ¬m = n
  --> b : cgI 0 j j 0 m n * cgI 0 j j 0 m n * (↑(cgW 0 0) * ↑(cgW j m) * ↑(cgW j n)) * ↑(dm j) = 0
  --> ⊢ cgI 0 j j 0 m n ^ 2 * ↑(cgW 0 0) * ↑(cgW j m) * ↑(cgW j n) = ↑(cgN 0 j j) * 0 ^ 2
  · exact mul_right_cancel₀ (b := (dm j : ℝ)) (by simp) (by linarith)
theorem CG_zero {j m n} (h : j < 7) (hm : m < dm j) (hn : n < dm j) : CG 0 j j 0 m n = if m = n then 1 else 0 := by
  simp [CG, cg_zero h hm hn]
theorem cpl_left {j p} (h : j < 7) (hp : p < dm j) (F) : cpl 0 j j F p = F 0 p := by
  rw [cpl, dm_zero, sum_range_one, sum_congr rfl fun m hm => by rw [CG_zero h (mem_range.1 hm) hp]]; /-> ⊢ ∑ m ∈ range (dm j), (if m = p then 1 else 0) * F 0 m = F 0 p -/ simp [hp]
theorem cpl_right {j p} (h : j < 7) (hp : p < dm j) (F) : cpl j 0 j F p = F p 0 := by
  rw [cpl_swap, cpl_left h hp, sg_even, one_mul]
theorem cpl_dot (F) : cpl 1 1 0 F 0 = (F 0 0 + F 1 1 + F 2 2) / √3 := by
  simp (disch := decide) [cpl, CG, sum_range_succ, ← cg_cyc 0 1 1, cg_zero]; /-> ⊢ (√3)⁻¹ * F 0 0 + (√3)⁻¹ * F 1 1 + (√3)⁻¹ * F 2 2 = (F 0 0 + F 1 1 + F 2 2) / √3 -/ ring
theorem cpl_cross (F) {p} (h : p < 3) : cpl 1 1 1 F p = (F ((p + 2) % 3) ((p + 1) % 3) - F ((p + 1) % 3) ((p + 2) % 3)) / √2 := by
  have e : cg 1 1 1 0 1 2 = -1 / (√3 * √2) := by
    have := HF.cgeps; simp [Numerics.cgV_eq] at this; /-> this : cgI 1 1 1 0 1 2 = -1 ∧ ((cgW 1 0 = 1 ∧ cgW 1 1 = 1) ∧ cgW 1 2 = 1) ∧ cgN 1 1 1 = 6 -/ rw [← Real.sqrt_mul] <;> norm_num [cg, this]
  have s (m n p) : cg 1 1 1 m n p = -cg 1 1 1 n m p := by simpa [Numerics.sg_eq] using cg_swap 1 1 1 m n p
  have c := cg_cyc 1 1 1
  --> c : ∀ (m n p : ℕ), cg 1 1 1 m n p = cg 1 1 1 n p m
  have z (m n) : cg 1 1 1 m m n = 0 ∧ cg 1 1 1 m n m = 0 ∧ cg 1 1 1 n m m = 0 := by
    rw [c n, ← c m m]; /-> ⊢ cg 1 1 1 m m n = 0 ∧ cg 1 1 1 m m n = 0 ∧ cg 1 1 1 m m n = 0 -/ simpa using show cg 1 1 1 m m n = 0 by linarith [s m m n]
  interval_cases p <;> simp [cpl, CG, sum_range_succ, z, s 2 1 0, s 0 2 1, s 1 0 2, c 1 2 0, c 2 0 1, e] <;> field_simp <;> ring

theorem cpl_orth {α β : Type} (S : Finset α) (T : Finset β) (x x' : ℕ → α → ℝ) (y y' : ℕ → β → ℝ) {a b c d e f p q G H}
    (h : a < 7 ∧ b < 7 ∧ c < 7 ∧ f < 7) (hp : p < dm c) (hq : q < dm f)
    (hx : ∀ m < dm a, ∀ n < dm d, ∑ s ∈ S, x m s * x' n s = if a = d ∧ m = n then G else 0)
    (hy : ∀ m < dm b, ∀ n < dm e, ∑ s ∈ T, y m s * y' n s = if b = e ∧ m = n then H else 0) :
    ∑ s ∈ S, ∑ t ∈ T, cpl a b c (fun m n => x m s * y n t) p * cpl d e f (fun m n => x' m s * y' n t) q =
    (if a = d ∧ b = e then G * H else 0) * if c = f ∧ p = q ∧ tri a b c = 1 then 1 else 0 := by
  rw [← CG_orth h hp hq, mul_cpl]
  --> ⊢ … = cpl a b c (fun m n => … * CG a b f m n q) p
  simp only [cpl_mul_cpl, sum_cpl, mul_mul_mul_comm (x _ _) (y _ _), ← sum_mul_sum]
  --> ⊢ cpl a b c (fun m n => cpl d e f (fun m_1 n_1 => (∑ i ∈ S, x m i * x' m_1 i) * ∑ j ∈ T, y n j * y' n_1 j) q) p = …
  refine cpl_congr fun m hm n hn => ?_
  --> m : ℕ;  hm : m < dm a;  n : ℕ;  hn : n < dm b
  --> ⊢ cpl d e f (fun m_1 n_1 => (∑ i ∈ S, x m i * x' m_1 i) * ∑ j ∈ T, y n j * y' n_1 j) q = (if a = d ∧ b = e then G * H else 0) * CG a b f m n q
  rw [cpl_congr fun u hu v hv => by rw [hx m hm u hu, hy n hn v hv]]
  --> ⊢ cpl d e f (fun u v => (if a = d ∧ m = u then G else 0) * if b = e ∧ n = v then H else 0) q = …
  rcases eq_or_ne a d with rfl | k <;> rcases eq_or_ne b e with rfl | l <;> simp [cpl, *, mul_comm]

def c4 (a b c d e f i m n u v : ℕ) : ℕ → ℝ := cpl c f i fun p q => CG a b c m n p * CG d e f u v q
theorem c4_orth {a b c d e f g h i p} (k : a < 7 ∧ b < 7 ∧ c < 7 ∧ d < 7 ∧ e < 7 ∧ f < 7 ∧ g < 7 ∧ h < 7 ∧ i < 7) (hp : p < dm i) :
    ∑ m ∈ range (dm a), ∑ n ∈ range (dm b), ∑ u ∈ range (dm d), ∑ v ∈ range (dm e), c4 a b c d e f i m n u v p * c4 a b g d e h i m n u v p =
    if c = g ∧ f = h then (tri a b c * tri d e f * tri c f i : ℝ) else 0 := by
  have o (a b c d) (h : a < 7 ∧ b < 7 ∧ c < 7 ∧ d < 7) (p) (hp : p < dm c) (q) (hq : q < dm d) :
      ∑ s ∈ range (dm a) ×ˢ range (dm b), CG a b c s.1 s.2 p * CG a b d s.1 s.2 q = if c = d ∧ p = q then (tri a b c : ℝ) else 0 := by
    rw [sum_product, tri_ite]; /-> ⊢ ∑ x ∈ range (dm a), ∑ y ∈ range (dm b), CG a b c (x, y).1 (x, y).2 p * CG a b d (x, y).1 (x, y).2 q = if c = d ∧ p = q then ↑(if tri a b c = 1 then 1 else 0) else 0 -/ exact (CG_orth h hp hq).trans (by simp [ite_and])
  have := cpl_orth (c := i) (f := i) _ _ _ _ _ _ (by omega) hp hp (o a b c g (by omega)) (o d e f h (by omega))
  --> this : ∑ s ∈ range (dm a) ×ˢ range (dm b), ∑ t ∈ range (dm d) ×ˢ range (dm e), cpl c f i (fun m n => CG a b c s.1 s.2 m * CG d e f t.1 t.2 n) p * cpl g h i (fun m n => CG a b g s.1 s.2 m * CG d e h t.1 t.2 n) p = (if c = g ∧ f = h then ↑(tri a b c) * ↑(tri d e f) else 0) * if i = i ∧ p = p ∧ tri c f i = 1 then 1 else 0
  simp only [sum_product] at this
  --> this : ∑ x ∈ range (dm a), ∑ x_1 ∈ range (dm b), ∑ x_2 ∈ range (dm d), ∑ x_3 ∈ range (dm e), cpl c f i (fun m n => CG a b c x x_1 m * CG d e f x_2 x_3 n) p * cpl g h i (fun m n => CG a b g x x_1 m * CG d e h x_2 x_3 n) p = … * if True ∧ True ∧ tri c f i = 1 then 1 else 0
  rw [tri_ite c]; refine this.trans ?_; /-> ⊢ ((if c = g ∧ f = h then ↑(tri a b c) * ↑(tri d e f) else 0) * if True ∧ True ∧ tri c f i = 1 then 1 else 0) = if c = g ∧ f = h then ↑(tri a b c) * ↑(tri d e f) * ↑(if tri c f i = 1 then 1 else 0) else 0 -/ split_ifs <;> simp_all

theorem uu_tri {a b c d e f g h i} (k : uu a b c d e f g h i ≠ 0) :
    tri a b c = 1 ∧ tri d e f = 1 ∧ tri g h i = 1 ∧ tri a d g = 1 ∧ tri b e h = 1 ∧ tri c f i = 1 :=
  by_contra fun z => k (by rw [Numerics.uu_eq, Numerics.nine_eq, if_neg z]; /-> ⊢ 0 * (√↑(dm c) * √↑(dm f) * √↑(dm g) * √↑(dm h)) / (√↑(cgN a b c) * √↑(cgN d e f) * √↑(cgN g h i) * √↑(cgN a d g) * √↑(cgN b e h) * √↑(cgN c f i)) = 0 -/ simp)
theorem ninep_sub (b c e f g h i n r v s t) : (ninep b c e f g h i n r v s t 0 - ninep b c e f g h i n r v s t 1 : ℝ) =
    ∑ w ∈ range (dm h), ∑ p ∈ range (dm i), cgI b e h n v w * cgI c f i r s p * cgI g h i t w p * cgV g h i t w p := by
  simp only [Numerics.ninep_eq, Nat.cast_sum, ← sum_sub_distrib, Numerics.cgI_eq]; scongr w
  --> w : ℕ;  hw : w < dm h  ⊢ (long)
  split_ifs with z; /-> z : cgA b e h n v w = 0  ⊢ ↑0 - ↑0 = ∑ x ∈ range (dm i), sg (cgS b e h n v w) * ↑(cgA b e h n v w) * (sg (cgS c f i r s x) * ↑(cgA c f i r s x)) * (sg (cgS g h i t w x) * ↑(cgA g h i t w x)) * ↑(cgV g h i t w x) -/ · simp [z]
  --> z : ¬cgA b e h n v w = 0  ⊢ (long)
  simp only [Nat.cast_sum, ← sum_sub_distrib]; scongr p
  --> p : ℕ;  hp : p < dm i  ⊢ (long)
  by_cases z : cgA c f i r s p = 0; /-> z : cgA c f i r s p = 0  ⊢ (long) -/ · simp [z]
  --> z : ¬cgA c f i r s p = 0  ⊢ (long)
  have this (n) (x : ℝ) : (if n % 2 = 0 then x else 0) - (if n % 2 = 1 then x else 0) = sg n * x := by rw [Numerics.sg_eq]; /-> ⊢ ((if n % 2 = 0 then x else 0) - if n % 2 = 1 then x else 0) = (if n % 2 = 0 then 1 else -1) * x -/ grind
  simp only [z, if_false]; push_cast; rw [this, sg_add, sg_add]; /-> ⊢ sg (cgS b e h n v w) * sg (cgS c f i r s p) * sg (cgS g h i t w p) * (↑(cgA b e h n v w) * ↑(cgA c f i r s p) * ↑(cgA g h i t w p) * ↑(cgV g h i t w p)) = sg (cgS b e h n v w) * ↑(cgA b e h n v w) * (sg (cgS c f i r s p) * ↑(cgA c f i r s p)) * (sg (cgS g h i t w p) * ↑(cgA g h i t w p)) * ↑(cgV g h i t w p) -/ ring
theorem c4_overlap {a b c d e f g h i} (k : a < 7 ∧ b < 7 ∧ c < 7 ∧ d < 7 ∧ e < 7 ∧ f < 7 ∧ g < 7 ∧ h < 7 ∧ i < 7) :
    ∑ p ∈ range (dm i), ∑ m ∈ range (dm a), ∑ n ∈ range (dm b), ∑ u ∈ range (dm d), ∑ v ∈ range (dm e),
      c4 a b c d e f i m n u v p * c4 a d g b e h i m u n v p = uu a b c d e f g h i * dm i := by
  have z (a b c m n p x) : (if cgA a b c m n p = 0 then 0 else cgI a b c m n p * x) = cgI a b c m n p * x := by
    simp +contextual [Numerics.cgI_eq]
  rw [Numerics.uu_eq, Numerics.nine_eq]
  by_cases t : tri a b c = 1 ∧ tri d e f = 1 ∧ tri g h i = 1 ∧ tri a d g = 1 ∧ tri b e h = 1 ∧ tri c f i = 1
  --> t : tri a b c = 1 ∧ tri d e f = 1 ∧ tri g h i = 1 ∧ tri a d g = 1 ∧ tri b e h = 1 ∧ tri c f i = 1
  --> ⊢ (long)
  · rw [if_pos t, mul_div_assoc, mul_assoc]; simp only [z, ninep_sub, c4, cpl_mul_cpl]; simp only [cpl, mul_sum]; simp only [↓sum_mul]
    sperm pmnuvrstw mnrutvswp
    --> m : ℕ;  hm : m ∈ range (dm a);  n : ℕ;  hn : n ∈ range (dm b);  r : ℕ;  hr : r ∈ range (dm c);  u : ℕ
    --> hu : u ∈ range (dm d);  t : ℕ;  ht : t ∈ range (dm g);  v : ℕ;  hv : v ∈ range (dm e);  s : ℕ
    --> hs : s ∈ range (dm f);  w : ℕ;  hw : w ∈ range (dm h);  p : ℕ;  hp : p ∈ range (dm i)  ⊢ (long)
    simp only [mem_range] at hm hn hr hu ht hv hs hw hp
    --> hm : m < dm a;  hn : n < dm b;  hr : r < dm c;  hu : u < dm d;  ht : t < dm g;  hv : v < dm e
    --> hs : s < dm f;  hw : w < dm h;  hp : p < dm i  ⊢ (long)
    simp only [CG, cg, k, hm, hn, hr, hu, ht, hv, hs, hw, hp, and_self, if_true, Numerics.cgV_eq, Nat.cast_mul]
    ring_nf; simp only [sq_sqrt_nat]; ring
  --> t : ¬(tri a b c = 1 ∧ tri d e f = 1 ∧ tri g h i = 1 ∧ tri a d g = 1 ∧ tri b e h = 1 ∧ tri c f i = 1)
  --> ⊢ (long)
  · rw [if_neg t]; simp only [not_and_or] at t
    --> t : ¬tri a b c = 1 ∨ ¬tri d e f = 1 ∨ ¬tri g h i = 1 ∨ ¬tri a d g = 1 ∨ ¬tri b e h = 1 ∨ ¬tri c f i = 1
    --> ⊢ … = 0 * (√↑(dm c) * √↑(dm f) * √↑(dm g) * √↑(dm h)) / (√↑(cgN a b c) * √↑(cgN d e f) * √↑(cgN g h i) * √↑(cgN a d g) * √↑(cgN b e h) * √↑(cgN c f i)) * ↑(dm i)
    rcases t with t | t | t | t | t | t <;> simp only [c4, cpl_tri t, CG_tri t, zero_mul, mul_zero, cpl_zero, sum_const_zero, zero_div]

theorem bessel {α β : Type} [DecidableEq β] (S : Finset α) (T : Finset β) (x : α → ℝ) (y : β → α → ℝ) (u : β → ℝ) (d : ℝ)
    (h1 : ∀ b ∈ T, ∑ a ∈ S, x a * y b a = u b * d) (h2 : ∀ b ∈ T, ∀ c ∈ T, u b ≠ 0 → ∑ a ∈ S, y b a * y c a = if b = c then d else 0)
    (h3 : ∑ a ∈ S, x a * x a = d * ∑ b ∈ T, u b ^ 2) : ∀ a ∈ S, x a = ∑ b ∈ T, u b * y b a := by
  have e (x : α → ℝ) (h : ∀ b ∈ T, u b ≠ 0 → ∑ a ∈ S, x a * y b a = u b * d) : ∑ a ∈ S, x a * ∑ b ∈ T, u b * y b a = d * ∑ b ∈ T, u b ^ 2 := by
    simp only [mul_sum, mul_left_comm (x _)]; sperm ab b; rw [← mul_sum]; /-> b : β;  hb : b ∈ T  ⊢ u b * ∑ i ∈ S, x i * y b i = d * u b ^ 2 -/ grind
  have : ∑ a ∈ S, (x a - ∑ b ∈ T, u b * y b a) * (x a - ∑ b ∈ T, u b * y b a) = 0 := by
    simp only [mul_sub, sub_mul, sum_sub_distrib, mul_comm (T.sum _) (x _), h3, e x fun b h _ => h1 b h]
    --> ⊢ d * ∑ b ∈ T, u b ^ 2 - d * ∑ b ∈ T, u b ^ 2 - (d * ∑ b ∈ T, u b ^ 2 - ∑ x ∈ S, (∑ b ∈ T, u b * y b x) * ∑ b ∈ T, u b * y b x) = 0
    rw [e]; /-> ⊢ d * ∑ b ∈ T, u b ^ 2 - d * ∑ b ∈ T, u b ^ 2 - (d * ∑ b ∈ T, u b ^ 2 - d * ∑ b ∈ T, u b ^ 2) = 0 -/ · ring
    --> ⊢ ∀ b ∈ T, u b ≠ 0 → ∑ a ∈ S, (∑ b ∈ T, u b * y b a) * y b a = u b * d
    intro b hb z
    --> b : β;  hb : b ∈ T;  z : u b ≠ 0
    simp only [mul_comm (T.sum _), mul_sum, mul_left_comm (y _ _)]
    --> ⊢ ∑ x ∈ S, ∑ x_1 ∈ T, u x_1 * (y b x * y x_1 x) = u b * d
    rw [sum_comm, sum_congr rfl fun c hc => by rw [← mul_sum, h2 b hb c hc z]]; /-> ⊢ (∑ c ∈ T, u c * if b = c then d else 0) = u b * d -/ simp [hb]
  simpa [sub_eq_zero] using (sum_mul_self_eq_zero_iff _ _).1 this

theorem ninej {a b c d e f i m n u v p} (k : a < 4 ∧ b < 4 ∧ c < 4 ∧ d < 4 ∧ e < 4 ∧ f < 4 ∧ i < 7)
    (l : p < dm i ∧ m < dm a ∧ n < dm b ∧ u < dm d ∧ v < dm e) :
    c4 a b c d e f i m n u v p = ∑ g ∈ range 7, ∑ h ∈ range 7, uu a b c d e f g h i * c4 a d g b e h i m u n v p := by
  rw [← sum_product']
  --> ⊢ c4 a b c d e f i m n u v p = ∑ x ∈ range 7 ×ˢ range 7, uu a b c d e f x.1 x.2 i * c4 a d x.1 b e x.2 i m u n v p
  refine bessel (range (dm i) ×ˢ range (dm a) ×ˢ range (dm b) ×ˢ range (dm d) ×ˢ range (dm e)) _
    (fun (p, m, n, u, v) => c4 a b c d e f i m n u v p) (fun (g, h) (p, m, n, u, v) => c4 a d g b e h i m u n v p)
    (fun (g, h) => uu a b c d e f g h i) (dm i) ?_ ?_ ?_ (p, m, n, u, v) (by simpa) <;>
    simp only [sum_product, Prod.forall, mem_product, mem_range]
  --> ⊢ ∀ (a_1 b_1 : ℕ), a_1 < 7 ∧ b_1 < 7 → ∑ x ∈ range (dm i), ∑ x_1 ∈ range (dm a), ∑ x_2 ∈ range (dm b), ∑ x_3 ∈ range (dm d), ∑ x_4 ∈ range (dm e), c4 a b c d e f i x_1 x_2 x_3 x_4 x * c4 a d a_1 b e b_1 i x_1 x_3 x_2 x_4 x = uu a b c d e f a_1 b_1 i * ↑(dm i)
  · exact fun g h z => c4_overlap (by omega)
  --> ⊢ ∀ (a_1 b_1 : ℕ), a_1 < 7 ∧ b_1 < 7 → ∀ (a_3 b_2 : ℕ), a_3 < 7 ∧ b_2 < 7 → uu a b c d e f a_1 b_1 i ≠ 0 → ∑ x ∈ range (dm i), ∑ x_1 ∈ range (dm a), ∑ x_2 ∈ range (dm b), ∑ x_3 ∈ range (dm d), ∑ x_4 ∈ range (dm e), c4 a d a_1 b e b_1 i x_1 x_3 x_2 x_4 x * c4 a d a_3 b e b_2 i x_1 x_3 x_2 x_4 x = if (a_1, b_1) = (a_3, b_2) then ↑(dm i) else 0
  · intro g h z g' h' z' t
    --> g h : ℕ;  z : g < 7 ∧ h < 7;  g' h' : ℕ;  z' : g' < 7 ∧ h' < 7;  t : uu a b c d e f g h i ≠ 0
    --> ⊢ ∑ x ∈ range (dm i), ∑ x_1 ∈ range (dm a), ∑ x_2 ∈ range (dm b), ∑ x_3 ∈ range (dm d), ∑ x_4 ∈ range (dm e), c4 a d g b e h i x_1 x_3 x_2 x_4 x * c4 a d g' b e h' i x_1 x_3 x_2 x_4 x = if (g, h) = (g', h') then ↑(dm i) else 0
    rw [sum_congr rfl fun p hp => (sum_congr rfl fun _ _ => sum_comm).trans (c4_orth (by omega) (mem_range.1 hp))]
    --> ⊢ (∑ p ∈ range (dm i), if g = g' ∧ h = h' then ↑(tri a d g) * ↑(tri b e h) * ↑(tri g h i) else 0) = …
    obtain ⟨-, -, x, y, z, -⟩ := uu_tri t; rw [x, y, z]; /-> x : tri g h i = 1;  y : tri a d g = 1;  z : tri b e h = 1  ⊢ (∑ p ∈ range (dm i), if g = g' ∧ h = h' then ↑1 * ↑1 * ↑1 else 0) = if (g, h) = (g', h') then ↑(dm i) else 0 -/ simp
  --> ⊢ ∑ x ∈ range (dm i), ∑ x_1 ∈ range (dm a), ∑ x_2 ∈ range (dm b), ∑ x_3 ∈ range (dm d), ∑ x_4 ∈ range (dm e), c4 a b c d e f i x_1 x_2 x_3 x_4 x * c4 a b c d e f i x_1 x_2 x_3 x_4 x = ↑(dm i) * ∑ x ∈ range 7, ∑ x_1 ∈ range 7, uu a b c d e f x x_1 i ^ 2
  · rw [sum_congr rfl fun p hp => c4_orth (by omega) (mem_range.1 hp)]
    --> ⊢ (∑ p ∈ range (dm i), if c = c ∧ f = f then ↑(tri a b c) * ↑(tri d e f) * ↑(tri c f i) else 0) = …
    have := HF.bessel a (by omega) b (by omega) c (by omega) d (by omega) e (by omega) f (by omega) i (by omega)
    --> this : ∑ g ∈ range 7, ∑ h ∈ range 7, 16232416200 * nine a b c d e f g h i / (↑(cgN a b c) * ↑(cgN d e f) * ↑(cgN g h i)) * (16232416200 * nine a b c d e f g h i / (↑(cgN a d g) * ↑(cgN b e h) * ↑(cgN c f i))) * ↑(dm c * dm f * dm g * dm h) = 16232416200 ^ 2 * ↑(tri a b c * tri d e f * tri c f i)
    push_cast at this; simp
    --> this : ∑ x ∈ range 7, ∑ x_1 ∈ range 7, 16232416200 * nine a b c d e f x x_1 i / (↑(cgN a b c) * ↑(cgN d e f) * ↑(cgN x x_1 i)) * (16232416200 * nine a b c d e f x x_1 i / (↑(cgN a d x) * ↑(cgN b e x_1) * ↑(cgN c f i))) * (↑(dm c) * ↑(dm f) * ↑(dm x) * ↑(dm x_1)) = 16232416200 ^ 2 * (↑(tri a b c) * ↑(tri d e f) * ↑(tri c f i))
    --> ⊢ ↑(tri a b c) * ↑(tri d e f) * ↑(tri c f i) = ∑ x ∈ range 7, ∑ x_1 ∈ range 7, uu a b c d e f x x_1 i ^ 2
    refine mul_left_cancel₀ (by norm_num) (this.symm.trans ?_)
    --> ⊢ ∑ x ∈ range 7, ∑ x_1 ∈ range 7, 16232416200 * nine a b c d e f x x_1 i / (↑(cgN a b c) * ↑(cgN d e f) * ↑(cgN x x_1 i)) * (16232416200 * nine a b c d e f x x_1 i / (↑(cgN a d x) * ↑(cgN b e x_1) * ↑(cgN c f i))) * (↑(dm c) * ↑(dm f) * ↑(dm x) * ↑(dm x_1)) = 16232416200 ^ 2 * …
    simp only [mul_sum, Numerics.uu_eq, div_pow, mul_pow, sq_sqrt_nat]; scongr g h; ring

theorem recouple {a b c d e f i p} (k : a < 4 ∧ b < 4 ∧ c < 4 ∧ d < 4 ∧ e < 4 ∧ f < 4 ∧ i < 7) (hp : p < dm i) (F G : ℕ → ℕ → ℝ) :
    cpl c f i (fun r s => cpl a b c (fun m n => cpl d e f (fun u v => F m u * G n v) s) r) p =
    ∑ g ∈ range 7, ∑ h ∈ range 7, uu a b c d e f g h i * cpl g h i (fun r s => cpl a d g F r * cpl b e h G s) p := by
  have this (a b c d e f) (F : ℕ → ℕ → ℕ → ℕ → ℝ) : cpl c f i (fun r s => cpl a b c (fun m n => cpl d e f (F m n) s) r) p =
      ∑ m ∈ range (dm a), ∑ n ∈ range (dm b), ∑ u ∈ range (dm d), ∑ v ∈ range (dm e), c4 a b c d e f i m n u v p * F m n u v := by
    simp only [c4, cpl, mul_sum, sum_mul]; sperm rsmnuv mnuvrs; /-> m : ℕ;  hm : m ∈ range (dm a);  n : ℕ;  hn : n ∈ range (dm b);  u : ℕ;  hu : u ∈ range (dm d);  v : ℕ;  hv : v ∈ range (dm e);  r : ℕ;  hr : r ∈ range (dm c);  s : ℕ;  hs : s ∈ range (dm f)  ⊢ CG c f i r s p * (CG a b c m n r * (CG d e f u v s * F m n u v)) = CG c f i r s p * (CG a b c m n r * CG d e f u v s) * F m n u v -/ ring
  simp only [cpl_mul_cpl, this, mul_sum]; symm; sperm ghmunv mnuv
  --> m : ℕ;  hm : m ∈ range (dm a);  n : ℕ;  hn : n ∈ range (dm b);  u : ℕ;  hu : u ∈ range (dm d);  v : ℕ
  --> hv : v ∈ range (dm e)
  --> ⊢ ∑ x0 ∈ range 7, ∑ x1 ∈ range 7, uu a b c d e f x0 x1 i * (c4 a d x0 b e x1 i m u n v p * (F m u * G n v)) = c4 a b c d e f i m n u v p * (F m u * G n v)
  simp only [ninej k ⟨hp, mem_range.1 hm, mem_range.1 hn, mem_range.1 hu, mem_range.1 hv⟩, sum_mul, mul_assoc]
end K

end
end

section -- K.Noise

/-! Noise paths on the icosahedron, the quaternion kernel, and Bonami's inequality. -/
noncomputable section
namespace K
open Finset Matrix Quaternion Kronecker

abbrev Pt := Fin 3 × Bool × Bool
def kd {α : Type} [DecidableEq α] (a b : α) : ℝ := if a = b then 1 else 0
structure Design (x : Pt → Fin 3 → ℝ) : Prop where
  m0 : ∀ p, x p 0 ^ 2 + x p 1 ^ 2 + x p 2 ^ 2 = 3
  m1 : ∀ a, ∑ p, x p a = 0
  m2 : ∀ a b, ∑ p, x p a * x p b = 12 * kd a b
  m3 : ∀ a b c, ∑ p, x p a * (x p b * x p c) = 0
  m4 : ∀ a b c d, ∑ p, x p a * x p b * (x p c * x p d) = 36 / 5 * (kd a b * kd c d + kd a c * kd b d + kd a d * kd b c)
def ico (p : Pt) (a : Fin 3) (i : Fin 2) : ℤ := if (p.1 + a).1 = i then bif (if i = 0 then p.2.1 else p.2.2) then 1 else -1 else 0
def kdz (a b : Fin 3) : ℤ := if a = b then 1 else 0
theorem ico_ok : (∀ a i, ∑ p, ico p a i = 0) ∧ (∀ a i b j, ∑ p, ico p a i * ico p b j = if i = j then 4 * kdz a b else 0) ∧
    (∀ a i b j c k, ∑ p, ico p a i * (ico p b j * ico p c k) = 0) ∧ ∀ a b c d, ∀ n : Fin 5,
    (∑ i, ∑ j, ∑ k, ∑ l, (∑ p, ico p a i * ico p b j * (ico p c k * ico p d l)) * if i.1 + j + k + l = n then 1 else 0) =
    ![4, 0, -12, 0, 4] n * (kdz a b * kdz b c * kdz c d) + ![0, 0, 4, 0, 0] n * (kdz a b * kdz c d + kdz a c * kdz b d + kdz a d * kdz b c) := by
  and_intros <;> decide +kernel
theorem design : ∃ x, Design x := by
  obtain ⟨s, h, _, _⟩ : ∃ s : ℝ, s ^ 2 = 9 / 20 ∧ 0 ≤ s ∧ s ≤ 1 := ⟨_, Real.sq_sqrt (by norm_num), Real.sqrt_nonneg _, Real.sqrt_le_one.2 (by norm_num)⟩
  obtain ⟨u, hu⟩ : ∃ u, u ^ 2 = 3 / 2 + s := ⟨_, Real.sq_sqrt (by linarith)⟩
  obtain ⟨v, hv⟩ : ∃ u, u ^ 2 = 3 / 2 - s := ⟨_, Real.sq_sqrt (by linarith)⟩
  have k (a b : Fin 3) : kd a b = kdz a b := by simp [kd, kdz]
  obtain ⟨h1, h2, h3, h4⟩ := ico_ok
  --> h1 : ∀ (a : Fin 3) (i : Fin 2), ∑ p, ico p a i = 0
  --> h2 : ∀ (a : Fin 3) (i : Fin 2) (b : Fin 3) (j : Fin 2), ∑ p, ico p a i * ico p b j = if i = j then 4 * kdz a b else 0
  --> h3 : ∀ (a : Fin 3) (i : Fin 2) (b : Fin 3) (j : Fin 2) (c : Fin 3) (k : Fin 2), ∑ p, ico p a i * (ico p b j * ico p c k) = 0
  --> h4 : ∀ (a b c d : Fin 3) (n : Fin 5), (∑ i, ∑ j, ∑ k, ∑ l, (∑ p, ico p a i * ico p b j * (ico p c k * ico p d l)) * if ↑i + ↑j + ↑k + ↑l = ↑n then 1 else 0) = ![4, 0, -12, 0, 4] n * (kdz a b * kdz b c * kdz c d) + ![0, 0, 4, 0, 0] n * (kdz a b * kdz c d + kdz a c * kdz b d + kdz a d * kdz b c)
  refine ⟨fun p a => ∑ i, ![u, v] i * ico p a i, fun p => ?_, fun a => ?_, fun a b => ?_, fun a b c => ?_, fun a b c d => ?_⟩
  --> p : Pt
  --> ⊢ (∑ i, ![u, v] i * ↑(ico p 0 i)) ^ 2 + (∑ i, ![u, v] i * ↑(ico p 1 i)) ^ 2 + (∑ i, ![u, v] i * ↑(ico p 2 i)) ^ 2 = 3
  · rcases p with ⟨i, _ | _, _ | _⟩ <;> fin_cases i <;> simp [ico, hu, hv] <;> norm_num
  --> a : Fin 3  ⊢ ∑ p, ∑ i, ![u, v] i * ↑(ico p a i) = 0
  · rw [sum_comm]; simp only [← mul_sum, ← Int.cast_sum, h1]; /-> ⊢ ∑ x, ![u, v] x * ↑0 = 0 -/ simp
  --> a b : Fin 3  ⊢ ∑ p, (∑ i, ![u, v] i * ↑(ico p a i)) * ∑ i, ![u, v] i * ↑(ico p b i) = 12 * kd a b
  all_goals simp only [sum_mul_sum, mul_mul_mul_comm _ ((_ : ℤ) : ℝ), ← Int.cast_mul, k]
  --> ⊢ ∑ x, ∑ x_1, ∑ x_2, ![u, v] x_1 * ![u, v] x_2 * ↑(ico x a x_1 * ico x b x_2) = 12 * ↑(kdz a b)
  · rw [← pull2]; simp only [← mul_sum, ← Int.cast_sum, h2]; simp [← sq, hu, hv]; /-> ⊢ (3 / 2 + s) * (4 * ↑(kdz a b)) + (3 / 2 - s) * (4 * ↑(kdz a b)) = 12 * ↑(kdz a b) -/ ring
  --> c : Fin 3
  --> ⊢ ∑ x, ∑ i, ∑ j, ![u, v] i * ↑(ico x a i) * ∑ x_1, ![u, v] j * ![u, v] x_1 * ↑(ico x b j * ico x c x_1) = 0
  · simp only [mul_sum, mul_mul_mul_comm _ ((_ : ℤ) : ℝ), ← Int.cast_mul]; rw [← pull3]; simp only [← mul_sum, ← Int.cast_sum, h3]; /-> ⊢ ∑ x, ∑ x_1, ∑ x_2, ![u, v] x * (![u, v] x_1 * ![u, v] x_2) * ↑0 = 0 -/ simp
  --> c d : Fin 3
  --> ⊢ ∑ x, ∑ x_1, ∑ x_2, ∑ x_3, ∑ x_4, ![u, v] x_1 * ![u, v] x_3 * (![u, v] x_2 * ![u, v] x_4) * ↑(ico x a x_1 * ico x b x_3 * (ico x c x_2 * ico x d x_4)) = 36 / 5 * (↑(kdz a b * kdz c d) + ↑(kdz a c * kdz b d) + ↑(kdz a d * kdz b c))
  · rw [← pull4]; simp only [← mul_sum]
    --> ⊢ ∑ x, ∑ x_1, ∑ x_2, ∑ x_3, ![u, v] x * ![u, v] x_2 * (![u, v] x_1 * ![u, v] x_3) * ∑ i, ↑(ico i a x * ico i b x_2 * (ico i c x_1 * ico i d x_3)) = …
    specialize h4 a b c d; simp [Fin.forall_fin_succ] at h4; rify at h4; obtain ⟨h0, h1, h2, h3, h4⟩ := h4
    --> h0 : ∑ x, ↑(ico x a 0) * ↑(ico x b 0) * (↑(ico x c 0) * ↑(ico x d 0)) = 4 * (↑(kdz a b) * ↑(kdz b c) * ↑(kdz c d))
    --> h1 : ∑ x, ↑(ico x a 0) * ↑(ico x b 0) * (↑(ico x c 0) * ↑(ico x d 1)) + ∑ x, ↑(ico x a 0) * ↑(ico x b 0) * (↑(ico x c 1) * ↑(ico x d 0)) + ∑ x, ↑(ico x a 0) * ↑(ico x b 1) * (↑(ico x c 0) * ↑(ico x d 0)) + ∑ x, ↑(ico x a 1) * ↑(ico x b 0) * (↑(ico x c 0) * ↑(ico x d 0)) = 0
    --> h3 : ∑ x, ↑(ico x a 0) * ↑(ico x b 1) * (↑(ico x c 1) * ↑(ico x d 1)) + (∑ x, ↑(ico x a 1) * ↑(ico x b 0) * (↑(ico x c 1) * ↑(ico x d 1)) + (∑ x, ↑(ico x a 1) * ↑(ico x b 1) * (↑(ico x c 0) * ↑(ico x d 1)) + ∑ x, ↑(ico x a 1) * ↑(ico x b 1) * (↑(ico x c 1) * ↑(ico x d 0)))) = 0
    --> h4 : ∑ x, ↑(ico x a 1) * ↑(ico x b 1) * (↑(ico x c 1) * ↑(ico x d 1)) = 4 * (↑(kdz a b) * ↑(kdz b c) * ↑(kdz c d))
    have e : u ^ 4 + v ^ 4 = 27 / 5 ∧ u ^ 2 * v ^ 2 = 9 / 5 := by clear * - h hu hv; grind
    simp
    linear_combination u ^ 4 * h0 + u ^ 3 * v * h1 + u ^ 2 * v ^ 2 * h2 + u * v ^ 3 * h3 + v ^ 4 * h4 +
      (kdz a b * kdz b c * kdz c d) * (4 * e.1 - 12 * e.2) + 4 * (kdz a b * kdz c d + kdz a c * kdz b d + kdz a d * kdz b c) * e.2
def xi : Pt → Fin 3 → ℝ := design.choose
theorem Xi : Design xi := design.choose_spec

def Om : ℕ → Type | 0 => Pt | l + 1 => Om l × Om l
instance omFin : ∀ l, Fintype (Om l) | 0 => (inferInstance : Fintype Pt) | l + 1 => @instFintypeProd _ _ (omFin l) (omFin l)
instance omDec (l) : DecidableEq (Om l) := Classical.decEq _
instance omNe : ∀ l, Nonempty (Om l) | 0 => (inferInstance : Nonempty Pt) | l + 1 => (omNe l).map fun x => (x, x)
def Om.pt (ω : Om 0) : Pt := ω
def Om.mk {l} (a b : Om l) : Om (l + 1) := (a, b)
def Om.a {l} (ω : Om (l + 1)) : Om l := ω.1
def Om.b {l} (ω : Om (l + 1)) : Om l := ω.2
@[simp] theorem Om.mk_a {l} (x y : Om l) : (mk x y).a = x := rfl
@[simp] theorem Om.mk_b {l} (x y : Om l) : (mk x y).b = y := rfl
theorem Om.eq_iff {l} {x y : Om (l + 1)} : x = y ↔ x.a = y.a ∧ x.b = y.b := Prod.ext_iff
theorem sum_om {M : Type} [AddCommMonoid M] {l} (f : Om (l + 1) → M) : ∑ ω, f ω = ∑ a, ∑ b, f (.mk a b) := Fintype.sum_prod_type f
/-- The square root of the number of paths. -/
def rc : ℕ → ℝ | 0 => √12 | l + 1 => rc l * rc l
theorem rc_pos (l) : 0 < rc l := by induction l <;> simp [rc, *]
@[simp] theorem rc_sq : rc 0 ^ 2 = 12 := by simp [rc]
theorem card_om (l) : Fintype.card (Om l) = rc l ^ 2 := by
  induction l with
  --> ⊢ ↑(Fintype.card (Om 0)) = rc 0 ^ 2
  | zero => exact rc_sq.symm
  --> ih : ↑(Fintype.card (Om l)) = rc l ^ 2  ⊢ ↑(Fintype.card (Om (l + 1))) = rc (l + 1) ^ 2
  | succ l ih => erw [Fintype.card_prod (Om l)]; /-> ⊢ ↑(Fintype.card (Om l) * Fintype.card (Om l)) = rc (l + 1) ^ 2 -/ simp [ih, rc, mul_pow]
theorem rc_le (l) : rc l ≤ 4 ^ 2 ^ l := by
  induction l with
  --> ⊢ rc 0 ≤ 4 ^ 2 ^ 0
  | zero => exact le_of_sq (by simp) (by norm_num)
  --> ih : rc l ≤ 4 ^ 2 ^ l  ⊢ rc (l + 1) ≤ 4 ^ 2 ^ (l + 1)
  | succ l ih => rw [pow_succ, pow_mul, sq]; /-> ⊢ rc (l + 1) ≤ 4 ^ 2 ^ l * 4 ^ 2 ^ l -/ exact mul_self_le_mul_self (rc_pos l).le ih

def qv (q : ℍ) : Fin 4 → ℝ := ![q.re, q.imI, q.imJ, q.imK]
def q1 (a : ℝ) (x : Fin 3 → ℝ) : ℍ := ⟨1, a * x 0, a * x 1, a * x 2⟩
@[simp] theorem q1_eq (a x) : (q1 a x).re = 1 ∧ (q1 a x).imI = a * x 0 ∧ (q1 a x).imJ = a * x 1 ∧ (q1 a x).imK = a * x 2 := ⟨rfl, rfl, rfl, rfl⟩
def dbl (k : Pt → Pt → ℍ) : ∀ l, Om l → Om l → ℍ
  | 0, ω, η => k ω.pt η.pt | l + 1, ω, η => dbl k l ω.a η.a * star (dbl k l ω.b η.b)
def k0 (s : Bool) (a b : ℝ) (p q : Pt) : ℍ := bif s then q1 b (xi q) * q1 a (xi p) else q1 a (xi p) * q1 b (xi q)
/-- The edge kernel seen from side `s`, whose amplitude is `a`. -/
def ker (s : Bool) (a b : ℝ) (l : ℕ) : Mat (Om l) (Om l) := of fun ω η => (dbl (k0 s a b) l ω η).re / rc l ^ 2
theorem ker_T (s a b l) : (ker s a b l)ᵀ = ker (!s) b a l := by
  have this (ω η) : dbl (k0 s a b) l ω η = dbl (k0 (!s) b a) l η ω := by induction l <;> simp [dbl, k0, *]
  ext; /-> i✝ j✝ : Om l  ⊢ (ker s a b l)ᵀ i✝ j✝ = ker (!s) b a l i✝ j✝ -/ simp [ker, this]

theorem sum_affine (c d : ℝ) (u v : Fin 3 → ℝ) : ∑ p, (c + u ⬝ᵥ xi p) * (d + v ⬝ᵥ xi p) = 12 * (c * d + u ⬝ᵥ v) := by
  have a (u) : ∑ p, u ⬝ᵥ xi p = 0 := sum_comm.trans (by simp [← mul_sum, Xi.m1])
  have b : ∑ p, u ⬝ᵥ xi p * v ⬝ᵥ xi p = u ⬝ᵥ v * 12 := by
    simp only [dotProduct, sum_mul_sum, mul_mul_mul_comm (u _) (xi _ _)]
    --> ⊢ ∑ p, ∑ x, ∑ x_1, u x * v x_1 * (xi p x * xi p x_1) = (∑ i, u i * v i) * 12
    rw [← pull2]; /-> ⊢ ∑ x0, ∑ x1, ∑ x2, u x0 * v x1 * (xi x2 x0 * xi x2 x1) = (∑ i, u i * v i) * 12 -/ simp [← mul_sum, Xi.m2, kd, sum_mul]
  simp only [add_mul, mul_add, sum_add_distrib, b, ← mul_sum, ← sum_mul, a]; simp; /-> ⊢ c * (12 * d) + u ⬝ᵥ v * 12 = 12 * (c * d) + 12 * u ⬝ᵥ v -/ ring
theorem k0_affine (s a b p q i) : qv (k0 s a b p q) i = qv (q1 a (xi p)) i +
    (fun m => qv (bif s then q1 b (kd m) * q1 a (xi p) else q1 a (xi p) * q1 b (kd m)) i - qv (q1 a (xi p)) i) ⬝ᵥ xi q := by
  cases s <;> fin_cases i <;> simp [qv, k0, dotProduct, Fin.sum_univ_three, kd] <;> ring

theorem second (s a b l ω) : ∃ U : ℍ, normSq U = (1 + 3 * a ^ 2) ^ 2 ^ l ∧ (∀ i, ∑ η, qv (dbl (k0 s a b) l ω η) i = rc l ^ 2 * qv U i) ∧
    ∀ i j, ∑ η, qv (dbl (k0 s a b) l ω η) i * qv (dbl (k0 s a b) l ω η) j = rc l ^ 2 *
      (normSq U * ((1 + 3 * b ^ 2) ^ 2 ^ l - (1 - b ^ 2) ^ 2 ^ l) / 4 * kd i j + (1 - b ^ 2) ^ 2 ^ l * (qv U i * qv U j)) := by
  induction l with
  | zero =>
    --> ω : Om 0
    --> ⊢ ∃ U, normSq U = (1 + 3 * a ^ 2) ^ 2 ^ 0 ∧ (∀ (i : Fin 4), ∑ η, qv (dbl (k0 s a b) 0 ω η) i = rc 0 ^ 2 * qv U i) ∧ ∀ (i j : Fin 4), ∑ η, qv (dbl (k0 s a b) 0 ω η) i * qv (dbl (k0 s a b) 0 ω η) j = rc 0 ^ 2 * (normSq U * ((1 + 3 * b ^ 2) ^ 2 ^ 0 - (1 - b ^ 2) ^ 2 ^ 0) / 4 * kd i j + (1 - b ^ 2) ^ 2 ^ 0 * (qv U i * qv U j))
    refine ⟨q1 a (xi ω.pt), by simp [normSq_def', ← Xi.m0 ω.pt]; ring, fun i => ?_, fun i j => ?_⟩ <;> simp only [dbl, k0_affine]
    --> i : Fin 4
    --> ⊢ ∑ η, (qv (q1 a (xi ω.pt)) i + (fun m => qv (bif s then q1 b (kd m) * q1 a (xi ω.pt) else q1 a (xi ω.pt) * q1 b (kd m)) i - qv (q1 a (xi ω.pt)) i) ⬝ᵥ xi η.pt) = rc 0 ^ 2 * qv (q1 a (xi ω.pt)) i
    · have this (c u) : ∑ p, (c + u ⬝ᵥ xi p) = rc 0 ^ 2 * c := by simpa using sum_affine c 1 u 0
      exact this _ _
    --> i j : Fin 4  ⊢ (long)
    · refine (sum_affine ..).trans ?_
      --> ⊢ 12 * (qv (q1 a (xi ω.pt)) i * qv (q1 a (xi ω.pt)) j + (fun m => qv (bif s then q1 b (kd m) * q1 a (xi ω.pt) else q1 a (xi ω.pt) * q1 b (kd m)) i - qv (q1 a (xi ω.pt)) i) ⬝ᵥ fun m => qv (bif s then q1 b (kd m) * q1 a (xi ω.pt) else q1 a (xi ω.pt) * q1 b (kd m)) j - qv (q1 a (xi ω.pt)) j) = rc 0 ^ 2 * (normSq (q1 a (xi ω.pt)) * … / 4 * kd i j + (1 - b ^ 2) ^ 2 ^ 0 * (qv (q1 a (xi ω.pt)) i * qv (q1 a (xi ω.pt)) j))
      cases s <;> simp [qv, dotProduct, Fin.sum_univ_three, kd, normSq_def'] <;> fin_cases i <;> fin_cases j <;> simp <;> ring
  | succ l ih =>
    --> ih : ∀ (ω : Om l), ∃ U, normSq U = (1 + 3 * a ^ 2) ^ 2 ^ l ∧ (∀ (i : Fin 4), ∑ η, qv (dbl (k0 s a b) l ω η) i = rc l ^ 2 * qv U i) ∧ ∀ (i j : Fin 4), ∑ η, qv (dbl (k0 s a b) l ω η) i * qv (dbl (k0 s a b) l ω η) j = rc l ^ 2 * (normSq U * ((1 + 3 * b ^ 2) ^ 2 ^ l - (1 - b ^ 2) ^ 2 ^ l) / 4 * kd i j + (1 - b ^ 2) ^ 2 ^ l * (qv U i * qv U j))
    --> ω : Om (l + 1)
    --> ⊢ ∃ U, normSq U = (1 + 3 * a ^ 2) ^ 2 ^ (l + 1) ∧ (∀ (i : Fin 4), ∑ η, qv (dbl (k0 s a b) (l + 1) ω η) i = rc (l + 1) ^ 2 * qv U i) ∧ ∀ (i j : Fin 4), ∑ η, qv (dbl (k0 s a b) (l + 1) ω η) i * qv (dbl (k0 s a b) (l + 1) ω η) j = rc (l + 1) ^ 2 * (normSq U * ((1 + 3 * b ^ 2) ^ 2 ^ (l + 1) - (1 - b ^ 2) ^ 2 ^ (l + 1)) / 4 * kd i j + (1 - b ^ 2) ^ 2 ^ (l + 1) * (qv U i * qv U j))
    obtain ⟨U, u0, u1, u2⟩ := ih ω.a; obtain ⟨V, v0, v1, v2⟩ := ih ω.b
    --> U : ℍ;  u0 : normSq U = (1 + 3 * a ^ 2) ^ 2 ^ l
    --> u1 : ∀ (i : Fin 4), ∑ η, qv (dbl (k0 s a b) l ω.a η) i = rc l ^ 2 * qv U i
    --> u2 : ∀ (i j : Fin 4), ∑ η, qv (dbl (k0 s a b) l ω.a η) i * qv (dbl (k0 s a b) l ω.a η) j = rc l ^ 2 * (normSq U * ((1 + 3 * b ^ 2) ^ 2 ^ l - (1 - b ^ 2) ^ 2 ^ l) / 4 * kd i j + (1 - b ^ 2) ^ 2 ^ l * (qv U i * qv U j))
    --> V : ℍ;  v0 : normSq V = (1 + 3 * a ^ 2) ^ 2 ^ l
    --> v1 : ∀ (i : Fin 4), ∑ η, qv (dbl (k0 s a b) l ω.b η) i = rc l ^ 2 * qv V i
    --> v2 : ∀ (i j : Fin 4), ∑ η, qv (dbl (k0 s a b) l ω.b η) i * qv (dbl (k0 s a b) l ω.b η) j = rc l ^ 2 * (normSq V * ((1 + 3 * b ^ 2) ^ 2 ^ l - (1 - b ^ 2) ^ 2 ^ l) / 4 * kd i j + (1 - b ^ 2) ^ 2 ^ l * (qv V i * qv V j))
    have m (p q i) : qv (p * star q) i = ∑ k, ![![1, 1, 1, 1], ![1, -1, 1, -1], ![1, -1, -1, 1], ![1, 1, -1, -1]] i k *
        (qv p (![![0, 1, 2, 3], ![1, 0, 3, 2], ![2, 3, 0, 1], ![3, 2, 1, 0]] i k) * qv q k) := by
      fin_cases i <;> simp [qv, Fin.sum_univ_four] <;> ring
    refine ⟨U * star V, by simp [u0, v0]; ring, fun i => ?_, fun i j => ?_⟩ <;> simp only [sum_om, dbl, Om.mk_a, Om.mk_b, m]
    --> i : Fin 4
    --> ⊢ ∑ a_1, ∑ b_1, ∑ k, ![![1, 1, 1, 1], ![1, -1, 1, -1], ![1, -1, -1, 1], ![1, 1, -1, -1]] i k * (qv (dbl (k0 s a b) l ω.a a_1) (![![0, 1, 2, 3], ![1, 0, 3, 2], ![2, 3, 0, 1], ![3, 2, 1, 0]] i k) * qv (dbl (k0 s a b) l ω.b b_1) k) = rc (l + 1) ^ 2 * ∑ k, ![![1, 1, 1, 1], ![1, -1, 1, -1], ![1, -1, -1, 1], ![1, 1, -1, -1]] i k * (qv U (![![0, 1, 2, 3], ![1, 0, 3, 2], ![2, 3, 0, 1], ![3, 2, 1, 0]] i k) * qv V k)
    · rw [pull2]; simp only [← mul_sum, ← sum_mul, u1, v1]; rw [mul_sum, rc]; scongr k; /-> k : Fin (Nat.succ 0).succ.succ.succ;  hk : k ∈ univ  ⊢ … * (rc l ^ 2 * … * (rc l ^ 2 * qv V k)) = (rc l * rc l) ^ 2 * (![![1, 1, 1, 1], ![1, -1, 1, -1], ![1, -1, -1, 1], ![1, 1, -1, -1]] i k * (qv U (![![0, 1, 2, 3], ![1, 0, 3, 2], ![2, 3, 0, 1], ![3, 2, 1, 0]] i k) * qv V k)) -/ ring
    --> i j : Fin 4  ⊢ (long)
    · have this (a b c d e f : ℝ) : a * (b * c) * (d * (e * f)) = a * (d * (b * e * (c * f))) := by ring
      conv_lhs => simp only [sum_mul_sum, this]; rw [pull3, pull3]; simp only [← mul_sum, ← sum_mul, u2, v2]
      simp only [pow_succ 2, pow_mul, map_mul, normSq_star, rc]
      generalize (1 + 3 * b ^ 2) ^ 2 ^ l = x; generalize (1 - b ^ 2) ^ 2 ^ l = y
      --> x y : ℝ  ⊢ (long)
      fin_cases i <;> fin_cases j <;> simp only [Fin.sum_univ_four, Fin.reduceFinMk, Matrix.cons_val, qv, kd, Fin.reduceEq, ↓reduceIte, normSq_def'] <;> ring

def onev (l : ℕ) : Om l → ℝ := fun _ => (rc l)⁻¹
theorem en_onev (l) : en (onev l) = 1 := by simp [en_eq, onev, card_om, (rc_pos l).ne']
theorem ker_row (s a b l ω) : let k := rc l • ker s a b l ω; (k ⬝ᵥ onev l) ^ 2 ≤ (1 + 3 * a ^ 2) ^ 2 ^ l ∧
    en k ^ 2 = (1 + 3 * a ^ 2) ^ 2 ^ l * ((1 + 3 * b ^ 2) ^ 2 ^ l - (1 - b ^ 2) ^ 2 ^ l) / 4 + (1 - b ^ 2) ^ 2 ^ l * (k ⬝ᵥ onev l) ^ 2 := by
  obtain ⟨U, u0, u1, u2⟩ := second s a b l ω
  --> U : ℍ;  u0 : normSq U = (1 + 3 * a ^ 2) ^ 2 ^ l
  --> u1 : ∀ (i : Fin 4), ∑ η, qv (dbl (k0 s a b) l ω η) i = rc l ^ 2 * qv U i
  --> u2 : ∀ (i j : Fin 4), ∑ η, qv (dbl (k0 s a b) l ω η) i * qv (dbl (k0 s a b) l ω η) j = rc l ^ 2 * (normSq U * ((1 + 3 * b ^ 2) ^ 2 ^ l - (1 - b ^ 2) ^ 2 ^ l) / 4 * kd i j + (1 - b ^ 2) ^ 2 ^ l * (qv U i * qv U j))
  intro k; have := rc_pos l
  --> k : Om l → ℝ;  this : 0 < rc l
  --> ⊢ (k ⬝ᵥ onev l) ^ 2 ≤ (1 + 3 * a ^ 2) ^ 2 ^ l ∧ en k ^ 2 = (1 + 3 * a ^ 2) ^ 2 ^ l * ((1 + 3 * b ^ 2) ^ 2 ^ l - (1 - b ^ 2) ^ 2 ^ l) / 4 + (1 - b ^ 2) ^ 2 ^ l * (k ⬝ᵥ onev l) ^ 2
  have e (η) : k η = qv (dbl (k0 s a b) l ω η) 0 / rc l := by simp [k, ker, qv]; /-> ⊢ rc l * ((dbl (k0 s a b) l ω η).re / rc l ^ 2) = (dbl (k0 s a b) l ω η).re / rc l -/ field_simp
  have f : k ⬝ᵥ onev l = qv U 0 := by simp only [dotProduct, e, onev, ← sum_mul, ← sum_div, u1]; /-> ⊢ rc l ^ 2 * qv U 0 / rc l * (rc l)⁻¹ = qv U 0 -/ field_simp
  specialize u2 0 0; simp only [← sq, kd, if_true] at u2
  --> u2 : ∑ x, qv (dbl (k0 s a b) l ω x) 0 ^ 2 = rc l ^ 2 * (… * 1 + (1 - b ^ 2) ^ 2 ^ l * qv U 0 ^ 2)
  simp only [f, ← u0, en_sq, e, div_pow, ← sum_div, u2]
  --> ⊢ qv U 0 ^ 2 ≤ normSq U ∧ rc l ^ 2 * (normSq U * … / 4 * 1 + (1 - b ^ 2) ^ 2 ^ l * qv U 0 ^ 2) / rc l ^ 2 = normSq U * ((1 + 3 * b ^ 2) ^ 2 ^ l - (1 - b ^ 2) ^ 2 ^ l) / 4 + (1 - b ^ 2) ^ 2 ^ l * qv U 0 ^ 2
  exact ⟨by simp [qv, normSq_def', add_assoc]; positivity, by field_simp⟩

def kpow (M : Mat Pt Pt) : ∀ l, Mat (Om l) (Om l)
  | 0 => of fun ω η => M ω.pt η.pt | l + 1 => of fun ω η => kpow M l ω.a η.a * kpow M l ω.b η.b
def amp0 : Mat Pt Pt := of fun p q => 100 * kd p q - (99 + 393 / 4 * xi p ⬝ᵥ xi q) / 12
theorem amp0_mulVec (f p) : (amp0 *ᵥ f) p = 100 * f p - 99 * ((∑ q, f q) / 12) - 393 / 4 * (fun i => (∑ q, xi q i * f q) / 12) ⬝ᵥ xi p := by
  rw [show f p = ∑ q, kd p q * f q by simp [kd]]
  --> ⊢ (amp0 *ᵥ f) p = 100 * ∑ q, kd p q * f q - 99 * ((∑ q, f q) / 12) - …
  simp only [mulVec, amp0, of_apply, dotProduct, Fin.sum_univ_three, mul_sum, sum_div, sum_mul, ← sum_add_distrib, ← sum_sub_distrib]
  --> ⊢ ∑ x, (100 * kd p x - (99 + 393 / 4 * (xi p 0 * xi x 0 + xi p 1 * xi x 1 + xi p 2 * xi x 2)) / 12) * f x = ∑ x, (100 * (kd p x * f x) - 99 * (f x / 12) - 393 / 4 * (xi x 0 * f x / 12 * xi p 0 + xi x 1 * f x / 12 * xi p 1 + xi x 2 * f x / 12 * xi p 2))
  scongr q; /-> q : Pt;  hq : q ∈ univ  ⊢ (100 * kd p q - (99 + 393 / 4 * (xi p 0 * xi q 0 + xi p 1 * xi q 1 + xi p 2 * xi q 2)) / 12) * f q = 100 * (kd p q * f q) - 99 * (f q / 12) - 393 / 4 * (xi q 0 * f q / 12 * xi p 0 + xi q 1 * f q / 12 * xi p 1 + xi q 2 * f q / 12 * xi p 2) -/ ring
theorem bonami0 (f : Pt → ℝ) : 12 * ∑ p, (f p ^ 2) ^ 2 ≤ (∑ p, (amp0 *ᵥ f) p ^ 2) ^ 2 := by
  simp only [amp0_mulVec]
  --> ⊢ 12 * ∑ p, (f p ^ 2) ^ 2 ≤ (∑ x, (100 * f x - 99 * ((∑ q, f q) / 12) - 393 / 4 * (fun i => (∑ q, xi q i * f q) / 12) ⬝ᵥ xi x) ^ 2) ^ 2
  generalize hc : (∑ q, f q) / 12 = c; generalize hv : (fun i => (∑ q, xi q i * f q) / 12) = v
  --> c : ℝ;  hc : (∑ q, f q) / 12 = c;  v : Fin 3 → ℝ;  hv : (fun i => (∑ q, xi q i * f q) / 12) = v
  --> ⊢ 12 * ∑ p, (f p ^ 2) ^ 2 ≤ (∑ x, (100 * f x - 99 * c - 393 / 4 * v ⬝ᵥ xi x) ^ 2) ^ 2
  have o (d u) : ∑ p, (f p - (c + v ⬝ᵥ xi p)) * (d + u ⬝ᵥ xi p) = 0 := by
    simp only [sub_mul, sum_sub_distrib, sum_affine, sub_eq_zero]
    --> ⊢ ∑ x, f x * (d + u ⬝ᵥ xi x) = 12 * (c * d + v ⬝ᵥ u)
    simp only [← hc, ← hv, dotProduct, Fin.sum_univ_three, mul_sum, sum_div, sum_mul, ← sum_add_distrib]; scongr q; /-> q : Pt;  hq : q ∈ univ  ⊢ f q * (d + (u 0 * xi q 0 + u 1 * xi q 1 + u 2 * xi q 2)) = 12 * (f q / 12 * d + (xi q 0 * f q / 12 * u 0 + xi q 1 * f q / 12 * u 1 + xi q 2 * f q / 12 * u 2)) -/ ring
  obtain ⟨g, rfl⟩ : ∃ g : Pt → ℝ, f = fun p => g p + (c + v ⬝ᵥ xi p) := ⟨fun p => f p - (c + v ⬝ᵥ xi p), by simp⟩
  --> ⊢ 12 * ∑ p, ((fun p => g p + (c + v ⬝ᵥ xi p)) p ^ 2) ^ 2 ≤ (∑ x, (100 * (fun p => g p + (c + v ⬝ᵥ xi p)) x - 99 * c - 393 / 4 * v ⬝ᵥ xi x) ^ 2) ^ 2
  clear hc hv; simp only [add_sub_cancel_right] at o ⊢
  --> o : ∀ (d : ℝ) (u : Fin 3 → ℝ), ∑ x, g x * (d + u ⬝ᵥ xi x) = 0
  --> ⊢ 12 * ∑ x, ((g x + (c + v ⬝ᵥ xi x)) ^ 2) ^ 2 ≤ (∑ x, (100 * (g x + (c + v ⬝ᵥ xi x)) - 99 * c - 393 / 4 * v ⬝ᵥ xi x) ^ 2) ^ 2
  have e : ∑ p, (100 * (g p + (c + v ⬝ᵥ xi p)) - 99 * c - 393 / 4 * v ⬝ᵥ xi p) ^ 2 = ∑ p, (10000 * g p ^ 2 +
      200 * (g p * (c + ((7 / 4 : ℝ) • v) ⬝ᵥ xi p)) + (c + ((7 / 4 : ℝ) • v) ⬝ᵥ xi p) * (c + ((7 / 4 : ℝ) • v) ⬝ᵥ xi p)) := by
    scongr p; simp; /-> p : Pt;  hp : p ∈ univ  ⊢ … = 10000 * g p ^ 2 + 200 * (g p * (c + 7 / 4 * v ⬝ᵥ xi p)) + (c + 7 / 4 * v ⬝ᵥ xi p) * (c + 7 / 4 * v ⬝ᵥ xi p) -/ ring
  have m3 : ∑ p, (v ⬝ᵥ xi p) ^ 3 = ∑ a, ∑ b, ∑ c, v a * v b * v c * ∑ p, xi p a * (xi p b * xi p c) := by
    simp only [pow_three, dotProduct, mul_sum, sum_mul]; sperm pabc abcp; /-> e : ∑ p, (100 * (g p + (c✝ + v ⬝ᵥ xi p)) - 99 * c✝ - 393 / 4 * v ⬝ᵥ xi p) ^ 2 = ∑ p, (10000 * g p ^ 2 + 200 * (g p * (c✝ + (7 / 4) • v ⬝ᵥ xi p)) + (c✝ + (7 / 4) • v ⬝ᵥ xi p) * (c✝ + (7 / 4) • v ⬝ᵥ xi p));  a : Fin 3;  ha : a ∈ univ;  b : Fin 3;  hb : b ∈ univ;  c : Fin 3;  hc : c ∈ univ;  p : Pt;  hp : p ∈ univ  ⊢ v c * xi p c * (v b * xi p b * (v a * xi p a)) = v a * v b * v c * (xi p a * (xi p b * xi p c)) -/ ring
  have v0 := (sq_nonneg _).trans_eq (en_dot v)
  --> v0 : 0 ≤ v ⬝ᵥ v
  have G0 : 0 ≤ ∑ q, g q ^ 2 := by positivity
  have pt (p) : ((g p + (c + v ⬝ᵥ xi p)) ^ 2) ^ 2 ≤ (c ^ 4 + ((4 * c ^ 3) • v) ⬝ᵥ xi p) * (1 + 0 ⬝ᵥ xi p) + g p * (4 * c ^ 3 + 0 ⬝ᵥ xi p) +
      4 * c * (v ⬝ᵥ xi p) ^ 3 + (49 / 8 * c ^ 2 + 9 * v ⬝ᵥ v) * ((0 + v ⬝ᵥ xi p) * (0 + v ⬝ᵥ xi p)) + (20000 * c ^ 2 + 1000000 * ∑ q, g q ^ 2) * g p ^ 2 := by
    have a := mul_le_r (single_le_sum (fun q _ => sq_nonneg (g q)) (mem_univ p)) (sq_nonneg (g p))
    --> a : g p ^ 2 * g p ^ 2 ≤ (∑ x, g x ^ 2) * g p ^ 2
    have b : (v ⬝ᵥ xi p) ^ 2 ≤ v ⬝ᵥ v * 3 := (sum_mul_sq_le_sq_mul_sq ..).trans (by rw [← en_sq, en_dot, Fin.sum_univ_three, Xi.m0])
    simp only [smul_dotProduct, zero_dotProduct, smul_eq_mul]
    --> ⊢ ((g p + (c + v ⬝ᵥ xi p)) ^ 2) ^ 2 ≤ (c ^ 4 + 4 * c ^ 3 * v ⬝ᵥ xi p) * (1 + 0) + g p * (4 * c ^ 3 + 0) + 4 * c * (v ⬝ᵥ xi p) ^ 3 + … + …
    generalize v ⬝ᵥ xi p = x at *; generalize g p = y at *
    --> x : ℝ;  b : x ^ 2 ≤ v ⬝ᵥ v * 3;  y : ℝ;  a : y ^ 2 * y ^ 2 ≤ (∑ x, g x ^ 2) * y ^ 2
    --> ⊢ ((y + (c + x)) ^ 2) ^ 2 ≤ (c ^ 4 + 4 * c ^ 3 * x) * (1 + 0) + y * (4 * c ^ 3 + 0) + 4 * c * x ^ 3 + (49 / 8 * c ^ 2 + 9 * v ⬝ᵥ v) * ((0 + x) * (0 + x)) + … * y ^ 2
    linarith [mul_le_r b (sq_nonneg x), sq_nonneg (c * x - 100 * c * y), sq_nonneg (x ^ 2 - 12 * c * y), sq_nonneg (c * y - x * y),
      sq_nonneg (x ^ 2 - 4 * x * y), sq_nonneg (x ^ 2 - 100 * y ^ 2), sq_nonneg (c * y - y ^ 2), sq_nonneg (x * y - y ^ 2), sq_nonneg (c * x), sq_nonneg (c * y), sq_nonneg (x ^ 2), sq_nonneg (y ^ 2)]
  grw [sum_le_sum fun p _ => pt p, e]
  --> ⊢ 12 * ∑ i, ((c ^ 4 + (4 * c ^ 3) • v ⬝ᵥ xi i) * (1 + 0 ⬝ᵥ xi i) + g i * (4 * c ^ 3 + 0 ⬝ᵥ xi i) + 4 * c * (v ⬝ᵥ xi i) ^ 3 + (49 / 8 * c ^ 2 + 9 * v ⬝ᵥ v) * ((0 + v ⬝ᵥ xi i) * (0 + v ⬝ᵥ xi i)) + (20000 * c ^ 2 + 1000000 * ∑ q, g q ^ 2) * g i ^ 2) ≤ (∑ p, (10000 * g p ^ 2 + 200 * (g p * (c + (7 / 4) • v ⬝ᵥ xi p)) + (c + (7 / 4) • v ⬝ᵥ xi p) * (c + (7 / 4) • v ⬝ᵥ xi p))) ^ 2
  simp only [sum_add_distrib, ← mul_sum, sum_affine, o, m3, Xi.m3]; simp
  --> ⊢ 12 * (12 * c ^ 4 + (49 / 8 * c ^ 2 + 9 * v ⬝ᵥ v) * (12 * v ⬝ᵥ v) + … * ∑ q, g q ^ 2) ≤ (10000 * ∑ q, g q ^ 2 + 12 * (c * c + 7 / 4 * (7 / 4 * v ⬝ᵥ v))) ^ 2
  linarith [mul_nonneg v0 v0, mul_nonneg v0 G0, mul_nonneg G0 G0]
theorem bonami (l) (f g : Om l → ℝ) : rc l ^ 2 * ∑ ω, f ω ^ 2 * g ω ^ 2 ≤ (∑ ω, (kpow amp0 l *ᵥ f) ω ^ 2) * ∑ ω, (kpow amp0 l *ᵥ g) ω ^ 2 := by
  induction l with
  | zero =>
    --> f g : Om 0 → ℝ
    --> ⊢ rc 0 ^ 2 * ∑ ω, f ω ^ 2 * g ω ^ 2 ≤ (∑ ω, (kpow amp0 0 *ᵥ f) ω ^ 2) * ∑ ω, (kpow amp0 0 *ᵥ g) ω ^ 2
    suffices ∀ f g : Pt → ℝ, rc 0 ^ 2 * ∑ ω, f ω ^ 2 * g ω ^ 2 ≤ (∑ ω, (amp0 *ᵥ f) ω ^ 2) * ∑ ω, (amp0 *ᵥ g) ω ^ 2 from this f g
    refine fun f g => le_of_sq (by positivity) ?_
    --> f g : Pt → ℝ
    --> ⊢ (rc 0 ^ 2 * ∑ ω, f ω ^ 2 * g ω ^ 2) ^ 2 ≤ ((∑ ω, (amp0 *ᵥ f) ω ^ 2) * ∑ ω, (amp0 *ᵥ g) ω ^ 2) ^ 2
    rw [rc_sq]; /-> ⊢ (12 * ∑ ω, f ω ^ 2 * g ω ^ 2) ^ 2 ≤ ((∑ ω, (amp0 *ᵥ f) ω ^ 2) * ∑ ω, (amp0 *ᵥ g) ω ^ 2) ^ 2 -/ linarith [mul_le (bonami0 f) (bonami0 g) (by positivity) (by positivity), sum_mul_sq_le_sq_mul_sq univ (f · ^ 2) (g · ^ 2)]
  | succ l ih =>
    --> ih : ∀ (f g : Om l → ℝ), rc l ^ 2 * ∑ ω, f ω ^ 2 * g ω ^ 2 ≤ (∑ ω, (kpow amp0 l *ᵥ f) ω ^ 2) * ∑ ω, (kpow amp0 l *ᵥ g) ω ^ 2
    --> f g : Om (l + 1) → ℝ
    --> ⊢ rc (l + 1) ^ 2 * ∑ ω, f ω ^ 2 * g ω ^ 2 ≤ (∑ ω, (kpow amp0 (l + 1) *ᵥ f) ω ^ 2) * ∑ ω, (kpow amp0 (l + 1) *ᵥ g) ω ^ 2
    have e (f : Om (l + 1) → ℝ) : ∑ ω, (kpow amp0 (l + 1) *ᵥ f) ω ^ 2 =
        ∑ b, ∑ a, (kpow amp0 l *ᵥ fun x => (kpow amp0 l *ᵥ fun y => f (.mk x y)) b) a ^ 2 := by
      rw [sum_om, sum_comm]; /-> ⊢ ∑ y, ∑ x, (kpow amp0 (l + 1) *ᵥ f) (x.mk y) ^ 2 = … -/ simp [kpow, mulVec, dotProduct, sum_om, mul_sum, mul_assoc]
    rw [e, e, sum_mul_sum, sum_om, rc, mul_pow, mul_assoc, mul_sum]
    --> ⊢ rc l ^ 2 * ∑ i, rc l ^ 2 * ∑ b, f (i.mk b) ^ 2 * g (i.mk b) ^ 2 ≤ ∑ i, ∑ j, (∑ a, (kpow amp0 l *ᵥ fun x => (kpow amp0 l *ᵥ fun y => f (x.mk y)) i) a ^ 2) * ∑ a, (kpow amp0 l *ᵥ fun x => (kpow amp0 l *ᵥ fun y => g (x.mk y)) j) a ^ 2
    refine (mul_le_l (sum_le_sum fun _ _ => ih _ _) (sq_nonneg _)).trans (le_trans (le_of_eq ?_) (sum_le_sum fun _ _ => sum_le_sum fun _ _ => ih _ _))
    --> ⊢ rc l ^ 2 * ∑ i, (∑ ω, (kpow amp0 l *ᵥ fun b => f (i.mk b)) ω ^ 2) * ∑ ω, (kpow amp0 l *ᵥ fun b => g (i.mk b)) ω ^ 2 = ∑ i, ∑ i_1, rc l ^ 2 * ∑ ω, (kpow amp0 l *ᵥ fun y => f (ω.mk y)) i ^ 2 * (kpow amp0 l *ᵥ fun y => g (ω.mk y)) i_1 ^ 2
    simp only [sum_mul_sum]; simp only [mul_sum]; /-> ⊢ ∑ x, ∑ x_1, ∑ i, rc l ^ 2 * ((kpow amp0 l *ᵥ fun b => f (x.mk b)) x_1 ^ 2 * (kpow amp0 l *ᵥ fun b => g (x.mk b)) i ^ 2) = ∑ x, ∑ x_1, ∑ i, rc l ^ 2 * ((kpow amp0 l *ᵥ fun y => f (i.mk y)) x ^ 2 * (kpow amp0 l *ᵥ fun y => g (i.mk y)) x_1 ^ 2) -/ exact pull2.symm
end K

end
end

section -- K.Tac

open Lean Meta in
/-- Drops, in this scope, the congruence rule for sums, which makes `simp` exponential in their depth. -/
elab "nocongr" : command => modifyEnv (congrExtension.modifyState · fun s => ⟨s.lemmas.insert ``Finset.sum []⟩)
theorem all3 {P : Fin 3 → Prop} : (∀ i, P i) ↔ P 0 ∧ P 1 ∧ P 2 := by simp [Fin.forall_fin_succ]
open Lean in
/-- `sper abc cab` matches nested sums whose variables come in these two orders. -/
macro "sper " a:ident b:ident : tactic => do
  let mut l := a.getId.toString.toList
  let mut t ← `(tactic| skip)
  for c in b.getId.toString.toList do
    let p := mkIdent (.mkSimple s!"pull{l.idxOf c}")
    let x := mkIdent (.mkSimple s!"{c}")
    let h := mkIdent (.mkSimple s!"h{c}")
    t ← `(tactic| ($t; refine Eq.trans $p (Finset.sum_congr rfl fun $x $h => ?_); try simp only [Finset.mem_range] at $h:ident))
    l := l.erase c
  return t
open Fin.NatCast in
@[simp] theorem fin_cast_one (n) [NeZero n] : ((1 : ℕ) : Fin n) = 1 := rfl

end

section -- K.Rows



/-! The functions and operators described by the data rows. -/
noncomputable section
namespace K
open Finset Matrix Quaternion
open Numerics hiding sq
set_option maxHeartbeats 100000

def xn (m : ℕ) (p : Pt) : ℝ := xi p (Fin.ofNat 3 m)
def Y0 (j m : ℕ) (p : Pt) : ℝ := if j = 0 then 1 else if j = 1 then xn m p else cpl 1 1 2 (fun a b => xn a p * xn b p) m / √(6 / 5)
def seg (s : ℕ) (F : ℕ → ℝ) : ℝ := ∑ f ∈ range (sN s), ev (sO s + f) * F (ek (sO s + f))
def half {α : Type} (D : ℕ → ℕ → α → ℝ) (d M : ℕ) (x y : α) : ℝ := ∑ t ∈ range (dN d), ∑ j ∈ range 4, ∑ p ∈ range 2,
  seg (8 * (dO d + t) + 2 * j + p) fun k => cpl (ks d (lb (dO d + t)) / 4) j (dsec d / 4)
    (fun m n => D (dlo d + lb (dO d + t)) m x * D (dlo d + k) n y) M
def Dr : ∀ l, ℕ → ℕ → Om l → ℝ
  | 0, d, M, ω => Y0 (dsec d / 4) M ω.pt / rc 0
  | l + 1, d, M, ω => half (Dr l) d M ω.a ω.b + sg (dsec d) * half (Dr l) d M ω.b ω.a
theorem Dr_swap (l d M x y) : Dr (l + 1) d M (.mk x y) = sg (dsec d) * Dr (l + 1) d M (.mk y x) := by simp [Dr, mul_add, add_comm]
def qc (m : ℕ) (q : ℍ) : ℝ := qv q (Fin.ofNat 4 m)
def opr0 (z l a M : ℕ) : Mat (Om l) (Om l) := if z = 0 then diagonal fun ω => rc l * Dr l a M ω else
  of fun ω η => qc (dsec a / 4 + M) (dbl (k0 (z = 2) (aa (z - 1)) (aa (2 - z))) l ω η) / rc l ^ 2
def Amp (c l : ℕ) : Mat (Om l) (Om l) := if c = 0 then 1 else kpow amp0 l
def opr (z l a M : ℕ) := Amp (z / 3) l * opr0 (z % 3) l a M
def vec (l x M : ℕ) (ω : Om l) : ℝ := cpl (dsec (ua (x / 8)) / 4) (dsec (ub (x / 8)) / 4) (x % 8)
  (fun m n => (opr (uz (x / 8)) l (ua (x / 8)) m *ᵥ Dr l (ub (x / 8)) n) ω) M
theorem vec_amp (l x M) : vec l x M = Amp (uz (x / 8) / 3) l *ᵥ fun ω => cpl (dsec (ua (x / 8)) / 4) (dsec (ub (x / 8)) / 4) (x % 8)
    (fun m n => (opr0 (uz (x / 8) % 3) l (ua (x / 8)) m *ᵥ Dr l (ub (x / 8)) n) ω) M := by
  ext ω; simp only [vec, opr, ← mulVec_mulVec]; /-> ω : Om l  ⊢ cpl (dsec (ua (x / 8)) / 4) (dsec (ub (x / 8)) / 4) (x % 8) (fun m n => (Amp (uz (x / 8) / 3) l *ᵥ … *ᵥ Dr l (ub (x / 8)) n) ω) M = (Amp (uz (x / 8) / 3) l *ᵥ fun ω => cpl (dsec (ua (x / 8)) / 4) (dsec (ub (x / 8)) / 4) (x % 8) (fun m n => (opr0 (uz (x / 8) % 3) l (ua (x / 8)) m *ᵥ Dr l (ub (x / 8)) n) ω) M) ω -/ simp only [mulVec, dotProduct, mul_cpl, sum_cpl]
def Splits (A : ∀ l, ℕ → ℕ → Mat (Om l) (Om l)) (l a M : ℕ) : Prop := ∀ x y u v,
  A (l + 1) a M (.mk x y) (.mk u v) = sg (dsec a) * A (l + 1) a M (.mk y x) (.mk v u) ∧
  A (l + 1) a M (.mk x y) (.mk u v) = ∑ i ∈ range (dn a), ∑ k ∈ range (dn a), za a i k *
    cpl (ks a i / 4) (ks a k / 4) (dsec a / 4) (fun m n => A l (dlo a + i) m x u * A l (dlo a + k) n y v) M
theorem Splits.amp {A l a M} (h : Splits A l a M) (c) : Splits (fun l a M => Amp c l * A l a M) l a M := by
  have e (x y u v) : Amp c (l + 1) (.mk x y) (.mk u v) = Amp c l x u * Amp c l y v := by
    unfold Amp; split_ifs <;> simp [kpow, one_apply, Om.eq_iff]; /-> h✝ : c = 0  ⊢ (if x = u ∧ y = v then 1 else 0) = if y = v then if x = u then 1 else 0 else 0 -/ grind
  intro x y u v; simp only [mul_apply, sum_om, e]; constructor
  --> x y u v : Om l
  --> ⊢ ∑ x_1, ∑ x_2, Amp c l x x_1 * Amp c l y x_2 * A (l + 1) a M (x_1.mk x_2) (u.mk v) = sg (dsec a) * ∑ x_1, ∑ x_2, Amp c l y x_1 * Amp c l x x_2 * A (l + 1) a M (x_1.mk x_2) (v.mk u)
  · simp only [mul_sum]; sperm pq qp; rw [(h p q u v).1]; /-> q : Om l;  hq : q ∈ univ;  p : Om l;  hp : p ∈ univ  ⊢ Amp c l x p * Amp c l y q * (sg (dsec a) * A (l + 1) a M (q.mk p) (v.mk u)) = sg (dsec a) * (Amp c l y q * Amp c l x p * A (l + 1) a M (q.mk p) (v.mk u)) -/ ring
  --> x y u v : Om l
  --> ⊢ ∑ x_1, ∑ x_2, Amp c l x x_1 * Amp c l y x_2 * A (l + 1) a M (x_1.mk x_2) (u.mk v) = ∑ x_1 ∈ range (dn a), ∑ x_2 ∈ range (dn a), za a x_1 x_2 * cpl (ks a x_1 / 4) (ks a x_2 / 4) (dsec a / 4) (fun m n => (∑ j, Amp c l x j * A l (dlo a + x_1) m j u) * ∑ j, Amp c l y j * A l (dlo a + x_2) n j v) M
  · simp only [(h _ _ _ _).2, sum_mul_sum, ← sum_cpl]; simp only [mul_sum, mul_cpl]; sperm pqik ikpq; congr! 3; /-> i : ℕ;  hi : i ∈ range (dn a);  k : ℕ;  hk : k ∈ range (dn a);  p : Om l;  hp : p ∈ univ;  q : Om l;  hq : q ∈ univ  ⊢ Amp c l x p * Amp c l y q * (za a i k * (A l (dlo a + i) x✝¹ p u * A l (dlo a + k) x✝ q v)) = za a i k * (Amp c l x p * A l (dlo a + i) x✝¹ p u * (Amp c l y q * A l (dlo a + k) x✝ q v)) -/ ring

variable [HF]
theorem Y0_orth {j k m n} (hj : j < 3) (hk : k < 3) (hm : m < dm j) (hn : n < dm k) :
    ∑ p, Y0 j m p * Y0 k n p = if j = k ∧ m = n then 12 else 0 := by
  wlog h : j ≤ k generalizing j k m n
  --> this : ∀ {j k m n : ℕ}, j < 3 → k < 3 → m < dm j → n < dm k → j ≤ k → ∑ p, Y0 j m p * Y0 k n p = if j = k ∧ m = n then 12 else 0
  --> h : ¬j ≤ k
  · simpa only [mul_comm, eq_comm] using this hk hj hn hm (by omega)
  --> h : j ≤ k
  have t (h : n < dm 2) : CG 1 1 2 2 2 n = -(CG 1 1 2 0 0 n + CG 1 1 2 1 1 n) := eq_neg_of_add_eq_zero_right <| by
    --> h : n < dm 2  ⊢ CG 1 1 2 0 0 n + CG 1 1 2 1 1 n + CG 1 1 2 2 2 n = 0
    simpa [cpl_dot] using CG_orth (a := 1) (b := 1) (by simp) (dm_pos 0) h
  interval_cases k <;> interval_cases j <;> simp [Y0, ← mul_div_assoc, div_mul_eq_mul_div, ← sum_div] at hm hn ⊢
  --> hk hj : 0 < 3;  h : 0 ≤ 0;  hm : m = 0;  hn : n = 0  ⊢ m = n
  · simp [hm, hn]
  --> hk : 1 < 3;  hn : n < 3;  hj : 0 < 3;  h : 0 ≤ 1;  hm : m = 0  ⊢ ∑ x, xn n x = 0
  · exact Xi.m1 _
  --> hk : 1 < 3;  hn : n < 3;  hj : 1 < 3;  hm : m < 3;  h : 1 ≤ 1
  --> ⊢ ∑ x, xn m x * xn n x = if m = n then 12 else 0
  · simp only [xn, Xi.m2]; /-> ⊢ 12 * kd (Fin.ofNat 3 m) (Fin.ofNat 3 n) = if m = n then 12 else 0 -/ simp [kd, Fin.ext_iff, Nat.mod_eq_of_lt, hm, hn]
  --> hk : 2 < 3;  hn : n < dm 2;  hj : 0 < 3;  h : 0 ≤ 2;  hm : m = 0
  --> ⊢ ∑ i, cpl 1 1 2 (fun a b => xn a i * xn b i) n = 0
  · simp only [sum_cpl, xn, Xi.m2]; simp [cpl, sum_range_succ, kd, t hn]; /-> ⊢ CG 1 1 2 0 0 n * 12 + CG 1 1 2 1 1 n * 12 + (-CG 1 1 2 1 1 n + -CG 1 1 2 0 0 n) * 12 = 0 -/ ring
  --> hk : 2 < 3;  hn : n < dm 2;  hj : 1 < 3;  hm : m < 3;  h : 1 ≤ 2
  --> ⊢ ∑ i, xn m i * cpl 1 1 2 (fun a b => xn a i * xn b i) n = 0
  · simp [mul_cpl, sum_cpl, xn, Xi.m3]
  --> hk : 2 < 3;  hn : n < dm 2;  hj : 2 < 3;  hm : m < dm 2;  h : 2 ≤ 2
  --> ⊢ (∑ i, cpl 1 1 2 (fun a b => xn a i * xn b i) m * cpl 1 1 2 (fun a b => xn a i * xn b i) n) / (√6 / √5) / (√6 / √5) = if m = n then 12 else 0
  · have s (a b) : CG 1 1 2 a b n = CG 1 1 2 b a n := by rw [CG, cg_swap, sg_even, one_mul, CG]
    simp only [cpl_mul_cpl, sum_cpl, xn, Xi.m4]
    --> ⊢ cpl 1 1 2 (fun m n_1 => cpl 1 1 2 (fun m_1 n => 36 / 5 * (kd (Fin.ofNat 3 m) (Fin.ofNat 3 n_1) * kd (Fin.ofNat 3 m_1) (Fin.ofNat 3 n) + kd (Fin.ofNat 3 m) (Fin.ofNat 3 m_1) * kd (Fin.ofNat 3 n_1) (Fin.ofNat 3 n) + kd (Fin.ofNat 3 m) (Fin.ofNat 3 n) * kd (Fin.ofNat 3 n_1) (Fin.ofNat 3 m_1))) n) m / (√6 / √5) / (√6 / √5) = if m = n then 12 else 0
    rw [cpl_congr (G := fun a b => 72 / 5 * CG 1 1 2 a b n), ← mul_cpl, CG_orth (by simp) hm hn]
    --> ⊢ (72 / 5 * if 2 = 2 ∧ m = n ∧ tri 1 1 2 = 1 then 1 else 0) / (√6 / √5) / (√6 / √5) = if m = n then 12 else 0
    · field_simp; /-> ⊢ (72 * if True ∧ m = n ∧ tri 1 1 2 = 1 then 1 else 0) * √5 ^ 2 = 5 * √6 ^ 2 * if m = n then 12 else 0 -/ norm_num [tri_iff]
    --> ⊢ ∀ m < dm 1, ∀ n_1 < dm 1, … = 72 / 5 * CG 1 1 2 m n_1 n
    · intro a (ha : a < 3) b (hb : b < 3); simp only [cpl, dm_one, sum_range_succ, sum_range_zero, s 1 0, s 2 0, s 2 1, kd, Fin.ext_iff, Fin.val_ofNat]
      --> a : ℕ;  ha : a < 3;  b : ℕ;  hb : b < 3  ⊢ (long)
      interval_cases a <;> interval_cases b <;> simp only [Nat.reduceMod, Nat.reduceEqDiff, ↓reduceIte, t hn, s 1 0, s 2 0, s 2 1] <;> ring
theorem Y0_affine {k n} (hk : k < 3) (hn : n < dm k) (c u) :
    ∑ p, (c + u ⬝ᵥ xi p) * Y0 k n p = 12 * if k = 0 then c else if k = 1 then u (Fin.ofNat 3 n) else 0 := by
  have this (p) : c + u ⬝ᵥ xi p = c * Y0 0 0 p + ∑ i, u i * Y0 1 i p := by simp [Y0, xn, dotProduct]
  simp only [this, Fin.sum_univ_three, add_mul, sum_add_distrib, mul_assoc, ← mul_sum]
  --> ⊢ c * ∑ i, Y0 0 0 i * Y0 k n i + (u 0 * ∑ i, Y0 1 (↑0) i * Y0 k n i + u 1 * ∑ i, Y0 1 (↑1) i * Y0 k n i + u 2 * ∑ i, Y0 1 (↑2) i * Y0 k n i) = …
  simp (disch := first | assumption | decide) only [Y0_orth]
  --> ⊢ (c * if 0 = k ∧ 0 = n then 12 else 0) + (((u 0 * if 1 = k ∧ ↑0 = n then 12 else 0) + u 1 * if 1 = k ∧ ↑1 = n then 12 else 0) + u 2 * if 1 = k ∧ ↑2 = n then 12 else 0) = …
  rw [dm_def] at hn; /-> hn : n < 2 * k + 1 -/ interval_cases k <;> interval_cases n <;> simp [mul_comm]
theorem Y0_amp {k n} (hk : k < 3) (hn : n < dm k) (c) : Amp c 0 *ᵥ (fun ω => Y0 k n ω.pt) = amp c k • fun ω => Y0 k n ω.pt := by
  rw [Amp, amp_eq]; by_cases h : c = 0 <;> simp only [h, true_or, false_or, if_true, if_false, one_mulVec, one_smul]
  --> h : ¬c = 0
  --> ⊢ (kpow amp0 0 *ᵥ fun ω => Y0 k n ω.pt) = (if k = 0 then 1 else if k = 1 then 7 / 4 else 100) • fun ω => Y0 k n ω.pt
  ext ω; refine (amp0_mulVec (Y0 k n) ω.pt).trans ?_
  --> ω : Om 0
  --> ⊢ 100 * Y0 k n ω.pt - 99 * ((∑ q, Y0 k n q) / 12) - 393 / 4 * (fun i => (∑ q, xi q i * Y0 k n q) / 12) ⬝ᵥ xi ω.pt = (… • fun ω => Y0 k n ω.pt) ω
  have a := Y0_affine hk hn 1 0; have b (i) := Y0_affine hk hn 0 (Pi.single i 1)
  --> a : ∑ p, (1 + 0 ⬝ᵥ xi p) * Y0 k n p = 12 * if k = 0 then 1 else if k = 1 then 0 (Fin.ofNat 3 n) else 0
  --> b : ∀ (i : Fin 3), ∑ p, (0 + Pi.single i 1 ⬝ᵥ xi p) * Y0 k n p = 12 * if k = 0 then 0 else if k = 1 then Pi.single i 1 (Fin.ofNat 3 n) else 0
  simp at a b; simp only [a, b]
  --> a : ∑ x, Y0 k n x = if k = 0 then 12 else 0
  --> b : ∀ (i : Fin 3), ∑ x, xi x i * Y0 k n x = if k = 0 then 0 else if k = 1 then 12 * Pi.single i 1 ↑n else 0
  --> ⊢ 100 * Y0 k n ω.pt - 99 * ((if k = 0 then 12 else 0) / 12) - 393 / 4 * (fun i => (if k = 0 then 0 else if k = 1 then 12 * Pi.single i 1 ↑n else 0) / 12) ⬝ᵥ xi ω.pt = …
  interval_cases k <;> simp [Y0, xn, dotProduct, Pi.single_apply, ite_div] <;> ring
theorem cpl_tabs (F : ℕ → ℕ → ℝ) : cpl 0 0 0 F 0 = F 0 0 ∧ ∀ p < 3, cpl 0 1 1 F p = F 0 p ∧ cpl 1 0 1 F p = F p 0 :=
  ⟨cpl_left (by simp) (by simp) _, fun _ h => ⟨cpl_left (by simp) h _, cpl_right (by simp) h _⟩⟩
theorem div_sqrt2 (x : ℝ) : x / √2 = x * √2 / 2 ∧ x / √3 = x * √3 / 3 := by constructor <;> field_simp <;> simp

theorem base0 {z a b J M} (hz : z < 3) (t : tri (dsec a / 4) (dsec b / 4) J = 1) (hM : M < dm J) (ha : dsec a / 4 < 2) (hb : dsec b / 4 < 3)
    (h : z = 0 → dsec a / 4 + dsec b / 4 < 3) (ω) : cpl (dsec a / 4) (dsec b / 4) J (fun m n => (opr0 z 0 a m *ᵥ Dr 0 b n) ω) M =
    coef0 z (dsec a / 4) (dsec b / 4) J / rc 0 * Y0 J M ω.pt := by
  have r := (rc_pos 0).ne'
  --> r : rc 0 ≠ 0
  rw [div_mul_eq_mul_div, eq_div_iff r, cpl_mul, coef0_eq]; rw [tri_iff] at t
  --> t : dsec a / 4 ≤ dsec b / 4 + J ∧ dsec b / 4 ≤ dsec a / 4 + J ∧ J ≤ dsec a / 4 + dsec b / 4  ⊢ (long)
  by_cases e : z = 0
  --> e : z = 0  ⊢ (long)
  · simp only [opr0, e, if_true, mulVec_diagonal, Dr, mul_div_cancel₀ _ r, mul_assoc, div_mul_cancel₀ _ r]
    --> ⊢ cpl (dsec a / 4) (dsec b / 4) J (fun m n => Y0 (dsec a / 4) m ω.pt * Y0 (dsec b / 4) n ω.pt) M = (if dsec a / 4 = 0 ∨ dsec b / 4 = 0 then 1 else if J = 0 then √3 else if J = 1 then 0 else √(6 / 5)) * Y0 J M ω.pt
    have := t.2.2
    --> this : J ≤ dsec a / 4 + dsec b / 4
    interval_cases dsec a / 4 <;> interval_cases dsec b / 4 <;> interval_cases J <;> (try omega) <;> simp [cpl_left _ hM, cpl_right _ hM, Y0]
    --> ha : 1 < 2;  hb : 1 < 3;  h : z = 0 → 1 + 1 < 3;  hM : M < dm 0
    --> t : 1 ≤ 1 + 0 ∧ 1 ≤ 1 + 0 ∧ 0 ≤ 1 + 1;  this : 0 ≤ 1 + 1
    --> ⊢ cpl 1 1 0 (fun m n => xn m ω.pt * xn n ω.pt) M = √3
    · obtain rfl : M = 0 := by simpa using hM
      --> ⊢ cpl 1 1 0 (fun m n => xn m ω.pt * xn n ω.pt) 0 = √3
      simp [cpl_dot, xn, ← sq, Xi.m0]
    --> ha : 1 < 2;  hb : 1 < 3;  h : z = 0 → 1 + 1 < 3;  hM : M < dm 1
    --> t : 1 ≤ 1 + 1 ∧ 1 ≤ 1 + 1 ∧ 1 ≤ 1 + 1;  this : 1 ≤ 1 + 1
    --> ⊢ cpl 1 1 1 (fun m n => xn m ω.pt * xn n ω.pt) M = 0
    · simp [cpl_cross _ hM, mul_comm]
    --> ha : 1 < 2;  hb : 1 < 3;  h : z = 0 → 1 + 1 < 3;  hM : M < dm 2
    --> t : 1 ≤ 1 + 2 ∧ 1 ≤ 1 + 2 ∧ 2 ≤ 1 + 1;  this : 2 ≤ 1 + 1
    --> ⊢ cpl 1 1 2 (fun m n => xn m ω.pt * xn n ω.pt) M = √6 / √5 * (cpl 1 1 2 (fun a b => xn a ω.pt * xn b ω.pt) M / (√6 / √5))
    · field_simp
  --> e : ¬z = 0  ⊢ (long)
  simp only [opr0, e, if_false, mulVec, of_apply, qc, dbl, k0_affine]
  have k (c u n) (hn : n < dm (dsec b / 4)) : (fun η => (c + u ⬝ᵥ xi η.pt) / rc 0 ^ 2) ⬝ᵥ Dr 0 b n * rc 0 =
      if dsec b / 4 = 0 then c else if dsec b / 4 = 1 then u (Fin.ofNat 3 n) else 0 := by
    refine mul_left_cancel₀ (by simp) (Eq.trans ?_ (Y0_affine hb hn c u))
    --> ⊢ 12 * (… * rc 0) = ∑ p, (c + u ⬝ᵥ xi p) * Y0 (dsec b / 4) n p
    rw [dotProduct, sum_mul, mul_sum]; refine Fintype.sum_congr _ (fun η : Om 0 => (c + u ⬝ᵥ xi η.pt) * Y0 _ n η.pt) fun η => ?_
    --> η : Om 0
    --> ⊢ 12 * ((c + u ⬝ᵥ xi η.pt) / rc 0 ^ 2 * Dr 0 b n η * rc 0) = (c + u ⬝ᵥ xi η.pt) * Y0 (dsec b / 4) n η.pt
    rw [Dr, rc_sq]; /-> ⊢ 12 * ((c + u ⬝ᵥ xi η.pt) / 12 * (Y0 (dsec b / 4) n η.pt / rc 0) * rc 0) = … -/ field_simp
  rw [cpl_congr fun m _ n hn => k _ _ n hn]; clear k h
  interval_cases dsec b / 4; rotate_left 2; /-> t : dsec a / 4 ≤ 2 + J ∧ 2 ≤ dsec a / 4 + J ∧ J ≤ dsec a / 4 + 2;  hb : 2 < 3  ⊢ (long) -/ · simp
  --> t : dsec a / 4 ≤ 0 + J ∧ 0 ≤ dsec a / 4 + J ∧ J ≤ dsec a / 4 + 0;  hb : 0 < 3  ⊢ (long)
  all_goals
    have := t.2.2; rw [dm_def] at hM
    interval_cases dsec a / 4 <;> interval_cases J <;> try omega
  rotate_right
  --> hb : 1 < 3;  ha : 1 < 2;  hM : M < 2 * 2 + 1;  t : 1 ≤ 1 + 2 ∧ 1 ≤ 1 + 2 ∧ 2 ≤ 1 + 1
  --> this : 2 ≤ 1 + 1  ⊢ (long)
  · have t := CG_orth (a := 1) (b := 1) (d := 2) (by simp) (dm_pos 0) hM
    --> t : cpl 1 1 0 (fun x1 x2 => CG 1 1 2 x1 x2 M) 0 = if 0 = 2 ∧ 0 = M ∧ tri 1 1 0 = 1 then 1 else 0
    --> ⊢ (long)
    have s (a b) : CG 1 1 2 a b M = CG 1 1 2 b a M := by rw [CG, cg_swap, sg_even, one_mul, CG]
    simp [cpl_dot, add_eq_zero_iff_neg_eq] at t
    --> t : -CG 1 1 2 1 1 M + -CG 1 1 2 0 0 M = CG 1 1 2 2 2 M  ⊢ (long)
    interval_cases z <;> (try omega) <;> simp [cpl, sum_range_succ, qv, kd, s 1 0, s 2 0, s 2 1, ← t] <;> ring
  --> ha : 0 < 2;  hM : M < 2 * 0 + 1;  t : 0 ≤ 0 + 0 ∧ 0 ≤ 0 + 0 ∧ 0 ≤ 0 + 0;  this : 0 ≤ 0 + 0  ⊢ (long)
  all_goals
    interval_cases z <;> (try omega) <;> interval_cases M <;> simp [cpl_tabs, cpl_dot, cpl_cross, qv, kd, Y0, xn, div_sqrt2, sg_eq] <;> ring

theorem qc_mul {j M} (hj : j < 2) (hM : M < dm j) (p q) : qc (j + M) (p * star q) = sg j * qc (j + M) (q * star p) ∧ qc (j + M) (p * star q) =
    ∑ i ∈ range 2, ∑ k ∈ range 2, zq j i k * cpl i k j (fun m n => qc (i + m) p * qc (k + n) q) M := by
  rw [dm_def] at hM
  --> hM : M < 2 * j + 1
  interval_cases j <;> interval_cases M <;> constructor <;> simp [sum_range_succ, zq_eq, cpl_tabs, cpl_dot, cpl_cross, qc, qv, sg_eq, mul_div_cancel₀] <;> ring
theorem half_eq {a} (h : a < ND) {α : Type} (D M) (x y : α) : half D a M x y = ∑ i ∈ range (dn a), ∑ k ∈ range (dn a), zh a i k *
    cpl (ks a i / 4) (ks a k / 4) (dsec a / 4) (fun m n => D (dlo a + i) m x * D (dlo a + k) n y) M := by
  simp only [zh_eq, ↓sum_mul, half, seg]; symm; sperm ikt t
  --> t : ℕ;  ht : t ∈ range (dN a)  ⊢ (long)
  obtain ⟨-, b, c⟩ := HF.lines a h t (mem_range.1 ht)
  --> b : lb (dO a + t) < dn a
  --> c : ∀ j < 4, ∀ p < 2, ∀ f < sN (8 * (dO a + t) + 2 * j + p), ek (sO (8 * (dO a + t) + 2 * j + p) + f) < dn a ∧ ks a (ek (sO (8 * (dO a + t) + 2 * j + p) + f)) = 4 * j + p ∧ (dlev a ≠ 26 ∨ dsec a / 2 % 2 = (ks a (lb (dO a + t)) + p) % 2)
  --> ⊢ (long)
  simp only [ite_mul, zero_mul, sum_ite_irrel, sum_const_zero, sum_ite_eq, mem_range, b, if_true, ↓sum_mul]
  sper kjpf jpf
  --> j : ℕ;  hj : j < 4;  p : ℕ;  hp : p < 2;  f : ℕ;  hf : f < sN (8 * (dO a + t) + 2 * j + p)  ⊢ (long)
  simp [c j hj p hp f hf, show (4 * j + p) / 4 = j by omega]
theorem opr_splits {z l a M} (h : a < ND) (hl : dlev a = l + 1) (hz : if z % 3 = 0 then 54 ≤ a else a < 54) (hM : M < dm (dsec a / 4)) :
    Splits (opr z) l a M := by
  refine Splits.amp (fun x y u v => ?_) _
  --> x y u v : Om l
  --> ⊢ opr0 (z % 3) (l + 1) a M (x.mk y) (u.mk v) = sg (dsec a) * opr0 (z % 3) (l + 1) a M (y.mk x) (v.mk u) ∧ opr0 (z % 3) (l + 1) a M (x.mk y) (u.mk v) = ∑ i ∈ range (dn a), ∑ k ∈ range (dn a), za a i k * cpl (ks a i / 4) (ks a k / 4) (dsec a / 4) (fun m n => opr0 (z % 3) l (dlo a + i) m x u * opr0 (z % 3) l (dlo a + k) n y v) M
  split_ifs at hz with e <;> simp only [opr0, e, if_true, if_false, of_apply, dbl, Om.mk_a, Om.mk_b]
  --> e : z % 3 = 0;  hz : 54 ≤ a  ⊢ (long)
  · by_cases a : x = u <;> by_cases b : y = v <;> simp [diagonal_apply, Om.eq_iff, a, b]
    --> h : a✝ < ND;  hl : dlev a✝ = l + 1;  hM : M < dm (dsec a✝ / 4);  hz : 54 ≤ a✝;  a : x = u;  b : y = v
    --> ⊢ rc (l + 1) * Dr (l + 1) a✝ M (u.mk v) = sg (dsec a✝) * (rc (l + 1) * Dr (l + 1) a✝ M (v.mk u)) ∧ rc (l + 1) * Dr (l + 1) a✝ M (u.mk v) = ∑ x ∈ range (dn a✝), ∑ x_1 ∈ range (dn a✝), za a✝ x x_1 * cpl (ks a✝ x / 4) (ks a✝ x_1 / 4) (dsec a✝ / 4) (fun m n => rc l * Dr l (dlo a✝ + x) m u * (rc l * Dr l (dlo a✝ + x_1) n v)) M
    refine ⟨by rw [Dr_swap]; ring, ?_⟩
    --> ⊢ rc (l + 1) * Dr (l + 1) a✝ M (u.mk v) = ∑ x ∈ range (dn a✝), ∑ x_1 ∈ range (dn a✝), za a✝ x x_1 * cpl (ks a✝ x / 4) (ks a✝ x_1 / 4) (dsec a✝ / 4) (fun m n => rc l * Dr l (dlo a✝ + x) m u * (rc l * Dr l (dlo a✝ + x_1) n v)) M
    simp only [Dr, half_eq h, Om.mk_a, Om.mk_b, rc]; nth_rw 2 [sum_comm]
    --> ⊢ rc l * rc l * (∑ i ∈ range (dn a✝), ∑ k ∈ range (dn a✝), zh a✝ i k * cpl (ks a✝ i / 4) (ks a✝ k / 4) (dsec a✝ / 4) (fun m n => Dr l (dlo a✝ + i) m u * Dr l (dlo a✝ + k) n v) M + sg (dsec a✝) * ∑ y ∈ range (dn a✝), ∑ x ∈ range (dn a✝), zh a✝ x y * cpl (ks a✝ x / 4) (ks a✝ y / 4) (dsec a✝ / 4) (fun m n => Dr l (dlo a✝ + x) m v * Dr l (dlo a✝ + y) n u) M) = …
    simp only [mul_sum, ← sum_add_distrib]; scongr i k
    --> i : ℕ;  hi : i < dn a✝;  k : ℕ;  hk : k < dn a✝
    --> ⊢ rc l * rc l * (… + sg (dsec a✝) * (zh a✝ k i * cpl (ks a✝ k / 4) (ks a✝ i / 4) (dsec a✝ / 4) (fun m n => Dr l (dlo a✝ + k) m v * Dr l (dlo a✝ + i) n u) M)) = za a✝ i k * cpl (ks a✝ i / 4) (ks a✝ k / 4) (dsec a✝ / 4) (fun m n => rc l * Dr l (dlo a✝ + i) m u * (rc l * Dr l (dlo a✝ + k) n v)) M
    rw [za_eq, if_pos ⟨hi, hk⟩, if_neg hz.not_gt, cpl_swap (ks _ k / 4)]
    --> ⊢ rc l * rc l * (… + sg (dsec a✝) * (zh a✝ k i * (sg (ks a✝ k / 4 + ks a✝ i / 4 + dsec a✝ / 4) * cpl (ks a✝ i / 4) (ks a✝ k / 4) (dsec a✝ / 4) (fun m n => Dr l (dlo a✝ + k) n v * Dr l (dlo a✝ + i) m u) M))) = (zh a✝ i k + sg (dsec a✝ + dsec a✝ / 4 + ks a✝ i / 4 + ks a✝ k / 4) * zh a✝ k i) * …
    simp only [mul_mul_mul_comm (rc l) (Dr _ _ _ _), ← mul_cpl, sg_add, mul_comm (Dr _ (_ + k) _ v)]; ring
  --> e : ¬z % 3 = 0;  hz : a < 54  ⊢ (long)
  obtain ⟨a1, a2, a3⟩ := HF.quat a hz
  --> a1 : dlev a = a / 2;  a2 : dsec a = a % 2 * if a < 2 then 4 else 5
  --> a3 : a < 2 ∨ dn a = 2 ∧ dlo a = a / 2 * 2 - 2  ⊢ (long)
  rw [if_neg (by omega)] at a2
  --> a2 : dsec a = a % 2 * 5  ⊢ (long)
  have q := qc_mul (by omega) hM
  --> q : ∀ (p q : ℍ), qc (dsec a / 4 + M) (p * star q) = sg (dsec a / 4) * qc (dsec a / 4 + M) (q * star p) ∧ qc (dsec a / 4 + M) (p * star q) = ∑ i ∈ range 2, ∑ k ∈ range 2, zq (dsec a / 4) i k * cpl i k (dsec a / 4) (fun m n => qc (i + m) p * qc (k + n) q) M
  --> ⊢ (long)
  refine ⟨by rw [(q _ _).1, sg_congr (a := dsec a / 4) (b := dsec a) (by clear * - a2; lia)]; ring, ?_⟩
  have k (i) (h : i < 2) : dsec (dlo a + i) / 4 = i := by have := (HF.quat (dlo a + i) (by omega)).2.1; /-> this : dsec (dlo a + i) = (dlo a + i) % 2 * if dlo a + i < 2 then 4 else 5 -/ split_ifs at this <;> omega
  rw [(q _ _).2, show dn a = 2 by omega]; simp only [sum_div]; scongr i j
  --> i : ℕ;  hi : i < 2;  j : ℕ;  hj : j < 2  ⊢ (long)
  rw [za_eq, if_pos (by omega), if_pos hz, show a % 2 = dsec a / 4 by omega]
  simp only [ks_eq, k, hi, hj, div_eq_mul_inv, mul_cpl, cpl_mul, rc]; congr! 3; ring

structure Valid (l x : ℕ) : Prop where
  lt : x / 8 < bT
  lev : dlev (ub (x / 8)) = l
  tri : tri (dsec (ua (x / 8)) / 4) (dsec (ub (x / 8)) / 4) (x % 8) = 1
variable {l x : ℕ} (V : Valid l x)
include V
theorem Valid.ab : ua (x / 8) < NA ∧ ua (x / 8) < ND ∧ ub (x / 8) < ND ∧ dlev (ua (x / 8)) = l := by
  obtain ⟨a, b, c, -⟩ := HF.pairs.2 _ V.lt; /-> a : ua (x / 8) < NA;  b : ub (x / 8) < ND;  c : dlev (ua (x / 8)) = dlev (ub (x / 8)) -/ exact ⟨a, a.trans_le HF.pairs.1, b, c.trans V.lev⟩
theorem Valid.rs : rs x = 4 * (x % 8) + 2 * ((dsec (ua (x / 8)) / 2 + dsec (ub (x / 8)) / 2) % 2) + (dsec (ua (x / 8)) + dsec (ub (x / 8))) % 2 := by
  rw [rs_eq, fuse_eq, if_pos V.tri]
theorem Valid.sec : dsec (ua (x / 8)) < 16 ∧ dsec (ub (x / 8)) < 16 := ⟨(HF.rows _ V.ab.2.1).1, (HF.rows _ V.ab.2.2.1).1⟩
theorem Valid.bits : x % 8 < 7 ∧ Numerics.rs x / 4 = x % 8 ∧ (l = 26 ∨ Numerics.rs x / 2 % 2 = 0) := by
  have := (tri_iff.1 V.tri).2.2; have := V.sec; have := V.lev; have := V.ab.2.2.2
  --> this✝² : x % 8 ≤ dsec (ua (x / 8)) / 4 + dsec (ub (x / 8)) / 4
  --> this✝¹ : dsec (ua (x / 8)) < 16 ∧ dsec (ub (x / 8)) < 16;  this✝ : dlev (ub (x / 8)) = l
  --> this : dlev (ua (x / 8)) = l
  have := (HF.rows _ V.ab.2.1).2.2.1; have := (HF.rows _ V.ab.2.2.1).2.2.1; rw [V.rs]; /-> this✝ : dlev (ua (x / 8)) = 26 ∨ dsec (ua (x / 8)) / 2 % 2 = 0;  this : dlev (ub (x / 8)) = 26 ∨ dsec (ub (x / 8)) / 2 % 2 = 0  ⊢ x % 8 < 7 ∧ (4 * (x % 8) + 2 * ((dsec (ua (x / 8)) / 2 + dsec (ub (x / 8)) / 2) % 2) + (dsec (ua (x / 8)) + dsec (ub (x / 8))) % 2) / 4 = x % 8 ∧ (l = 26 ∨ (4 * (x % 8) + 2 * ((dsec (ua (x / 8)) / 2 + dsec (ub (x / 8)) / 2) % 2) + (dsec (ua (x / 8)) + dsec (ub (x / 8))) % 2) / 2 % 2 = 0) -/ lia
omit V
def Spec (l : ℕ) (G : ℕ → ℕ → ℝ) : Prop := ∀ x y, Valid l x → Valid l y → ∀ m < dm (x % 8), ∀ n < dm (y % 8),
  vec l x m ⬝ᵥ vec l y n = if rs x = rs y ∧ m = n then G x y else 0
theorem sum_om0 (f : Pt → ℝ) : ∑ p, f p = ∑ ω : Om 0, f ω.pt := rfl
theorem spec0 : Spec 0 gF0 := by
  have this (x) (V : Valid 0 x) (m) (h : m < dm (x % 8)) : rs x = 4 * (x % 8) ∧ (cf0 x = 0 ∨ x % 8 < 3) ∧
      vec 0 x m = (cf0 x / rc 0) • fun ω => Y0 (x % 8) m ω.pt := by
    have a := (HF.pairs.2 _ V.lt).2.2.2.2.1
    --> a : if uz (x / 8) % 3 = 0 then 54 ≤ ua (x / 8) else ua (x / 8) < 54
    have b := (HF.pairs.2 _ V.lt).2.2.2.2.2.1.resolve_left (· V.lev)
    --> b : dsec (ub (x / 8)) ≤ 8 ∧ (uz (x / 8) % 3 ≠ 0 ∨ dsec (ua (x / 8)) = 0 ∨ dsec (ua (x / 8)) = 4 ∧ dsec (ub (x / 8)) ≤ 4)
    have c := V.ab.2.2.2; have t := (tri_iff.1 V.tri).2.2
    --> c : dlev (ua (x / 8)) = 0;  t : x % 8 ≤ dsec (ua (x / 8)) / 4 + dsec (ub (x / 8)) / 4
    have d : dsec (ua (x / 8)) / 4 < 2 := by
      split_ifs at a; /-> h✝ : uz (x / 8) % 3 = 0;  a : 54 ≤ ua (x / 8) -/ · omega
      --> h✝ : ¬uz (x / 8) % 3 = 0;  a : ua (x / 8) < 54
      obtain ⟨a, b, -⟩ := HF.quat _ a; /-> a : dlev (ua (x / 8)) = ua (x / 8) / 2;  b : dsec (ua (x / 8)) = ua (x / 8) % 2 * if ua (x / 8) < 2 then 4 else 5 -/ split_ifs at b <;> omega
    have z : coef0 (uz (x / 8) % 3) (dsec (ua (x / 8)) / 4) (dsec (ub (x / 8)) / 4) (x % 8) = 0 ∨ x % 8 < 3 :=
      or_iff_not_imp_right.2 fun h => by rw [coef0_eq, if_neg (by omega), if_pos (by omega)]
    refine ⟨?_, z.imp_left fun h => by simp [cf0_eq, h], ?_⟩
    --> ⊢ rs x = 4 * (x % 8)
    · have := (HF.rows _ V.ab.2.1).2.1.resolve_left (· c); have := (HF.rows _ V.ab.2.2.1).2.1.resolve_left (· V.lev); rw [V.rs]; /-> this✝ : dsec (ua (x / 8)) % 4 = 0;  this : dsec (ub (x / 8)) % 4 = 0  ⊢ 4 * (x % 8) + 2 * ((dsec (ua (x / 8)) / 2 + dsec (ub (x / 8)) / 2) % 2) + (dsec (ua (x / 8)) + dsec (ub (x / 8))) % 2 = 4 * (x % 8) -/ omega
    --> ⊢ vec 0 x m = (cf0 x / rc 0) • fun ω => Y0 (x % 8) m ω.pt
    simp only [vec_amp, base0 (z := uz (x / 8) % 3) (by omega) V.tri h d (by omega) (by omega)]
    --> ⊢ (Amp (uz (x / 8) / 3) 0 *ᵥ fun ω => coef0 (uz (x / 8) % 3) (dsec (ua (x / 8)) / 4) (dsec (ub (x / 8)) / 4) (x % 8) / rc 0 * Y0 (x % 8) m ω.pt) = …
    rw [show ∀ (c : ℝ) (f : Om 0 → ℝ), (fun ω => c * f ω) = c • f from fun _ _ => rfl, mulVec_smul]
    --> ⊢ ((… / rc 0) • Amp (uz (x / 8) / 3) 0 *ᵥ fun ω => Y0 (x % 8) m ω.pt) = …
    rcases z with z | z; /-> z : coef0 (uz (x / 8) % 3) (dsec (ua (x / 8)) / 4) (dsec (ub (x / 8)) / 4) (x % 8) = 0 -/ · simp [cf0_eq, z]
    --> z : x % 8 < 3
    rw [Y0_amp z h, cf0_eq]; /-> ⊢ (… • amp (uz (x / 8) / 3) (x % 8) • fun ω => Y0 (x % 8) m ω.pt) = (amp (uz (x / 8) / 3) (x % 8) * coef0 (uz (x / 8) % 3) (dsec (ua (x / 8)) / 4) (dsec (ub (x / 8)) / 4) (x % 8) / rc 0) • fun ω => Y0 (x % 8) m ω.pt -/ module
  intro x y X Y m hm n hn
  --> x y : ℕ;  X : Valid 0 x;  Y : Valid 0 y;  m : ℕ;  hm : m < dm (x % 8);  n : ℕ;  hn : n < dm (y % 8)
  --> ⊢ vec 0 x m ⬝ᵥ vec 0 y n = if rs x = rs y ∧ m = n then gF0 x y else 0
  obtain ⟨a, b | b, c⟩ := this x X m hm; /-> a : rs x = 4 * (x % 8);  c : vec 0 x m = (cf0 x / rc 0) • fun ω => Y0 (x % 8) m ω.pt;  b : cf0 x = 0 -/ · simp [c, b, gF0_eq]
  --> a : rs x = 4 * (x % 8);  c : vec 0 x m = (cf0 x / rc 0) • fun ω => Y0 (x % 8) m ω.pt;  b : x % 8 < 3
  obtain ⟨d, e | e, f⟩ := this y Y n hn; /-> d : rs y = 4 * (y % 8);  f : vec 0 y n = (cf0 y / rc 0) • fun ω => Y0 (y % 8) n ω.pt;  e : cf0 y = 0 -/ · simp [e, f, gF0_eq]
  --> d : rs y = 4 * (y % 8);  f : vec 0 y n = (cf0 y / rc 0) • fun ω => Y0 (y % 8) n ω.pt;  e : y % 8 < 3
  simp only [a, c, d, f, gF0_eq, smul_dotProduct, dotProduct_smul]
  --> ⊢ (cf0 y / rc 0) • (cf0 x / rc 0) • ((fun ω => Y0 (x % 8) m ω.pt) ⬝ᵥ fun ω => Y0 (y % 8) n ω.pt) = if 4 * (x % 8) = 4 * (y % 8) ∧ m = n then cf0 x * cf0 y else 0
  rw [dotProduct, (sum_om0 _).symm.trans (Y0_orth b e hm hn), ← rc_sq]
  --> ⊢ ((cf0 y / rc 0) • (cf0 x / rc 0) • if x % 8 = y % 8 ∧ m = n then rc 0 ^ 2 else 0) = …
  simp [-rc_sq]; congr 1; /-> ⊢ cf0 y / rc 0 * (cf0 x / rc 0 * rc 0 ^ 2) = cf0 x * cf0 y -/ field_simp [(rc_pos 0).ne']
end K

end
end

section -- K.Lev

namespace K
structure Lev (gB1 : ℕ) (gV1 : ℕ → ℝ) (gF1 : ℕ → ℕ → ℝ) (uB2 vB2 wB2 : ℕ) (uF2 : ℕ → ℕ → ℕ → ℝ) (uV2 : ℕ → ℝ) (vF2 : ℕ → ℕ → ℕ → ℕ → ℕ → ℕ → ℝ) (vV2 : ℕ → ℝ) (wH2 : ℕ → ℕ → ℕ → ℝ) (wF2 : ℕ → ℕ → ℕ → ℝ) (wV2 : ℕ → ℝ) (gH2 : ℕ → ℕ → ℕ → ℕ → ℕ → ℕ → ℕ → ℕ → ℕ → ℝ) (gF2 : ℕ → ℕ → ℝ) : Prop where
  uB : … (the rest restates the numerics in Lean)
theorem rnd_id (k : ℕ) (x : ℝ) : Numerics.rnd k x = x := by simp [Numerics.rnd_eq]

-- Left out here: 33 repetitive declarations (uV21_eq2, vV21_eq2, wV21_eq2, …, gH26_eq2).
theorem levels (P : ℕ → (ℕ → ℕ → ℝ) → Prop) (h0 : P 0 Numerics.gF0) (h : ∀ l < 26, ∀ {B V F uB vB wB uF uV vF vV wH wF wV gH gF}, 1 ≤ B → (∀ p, V p = F (Numerics.gK (B + p) / 16777216) (Numerics.gK (B + p) % 16777216)) → Lev B V F uB vB wB uF uV vF vV wH wF wV gH gF → P l F → P (l + 1) gF) : P 26 Numerics.gF26 := open Numerics in
  have b {x y z : ℕ} (h : x = y) (k : y = max 1 z) : 1 ≤ x := by omega
  h 25 (by decide) (b gB25_eq (gB_eq _)) gV25_eq2 ⟨b uB26_eq (uB_eq _), b vB26_eq (vB_eq _), b wB26_eq (wB_eq _), uF26_eq, uV26_eq2, vF26_eq2, vV26_eq2, wH26_eq, wF26_eq, wV26_eq2, gH26_eq2, gF26_eq⟩ <|
  h 24 (by decide) (b gB24_eq (gB_eq _)) gV24_eq2 ⟨b uB25_eq (uB_eq _), b vB25_eq (vB_eq _), b wB25_eq (wB_eq _), uF25_eq, uV25_eq2, vF25_eq2, vV25_eq2, wH25_eq, wF25_eq, wV25_eq2, gH25_eq2, gF25_eq⟩ <|
  h 23 (by decide) (b gB23_eq (gB_eq _)) gV23_eq2 ⟨b uB24_eq (uB_eq _), b vB24_eq (vB_eq _), b wB24_eq (wB_eq _), uF24_eq, uV24_eq2, vF24_eq2, vV24_eq2, wH24_eq, wF24_eq, wV24_eq2, gH24_eq2, gF24_eq⟩ <|
  h 22 (by decide) (b gB22_eq (gB_eq _)) gV22_eq2 ⟨b uB23_eq (uB_eq _), b vB23_eq (vB_eq _), b wB23_eq (wB_eq _), uF23_eq, uV23_eq2, vF23_eq2, vV23_eq2, wH23_eq, wF23_eq, wV23_eq2, gH23_eq2, gF23_eq⟩ <|
  h 21 (by decide) (b gB21_eq (gB_eq _)) gV21_eq2 ⟨b uB22_eq (uB_eq _), b vB22_eq (vB_eq _), b wB22_eq (wB_eq _), uF22_eq, uV22_eq2, vF22_eq2, vV22_eq2, wH22_eq, wF22_eq, wV22_eq2, gH22_eq2, gF22_eq⟩ <|
  h 20 (by decide) (b gB20_eq (gB_eq _)) gV20_eq ⟨b uB21_eq (uB_eq _), b vB21_eq (vB_eq _), b wB21_eq (wB_eq _), uF21_eq, uV21_eq2, vF21_eq, vV21_eq2, wH21_eq, wF21_eq, wV21_eq2, gH21_eq, gF21_eq⟩ <|
  h 19 (by decide) (b gB19_eq (gB_eq _)) gV19_eq ⟨b uB20_eq (uB_eq _), b vB20_eq (vB_eq _), b wB20_eq (wB_eq _), uF20_eq, uV20_eq, vF20_eq, vV20_eq, wH20_eq, wF20_eq, wV20_eq, gH20_eq, gF20_eq⟩ <|
  h 18 (by decide) (b gB18_eq (gB_eq _)) gV18_eq ⟨b uB19_eq (uB_eq _), b vB19_eq (vB_eq _), b wB19_eq (wB_eq _), uF19_eq, uV19_eq, vF19_eq, vV19_eq, wH19_eq, wF19_eq, wV19_eq, gH19_eq, gF19_eq⟩ <|
  h 17 (by decide) (b gB17_eq (gB_eq _)) gV17_eq ⟨b uB18_eq (uB_eq _), b vB18_eq (vB_eq _), b wB18_eq (wB_eq _), uF18_eq, uV18_eq, vF18_eq, vV18_eq, wH18_eq, wF18_eq, wV18_eq, gH18_eq, gF18_eq⟩ <|
  h 16 (by decide) (b gB16_eq (gB_eq _)) gV16_eq ⟨b uB17_eq (uB_eq _), b vB17_eq (vB_eq _), b wB17_eq (wB_eq _), uF17_eq, uV17_eq, vF17_eq, vV17_eq, wH17_eq, wF17_eq, wV17_eq, gH17_eq, gF17_eq⟩ <|
  h 15 (by decide) (b gB15_eq (gB_eq _)) gV15_eq ⟨b uB16_eq (uB_eq _), b vB16_eq (vB_eq _), b wB16_eq (wB_eq _), uF16_eq, uV16_eq, vF16_eq, vV16_eq, wH16_eq, wF16_eq, wV16_eq, gH16_eq, gF16_eq⟩ <|
  h 14 (by decide) (b gB14_eq (gB_eq _)) gV14_eq ⟨b uB15_eq (uB_eq _), b vB15_eq (vB_eq _), b wB15_eq (wB_eq _), uF15_eq, uV15_eq, vF15_eq, vV15_eq, wH15_eq, wF15_eq, wV15_eq, gH15_eq, gF15_eq⟩ <|
  … (13 more lines like those above)
  h 0 (by decide) (b gB0_eq (gB_eq _)) gV0_eq ⟨b uB1_eq (uB_eq _), b vB1_eq (vB_eq _), b wB1_eq (wB_eq _), uF1_eq, uV1_eq, vF1_eq, vV1_eq, wH1_eq, wF1_eq, wV1_eq, gH1_eq, gF1_eq⟩ <|
  h0
end K

end

section -- K.Engine


/-! The Gram engine computes inner products. -/
noncomputable section
namespace K
open Finset Matrix
open Numerics hiding sq
set_option maxHeartbeats 100000

def kid1 (x r g : ℕ) : ℕ := 8 * (ch (x / 8) (r % dn (ua (x / 8))) + lb (dO (ub (x / 8)) + r / dn (ua (x / 8)))) + g
def line (x r g h q : ℕ) (F : ℕ → ℝ) : ℝ :=
  let a := ua (x / 8); let b := ub (x / 8); let i := r % dn a; let t := dO b + r / dn a
  ∑ k ∈ range (dn a), za a i k * ∑ j ∈ range 4, uu (ks a i / 4) (ks a k / 4) (dsec a / 4) (ks b (lb t) / 4) j (dsec b / 4) g h (x % 8) *
    seg (8 * t + 2 * j + (q + ks a k) % 2) fun e => F (8 * (ch (x / 8) k + e) + h)
def Exp (x : ℕ) (F : ℕ → ℕ → ℝ) : ℝ :=
  ∑ g ∈ range 7, ∑ r ∈ range (dN (ub (x / 8)) * dn (ua (x / 8))), ∑ h ∈ range 7, ∑ q ∈ range 2, line x r g h q (F (kid1 x r g))
theorem mul_line (c x r g h q F) : line x r g h q (fun k => c * F k) = c * line x r g h q F := by
  simp only [line, seg, mul_sum]; scongr k j f; /-> k : ℕ;  hk : k < dn (ua (x / 8));  j : ℕ;  hj : j < 4;  f : ℕ;  hf : f < sN (8 * (dO (ub (x / 8)) + r / dn (ua (x / 8))) + 2 * j + (q + ks (ua (x / 8)) k) % 2)  ⊢ (long) -/ ring
theorem line_zero (x r g h q) : line x r g h q (fun _ => 0) = 0 := by simp [line, seg]
theorem mul_Exp (c x F) : c * Exp x F = Exp x fun i k => c * F i k := by simp only [Exp, mul_line, mul_sum]
nocongr in
theorem sum_Exp {ι : Type} (s : Finset ι) (x) (F : ι → ℕ → ℕ → ℝ) : ∑ a ∈ s, Exp x (F a) = Exp x fun i k => ∑ a ∈ s, F a i k := by
  unfold Exp; sperm agrhq grhq; simp only [line, seg, mul_sum]; sperm akjf kjfa; /-> g : ℕ;  hg : g ∈ range 7;  r : ℕ;  hr : r ∈ range (dN (ub (x / 8)) * dn (ua (x / 8)));  h : ℕ;  hh : h ∈ range 7;  q : ℕ;  hq : q ∈ range 2;  k : ℕ;  hk : k ∈ range (dn (ua (x / 8)));  j : ℕ;  hj : j ∈ range 4;  f : ℕ;  hf : f ∈ range (sN (8 * (dO (ub (x / 8)) + r / dn (ua (x / 8))) + 2 * j + (q + ks (ua (x / 8)) k) % 2));  a : ι;  ha : a ∈ s  ⊢ (long) -/ rfl
theorem add_Exp (x F G) : Exp x F + Exp x G = Exp x fun i k => F i k + G i k := by simpa using sum_Exp univ x ![F, G]
theorem sum_divmod (m n : ℕ) (F : ℕ → ℝ) (G : ℕ → ℕ → ℝ) (h : ∀ t < m, ∀ i < n, ∀ r, r / n = t ∧ r % n = i → F r = G t i) :
    ∑ r ∈ range (m * n), F r = ∑ t ∈ range m, ∑ i ∈ range n, G t i := by
  simp only [sum_range]; rw [← finProdFinEquiv.sum_comp, Fintype.sum_prod_type]; scongr t i
  --> t : Fin m;  ht : t ∈ univ;  i : Fin n;  hi : i ∈ univ  ⊢ F ↑(finProdFinEquiv (t, i)) = G ↑t ↑i
  exact h _ t.2 _ i.2 _ ((Nat.div_mod_unique i.pos).2 ⟨rfl, i.2⟩)
nocongr in
theorem Exp_eq (x F) : let a := ua (x / 8); let b := ub (x / 8); Exp x F = ∑ t ∈ range (dN b), ∑ i ∈ range (dn a), ∑ k ∈ range (dn a),
    ∑ j ∈ range 4, ∑ p ∈ range 2, seg (8 * (dO b + t) + 2 * j + p) fun e => za a i k * ∑ g ∈ range 7, ∑ h ∈ range 7,
    uu (ks a i / 4) (ks a k / 4) (dsec a / 4) (ks b (lb (dO b + t)) / 4) j (dsec b / 4) g h (x % 8) *
    F (8 * (ch (x / 8) i + lb (dO b + t)) + g) (8 * (ch (x / 8) k + e) + h) := by
  refine sum_comm.trans (sum_divmod _ _ _ _ fun t _ i _ r e => ?_)
  --> t : ℕ;  x✝¹ : t < dN (ub (x / 8));  i : ℕ;  x✝ : i < dn (ua (x / 8));  r : ℕ
  --> e : r / dn (ua (x / 8)) = t ∧ r % dn (ua (x / 8)) = i  ⊢ (long)
  simp only [line, kid1, e, seg, mul_sum]; sperm ghqkj kj; rw [pull2]
  --> k : ℕ;  hk : k ∈ range (dn (ua (x / 8)));  j : ℕ;  hj : j ∈ range 4  ⊢ (long)
  refine sum_nbij' (fun q => (q + ks (ua (x / 8)) k) % 2) (fun q => (q + ks (ua (x / 8)) k) % 2) ?_ ?_ ?_ ?_ fun q _ => by sperm ghf fgh; /-> q : ℕ;  x✝ : q ∈ range 2;  f : ℕ;  hf : f ∈ range (sN (8 * (dO (ub (x / 8)) + t) + 2 * j + (q + ks (ua (x / 8)) k) % 2));  g : ℕ;  hg : g ∈ range 7;  h : ℕ;  hh : h ∈ range 7  ⊢ (long) -/ ring
  --> ⊢ ∀ a ∈ range 2, (a + ks (ua (x / 8)) k) % 2 ∈ range 2
  all_goals simp only [mem_range]; omega
theorem flt {N M O : ℕ} {L P : ℕ → ℕ} {F G : ℕ → ℝ}
    (h : N = ∑ j ∈ range M, P j ∧ ∀ e < N, L (O + e) < M ∧ P (L (O + e)) = 1 ∧ (e = 0 ∨ L (O + (e - 1)) < L (O + e)))
    (k : ∀ e j, L (O + e) = j → j < M → P j = 1 → F e = G j) (z : ∀ j, P j ≠ 1 → G j = 0) : ∑ e ∈ range N, F e = ∑ j ∈ range M, G j := by
  have inj : Set.InjOn (fun e => L (O + e)) (range N) := (strictMonoOn_of_lt_add_one (by rw [coe_range]; /-> ⊢ (Set.Iio N).OrdConnected -/ infer_instance)
    fun e _ _ b => (h.2 _ (mem_range.1 b)).2.2.resolve_left (by simp)).injOn
  have : (range N).image (fun e => L (O + e)) = {j ∈ range M | P j = 1} := eq_of_subset_of_card_le (by simp +contextual [subset_iff, h.2])
    (by rw [card_image_of_injOn inj, card_range, h.1, card_filter]; /-> ⊢ (∑ i ∈ range M, if P i = 1 then 1 else 0) ≤ ∑ j ∈ range M, P j -/ exact sum_le_sum fun _ _ => by split_ifs <;> omega)
  rw [← sum_filter_of_ne (f := G) fun j _ => not_imp_comm.1 (z j), ← this, sum_image inj]
  --> ⊢ ∑ e ∈ range N, F e = ∑ x ∈ range N, G (L (O + x))
  scongr e; /-> e : ℕ;  he : e < N  ⊢ F e = G (L (O + e)) -/ exact k _ _ rfl (h.2 e he).1 (h.2 e he).2.1
theorem cached {B p q : ℕ} {P : Prop} {_ : Decidable P} (h : 1 ≤ B) (k : B ≤ q) (e : q = if P then p else 0) : B + (q - B) = p ∧ P := by grind
def gSec (G : ℕ → ℕ → ℝ) (x y : ℕ) : ℝ := if rs x = rs y then G x y else 0
def WH (G : ℕ → ℕ → ℝ) (x i k : ℕ) : ℝ := Exp x fun a b => gSec G a i * gSec G b k
def Kid (l x i k : ℕ) : Prop := Valid l i ∧ Valid l k ∧ tri (i % 8) (k % 8) (x % 8) = 1 ∧ (l = 25 → rs x / 2 % 2 = (rs i + rs k) % 2)
def tvec (l J M : ℕ) (u v : Om l) (i k : ℕ) : ℝ := cpl (i % 8) (k % 8) J (fun m n => vec l i m u * vec l k n v) M

variable [HF] {l x : ℕ} {G : ℕ → ℕ → ℝ}
theorem Valid.kid (V : Valid l x) {i k g} (hi : i < dn (ua (x / 8))) (hk : k < dn (ub (x / 8))) (hg : g < 7) : let u := ch (x / 8) i + k
    ((8 * u + g) / 8 = u ∧ (8 * u + g) % 8 = g) ∧ u < bT ∧ uz u = uz (x / 8) ∧ ua u = dlo (ua (x / 8)) + i ∧ ub u = dlo (ub (x / 8)) + k :=
  ⟨by omega, by simpa [isu_eq] using (HF.pairs.2 _ V.lt).2.2.2.2.2.2 i hi k hk⟩
theorem Valid.line_congr (V : Valid (l + 1) x) {r g h q F G} (hr : r < dN (ub (x / 8)) * dn (ua (x / 8))) (hg : g < 7) (hh : h < 7) (hq : q < 2)
    (e : ∀ k, Kid l x (kid1 x r g) k → kid1 x r g % 8 = g ∧ k % 8 = h ∧ Numerics.rs k % 2 = q → F k = G k) : line x r g h q F = line x r g h q G := by
  scongr k; rw [mul_eq_mul_left_iff, or_iff_not_imp_right]; intro z
  --> k : ℕ;  hk : k < dn (ua (x / 8));  z : ¬za (ua (x / 8)) (r % dn (ua (x / 8))) k = 0  ⊢ (long)
  scongr j; rw [mul_eq_mul_left_iff, or_iff_not_imp_right]; intro t; scongr f
  --> j : ℕ;  hj : j < 4
  --> t : ¬uu (ks (ua (x / 8)) (r % dn (ua (x / 8))) / 4) (ks (ua (x / 8)) k / 4) (dsec (ua (x / 8)) / 4) (ks (ub (x / 8)) (lb (dO (ub (x / 8)) + r / dn (ua (x / 8)))) / 4) j (dsec (ub (x / 8)) / 4) g h (x % 8) = 0
  --> f : ℕ
  --> hf : f < sN (8 * (dO (ub (x / 8)) + r / dn (ua (x / 8))) + 2 * j + (q + ks (ua (x / 8)) k) % 2)
  --> ⊢ (long)
  have hi := Nat.mod_lt r (Nat.pos_of_lt_mul_left hr)
  --> hi : r % dn (ua (x / 8)) < dn (ua (x / 8))  ⊢ (long)
  obtain ⟨-, b, c'⟩ := HF.lines _ V.ab.2.2.1 _ (Nat.div_lt_of_lt_mul (hr.trans_eq (mul_comm _ _)))
  --> b : lb (dO (ub (x / 8)) + r / dn (ua (x / 8))) < dn (ub (x / 8))
  --> c' : ∀ j < 4, ∀ p < 2, ∀ f < sN (8 * (dO (ub (x / 8)) + r / dn (ua (x / 8))) + 2 * j + p), ek (sO (8 * (dO (ub (x / 8)) + r / dn (ua (x / 8))) + 2 * j + p) + f) < dn (ub (x / 8)) ∧ ks (ub (x / 8)) (ek (sO (8 * (dO (ub (x / 8)) + r / dn (ua (x / 8))) + 2 * j + p) + f)) = 4 * j + p ∧ (dlev (ub (x / 8)) ≠ 26 ∨ dsec (ub (x / 8)) / 2 % 2 = (ks (ub (x / 8)) (lb (dO (ub (x / 8)) + r / dn (ua (x / 8)))) + p) % 2)
  --> ⊢ (long)
  obtain ⟨c, d, w⟩ := c' j hj _ (Nat.mod_lt _ two_pos) f hf
  --> c : ek (sO (8 * (dO (ub (x / 8)) + r / dn (ua (x / 8))) + 2 * j + (q + ks (ua (x / 8)) k) % 2) + f) < dn (ub (x / 8))
  --> d : ks (ub (x / 8)) (ek (sO (8 * (dO (ub (x / 8)) + r / dn (ua (x / 8))) + 2 * j + (q + ks (ua (x / 8)) k) % 2) + f)) = 4 * j + (q + ks (ua (x / 8)) k) % 2
  --> w : dlev (ub (x / 8)) ≠ 26 ∨ dsec (ub (x / 8)) / 2 % 2 = (ks (ub (x / 8)) (lb (dO (ub (x / 8)) + r / dn (ua (x / 8)))) + (q + ks (ua (x / 8)) k) % 2) % 2
  --> ⊢ (long)
  have k1 := V.kid hi b hg; have k2 := V.kid hk c hh
  --> k1 : have u := ch (x / 8) (r % dn (ua (x / 8))) + lb (dO (ub (x / 8)) + r / dn (ua (x / 8))); ((8 * u + g) / 8 = u ∧ (8 * u + g) % 8 = g) ∧ u < bT ∧ uz u = uz (x / 8) ∧ ua u = dlo (ua (x / 8)) + r % dn (ua (x / 8)) ∧ ub u = dlo (ub (x / 8)) + lb (dO (ub (x / 8)) + r / dn (ua (x / 8)))
  --> k2 : have u := ch (x / 8) k + ek (sO (8 * (dO (ub (x / 8)) + r / dn (ua (x / 8))) + 2 * j + (q + ks (ua (x / 8)) k) % 2) + f); ((8 * u + h) / 8 = u ∧ (8 * u + h) % 8 = h) ∧ u < bT ∧ uz u = uz (x / 8) ∧ ua u = dlo (ua (x / 8)) + k ∧ ub u = dlo (ub (x / 8)) + ek (sO (8 * (dO (ub (x / 8)) + r / dn (ua (x / 8))) + 2 * j + (q + ks (ua (x / 8)) k) % 2) + f)
  --> ⊢ (long)
  have lv (i h) : dlev (dlo (ub (x / 8)) + i) = l := Nat.succ.inj (((HF.rows _ V.ab.2.2.1).2.2.2 i h).2.trans V.lev)
  obtain ⟨-, -, t1, t2, t3, -⟩ := uu_tri t
  --> t1 : Numerics.tri g h (x % 8) = 1
  --> t2 : Numerics.tri (ks (ua (x / 8)) (r % dn (ua (x / 8))) / 4) (ks (ub (x / 8)) (lb (dO (ub (x / 8)) + r / dn (ua (x / 8)))) / 4) g = 1
  --> t3 : Numerics.tri (ks (ua (x / 8)) k / 4) j h = 1  ⊢ (long)
  have zc := HF.zcls _ V.ab.1 _ hi k hk
  --> zc : dlev (ua (x / 8)) ≠ 26 ∨ za (ua (x / 8)) (r % dn (ua (x / 8))) k = 0 ∨ dsec (ua (x / 8)) / 2 % 2 = (ks (ua (x / 8)) (r % dn (ua (x / 8))) + ks (ua (x / 8)) k) % 2 ∨ ua (x / 8) = 53
  --> ⊢ (long)
  simp only [z, (HF.pairs.2 _ V.lt).2.2.2.1, V.ab.2.2.2, V.lev, false_or, or_false] at zc w k1 k2
  --> zc : l + 1 ≠ 26 ∨ dsec (ua (x / 8)) / 2 % 2 = (ks (ua (x / 8)) (r % dn (ua (x / 8))) + ks (ua (x / 8)) k) % 2
  --> w : l + 1 ≠ 26 ∨ …  ⊢ (long)
  refine congrArg _ (e _ ?_ ?_) <;> clear e t z hf hr <;> generalize Numerics.ek _ = e at * <;>
    obtain rfl : j = ks (ub (x / 8)) e / 4 := (by omega) <;> simp only [ks_eq] at *
  --> e : ℕ;  c : e < dn (ub (x / 8))
  --> k2 : ((8 * (ch (x / 8) k + e) + h) / 8 = ch (x / 8) k + e ∧ (8 * (ch (x / 8) k + e) + h) % 8 = h) ∧ ch (x / 8) k + e < bT ∧ uz (ch (x / 8) k + e) = uz (x / 8) ∧ ua (ch (x / 8) k + e) = dlo (ua (x / 8)) + k ∧ ub (ch (x / 8) k + e) = dlo (ub (x / 8)) + e
  --> c' : ∀ j < 4, ∀ p < 2, ∀ f < …, … ∧ dsec (dlo (ub (x / 8)) + ek …) = 4 * j + p ∧ (dlev (ub (x / 8)) ≠ 26 ∨ dsec (ub (x / 8)) / 2 % 2 = (dsec (dlo (ub (x / 8)) + lb …) + p) % 2)
  --> t2 : Numerics.tri (dsec (dlo (ua (x / 8)) + r % dn (ua (x / 8))) / 4) (dsec (dlo (ub (x / 8)) + lb …) / 4) g = 1
  --> zc : l + 1 ≠ 26 ∨ dsec (ua (x / 8)) / 2 % 2 = (dsec (dlo (ua (x / 8)) + r % dn (ua (x / 8))) + dsec (dlo (ua (x / 8)) + k)) % 2
  --> w : l + 1 ≠ 26 ∨ dsec (ub (x / 8)) / 2 % 2 = (dsec (dlo (ub (x / 8)) + lb …) + (q + dsec (dlo (ua (x / 8)) + k)) % 2) % 2
  --> hj : dsec (dlo (ub (x / 8)) + e) / 4 < 4
  --> t3 : Numerics.tri (dsec (dlo (ua (x / 8)) + k) / 4) (dsec (dlo (ub (x / 8)) + e) / 4) h = 1
  --> d : dsec (dlo (ub (x / 8)) + e) = 4 * (dsec (dlo (ub (x / 8)) + e) / 4) + (q + dsec (dlo (ua (x / 8)) + k)) % 2
  --> ⊢ Kid l x (kid1 x r g) (8 * (ch (x / 8) k + e) + h)
  · rw [Kid, V.rs, kid1]
    refine ⟨by constructor <;> simp only [k1, lv _ b, t2], by constructor <;> simp only [k2, lv _ c, t3], by simp only [k1, k2, t1], ?_⟩
    --> ⊢ l = 25 → (4 * (x % 8) + 2 * ((dsec (ua (x / 8)) / 2 + dsec (ub (x / 8)) / 2) % 2) + (dsec (ua (x / 8)) + dsec (ub (x / 8))) % 2) / 2 % 2 = (Numerics.rs (8 * (ch (x / 8) (r % dn (ua (x / 8))) + lb (dO (ub (x / 8)) + r / dn (ua (x / 8)))) + g) + Numerics.rs (8 * (ch (x / 8) k + e) + h)) % 2
    simp only [rs_eq, k1, k2, fuse_eq, t2, t3, if_true]; clear * - zc w d; /-> ⊢ l = 25 → … = (4 * g + 2 * ((dsec (dlo (ua (x / 8)) + r % dn (ua (x / 8))) / 2 + dsec (dlo (ub (x / 8)) + …) / 2) % 2) + (dsec (dlo (ua (x / 8)) + r % dn (ua (x / 8))) + dsec (dlo (ub (x / 8)) + lb (dO (ub (x / 8)) + r / dn (ua (x / 8))))) % 2 + (4 * h + 2 * ((dsec (dlo (ua (x / 8)) + k) / 2 + dsec (dlo (ub (x / 8)) + e) / 2) % 2) + (dsec (dlo (ua (x / 8)) + k) + dsec (dlo (ub (x / 8)) + e)) % 2)) % 2 -/ lia
  --> e : ℕ;  c : e < dn (ub (x / 8))
  --> k2 : ((8 * (ch (x / 8) k + e) + h) / 8 = ch (x / 8) k + e ∧ (8 * (ch (x / 8) k + e) + h) % 8 = h) ∧ ch (x / 8) k + e < bT ∧ uz (ch (x / 8) k + e) = uz (x / 8) ∧ ua (ch (x / 8) k + e) = dlo (ua (x / 8)) + k ∧ ub (ch (x / 8) k + e) = dlo (ub (x / 8)) + e
  --> c' : ∀ j < 4, ∀ p < 2, ∀ f < …, … ∧ dsec (dlo (ub (x / 8)) + ek …) = 4 * j + p ∧ (dlev (ub (x / 8)) ≠ 26 ∨ dsec (ub (x / 8)) / 2 % 2 = (dsec (dlo (ub (x / 8)) + lb …) + p) % 2)
  --> t2 : Numerics.tri (dsec (dlo (ua (x / 8)) + r % dn (ua (x / 8))) / 4) (dsec (dlo (ub (x / 8)) + lb …) / 4) g = 1
  --> zc : l + 1 ≠ 26 ∨ dsec (ua (x / 8)) / 2 % 2 = (dsec (dlo (ua (x / 8)) + r % dn (ua (x / 8))) + dsec (dlo (ua (x / 8)) + k)) % 2
  --> w : l + 1 ≠ 26 ∨ dsec (ub (x / 8)) / 2 % 2 = (dsec (dlo (ub (x / 8)) + lb …) + (q + dsec (dlo (ua (x / 8)) + k)) % 2) % 2
  --> hj : dsec (dlo (ub (x / 8)) + e) / 4 < 4
  --> t3 : Numerics.tri (dsec (dlo (ua (x / 8)) + k) / 4) (dsec (dlo (ub (x / 8)) + e) / 4) h = 1
  --> d : dsec (dlo (ub (x / 8)) + e) = 4 * (dsec (dlo (ub (x / 8)) + e) / 4) + (q + dsec (dlo (ua (x / 8)) + k)) % 2
  --> ⊢ kid1 x r g % 8 = g ∧ (8 * (ch (x / 8) k + e) + h) % 8 = h ∧ Numerics.rs (8 * (ch (x / 8) k + e) + h) % 2 = q
  · simp only [kid1, rs_eq, k1, k2, fuse_eq, t3, if_true, true_and]; clear * - d hq; /-> ⊢ (4 * h + 2 * ((dsec (dlo (ua (x / 8)) + k) / 2 + dsec (dlo (ub (x / 8)) + e) / 2) % 2) + (dsec (dlo (ua (x / 8)) + k) + dsec (dlo (ub (x / 8)) + e)) % 2) % 2 = q -/ lia
theorem Valid.congr (V : Valid (l + 1) x) {F G} (e : ∀ i k, Kid l x i k → F i k = G i k) : Exp x F = Exp x G := by
  scongr g r h q; /-> g : ℕ;  hg : g < 7;  r : ℕ;  hr : r < dN (ub (x / 8)) * dn (ua (x / 8));  h : ℕ;  hh : h < 7;  q : ℕ;  hq : q < 2  ⊢ line x r g h q (F (kid1 x r g)) = line x r g h q (G (kid1 x r g)) -/ exact V.line_congr hr hg hh hq fun k h _ => e _ k h
theorem cpl_fubini {α : Type} [Fintype α] (a b c d e f r s) (A B : ℕ → Mat α α) (D E : ℕ → α → ℝ) (u v) :
    cpl a b c (fun m n => cpl d e f (fun m' n' => (A m *ᵥ D m') u * (B n *ᵥ E n') v) s) r =
    ∑ y, ∑ z, cpl a b c (fun m n => A m u y * B n v z) r * cpl d e f (fun m n => D m y * E n z) s := by
  simp only [cpl_mul_cpl, sum_cpl, mulVec, dotProduct, sum_mul_sum, mul_mul_mul_comm (A _ _ _) (B _ _ _)]
nocongr in
theorem Valid.expand (V : Valid (l + 1) x) {M} (hM : M < dm (x % 8)) (u v) :
    vec (l + 1) x M (.mk u v) = Exp x (tvec l (x % 8) M u v) + sg (Numerics.rs x) * Exp x (tvec l (x % 8) M v u) := by
  have S {m} := opr_splits (M := m) V.ab.2.1 V.ab.2.2.2 (HF.pairs.2 _ V.lt).2.2.2.2.1
  --> S : ∀ {m : ℕ}, m < dm (dsec (ua (x / 8)) / 4) → Splits (opr (uz (x / 8))) l (ua (x / 8)) m
  have this (u v) : Exp x (tvec l (x % 8) M u v) = cpl (dsec (ua (x / 8)) / 4) (dsec (ub (x / 8)) / 4) (x % 8) (fun m n =>
      ∑ y, ∑ z, opr (uz (x / 8)) (l + 1) (ua (x / 8)) m (.mk u v) (.mk y z) * half (Dr l) (ub (x / 8)) n y z) M := by
    rw [Exp_eq]
    trans let a := ua (x / 8); let b := ub (x / 8); ∑ t ∈ range (dN b), ∑ i ∈ range (dn a), ∑ k ∈ range (dn a),
      ∑ j ∈ range 4, ∑ p ∈ range 2, seg (8 * (dO b + t) + 2 * j + p) fun e => za a i k * cpl (dsec a / 4) (dsec b / 4) (x % 8) (fun r s =>
      cpl (ks a i / 4) (ks a k / 4) (dsec a / 4) (fun m n => cpl (ks b (lb (dO b + t)) / 4) j (dsec b / 4) (fun m' n' =>
      (opr (uz (x / 8)) l (dlo a + i) m *ᵥ Dr l (dlo b + lb (dO b + t)) m') u * (opr (uz (x / 8)) l (dlo a + k) n *ᵥ Dr l (dlo b + e) n') v) s) r) M
    · scongr t i k j p f
      --> t : ℕ;  ht : t < dN (ub (x / 8));  i : ℕ;  hi : i < dn (ua (x / 8));  k : ℕ;  hk : k < dn (ua (x / 8))
      --> j : ℕ;  hj : j < 4;  p : ℕ;  hp : p < 2;  f : ℕ;  hf : f < sN (8 * (dO (ub (x / 8)) + t) + 2 * j + p)
      --> ⊢ (long)
      obtain ⟨-, b, c⟩ := HF.lines _ V.ab.2.2.1 t ht
      --> b : lb (dO (ub (x / 8)) + t) < dn (ub (x / 8))
      --> c : ∀ j < 4, ∀ p < 2, ∀ f < sN (8 * (dO (ub (x / 8)) + t) + 2 * j + p), ek (sO (8 * (dO (ub (x / 8)) + t) + 2 * j + p) + f) < dn (ub (x / 8)) ∧ ks (ub (x / 8)) (ek (sO (8 * (dO (ub (x / 8)) + t) + 2 * j + p) + f)) = 4 * j + p ∧ (dlev (ub (x / 8)) ≠ 26 ∨ dsec (ub (x / 8)) / 2 % 2 = (ks (ub (x / 8)) (lb (dO (ub (x / 8)) + t)) + p) % 2)
      --> ⊢ (long)
      have lt {d i} (h k) : ks d i / 4 < 4 := Nat.div_lt_of_lt_mul (HF.rows _ ((HF.rows d h).2.2.2 i k).1).1
      refine congrArg _ (congrArg _ (Eq.trans ?_ (recouple ⟨lt V.ab.2.1 hi, lt V.ab.2.1 hk, Nat.div_lt_of_lt_mul (n := 4) V.sec.1, lt V.ab.2.2.1 b, hj,
        Nat.div_lt_of_lt_mul (n := 4) V.sec.2, V.bits.1⟩ hM _ _).symm))
      scongr g h
      --> g : ℕ;  hg : g < 7;  h : ℕ;  hh : h < 7  ⊢ (long)
      have k1 := V.kid hi b hg; have k2 := V.kid hk (c j hj p hp f hf).1 hh
      --> k1 : have u := ch (x / 8) i + lb (dO (ub (x / 8)) + t); ((8 * u + g) / 8 = u ∧ (8 * u + g) % 8 = g) ∧ u < bT ∧ uz u = uz (x / 8) ∧ ua u = dlo (ua (x / 8)) + i ∧ ub u = dlo (ub (x / 8)) + lb (dO (ub (x / 8)) + t)
      --> k2 : have u := ch (x / 8) k + ek (sO (8 * (dO (ub (x / 8)) + t) + 2 * j + p) + f); ((8 * u + h) / 8 = u ∧ (8 * u + h) % 8 = h) ∧ u < bT ∧ uz u = uz (x / 8) ∧ ua u = dlo (ua (x / 8)) + k ∧ ub u = dlo (ub (x / 8)) + ek (sO (8 * (dO (ub (x / 8)) + t) + 2 * j + p) + f)
      --> ⊢ (long)
      dsimp only at k1 k2; /-> k1 : ((8 * (ch (x / 8) i + lb (dO (ub (x / 8)) + t)) + g) / 8 = … ∧ (8 * (ch (x / 8) i + lb (dO (ub (x / 8)) + t)) + g) % 8 = g) ∧ ch (x / 8) i + lb (dO (ub (x / 8)) + t) < bT ∧ uz (ch (x / 8) i + lb (dO (ub (x / 8)) + t)) = uz (x / 8) ∧ ua (ch (x / 8) i + lb (dO (ub (x / 8)) + t)) = dlo (ua (x / 8)) + i ∧ ub (ch (x / 8) i + lb (dO (ub (x / 8)) + t)) = …  ⊢ (long) -/ simp only [tvec, vec, k1, k2, ← ks_eq, (c j hj p hp f hf).2.1, show (4 * j + p) / 4 = j by clear * - hp; omega]
    simp only [seg, mul_cpl _ _ _ (x % 8), sum_cpl _ _ _ (x % 8)]
    refine cpl_congr fun m hm n _ => ?_
    --> m : ℕ;  hm : m < dm (dsec (ua (x / 8)) / 4);  n : ℕ;  x✝ : n < dm (dsec (ub (x / 8)) / 4)  ⊢ (long)
    simp only [cpl_fubini, (S hm _ _ _ _).2, half, seg, ↓sum_mul]; try simp only [↓sum_mul]
    simp only [mul_sum]; simp only [show ∀ n (f : ℕ → Om l → ℝ), ∑ i ∈ range n, ∑ y, f i y = ∑ y, ∑ i ∈ range n, f i y from fun _ _ => sum_comm]; sperm yztikjpf yziktjpf; /-> y : Om l;  hy : y ∈ univ;  z : Om l;  hz : z ∈ univ;  i : ℕ;  hi : i ∈ range (dn (ua (x / 8)));  k : ℕ;  hk : k ∈ range (dn (ua (x / 8)));  t : ℕ;  ht : t ∈ range (dN (ub (x / 8)));  j : ℕ;  hj : j ∈ range 4;  p : ℕ;  hp : p ∈ range 2;  f : ℕ;  hf : f ∈ range (sN (8 * (dO (ub (x / 8)) + t) + 2 * j + p))  ⊢ (long) -/ ring
  rw [this, this, mul_cpl]; simp only [vec, cpl, ← sum_add_distrib, ← mul_add]; scongr m n; congr 1
  --> m : ℕ;  hm : m < dm (dsec (ua (x / 8)) / 4);  n : ℕ;  hn : n < dm (dsec (ub (x / 8)) / 4)
  --> ⊢ (opr (uz (x / 8)) (l + 1) (ua (x / 8)) m *ᵥ Dr (l + 1) (ub (x / 8)) n) (u.mk v) = ∑ y, ∑ z, opr (uz (x / 8)) (l + 1) (ua (x / 8)) m (u.mk v) (y.mk z) * half (Dr l) (ub (x / 8)) n y z + sg (Numerics.rs x) * ∑ y, ∑ z, opr (uz (x / 8)) (l + 1) (ua (x / 8)) m (v.mk u) (y.mk z) * half (Dr l) (ub (x / 8)) n y z
  simp only [mulVec, dotProduct, sum_om, Dr, Om.mk_a, Om.mk_b, mul_add, sum_add_distrib, mul_sum]; congr 1
  --> ⊢ ∑ a, ∑ b, opr (uz (x / 8)) (l + 1) (ua (x / 8)) m (u.mk v) (a.mk b) * (sg (dsec (ub (x / 8))) * half (Dr l) (ub (x / 8)) n b a) = ∑ i, ∑ i_1, sg (Numerics.rs x) * (opr (uz (x / 8)) (l + 1) (ua (x / 8)) m (v.mk u) (i.mk i_1) * half (Dr l) (ub (x / 8)) n i i_1)
  sperm yz zy
  --> z : Om l;  hz : z ∈ univ;  y : Om l;  hy : y ∈ univ
  --> ⊢ opr (uz (x / 8)) (l + 1) (ua (x / 8)) m (u.mk v) (y.mk z) * (sg (dsec (ub (x / 8))) * half (Dr l) (ub (x / 8)) n z y) = sg (Numerics.rs x) * (opr (uz (x / 8)) (l + 1) (ua (x / 8)) m (v.mk u) (z.mk y) * half (Dr l) (ub (x / 8)) n z y)
  rw [(S hm _ _ _ _).1, sg_congr (a := Numerics.rs x) (b := dsec (ua (x / 8)) + dsec (ub (x / 8))) (by rw [V.rs]; lia), sg_add]; /-> ⊢ sg (dsec (ua (x / 8))) * … * (sg (dsec (ub (x / 8))) * half (Dr l) (ub (x / 8)) n z y) = sg (dsec (ua (x / 8))) * sg (dsec (ub (x / 8))) * (opr (uz (x / 8)) (l + 1) (ua (x / 8)) m (v.mk u) (z.mk y) * half (Dr l) (ub (x / 8)) n z y) -/ ring

theorem Spec.dot (S : Spec l G) {x y} (X : Valid l x) (Y : Valid l y) (m) (hm : m < dm (x % 8)) (n) (hn : n < dm (y % 8)) :
    ∑ u, vec l x m u * vec l y n u = if x % 8 = y % 8 ∧ m = n then gSec G x y else 0 := by
  rw [← dotProduct, S x y X Y m hm n hn, gSec, ← X.bits.2.1, ← Y.bits.2.1]; /-> ⊢ (if rs x = rs y ∧ m = n then G x y else 0) = if rs x / 4 = rs y / 4 ∧ m = n then if rs x = rs y then G x y else 0 else 0 -/ by_cases h : rs x = rs y <;> simp [h]
theorem Spec.step (S : Spec l G) {H : ℕ → ℕ → ℝ} (e : ∀ x y, Valid (l + 1) x → Valid (l + 1) y →
    H x y = 2 * Exp y fun i k => WH G x i k + sg (rs x + x + i + k) * WH G x k i) : Spec (l + 1) H := by
  intro x y X Y m hm n hn
  --> x y : ℕ;  X : Valid (l + 1) x;  Y : Valid (l + 1) y;  m : ℕ;  hm : m < dm (x % 8);  n : ℕ
  --> hn : n < dm (y % 8)  ⊢ vec (l + 1) x m ⬝ᵥ vec (l + 1) y n = if rs x = rs y ∧ m = n then H x y else 0
  have a {i k} (I : Valid l i) (K : Valid l k) : ∑ u, ∑ v, Exp x (tvec l (x % 8) m u v) * tvec l (y % 8) n u v i k =
      (if x % 8 = y % 8 ∧ m = n then 1 else 0) * WH G x i k := by
    simp only [mul_comm (Exp _ _), WH, mul_Exp, sum_Exp]
    --> ⊢ (Exp x fun i_1 k_1 => ∑ a, ∑ a_1, tvec l (y % 8) n a a_1 i k * tvec l (x % 8) m a a_1 i_1 k_1) = Exp x fun i_1 k_1 => … * (gSec G i_1 i * gSec G k_1 k)
    refine X.congr fun a b ⟨A, B, t, _⟩ => ?_
    --> a b : ℕ;  x✝ : Kid l x a b;  A : Valid l a;  B : Valid l b;  t : tri (a % 8) (b % 8) (x % 8) = 1
    --> right✝ : l = 25 → rs x / 2 % 2 = (rs a + rs b) % 2
    --> ⊢ ∑ a_1, ∑ a_2, tvec l (y % 8) n a_1 a_2 i k * tvec l (x % 8) m a_1 a_2 a b = … * (gSec G a i * gSec G b k)
    simp only [mul_comm (tvec _ _ n _ _ _ _)]
    --> ⊢ ∑ x_1, ∑ x_2, tvec l (x % 8) m x_1 x_2 a b * tvec l (y % 8) n x_1 x_2 i k = …
    refine (cpl_orth _ _ _ _ _ _ ⟨A.bits.1, B.bits.1, X.bits.1, Y.bits.1⟩ hm hn (S.dot A I) (S.dot B K)).trans ?_
    --> ⊢ ((if a % 8 = i % 8 ∧ b % 8 = k % 8 then gSec G a i * gSec G b k else 0) * if x % 8 = y % 8 ∧ m = n ∧ tri (a % 8) (b % 8) (x % 8) = 1 then 1 else 0) = …
    rw [mul_comm]; congr 1; /-> ⊢ (if … then 1 else 0) = if x % 8 = y % 8 ∧ m = n then 1 else 0 -/ · simp only [t, and_true]
    --> ⊢ (if a % 8 = i % 8 ∧ b % 8 = k % 8 then gSec G a i * gSec G b k else 0) = gSec G a i * gSec G b k
    rw [← A.bits.2.1, ← B.bits.2.1, ← I.bits.2.1, ← K.bits.2.1, gSec, gSec]; clear * -; /-> ⊢ (if rs a / 4 = rs i / 4 ∧ rs b / 4 = rs k / 4 then (if rs a = rs i then G a i else 0) * if rs b = rs k then G b k else 0 else 0) = (if rs a = rs i then G a i else 0) * if rs b = rs k then G b k else 0 -/ grind
  have sw (u v) : vec (l + 1) x m (.mk u v) = sg (rs x) * vec (l + 1) x m (.mk v u) := by simp [X.expand hm, mul_add, add_comm]
  have b : ∑ u, ∑ v, vec (l + 1) x m (.mk u v) * Exp y (tvec l (y % 8) n u v) = (if x % 8 = y % 8 ∧ m = n then 1 else 0) * (H x y / 2) := by
    rw [e x y X Y, mul_div_cancel_left₀ _ two_ne_zero]; simp only [mul_Exp, sum_Exp]
    --> ⊢ (Exp y fun i k => ∑ a, ∑ a_1, vec (l + 1) x m (a.mk a_1) * tvec l (y % 8) n a a_1 i k) = Exp y fun i k => … * (WH G x i k + sg (rs x + x + i + k) * WH G x k i)
    refine Y.congr fun i k ⟨I, K, _⟩ => ?_
    --> i k : ℕ;  x✝ : Kid l y i k;  I : Valid l i;  K : Valid l k
    --> right✝ : tri (i % 8) (k % 8) (y % 8) = 1 ∧ (l = 25 → rs y / 2 % 2 = (rs i + rs k) % 2)
    --> ⊢ ∑ a, ∑ a_1, vec (l + 1) x m (a.mk a_1) * tvec l (y % 8) n a a_1 i k = (if x % 8 = y % 8 ∧ m = n then 1 else 0) * (WH G x i k + sg (rs x + x + i + k) * WH G x k i)
    have t (u v) : tvec l (y % 8) n u v i k = sg (i % 8 + k % 8 + y % 8) * tvec l (y % 8) n v u k i := by rw [tvec, cpl_swap]; /-> ⊢ sg (i % 8 + k % 8 + y % 8) * cpl (k % 8) (i % 8) (y % 8) (fun m n => vec l i n u * vec l k m v) n = … -/ simp only [tvec, mul_comm]
    simp only [X.expand hm, add_mul, sum_add_distrib, a I K]
    --> ⊢ … * WH G x i k + ∑ x_1, ∑ x_2, sg (rs x) * Exp x (tvec l (x % 8) m x_2 x_1) * tvec l (y % 8) n x_1 x_2 i k = (if x % 8 = y % 8 ∧ m = n then 1 else 0) * …
    rw [sum_comm]; simp only [t, mul_mul_mul_comm (sg _) (Exp _ _), ← mul_sum, a K I, ← sg_add]
    --> ⊢ … + sg (rs x + (i % 8 + k % 8 + y % 8)) * (… * WH G x k i) = (if x % 8 = y % 8 ∧ m = n then 1 else 0) * …
    split_ifs with h
    --> h : x % 8 = y % 8 ∧ m = n
    --> ⊢ 1 * WH G x i k + sg (rs x + (i % 8 + k % 8 + y % 8)) * (1 * WH G x k i) = 1 * …
    · rw [sg_congr (b := rs x + x + i + k) (by clear * - h; lia)]; /-> ⊢ 1 * WH G x i k + sg (rs x + x + i + k) * (1 * WH G x k i) = … -/ ring
    --> h : ¬(x % 8 = y % 8 ∧ m = n)
    --> ⊢ 0 * WH G x i k + sg (rs x + (i % 8 + k % 8 + y % 8)) * (0 * WH G x k i) = 0 * …
    · ring
  have c : vec (l + 1) x m ⬝ᵥ vec (l + 1) y n = (1 + sg (rs x + rs y)) * ((if x % 8 = y % 8 ∧ m = n then 1 else 0) * (H x y / 2)) := by
    simp only [← b, dotProduct, sum_om, Y.expand hn, mul_add, sum_add_distrib, add_mul, one_mul]; congr 1
    --> ⊢ ∑ x_1, ∑ x_2, vec (l + 1) x m (x_1.mk x_2) * (sg (rs y) * Exp y (tvec l (y % 8) n x_2 x_1)) = sg (rs x + rs y) * ∑ x_1, ∑ x_2, vec (l + 1) x m (x_1.mk x_2) * Exp y (tvec l (y % 8) n x_1 x_2)
    simp only [mul_sum]; sperm uv vu; rw [sw, sg_add]; /-> v : Om l;  hv : v ∈ univ;  u : Om l;  hu : u ∈ univ  ⊢ sg (rs x) * vec (l + 1) x m (v.mk u) * (sg (rs y) * Exp y (tvec l (y % 8) n v u)) = sg (rs x) * sg (rs y) * (vec (l + 1) x m (v.mk u) * Exp y (tvec l (y % 8) n v u)) -/ ring
  have z (h : l = 25 ∧ rs x / 2 % 2 ≠ rs y / 2 % 2) : H x y = 0 := by
    have z (x) : Exp x (fun _ _ => 0) = 0 := by simp [Exp, line_zero]
    --> z : ∀ (x : ℕ), (Exp x fun x x_1 => 0) = 0
    have w (i k) (e : rs y / 2 % 2 = (rs i + rs k) % 2) : WH G x i k = 0 :=
      (X.congr fun a b ⟨_, _, _, t⟩ => by rw [gSec, gSec]; clear * - h e t; grind).trans (z x)
    rw [e x y X Y, Y.congr (G := fun _ _ => 0) fun i k ⟨_, _, _, t⟩ => by simp [w i k (t h.1), w k i (by rw [t h.1, add_comm])], z, mul_zero]
  have p := X.bits.2; have q := Y.bits.2
  --> p : rs x / 4 = x % 8 ∧ (l + 1 = 26 ∨ rs x / 2 % 2 = 0)
  --> q : rs y / 4 = y % 8 ∧ (l + 1 = 26 ∨ rs y / 2 % 2 = 0)
  rw [c, sg_eq]; clear * - z p q; /-> ⊢ (1 + if (rs x + rs y) % 2 = 0 then 1 else -1) * ((if x % 8 = y % 8 ∧ m = n then 1 else 0) * (H x y / 2)) = … -/ grind (splits := 30)

variable {B uB vB wB uF uV vF vV wH wF wV gH gF} {V : ℕ → ℝ}
theorem Spec.cache (S : Spec l G) (hB : 1 ≤ B) (hV : ∀ p, V p = G (gK (B + p) / 16777216) (gK (B + p) % 16777216))
    (P : ℕ → ℕ → ℕ) (hP : ∀ x y, ∃ c, P x y = gpos x y c) : Spec l fun x y => if B ≤ P x y then V (P x y - B) else G x y := by
  refine fun x y X Y m hm n hn => (S x y X Y m hm n hn).trans (ite_congr rfl (fun e => (ite_eq_right_iff.2 fun h => ?_).symm) fun _ => rfl)
  --> x y : ℕ;  X : Valid l x;  Y : Valid l y;  m : ℕ;  hm : m < dm (x % 8);  n : ℕ;  hn : n < dm (y % 8)
  --> e : rs x = rs y ∧ m = n;  h : B ≤ P x y  ⊢ V (P x y - B) = G x y
  obtain ⟨c, k⟩ := hP x y
  --> c : ℕ;  k : P x y = gpos x y c
  obtain ⟨a, b | b⟩ := cached hB h (k.trans (gpos_eq ..)) <;> rw [hV, a, b.1, b.2]
  --> a : B + (P x y - B) = min (if c < gN x then gO x + c else gO y + loc x) (gT - 1)
  --> b : gK (min (if c < gN x then gO x + c else gO y + loc x) (gT - 1)) / 16777216 = y ∧ gK (min (if c < gN x then gO x + c else gO y + loc x) (gT - 1)) % 16777216 = x
  --> ⊢ G y x = G x y
  simpa [S x y X Y, S y x Y X, e] using dotProduct_comm (vec l y 0) (vec l x 0)
theorem Valid.impl (X : Valid l x) {r g h q F} (hr : r < dN (ub (x / 8)) * dn (ua (x / 8))) (hh : h < 7) {T : ℕ → ℕ → ℝ} :
    let a := ua (x / 8); let b := ub (x / 8); let i := r % dn a; let t := dO b + r / dn a; let k e := faL (faO (64 * a + i) + e)
    let o e := 56 * t + 28 * ((q + ks a (k e)) % 2) + 7 * (ks a (k e) / 4) + h; let j e f := fjL (fjO (o e) + f)
    (∀ e f, T e f = uu (ks a i / 4) (ks a (k e) / 4) (dsec a / 4) (ks b (lb t) / 4) (j e f) (dsec b / 4) g h (x % 8) *
      seg (8 * t + 2 * j e f + (q + ks a (k e)) % 2) fun n => F (8 * (ch (x / 8) (k e) + n) + h)) →
    ∑ e ∈ range (faN (64 * a + i)), (if fjN (o e) = 0 then 0 else za a i (k e) * ∑ f ∈ range (fjN (o e)), T e f) = line x r g h q F := by
  dsimp only; intro e
  refine flt (by have hi := Nat.mod_lt r (Nat.pos_of_lt_mul_left hr); have := HF.fa _ X.ab.1 _ hi; rw [faM_eq, if_pos hi] at this; /-> hi : r % dn (ua (x / 8)) < dn (ua (x / 8))  ⊢ faN (64 * ua (x / 8) + r % dn (ua (x / 8))) = ∑ j ∈ range (dn (ua (x / 8))), ?m.295 j ∧ ∀ e < faN (64 * ua (x / 8) + r % dn (ua (x / 8))), ?m.294 (?m.293 + e) < dn (ua (x / 8)) ∧ ?m.295 (?m.294 (?m.293 + e)) = 1 ∧ (e = 0 ∨ ?m.294 (?m.293 + (e - 1)) < ?m.294 (?m.293 + e)) -/ exact this)
    (fun a k ha hk _ => ?_) (by simp +contextual [faP_eq])
  --> a k : ℕ;  ha : faL (faO (64 * ua (x / 8) + r % dn (ua (x / 8))) + a) = k;  hk : k < dn (ua (x / 8))
  --> x✝ : faP (ua (x / 8)) (r % dn (ua (x / 8))) k = 1  ⊢ (long)
  have this (n) (c : ℝ) (f : ℕ → ℝ) : (if n = 0 then 0 else c * ∑ i ∈ range n, f i) = c * ∑ i ∈ range n, f i := by simp +contextual
  simp only [this, e, ha]
  refine congrArg _ (flt (HF.fj _ (HF.lines _ X.ab.2.2.1 _ (Nat.div_lt_of_lt_mul (hr.trans_eq (mul_comm _ _)))).1 _ (Nat.mod_lt _ two_pos) _
    (Nat.div_lt_of_lt_mul (HF.rows _ ((HF.rows _ X.ab.2.1).2.2.2 k hk).1).1) h hh) (fun e j h _ _ => by subst h; rfl) fun j h => ?_)
  --> hh : h✝ < 7;  j : ℕ
  --> h : fjP (dO (ub (x / 8)) + r / dn (ua (x / 8))) ((q + ks (ua (x / 8)) k) % 2) (ks (ua (x / 8)) k / 4) h✝ j ≠ 1
  --> ⊢ (uu (ks (ua (x / 8)) (r % dn (ua (x / 8))) / 4) (ks (ua (x / 8)) k / 4) (dsec (ua (x / 8)) / 4) (ks (ub (x / 8)) (lb (dO (ub (x / 8)) + r / dn (ua (x / 8)))) / 4) j (dsec (ub (x / 8)) / 4) g h✝ (x % 8) * seg (8 * (dO (ub (x / 8)) + r / dn (ua (x / 8))) + 2 * j + (q + ks (ua (x / 8)) k) % 2) fun n => F (8 * (ch (x / 8) k + n) + h✝)) = 0
  rw [mul_eq_zero, or_iff_not_imp_left]; intro t
  --> t : ¬uu (ks (ua (x / 8)) (r % dn (ua (x / 8))) / 4) (ks (ua (x / 8)) k / 4) (dsec (ua (x / 8)) / 4) (ks (ub (x / 8)) (lb (dO (ub (x / 8)) + r / dn (ua (x / 8)))) / 4) j (dsec (ub (x / 8)) / 4) g h✝ (x % 8) = 0
  --> ⊢ (seg (8 * (dO (ub (x / 8)) + r / dn (ua (x / 8))) + 2 * j + (q + ks (ua (x / 8)) k) % 2) fun n => F (8 * (ch (x / 8) k + n) + h✝)) = 0
  simp only [fjP_eq, ← ks_eq, (uu_tri t).2.2.2.2.1] at h; simp at h; /-> h : sN (8 * (dO (ub (x / 8)) + r / dn (ua (x / 8))) + 2 * j + (q + ks (ua (x / 8)) k) % 2) = 0 -/ simp [seg, h]
theorem Lev.spec (hl : l < 26) (hB : 1 ≤ B) (hV : ∀ p, V p = G (gK (B + p) / 16777216) (gK (B + p) % 16777216))
    (L : Lev B V G uB vB wB uF uV vF vV wH wF wV gH gF) (S : Spec l G) : Spec (l + 1) gF := by
  replace S := S.cache hB hV _ fun _ y => ⟨loc y, rfl⟩
  --> S : Spec l fun x y => if B ≤ gpos x y (loc y) then V (gpos x y (loc y) - B) else G x y
  obtain ⟨C, hC⟩ : ∃ C : ℕ → ℕ → ℝ, ∀ x y, (if B ≤ gpos x y (loc y) then V (gpos x y (loc y) - B) else G x y) = C x y := ⟨_, fun _ _ => rfl⟩
  simp only [hC] at S
  --> S : Spec l fun x y => C x y
  have cu (w s k o c) : (if uB ≤ upos w s k o c then uV (upos w s k o c - uB) else uF w s k) = uF w s k :=
    ite_eq_right_iff.2 fun h => by have := cached L.uB h (upos_eq ..); /-> w s k o c : ℕ;  h : uB ≤ upos w s k o c;  this : uB + (upos w s k o c - uB) = min (uO (min o tT) + c) (uT - 1) ∧ uws (uK (min (uO (min o tT) + c) (uT - 1)) / 16777216) / 16777216 = w ∧ uws (uK (min (uO (min o tT) + c) (uT - 1)) / 16777216) % 16777216 = s ∧ uK (min (uO (min o tT) + c) (uT - 1)) % 16777216 = k  ⊢ uV (upos w s k o c - uB) = uF w s k -/ simp only [L.uV, this]
  have cv (x r g k o c) : (if vB ≤ vpos x r g k o c then vV (vpos x r g k o c - vB) else vF x r g (k % 8) (rs k % 2) k) = vF x r g (k % 8) (rs k % 2) k :=
    ite_eq_right_iff.2 fun h => by have := cached L.vB h (vpos_eq ..); /-> x r g k o c : ℕ;  h : vB ≤ vpos x r g k o c;  this : vB + (vpos x r g k o c - vB) = min (vO o + c) (vT - 1) ∧ vK (min (vO o + c) (vT - 1)) / 16777216 / 65536 = x ∧ vK (min (vO o + c) (vT - 1)) / 16777216 / 8 % 8192 = r ∧ vK (min (vO o + c) (vT - 1)) / 16777216 % 8 = g ∧ vK (min (vO o + c) (vT - 1)) % 16777216 = k  ⊢ vV (vpos x r g k o c - vB) = vF x r g (k % 8) (rs k % 2) k -/ simp only [L.vV, this]
  have cw (x i k c) : (if wB ≤ wpos x i k (8 * uyc (x / 8)) c then wV (wpos x i k (8 * uyc (x / 8)) c - wB) else wF x i k) = wF x i k :=
    ite_eq_right_iff.2 fun h => by have := cached L.wB h (wpos_eq ..); /-> x i k c : ℕ;  h : wB ≤ wpos x i k (8 * uyc (x / 8)) c;  this : wB + (wpos x i k (8 * uyc (x / 8)) c - wB) = min c (wT - 1) ∧ wK (min c (wT - 1)) / 1099511627776 = x ∧ 8 * uyc (x / 8) + wK (min c (wT - 1)) / 1048576 % 1048576 = i ∧ 8 * uyc (x / 8) + wK (min c (wT - 1)) % 1048576 = k  ⊢ wV (wpos x i k (8 * uyc (x / 8)) c - wB) = wF x i k -/ simp only [L.wV, this]
  have w {x i k} (X : Valid (l + 1) x) (I : Valid l i) (K : Valid l k) : wH x i k = WH C x i k := by
    trans ∑ r ∈ range (dN (ub (x / 8)) * dn (ua (x / 8))), gSec C (kid1 x r (i % 8)) i * line x r (i % 8) (k % 8) (rs k % 2) (C · k)
    --> ⊢ wH x i k = ∑ r ∈ range (dN (ub (x / 8)) * dn (ua (x / 8))), gSec C (kid1 x r (i % 8)) i * line x r (i % 8) (k % 8) (rs k % 2) fun x => C x k
    · have e : 4 * (i % 8) + rs i % 2 = rs i := by have := I.bits.2; clear * - this hl; /-> this : rs i / 4 = i % 8 ∧ (l = 26 ∨ rs i / 2 % 2 = 0) -/ lia
      simp only [L.wH, ← mul_ite, cv, ← ite_mul, hC]
      --> ⊢ ∑ x_1 ∈ range (frN (14 * (x / 8) + 2 * (i % 8) + rs i % 2)), C (8 * (uc (x / 8) + frL (frO (14 * (x / 8) + 2 * (i % 8) + rs i % 2) + x_1) % dn (ua (x / 8)) * dn (ub (x / 8)) + lb (dO (ub (x / 8)) + frL (frO (14 * (x / 8) + 2 * (i % 8) + rs i % 2) + x_1) / dn (ua (x / 8)))) + i % 8) i * vF x (frL (frO (14 * (x / 8) + 2 * (i % 8) + rs i % 2) + x_1)) (i % 8) (k % 8) (rs k % 2) k = …
      refine flt (HF.fr _ X.lt _ I.bits.1 _ (Nat.mod_lt _ two_pos)) (fun _ r a hr h => ?_) fun r h => ?_ <;> simp [frP_eq, e] at h
      --> r : ℕ;  a : frL (frO (14 * (x / 8) + 2 * (i % 8) + rs i % 2) + x✝) = r
      --> hr : r < dN (ub (x / 8)) * dn (ua (x / 8))
      --> h : rs (8 * (ch (x / 8) (r % dn (ua (x / 8))) + lb (dO (ub (x / 8)) + r / dn (ua (x / 8)))) + i % 8) = rs i
      --> ⊢ C (8 * (uc (x / 8) + frL (… + x✝) % dn (ua (x / 8)) * dn (ub (x / 8)) + lb (dO (ub (x / 8)) + frL (… + x✝) / dn (ua (x / 8)))) + i % 8) i * vF x (frL (… + x✝)) (i % 8) (k % 8) (rs k % 2) k = …
      · rw [a]; refine congrArg₂ _ (if_pos h).symm ((L.vF ..).trans (X.impl hr K.bits.1 fun _ _ => ?_))
        --> a : frL (frO (14 * (x / 8) + 2 * (i % 8) + rs i % 2) + x✝²) = r  ⊢ (long)
        simp only [← mul_ite, cu]; simp only [L.uF, ← mul_ite, hC, seg]
      --> r : ℕ
      --> h : ¬rs (8 * (ch (x / 8) (r % dn (ua (x / 8))) + lb (dO (ub (x / 8)) + r / dn (ua (x / 8)))) + i % 8) = rs i
      --> ⊢ (gSec C (kid1 x r (i % 8)) i * line x r (i % 8) (k % 8) (rs k % 2) fun x => C x k) = 0
      · exact mul_eq_zero_of_left (if_neg h) _
    --> ⊢ (∑ r ∈ range (dN (ub (x / 8)) * dn (ua (x / 8))), gSec C (kid1 x r (i % 8)) i * line x r (i % 8) (k % 8) (rs k % 2) fun x => C x k) = WH C x i k
    trans ∑ g ∈ range 7, ∑ r ∈ range (dN (ub (x / 8)) * dn (ua (x / 8))), ∑ h ∈ range 7, ∑ q ∈ range 2, line x r g h q fun b =>
      (if g = i % 8 then if h = k % 8 then if q = rs k % 2 then gSec C (kid1 x r g) i else 0 else 0 else 0) * C b k
    --> ⊢ … = ∑ g ∈ range 7, ∑ r ∈ range (dN (ub (x / 8)) * dn (ua (x / 8))), ∑ h ∈ range 7, ∑ q ∈ range 2, line x r g h q fun b => (if g = i % 8 then if h = k % 8 then if q = rs k % 2 then gSec C (kid1 x r g) i else 0 else 0 else 0) * C b k
    · simp only [mul_line]; /-> ⊢ … = ∑ x_1 ∈ range 7, ∑ x_2 ∈ …, ∑ x_3 ∈ range 7, ∑ x_4 ∈ range 2, (if x_1 = i % 8 then if x_3 = k % 8 then if x_4 = rs k % 2 then gSec C (kid1 x x_2 x_1) i else 0 else 0 else 0) * line x x_2 x_1 x_3 x_4 fun x => C x k -/ simp only [ite_mul, zero_mul, sum_ite_irrel, sum_const_zero, sum_ite_eq', mem_range, I.bits.1, K.bits.1, Nat.mod_lt _ two_pos, if_true]
    --> ⊢ (∑ g ∈ range 7, ∑ r ∈ …, ∑ h ∈ range 7, ∑ q ∈ range 2, line x r g h q fun b => (if g = i % 8 then if h = k % 8 then if q = rs k % 2 then gSec C (kid1 x r g) i else 0 else 0 else 0) * C b k) = WH C x i k
    rw [WH, Exp]; scongr g r h q; refine X.line_congr hr hg hh hq fun b ⟨A, B, _⟩ e => ?_
    --> hB : 1 ≤ B✝;  hV : ∀ (p : ℕ), V p = G (gK (B✝ + p) / 16777216) (gK (B✝ + p) % 16777216)
    --> L : Lev B✝ V G uB vB wB uF uV vF vV wH wF wV gH gF
    --> hC : ∀ (x y : ℕ), (if B✝ ≤ gpos x y (loc y) then V (gpos x y (loc y) - B✝) else G x y) = C x y;  g : ℕ
    --> hg : g < 7;  r : ℕ;  hr : r < dN (ub (x / 8)) * dn (ua (x / 8));  h : ℕ;  hh : h < 7;  q : ℕ
    --> hq : q < 2;  b : ℕ;  x✝ : Kid l x (kid1 x r g) b;  e : kid1 x r g % 8 = g ∧ b % 8 = h ∧ rs b % 2 = q
    --> A : Valid l (kid1 x r g);  B : Valid l b
    --> right✝ : tri (kid1 x r g % 8) (b % 8) (x % 8) = 1 ∧ (l = 25 → rs x / 2 % 2 = (rs (kid1 x r g) + rs b) % 2)
    --> ⊢ … = gSec C (kid1 x r g) i * gSec C b k
    have := And.intro (And.intro A.bits.2.1 I.bits.2.1) (And.intro B.bits.2 K.bits.2)
    --> this : (rs (kid1 x r g) / 4 = kid1 x r g % 8 ∧ rs i / 4 = i % 8) ∧ (rs b / 4 = b % 8 ∧ (l = 26 ∨ rs b / 2 % 2 = 0)) ∧ rs k / 4 = k % 8 ∧ (l = 26 ∨ rs k / 2 % 2 = 0)
    rw [gSec, gSec]; clear * - this e hl; /-> B : ℕ  ⊢ (if g = i % 8 then if h = k % 8 then if q = rs k % 2 then if rs (kid1 x r g) = rs i then C (kid1 x r g) i else 0 else 0 else 0 else 0) * C b k = (if rs (kid1 x r g) = rs i then C (kid1 x r g) i else 0) * if rs b = rs k then C b k else 0 -/ grind (splits := 30)
  refine S.step fun y x Y X => (L.gF ..).trans (congrArg _ (Eq.trans (b := Exp x (wF y)) ?_ (X.congr fun i k ⟨I, K, _⟩ => ?_)))
  swap; /-> y x : ℕ;  Y : Valid (l + 1) y;  X : Valid (l + 1) x;  i k : ℕ;  x✝ : Kid l x i k;  I : Valid l i;  K : Valid l k;  right✝ : tri (i % 8) (k % 8) (x % 8) = 1 ∧ (l = 25 → rs x / 2 % 2 = (rs i + rs k) % 2)  ⊢ wF y i k = WH (fun x y => C x y) y i k + sg (rs y + y + i + k) * WH (fun x y => C x y) y k i -/ · rw [L.wF, w Y I K, w Y K I, sg_eq]; /-> ⊢ (if (rs y + y + i + k) % 2 = 0 then WH C y i k + WH C y k i else WH C y i k - WH C y k i) = WH (fun x y => C x y) y i k + (if (rs y + y + i + k) % 2 = 0 then 1 else -1) * WH (fun x y => C x y) y k i -/ split_ifs <;> ring
  --> y x : ℕ;  Y : Valid (l + 1) y;  X : Valid (l + 1) x
  --> ⊢ ∑ g ∈ range 7, ∑ p ∈ range 2, ∑ e ∈ range (frN (14 * (x / 8) + 2 * g + p)), ∑ h ∈ range (jhi g (x % 8) - jlo g (x % 8)), ∑ q ∈ range 2, gH x (frL (frO (14 * (x / 8) + 2 * g + p) + e)) g (jlo g (x % 8) + h) q y (mO (ublk (x / 8))) (wO y + 4294967296 - ws (mO (ublk (x / 8))) (rs x / 2)) (bq (ublk (x / 8))) = Exp x (wF y)
  scongr g
  --> g : ℕ;  hg : g < 7
  --> ⊢ … = ∑ r ∈ range (dN (ub (x / 8)) * dn (ua (x / 8))), ∑ h ∈ range 7, ∑ q ∈ range 2, line x r g h q (wF y (kid1 x r g))
  trans ∑ p ∈ range 2, ∑ r ∈ range (dN (ub (x / 8)) * dn (ua (x / 8))), ∑ h ∈ range 7, ∑ q ∈ range 2, line x r g h q fun k =>
    (if rs (kid1 x r g) = 4 * g + p then if h ∈ Ico (jlo g (x % 8)) (jhi g (x % 8)) then 1 else 0 else 0) * wF y (kid1 x r g) k
  --> ⊢ … = ∑ p ∈ range 2, ∑ r ∈ …, ∑ h ∈ range 7, ∑ q ∈ range 2, line x r g h q fun k => (if rs (kid1 x r g) = 4 * g + p then if h ∈ Ico (jlo g (x % 8)) (jhi g (x % 8)) then 1 else 0 else 0) * wF y (kid1 x r g) k
  · simp only [mul_line]; simp only [ite_mul, zero_mul, one_mul, sum_ite_irrel, sum_const_zero, sum_ite_mem]; scongr p
    --> p : ℕ;  hp : p < 2
    --> ⊢ … = ∑ x_1 ∈ …, if rs (kid1 x x_1 g) = 4 * g + p then ∑ i ∈ range 7 ∩ Ico (jlo g (x % 8)) (jhi g (x % 8)), ∑ x_2 ∈ range 2, line x x_1 g i x_2 (wF y (kid1 x x_1 g)) else 0
    refine flt (HF.fr _ X.lt g hg p hp) (fun _ r a hr h => ?_) fun r h => if_neg fun k => h ((frP_eq ..).trans (if_pos k))
    --> r : ℕ;  a : frL (frO (14 * (x / 8) + 2 * g + p) + x✝) = r;  hr : r < dN (ub (x / 8)) * dn (ua (x / 8))
    --> h : frP (x / 8) g p r = 1
    --> ⊢ ∑ h ∈ …, ∑ q ∈ range 2, gH x (frL (frO (14 * (x / 8) + 2 * g + p) + x✝)) g (jlo g (x % 8) + h) q y (mO (ublk (x / 8))) … (bq (ublk (x / 8))) = if rs (kid1 x r g) = 4 * g + p then ∑ i ∈ …, ∑ x_1 ∈ range 2, line x r g i x_1 (wF y (kid1 x r g)) else 0
    rw [a, if_pos (by simpa [frP_eq, kid1] using h), inter_eq_right.2 (by simp +contextual [subset_iff, jhi_eq]), sum_Ico_eq_sum_range]
    --> ⊢ ∑ h ∈ …, ∑ q ∈ range 2, gH x r g (jlo g (x % 8) + h) q y (mO (ublk (x / 8))) … (bq (ublk (x / 8))) = ∑ k ∈ range (jhi g (x % 8) - jlo g (x % 8)), ∑ x_1 ∈ range 2, line x r g (jlo g (x % 8) + k) x_1 (wF y (kid1 x r g))
    scongr h q; refine (L.gH ..).trans (X.impl hr (by rw [jhi_eq] at hh; omega) fun _ _ => ?_)
    --> a : frL (frO (14 * (x / 8) + 2 * g + p) + x✝²) = r;  h : ℕ;  hh : h < jhi g (x % 8) - jlo g (x % 8)
    --> q : ℕ;  hq : q < 2  ⊢ (long)
    simp only [← mul_ite, cw, seg, kid1]
  --> ⊢ (∑ p ∈ range 2, ∑ r ∈ …, ∑ h ∈ range 7, ∑ q ∈ range 2, line x r g h q fun k => (if rs (kid1 x r g) = 4 * g + p then if h ∈ Ico (jlo g (x % 8)) (jhi g (x % 8)) then 1 else 0 else 0) * wF y (kid1 x r g) k) = ∑ r ∈ range (dN (ub (x / 8)) * dn (ua (x / 8))), …
  sper prhq rhq; simp only [mul_line]; rw [← sum_mul, ← mul_line]
  --> r : ℕ;  hr : r < dN (ub (x / 8)) * dn (ua (x / 8));  h : ℕ;  hh : h < 7;  q : ℕ;  hq : q < 2
  --> ⊢ (line x r g h q fun k => (∑ i ∈ range 2, if rs (kid1 x r g) = 4 * g + i then … else 0) * wF y (kid1 x r g) k) = line x r g h q (wF y (kid1 x r g))
  refine X.line_congr hr hg hh hq fun k ⟨A, _, t, _⟩ e => Eq.trans (congrArg (· * _) ?_) (one_mul _)
  --> k : ℕ;  x✝ : Kid l x (kid1 x r g) k;  e : kid1 x r g % 8 = g ∧ k % 8 = h ∧ rs k % 2 = q
  --> A : Valid l (kid1 x r g);  left✝ : Valid l k;  t : tri (kid1 x r g % 8) (k % 8) (x % 8) = 1
  --> right✝ : l = 25 → rs x / 2 % 2 = (rs (kid1 x r g) + rs k) % 2
  --> ⊢ (∑ i ∈ range 2, if rs (kid1 x r g) = 4 * g + i then if h ∈ Ico (jlo g (x % 8)) (jhi g (x % 8)) then 1 else 0 else 0) = 1
  have := A.bits.2; rw [tri_iff, e.1, e.2.1] at t; rw [e.1] at this
  --> t : g ≤ h + x % 8 ∧ h ≤ g + x % 8 ∧ x % 8 ≤ g + h
  --> this : rs (kid1 x r g) / 4 = g ∧ (l = 26 ∨ rs (kid1 x r g) / 2 % 2 = 0)
  rw [if_pos (c := h ∈ _) (by rw [mem_Ico, jlo_eq, jhi_eq]; clear * - t hh; omega), sum_range_succ, sum_range_one]; clear * - this hl; /-> ⊢ ((if rs (kid1 x r g) = 4 * g + 0 then 1 else 0) + if rs (kid1 x r g) = 4 * g + 1 then 1 else 0) = 1 -/ grind
theorem spec26 : ∃ G, Spec 26 G ∧ ∀ j u v s, Numerics.gram j u v s = G (8 * (jx j + u) + s) (8 * (jy j + v) + s) :=
  ⟨_, (levels Spec spec0 fun _ h => Lev.spec h).cache (by rw [gB26_eq, gB_eq]; exact le_max_left _ _) gV26_eq
    (fun x y => max (gpos x y (loc y)) (gpos x y 16777216)) fun _ _ => (max_choice _ _).elim (⟨_, ·⟩) (⟨_, ·⟩), gram_eq⟩
end K

end
end

section -- K.Lift


/-! Invariant matrices and tensors, given by their reduced elements. -/
noncomputable section
namespace K
open Finset Matrix Kronecker
open Numerics hiding sq
set_option maxHeartbeats 100000

@[ext] structure Ix (s : Finset ℕ) where
  (i m : ℕ)
  hi : i ∈ s
  hm : m < dm (lab i / 4)
attribute [simp] Ix.hi Ix.hm
def Ix.equiv (s : Finset ℕ) : (i : s) × Fin (dm (lab (i : ℕ) / 4)) ≃ Ix s :=
  ⟨fun x => ⟨x.1, x.2, x.1.2, x.2.2⟩, fun x => ⟨⟨x.i, x.hi⟩, x.m, x.hm⟩, fun _ => rfl, fun _ => rfl⟩
instance ixFin (s) : Fintype (Ix s) := @Fintype.ofFinite _ (.of_equiv _ (Ix.equiv s))
instance ixDec (s) : DecidableEq (Ix s) := Classical.decEq _
variable {α : Type} [Fintype α] {s t u v : Finset ℕ}
theorem sum_ix (F : ℕ → ℕ → ℝ) {G : Ix s → ℝ} (h : ∀ x, G x = F x.i x.m) : ∑ x, G x = ∑ i ∈ s, ∑ m ∈ range (dm (lab i / 4)), F i m := by
  rw [← (Ix.equiv s).sum_comp, Fintype.sum_sigma, ← sum_coe_sort s]; simp only [h, sum_range]; /-> ⊢ ∑ x, ∑ x_1, F ((Ix.equiv s) ⟨x, x_1⟩).i ((Ix.equiv s) ⟨x, x_1⟩).m = ∑ x, ∑ i, F ↑x ↑i -/ rfl
def rg (l n : ℕ) := Ico l (l + n)
@[simp] theorem mem_rg {l n i} : i ∈ rg l n ↔ l ≤ i ∧ i < l + n := mem_Ico
theorem rg_zero (n) : rg 0 n = range n := by ext; /-> ⊢ a✝ ∈ rg 0 n ↔ a✝ ∈ range n -/ simp
theorem sum_rg (l n) (f : ℕ → ℝ) : ∑ i ∈ rg l n, f i = ∑ i ∈ range n, f (l + i) := by simp [rg, sum_Ico_eq_sum_range]
def lift (s t) (M : ℕ → ℕ → ℝ) : Mat (Ix s) (Ix t) := of fun x y => if lab x.i = lab y.i ∧ x.m = y.m then M x.i y.i else 0
def mm (s : Finset ℕ) (M N : ℕ → ℕ → ℝ) (i k : ℕ) : ℝ := ∑ t ∈ s, if lab t = lab i then M i t * N t k else 0
def fam (s) (f : ℕ → ℕ → α → ℝ) : Mat α (Ix s) := of fun ω x => f x.i x.m ω
def cmb (s : Finset ℕ) (f : ℕ → ℕ → α → ℝ) (M : ℕ → ℕ → ℝ) (k m : ℕ) (ω : α) : ℝ := ∑ t ∈ s, if lab t = lab k then M t k * f t m ω else 0
def idm (i k : ℕ) : ℝ := if i = k then 1 else 0
def dg (s) (w : ℕ → ℝ) : Mat (Ix s) (Ix s) := diagonal fun x => w x.i
variable {M N : ℕ → ℕ → ℝ} {f g : ℕ → ℕ → α → ℝ}
theorem lift_congr (h : ∀ i ∈ s, ∀ k ∈ t, lab i = lab k → M i k = N i k) : lift s t M = lift s t N :=
  ext fun x y => ite_congr rfl (fun e => h _ x.hi _ y.hi e.1) fun _ => rfl
theorem lift_T : (lift s t M)ᵀ = lift t s fun i k => M k i := ext fun _ _ => if_congr (by simp only [eq_comm]) rfl rfl
theorem lift_add : lift s t M + lift s t N = lift s t fun i k => M i k + N i k := by ext; /-> i✝ : Ix s;  j✝ : Ix t  ⊢ (lift s t M + lift s t N) i✝ j✝ = lift s t (fun i k => M i k + N i k) i✝ j✝ -/ simp [lift, ite_add_ite]
theorem lift_sub : lift s t M - lift s t N = lift s t fun i k => M i k - N i k := by ext; /-> i✝ : Ix s;  j✝ : Ix t  ⊢ (lift s t M - lift s t N) i✝ j✝ = lift s t (fun i k => M i k - N i k) i✝ j✝ -/ simp [lift, ite_sub_ite]
theorem lift_smul (c : ℝ) : c • lift s t M = lift s t fun i k => c * M i k := by ext; /-> i✝ : Ix s;  j✝ : Ix t  ⊢ (c • lift s t M) i✝ j✝ = lift s t (fun i k => c * M i k) i✝ j✝ -/ simp [lift]
theorem lift_one : lift s s idm = 1 := by ext; simp [lift, idm, one_apply, Ix.ext_iff]; /-> i✝ j✝ : Ix s  ⊢ (if lab i✝.i = lab j✝.i ∧ i✝.m = j✝.m then if i✝.i = j✝.i then 1 else 0 else 0) = if i✝.i = j✝.i ∧ i✝.m = j✝.m then 1 else 0 -/ grind
theorem lift_row (x : Ix s) (F : ℕ → ℕ → ℝ) : ∑ y, lift s t M x y * F y.i y.m = ∑ k ∈ t, if lab k = lab x.i then M x.i k * F k x.m else 0 := by
  refine (sum_ix (fun k m => (if lab x.i = lab k ∧ x.m = m then M x.i k else 0) * F k m) fun _ => rfl).trans ?_
  --> ⊢ ∑ i ∈ t, ∑ m ∈ range (dm (lab i / 4)), (if lab x.i = lab i ∧ x.m = m then M x.i i else 0) * F i m = …
  scongr k; /-> k : ℕ;  hk : k ∈ t  ⊢ ∑ m ∈ range (dm (lab k / 4)), (if lab x.i = lab k ∧ x.m = m then M x.i k else 0) * F k m = … -/ by_cases h : lab k = lab x.i <;> simp [h, eq_comm (a := lab x.i)]
theorem lift_mul : lift s t M * lift t u N = lift s u (mm t M N) := by
  ext x y; refine (lift_row x fun i m => if lab i = lab y.i ∧ m = y.m then N i y.i else 0).trans ?_
  --> x : Ix s;  y : Ix u
  --> ⊢ (∑ k ∈ t, if lab k = lab x.i then M x.i k * if lab k = lab y.i ∧ x.m = y.m then N k y.i else 0 else 0) = lift s u (mm t M N) x y
  rw [lift, of_apply, mm, ← mul_boole, sum_mul]; scongr k; /-> k : ℕ;  hk : k ∈ t  ⊢ (if lab k = lab x.i then … else 0) = (if lab k = lab x.i then M x.i k * N k y.i else 0) * if lab x.i = lab y.i ∧ x.m = y.m then 1 else 0 -/ by_cases h : lab k = lab x.i <;> simp [h]
theorem fam_mul : fam s f * lift s t M = fam t (cmb s f M) := transpose_injective <| by
  --> ⊢ (fam s f * lift s t M)ᵀ = (fam t (cmb s f M))ᵀ
  rw [transpose_mul, lift_T]; ext x ω; /-> x : Ix t;  ω : α  ⊢ ((lift t s fun i k => M k i) * (fam s f)ᵀ) x ω = (fam t (cmb s f M))ᵀ x ω -/ exact lift_row x (f · · ω)
theorem fam_congr (h : ∀ i ∈ s, ∀ m < dm (lab i / 4), f i m = g i m) : fam s f = fam s g := ext fun ω x => congrFun (h _ x.hi _ x.hm) ω
theorem fam_sel (h : t ⊆ s) : fam s f * lift s t idm = fam t f := fam_mul.trans <| ext fun ω x =>
  (sum_eq_single_of_mem _ (h x.hi) (by simp +contextual [idm])).trans (by simp [idm, fam])
theorem gram_sub {A : Mat α α} (h : (fam s f)ᵀ * (A * fam t g) = lift s t M) (a : u ⊆ s) (b : v ⊆ t) : (fam u f)ᵀ * (A * fam v g) = lift u v M :=
  ext fun x y => congrFun₂ h ⟨_, _, a x.hi, x.hm⟩ ⟨_, _, b y.hi, y.hm⟩
theorem gram_sub' (h : (fam s f)ᵀ * fam t g = lift s t M) (a : u ⊆ s) (b : v ⊆ t) : (fam u f)ᵀ * fam v g = lift u v M :=
  ext fun x y => congrFun₂ h ⟨_, _, a x.hi, x.hm⟩ ⟨_, _, b y.hi, y.hm⟩
theorem fam_outer : fam s f * (fam s g)ᵀ = ∑ i ∈ s, of fun a b => ∑ m ∈ range (dm (lab i / 4)), f i m a * g i m b := by
  ext a b; rw [Matrix.sum_apply]; /-> a b : α  ⊢ (fam s f * (fam s g)ᵀ) a b = ∑ c ∈ s, of (fun a b => ∑ m ∈ range (dm (lab c / 4)), f c m a * g c m b) a b -/ exact sum_ix (fun i m => f i m a * g i m b) fun _ => rfl
theorem lift_tr : trace (lift s s M) = ∑ i ∈ s, dm (lab i / 4) * M i i := (sum_ix (fun i _ => M i i) (by simp [lift])).trans (by simp)
theorem dg_lift (w) : dg s w * lift s t M = lift s t fun i k => w i * M i k := by ext; /-> i✝ : Ix s;  j✝ : Ix t  ⊢ (dg s w * lift s t M) i✝ j✝ = lift s t (fun i k => w i * M i k) i✝ j✝ -/ simp [dg, lift]
theorem lift_dg (w) : lift s t M * dg t w = lift s t fun i k => M i k * w k := by ext; /-> i✝ : Ix s;  j✝ : Ix t  ⊢ (lift s t M * dg t w) i✝ j✝ = lift s t (fun i k => M i k * w k) i✝ j✝ -/ simp [dg, lift]
@[simp] theorem dg_T (w) : (dg s w)ᵀ = dg s w := diagonal_transpose _
theorem sp_lift : Sp (lift s s M) √(∑ i ∈ s, ∑ k ∈ s, M i k ^ 2) := by
  refine ⟨by simp, fun l x hx e => Real.abs_le_sqrt ?_⟩
  --> l : ℝ;  x : Ix s → ℝ;  hx : x ≠ 0;  e : lift s s M *ᵥ x = l • x
  --> ⊢ l ^ 2 ≤ ∑ i ∈ s, ∑ k ∈ s, M i k ^ 2
  obtain ⟨F, rfl⟩ : ∃ F : ℕ → ℕ → ℝ, x = fun y => F y.i y.m := ⟨fun i m => if h : _ ∧ _ then x ⟨i, m, h.1, h.2⟩ else 0, by simp⟩
  obtain ⟨y, hy⟩ := Function.ne_iff.1 hx
  --> y : Ix s;  hy : F y.i y.m ≠ 0 y
  let v (i : ℕ) := if Numerics.lab i = lab y.i then F i y.m else 0
  refine le_of_mul_le_mul_right ?_ (sum_pos' (fun i _ => sq_nonneg (v i)) ⟨_, y.hi, by simpa [v, sq_pos_iff] using hy⟩)
  --> ⊢ l ^ 2 * ∑ i ∈ s, v i ^ 2 ≤ (∑ i ∈ s, ∑ k ∈ s, M i k ^ 2) * ∑ i ∈ s, v i ^ 2
  rw [mul_sum, sum_mul]; refine sum_le_sum fun i hi => le_trans ?_ (sum_mul_sq_le_sq_mul_sq ..)
  --> i : ℕ;  hi : i ∈ s  ⊢ l ^ 2 * v i ^ 2 ≤ (∑ i_1 ∈ s, M i i_1 * v i_1) ^ 2
  by_cases h : lab i = lab y.i
  --> h : lab i = lab y.i
  · have := (lift_row _ F).symm.trans (congrFun e ⟨i, y.m, hi, h ▸ y.hm⟩)
    --> this : (∑ k ∈ s, if lab k = lab { i := i, m := y.m, hi := hi, hm := ⋯ }.i then M { i := i, m := y.m, hi := hi, hm := ⋯ }.i k * F k { i := i, m := y.m, hi := hi, hm := ⋯ }.m else 0) = (l • fun y => F y.i y.m) { i := i, m := y.m, hi := hi, hm := ⋯ }
    simp [h] at this; /-> this : (∑ x ∈ s, if lab x = lab y.i then M i x * F x y.m else 0) = l * F i y.m -/ simp [v, h, this, mul_pow]
  --> h : ¬lab i = lab y.i
  · simp [v, h, sq_nonneg]
theorem sp_top {l n q} (E x0 x1 x2 x3 x4 : ℕ → ℕ → ℝ) :
    let S (p : ℕ) (x y : ℕ → ℕ → ℝ) := y = fun i k => if p < q then
      if lab (l + i) = lab (l + k) then ∑ t ∈ range n, if lab (l + t) = lab (l + i) then x i t * x t k else 0 else 0 else x i k
    (x0 = fun i k => if lab (l + i) = lab (l + k) then E (l + i) (l + k) else 0) → S 0 x0 x1 → S 1 x1 x2 → S 2 x2 x3 → S 3 x3 x4 →
    Sp (lift (rg l n) (rg l n) E) (rt 0 q (rt 1 q (rt 2 q (rt 3 q √(∑ i ∈ range n, ∑ k ∈ range n, x4 i k ^ 2))))) := by
  intro S h0 h1 h2 h3 h4
  --> S : ℕ → (ℕ → ℕ → ℝ) → (ℕ → ℕ → ℝ) → Prop
  --> h0 : x0 = fun i k => if lab (l + i) = lab (l + k) then E (l + i) (l + k) else 0;  h1 : S 0 x0 x1
  --> h2 : S 1 x1 x2;  h3 : S 2 x2 x3;  h4 : S 3 x3 x4
  let L (x : ℕ → ℕ → ℝ) := lift (rg l n) (rg l n) fun i k => x (i - l) (k - l)
  have st {p x y t} (h : S p x y) (k : Sp (L y) t) : Sp (L x) (rt p q t) := by
    rw [show y = _ from h] at k; rw [rt_eq]; split_ifs at k ⊢
    --> h✝ : p < q
    --> k : Sp (L fun i k => if lab (l + i) = lab (l + k) then ∑ t ∈ range n, if lab (l + t) = lab (l + i) then x i t * x t k else 0 else 0) t
    --> ⊢ Sp (L x) √t
    · refine Sp.sqrt ?_; convert k using 1
      --> ⊢ L x * L x = L fun i k => if lab (l + i) = lab (l + k) then ∑ t ∈ range n, if lab (l + t) = lab (l + i) then x i t * x t k else 0 else 0
      exact lift_mul.trans (lift_congr (by simp +contextual [mm, sum_rg]))
    --> h✝ : ¬p < q;  k : Sp (L fun i k => x i k) t  ⊢ Sp (L x) t
    · exact k
  convert st h1 (st h2 (st h3 (st h4 sp_lift))) using 1
  --> ⊢ lift (rg l n) (rg l n) E = L x0
  · exact lift_congr (by simp +contextual [h0])
  --> ⊢ rt 0 q … = rt 0 q (rt 1 q (rt 2 q (rt 3 q √(∑ i ∈ rg l n, ∑ k ∈ rg l n, x4 (i - l) (k - l) ^ 2))))
  · simp only [sum_rg, Nat.add_sub_cancel_left]

/-- Two-sided Gram-Schmidt. -/
theorem lu_spec {N n} (h : ℕ → ℕ) (O F Y Z : ℕ → ℕ → ℕ → ℝ) (hh : ∀ s < 2, h s < 2 ∧ h (h s) = s)
    (hO : ∀ s < 2, (lift (range N) (range N) (O s))ᵀ = lift _ _ (O (h s)))
    (hF : ∀ k s i, F k s i = if lab i = lab k then O (h s) i k - ∑ l ∈ range k, if lab k = lab l ∧ l < n then F l (h s) k / F l (h s) l * F l s i else 0 else 0)
    (hY : ∀ k s i, Y k s i = if lab i = lab k then idm i k - ∑ l ∈ range k, if lab k = lab l ∧ l < n then F l (h s) k / F l (h s) l * Y l s i else 0 else 0)
    (hZ : ∀ s i k, Z s i k = Y k s i / if k < n then √(F k s k) else 1) (pos : ∀ s < 2, ∀ k < n, 0 < F k s k) (s) (hs : s < 2) :
    (∀ i k, k < i ∨ n ≤ i → Z s i k = idm i k) ∧ (∀ k, Z s k k ≠ 0) ∧ ∀ i < N, ∀ k < N, k < n → lab i = lab k →
      mm (range N) (fun i k => Z s k i) (mm (range N) (O s) (Z (h s))) i k = idm i k := by
  have y1 (s i k) (a : k ≤ i ∨ n ≤ i) : Y k s i = idm i k := by
    induction k using Nat.strong_induction_on with | _ k ih
    --> ih : ∀ m < k, m ≤ i ∨ n ≤ i → Y m s i = idm i m
    rw [hY, sum_eq_zero fun l hl => ite_eq_right_iff.2 fun b => by rw [mem_range] at hl; /-> l : ℕ;  hl : l < k;  b : lab k = lab l ∧ l < n  ⊢ F l (h s) k / F l (h s) l * Y l s i = 0 -/ rw [ih l hl (by omega), idm, if_neg (by omega), mul_zero]]
    --> ⊢ (if lab i = lab k then idm i k - 0 else 0) = idm i k
    by_cases e : i = k <;> simp [idm, e]
  have y0 (s i k) (a : lab i ≠ lab k) : Y k s i = 0 := by rw [hY, if_neg a]
  have ys (s) (v : ℕ → ℝ) (k) (a : k < N) : ∑ t ∈ range N, Y k s t * v t =
      v k - ∑ l ∈ range k, if lab k = lab l ∧ l < n then F l (h s) k / F l (h s) l * ∑ t ∈ range N, Y l s t * v t else 0 := by
    rw [show v k = ∑ t ∈ range N, idm t k * v t by simp [idm, a]]
    --> ⊢ ∑ t ∈ range N, Y k s t * v t = ∑ t ∈ range N, idm t k * v t - …
    simp only [← sum_filter, mul_sum, ← mul_assoc]; rw [sum_comm, ← sum_sub_distrib]; scongr t
    --> t : ℕ;  ht : t < N
    --> ⊢ Y k s t * v t = idm t k * v t - ∑ x ∈ range k with lab k = lab x ∧ x < n, F x (h s) k / F x (h s) x * Y x s t * v t
    rw [← sum_mul, ← sub_mul, sum_filter, hY]; congr 1; refine ite_eq_left_iff.2 fun e => ?_
    --> e : ¬lab t = lab k
    --> ⊢ 0 = idm t k - ∑ l ∈ range k, if lab k = lab l ∧ l < n then F l (h s) k / F l (h s) l * Y l s t else 0
    rw [idm, if_neg (by rintro rfl; exact e rfl), sum_eq_zero fun l _ => ite_eq_right_iff.2 fun b => by rw [y0 _ _ _ (b.1 ▸ e), mul_zero], sub_zero]
  have f (s i k) (a : k < N) (e : lab i = lab k) : F k s i = ∑ t ∈ range N, Y k s t * O (h s) i t := by
    induction k using Nat.strong_induction_on with | _ k ih
    --> ih : ∀ m < k, m < N → lab i = lab m → F m s i = ∑ t ∈ range N, Y m s t * O (h s) i t
    rw [hF, if_pos e, ys _ _ _ a]; congr 1; scongr l; /-> l : ℕ;  hl : l < k  ⊢ (if lab k = lab l ∧ l < n then F l (h s) k / F l (h s) l * F l s i else 0) = if lab k = lab l ∧ l < n then F l (h s) k / F l (h s) l * ∑ t ∈ range N, Y l s t * O (h s) i t else 0 -/ exact ite_congr rfl (fun b => by rw [ih l hl (by omega) (by omega)]) fun _ => rfl
  let B (s i k) := ∑ t ∈ range N, Y i s t * F k (h s) t
  have b (s) (hs : s < 2) (i k) (a : k < N) (e : lab i = lab k) (x y : ℕ → ℝ) : B s i k * (x i * y k) =
      mm (range N) (fun i t => Y i s t * x i) (mm (range N) (O s) fun t k => Y k (h s) t * y k) i k := by
    rw [sum_mul]; scongr t; split_ifs with c; swap; /-> t : ℕ;  ht : t < N;  c : ¬lab t = lab i  ⊢ Y i s t * F k (h s) t * (x i * y k) = 0 -/ · simp [y0 _ _ _ c]
    --> t : ℕ;  ht : t < N;  c : lab t = lab i
    --> ⊢ Y i s t * F k (h s) t * (x i * y k) = (fun i t => Y i s t * x i) i t * mm (range N) (O s) (fun t k => Y k (h s) t * y k) t k
    rw [f _ _ _ a (c.trans e), (hh s hs).2, mm, mul_sum, mul_sum, sum_mul]; scongr u
    --> u : ℕ;  hu : u < N
    --> ⊢ Y i s t * (Y k (h s) u * O s t u) * (x i * y k) = (fun i t => Y i s t * x i) i t * if lab u = lab t then O s t u * (Y k (h s) u * y k) else 0
    split_ifs with d; /-> d : lab u = lab t  ⊢ … = (fun i t => Y i s t * x i) i t * (O s t u * (Y k (h s) u * y k)) -/ · ring
    --> d : ¬lab u = lab t
    --> ⊢ Y i s t * (Y k (h s) u * O s t u) * (x i * y k) = (fun i t => Y i s t * x i) i t * 0
    simp [y0 _ u k (by omega)]
  have sym (s) (hs : s < 2) (i k) (a : i < N) (c : k < N) (e : lab i = lab k) : B s i k = B (h s) k i := by
    have this (s) (hs : s < 2) : lift (range N) (range N) (B s) = lift _ (range N) (Y · s ·) * (lift _ (range N) (O s) * (lift _ _ (Y · (h s) ·))ᵀ) := by
      simp only [lift_T, lift_mul]; /-> ⊢ lift (range N) (range N) (B s) = lift (range N) (range N) (mm (range N) (fun x1 x2 => Y x1 s x2) (mm (range N) (O s) fun i k => Y k (h s) i)) -/ exact lift_congr fun i _ k c e => by simpa using b s hs i k (mem_range.1 c) e 1 1
    --> this : ∀ s < 2, lift (range N) (range N) (B s) = (lift (range N) (range N) fun x1 x2 => Y x1 s x2) * (lift (range N) (range N) (O s) * (lift (range N) (range N) fun x1 x2 => Y x1 (h s) x2)ᵀ)
    have : lift (range N) (range N) (B s) = (lift _ _ (B (h s)))ᵀ := by simp [this, hs, hh, ← hO s hs, mul_assoc]
    --> this : lift (range N) (range N) (B s) = (lift (range N) (range N) (B (h s)))ᵀ
    simpa [lift, e] using congrFun₂ this ⟨i, 0, by simpa, by simp⟩ ⟨k, 0, by simpa, by simp⟩
  have main (k) (a : k < N) (c : k < n) (s) (hs : s < 2) : ∀ i < N, lab i = lab k → B s i k = idm i k * F k (h s) k := by
    induction k using Nat.strong_induction_on generalizing s with | _ k ih
    --> ih : ∀ m < k, m < N → m < n → ∀ s < 2, ∀ i < N, lab i = lab m → B s i m = idm i m * F m (h s) m
    intro i; induction i using Nat.strong_induction_on with | _ i ik
    --> i : ℕ;  ik : ∀ m < i, m < N → lab m = lab k → B s m k = idm m k * F k (h s) k
    --> ⊢ i < N → lab i = lab k → B s i k = idm i k * F k (h s) k
    intro d e
    --> d : i < N;  e : lab i = lab k
    by_cases l : i < k
    --> l : i < k
    · rw [sym s hs i k d a e, ih i l d (by omega) _ (hh s hs).1 k a e.symm]; /-> ⊢ idm k i * F i (h (h s)) i = idm i k * F k (h s) k -/ simp [idm, l.ne, l.ne']
    --> l : ¬i < k
    rw [show B s i k = _ from ys _ _ _ d, sum_congr (g := fun l => if l = k then F k (h s) i else 0) rfl]
    --> ⊢ (F k (h s) i - ∑ l ∈ range i, if l = k then F k (h s) i else 0) = idm i k * F k (h s) k
    · simp [idm]; clear * - l; /-> ⊢ (F k (h s) i - if k < i then F k (h s) i else 0) = if i = k then F k (h s) k else 0 -/ grind
    --> ⊢ ∀ x ∈ range i, (if lab i = lab x ∧ x < n then F x (h s) i / F x (h s) x * ∑ t ∈ range N, Y x s t * F k (h s) t else 0) = if x = k then F k (h s) i else 0
    intro j hj; rw [mem_range] at hj
    --> j : ℕ;  hj : j < i
    --> ⊢ (if lab i = lab j ∧ j < n then F j (h s) i / F j (h s) j * ∑ t ∈ range N, Y j s t * F k (h s) t else 0) = if j = k then F k (h s) i else 0
    have := ik j hj (by omega); have p := pos _ (hh s hs).1 k c
    --> this : lab j = lab k → B s j k = idm j k * F k (h s) k;  p : 0 < F k (h s) k
    simp only [B, idm] at this; clear * - this p e c; /-> this : lab j = lab k → ∑ t ∈ range N, Y j s t * F k (h s) t = (if j = k then 1 else 0) * F k (h s) k -/ grind
  refine ⟨fun i k a => ?_, fun k => ?_, fun i a k c d e => ?_⟩
  --> i k : ℕ;  a : k < i ∨ n ≤ i  ⊢ Z s i k = idm i k
  · rw [hZ, y1 _ _ _ (by omega), idm]; clear * - a; /-> ⊢ ((if i = k then 1 else 0) / if k < n then √(F k s k) else 1) = if i = k then 1 else 0 -/ grind
  --> k : ℕ  ⊢ Z s k k ≠ 0
  · rw [hZ, y1 _ _ _ (by simp), idm, if_pos rfl]; split_ifs with a; /-> a : k < n  ⊢ 1 / √(F k s k) ≠ 0 -/ exacts [by have := pos s hs k a; positivity, by simp]
  --> i : ℕ;  a : i < N;  k : ℕ;  c : k < N;  d : k < n;  e : lab i = lab k
  rw [funext₂ (hZ (h s))]; simp only [hZ, div_eq_mul_inv]
  --> ⊢ mm (range N) (fun i k => Y i s k * (if i < n then √(F i s i) else 1)⁻¹) (mm (range N) (O s) fun a b => Y b (h s) a * (if b < n then √(F b (h s) b) else 1)⁻¹) i k = idm i k
  rw [← b s hs i k c e, main k c d s hs i a e, idm]
  --> ⊢ (if i = k then 1 else 0) * F k (h s) k * ((if i < n then √(F i s i) else 1)⁻¹ * (if k < n then √(F k (h s) k) else 1)⁻¹) = if i = k then 1 else 0
  rcases ne_or_eq i k with z | rfl; /-> z : i ≠ k -/ · simp [z]
  --> c : i < N;  d : i < n;  e : lab i = lab i
  --> ⊢ (if i = i then 1 else 0) * F i (h s) i * ((if i < n then √(F i s i) else 1)⁻¹ * (if i < n then √(F i (h s) i) else 1)⁻¹) = if i = i then 1 else 0
  have := sym s hs i i a a rfl; have p := pos s hs i d
  --> this : B s i i = B (h s) i i;  p : 0 < F i s i
  simp [main i a d _ _ i a, hs, hh, idm] at this; simp [d, this]; field_simp; /-> this : F i (h s) i = F i s i  ⊢ F i s i = √(F i s i) ^ 2 -/ exact (Real.sq_sqrt p.le).symm

def liftT (s t u) (X : ℕ → ℕ → ℕ → ℝ) : Ten (Ix s) (Ix t) (Ix u) :=
  of fun a p => X a.i p.1.i p.2.i * cg (lab a.i / 4) (lab p.1.i / 4) (lab p.2.i / 4) a.m p.1.m p.2.m
def Ok (a b c : ℕ) : Prop := (lab a < 16 ∧ lab b < 16 ∧ lab c < 16) ∧ tri (lab a / 4) (lab b / 4) (lab c / 4) = 1 ∧
  (lab a + lab b + lab c) % 2 = 0 ∧ (lab a / 2 + lab b / 2 + lab c / 2) % 2 = 0
theorem Ok.rot {a b c} (h : Ok a b c) : Ok b c a := by simp only [Ok, tri_iff] at *; lia
theorem Ok.swp {a b c} (h : Ok a b c) : Ok a c b := by simp only [Ok, tri_iff] at *; lia
theorem ok_iff {a b c} (h : lab a < 16 ∧ lab b < 16 ∧ lab c < 16) : ok a b c = 1 ↔ Ok a b c := by
  simp only [Ok, ok_eq, fuse_eq, h, true_and]; /-> ⊢ (if (if tri (lab a / 4) (lab b / 4) (lab c / 4) = 1 then 4 * (lab c / 4) + 2 * ((lab a / 2 + lab b / 2) % 2) + (lab a + lab b) % 2 else 31) = lab c then 1 else 0) = 1 ↔ tri (lab a / 4) (lab b / 4) (lab c / 4) = 1 ∧ (lab a + lab b + lab c) % 2 = 0 ∧ (lab a / 2 + lab b / 2 + lab c / 2) % 2 = 0 -/ split_ifs <;> lia
def Sup (s t u : Finset ℕ) (X : ℕ → ℕ → ℕ → ℝ) : Prop := ∀ a ∈ s, ∀ b ∈ t, ∀ c ∈ u, ¬Ok a b c → X a b c = 0
variable {X Y : ℕ → ℕ → ℕ → ℝ}
theorem liftT_congr (h : ∀ a ∈ s, ∀ b ∈ t, ∀ c ∈ u, X a b c = Y a b c) : liftT s t u X = liftT s t u Y := by ext; /-> i✝ : Ix s;  j✝ : Ix t × Ix u  ⊢ liftT s t u X i✝ j✝ = liftT s t u Y i✝ j✝ -/ simp [liftT, h]
theorem liftT_add : liftT s t u X + liftT s t u Y = liftT s t u fun a b c => X a b c + Y a b c := by ext; /-> i✝ : Ix s;  j✝ : Ix t × Ix u  ⊢ (liftT s t u X + liftT s t u Y) i✝ j✝ = liftT s t u (fun a b c => X a b c + Y a b c) i✝ j✝ -/ simp [liftT, add_mul]
theorem liftT_sub : liftT s t u X - liftT s t u Y = liftT s t u fun a b c => X a b c - Y a b c := by ext; /-> i✝ : Ix s;  j✝ : Ix t × Ix u  ⊢ (liftT s t u X - liftT s t u Y) i✝ j✝ = liftT s t u (fun a b c => X a b c - Y a b c) i✝ j✝ -/ simp [liftT, sub_mul]
theorem liftT_smul (x : ℝ) : x • liftT s t u X = liftT s t u fun a b c => x * X a b c := by ext; /-> i✝ : Ix s;  j✝ : Ix t × Ix u  ⊢ (x • liftT s t u X) i✝ j✝ = liftT s t u (fun a b c => x * X a b c) i✝ j✝ -/ simp [liftT, mul_assoc]
theorem lift_liftT : lift v s M * liftT s t u X = liftT v t u fun a b c => ∑ e ∈ s, if lab e = lab a then M a e * X e b c else 0 := by
  ext x p; refine (lift_row x fun i m => X i p.1.i p.2.i * cg (lab i / 4) _ _ m _ _).trans ?_
  --> x : Ix v;  p : Ix t × Ix u
  --> ⊢ (∑ k ∈ s, if lab k = lab x.i then M x.i k * (X k p.1.i p.2.i * cg (lab k / 4) (lab p.1.i / 4) (lab p.2.i / 4) x.m p.1.m p.2.m) else 0) = liftT v t u (fun a b c => …) x p
  simp +contextual [liftT, sum_mul, mul_assoc]
theorem liftT_dg (x y z) : ap (liftT s t u X) (dg s x) (dg t y) (dg u z) = liftT s t u fun a b c => x a * y b * z c * X a b c := by
  ext; simp [ap, dg, diagonal_kronecker_diagonal, liftT]; /-> i✝ : Ix s;  j✝ : Ix t × Ix u  ⊢ x i✝.i * (X i✝.i j✝.1.i j✝.2.i * cg (lab i✝.i / 4) (lab j✝.1.i / 4) (lab j✝.2.i / 4) i✝.m j✝.1.m j✝.2.m * (y j✝.1.i * z j✝.2.i)) = x i✝.i * y j✝.1.i * z j✝.2.i * X i✝.i j✝.1.i j✝.2.i * cg (lab i✝.i / 4) (lab j✝.1.i / 4) (lab j✝.2.i / 4) i✝.m j✝.1.m j✝.2.m -/ ring
variable [HF]
theorem liftT_rot : rot (liftT s t u X) = liftT t u s fun b c a => X a b c := ext fun _ _ => congrArg (_ * ·) (cg_cyc ..)
theorem liftT_swp : swp (liftT s t u X) = liftT s u t fun a c b => sg (lab a / 4 + lab b / 4 + lab c / 4) * X a b c := by
  ext; simp only [liftT, swp_apply, of_apply]; rw [cg_swap, cg_cyc]; /-> i✝ : Ix s;  j✝ : Ix u × Ix t  ⊢ X i✝.i j✝.2.i j✝.1.i * (sg (lab i✝.i / 4 + lab j✝.2.i / 4 + lab j✝.1.i / 4) * cg (lab i✝.i / 4) (lab j✝.1.i / 4) (lab j✝.2.i / 4) i✝.m j✝.1.m j✝.2.m) = sg (lab i✝.i / 4 + lab j✝.2.i / 4 + lab j✝.1.i / 4) * X i✝.i j✝.2.i j✝.1.i * cg (lab i✝.i / 4) (lab j✝.1.i / 4) (lab j✝.2.i / 4) i✝.m j✝.1.m j✝.2.m -/ ring
theorem liftT_gram2 (h : Sup s t u X) (g : Sup s t u Y) : liftT s t u X * (liftT s t u Y)ᵀ = lift s s fun i k => (∑ b ∈ t, ∑ c ∈ u, X i b c * Y k b c) / dm (lab i / 4) := by
  ext x y
  --> x y : Ix s  ⊢ (liftT s t u X * (liftT s t u Y)ᵀ) x y = lift s s (fun i k => …) x y
  let F (b m c n) := X x.i b c * cg (lab x.i / 4) (lab b / 4) (lab c / 4) x.m m n * (Y y.i b c * cg (lab y.i / 4) (lab b / 4) (lab c / 4) y.m m n)
  rw [mul_apply, Fintype.sum_prod_type, sum_ix (fun b m => ∑ c ∈ u, ∑ n ∈ range (dm (lab c / 4)), F b m c n) fun b => sum_ix _ fun _ => by rfl,
    lift, of_apply, ← mul_boole]
  --> ⊢ ∑ i ∈ t, ∑ m ∈ range (dm (lab i / 4)), ∑ c ∈ u, ∑ n ∈ range (dm (lab c / 4)), F i m c n = (∑ b ∈ t, ∑ c ∈ u, X x.i b c * Y y.i b c) / ↑(dm (lab x.i / 4)) * if lab x.i = lab y.i ∧ x.m = y.m then 1 else 0
  simp only [sum_div, sum_mul]; scongr b; sperm mc c
  --> b : ℕ;  hb : b ∈ t;  c : ℕ;  hc : c ∈ u
  --> ⊢ ∑ x0 ∈ range (dm (lab b / 4)), ∑ n ∈ range (dm (lab c / 4)), F b x0 c n = X x.i b c * Y y.i b c / ↑(dm (lab x.i / 4)) * …
  by_cases p : Ok x.i b c; swap; /-> p : ¬Ok x.i b c -/ · simp [F, h _ x.hi _ hb _ hc p]
  --> p : Ok x.i b c
  by_cases q : Ok y.i b c; swap; /-> q : ¬Ok y.i b c -/ · simp [F, g _ y.hi _ hb _ hc q]
  --> q : Ok y.i b c
  have := CG_orth (a := lab b / 4) (b := lab c / 4) (by have := And.intro p.1 q.1; omega) x.hm y.hm
  --> this : cpl (lab b / 4) (lab c / 4) (lab x.i / 4) (fun x1 x2 => CG (lab b / 4) (lab c / 4) (lab y.i / 4) x1 x2 y.m) x.m = if lab x.i / 4 = lab y.i / 4 ∧ x.m = y.m ∧ tri (lab b / 4) (lab c / 4) (lab x.i / 4) = 1 then 1 else 0
  have := dm_pos (lab x.i / 4); have := dm_pos (lab y.i / 4)
  --> this✝ : 0 < dm (lab x.i / 4);  this : 0 < dm (lab y.i / 4)
  refine Eq.trans ?_ (congr(X x.i b c * Y y.i b c / (√(dm (lab x.i / 4)) * √(dm (lab y.i / 4))) * $(‹cpl _ _ _ _ _ = _›)).trans ?_)
  --> ⊢ … = X x.i b c * Y y.i b c / (√↑(dm (lab x.i / 4)) * √↑(dm (lab y.i / 4))) * cpl (lab b / 4) (lab c / 4) (lab x.i / 4) (fun x1 x2 => CG (lab b / 4) (lab c / 4) (lab y.i / 4) x1 x2 y.m) x.m
  · rw [mul_cpl]; scongr m n; simp only [F, CG, ← cg_cyc _ (lab b / 4) (lab c / 4)]; /-> m : ℕ;  hm : m < dm (lab b / 4);  n : ℕ;  hn : n < dm (lab c / 4)  ⊢ X x.i b c * cg (lab x.i / 4) (lab b / 4) (lab c / 4) x.m m n * (Y y.i b c * cg (lab y.i / 4) (lab b / 4) (lab c / 4) y.m m n) = √↑(dm (lab x.i / 4)) * cg (lab x.i / 4) (lab b / 4) (lab c / 4) x.m m n * (… * (√↑(dm (lab y.i / 4)) * cg (lab y.i / 4) (lab b / 4) (lab c / 4) y.m m n)) -/ field_simp
  --> ⊢ (X x.i b c * Y y.i b c / (√↑(dm (lab x.i / 4)) * √↑(dm (lab y.i / 4))) * if lab x.i / 4 = lab y.i / 4 ∧ x.m = y.m ∧ tri (lab b / 4) (lab c / 4) (lab x.i / 4) = 1 then 1 else 0) = …
  have e : lab x.i / 4 = lab y.i / 4 ↔ lab x.i = lab y.i := by have := And.intro p.2.2 q.2.2; clear * - this; /-> this : ((lab x.i + lab b + lab c) % 2 = 0 ∧ (lab x.i / 2 + lab b / 2 + lab c / 2) % 2 = 0) ∧ (lab y.i + lab b + lab c) % 2 = 0 ∧ (lab y.i / 2 + lab b / 2 + lab c / 2) % 2 = 0 -/ lia
  simp +contextual [e, p.rot.2.1]
theorem liftT_gram (h : Sup s t u X) : type_of% (liftT_gram2 h h) := liftT_gram2 h h
theorem liftT_hs (h : Sup s t u X) : hs (liftT s t u X) = √(∑ a ∈ s, ∑ b ∈ t, ∑ c ∈ u, X a b c ^ 2) := by
  rw [← hs_T, ← Real.sqrt_sq (hs_nonneg _), hs_tr, transpose_transpose, liftT_gram h, lift_tr]; /-> ⊢ √(∑ i ∈ s, ↑(dm (lab i / 4)) * ((∑ b ∈ t, ∑ c ∈ u, X i b c * X i b c) / ↑(dm (lab i / 4)))) = … -/ simp [mul_div_cancel₀, sq]
end K

end
end

section -- K.Kr

/-! Pointwise products of families of functions, and rules for the norms of blocks. -/
noncomputable section
namespace K
open Finset Matrix Kronecker
variable {α β γ δ : Type} [Fintype α] [Fintype β] [Fintype γ] [Fintype δ] {k : ℕ} {t u : ℝ}

theorem sq_mono (h : t ≤ u) (p : 0 ≤ t := by simp) : t ^ 2 ≤ u ^ 2 := pow_le_pow_left₀ p h 2
theorem sn2 (k) (M : Mat α β) : sn (2 * k) M = if k = 0 then op M else hs M := by simp [sn]
def nu (k : ℕ) (G : Mat α α) : ℝ := if k = 0 then op G else trace G
theorem nu_sq (k) (M : Mat α β) : sn (2 * k) M ^ 2 = nu k (M * Mᵀ) := by
  rw [← sn_T, sn2, nu]; split_ifs; /-> h✝ : k = 0  ⊢ op Mᵀ ^ 2 = op (M * Mᵀ) -/ exacts [op_sq _, hs_tr _]
theorem nu_add (G H : Mat α α) : nu k (G + H) ≤ nu k G + nu k H := by unfold nu; /-> ⊢ (if k = 0 then op (G + H) else trace (G + H)) ≤ (if k = 0 then op G else trace G) + if k = 0 then op H else trace H -/ split_ifs <;> simp [op_add]
theorem nu_mul (U : Mat α β) (V : Mat β α) : nu k (U * V) ≤ sn (2 * k) U * sn (2 * k) V := by
  simp only [nu, sn2]; split_ifs; /-> h✝ : k = 0  ⊢ op (U * V) ≤ op U * op V -/ exacts [op_mul _ _, tr_le _ _]
theorem nu_mono {M : Mat α β} {G} (h : ∀ v, en (M *ᵥ v) ^ 2 ≤ v ⬝ᵥ G *ᵥ v) : sn (2 * k) M ^ 2 ≤ nu k G := by
  classical
  rw [sn2, nu]; split_ifs
  --> h✝ : k = 0  ⊢ op M ^ 2 ≤ op G
  · simpa using sq_mono (op_le_sqrt fun v => (h v).trans (quad_le _ _))
  --> h✝ : ¬k = 0  ⊢ hs M ^ 2 ≤ G.trace
  · rw [hs_cols]; /-> ⊢ ∑ i, en (Mᵀ i) ^ 2 ≤ G.trace -/ exact sum_le_sum fun i _ => by simpa using! h (Pi.single i 1)
theorem sn_split {X : Mat α β} {U : Mat α γ} {V : Mat α δ} {G : Mat δ δ} (h : X * Xᵀ = U * Uᵀ + V * (G * Vᵀ)) (g : op G ≤ t)
    {ι : Type} [Fintype ι] (M : Mat ι α) : sn (2 * k) (M * X) ^ 2 ≤ sn (2 * k) (M * U) ^ 2 + t * sn (2 * k) (M * V) ^ 2 := by
  have : M * X * (M * X)ᵀ = M * U * (M * U)ᵀ + M * V * (G * (M * V)ᵀ) := by
    simpa [Matrix.mul_add, Matrix.add_mul, Matrix.mul_assoc] using congr(M * $h * Mᵀ)
  grw [nu_sq, this, nu_add, ← nu_sq, nu_mul, sn_mul _ G, g, sn_T] <;> first | linarith | simp
theorem sn_cs (M : Mat α β) {ι κ : Type} [Fintype ι] [Fintype κ] {A : Mat α γ} {B : Mat β δ} {U V : Mat α ι} {X Y : Mat β κ}
    (a : A * Aᵀ = U * Vᵀ) (b : B * Bᵀ = X * Yᵀ) : sn (2 * k) (Aᵀ * (M * B)) ^ 2 ≤ sn (2 * k) (Uᵀ * (M * X)) * sn (2 * k) (Vᵀ * (M * Y)) := by
  rw [nu_sq, ← sn_T _ (Vᵀ * _)]; refine le_trans ?_ (nu_mul _ _)
  --> ⊢ nu k (Aᵀ * (M * B) * (Aᵀ * (M * B))ᵀ) ≤ nu k (Uᵀ * (M * X) * (Vᵀ * (M * Y))ᵀ)
  have e {γ δ : Type} [Fintype δ] (U V : Mat α γ) (X Y : Mat β δ) : Uᵀ * (M * X) * (Vᵀ * (M * Y))ᵀ = Uᵀ * (M * (X * Yᵀ) * Mᵀ * V) := by simp [Matrix.mul_assoc]
  replace a (G : Mat α α) : G * A * Aᵀ = G * V * Uᵀ := by simpa [Matrix.mul_assoc] using congr(G * $aᵀ)
  unfold nu; split_ifs
  --> h✝ : k = 0  ⊢ op (Aᵀ * (M * B) * (Aᵀ * (M * B))ᵀ) ≤ op (Uᵀ * (M * X) * (Vᵀ * (M * Y))ᵀ)
  · refine Sp.op_le ?_ (transpose_mul ..); rw [e, e, b]; /-> ⊢ Sp (Aᵀ * (M * (X * Yᵀ) * Mᵀ * A)) (op (Uᵀ * (M * (X * Yᵀ) * Mᵀ * V))) -/ exact .comm (a _ ▸ (sp_op _).comm)
  --> h✝ : ¬k = 0  ⊢ (Aᵀ * (M * B) * (Aᵀ * (M * B))ᵀ).trace ≤ (Uᵀ * (M * X) * (Vᵀ * (M * Y))ᵀ).trace
  · rw [e, e, trace_mul_comm, a, b, trace_mul_comm]

structure Fam (α : Type) where
  {ι : Type}
  [fin : Fintype ι]
  M : Mat α ι
attribute [instance] Fam.fin
def nb3 (k : ℕ) (T : Ten α α α) (A B C : Fam α) : ℝ := sn (2 * k) (ap T A.M B.M C.M)
structure Sym3 (T : Ten α α α) : Prop where
  r : rot T = T
  s : swp T = T
section
variable {T : Ten α α α} {A B C : Fam α}
@[simp] theorem nb3_nonneg : 0 ≤ nb3 k T A B C := sn_nonneg ..
theorem Sym3.swap (S : Sym3 T) : nb3 k T A B C = nb3 k T A C B := by rw [nb3, ← sn_swp, swp_ap, S.s, nb3]
theorem Sym3.cyc (S : Sym3 T) (h : k ≠ 0) : nb3 k T A B C = nb3 k T B C A := by
  simp only [nb3, sn2, h, if_false]; /-> ⊢ hs (ap T A.M B.M C.M) = hs (ap T B.M C.M A.M) -/ rw [← hs_rot, rot_ap, S.r]
theorem sn_vac (h : Subsingleton β) (X : Ten α β γ) : sn k X ≤ sn k (rot (rot X)) := by
  classical
  have o (γ : Type) [Fintype γ] : op (of fun c (p : β × γ) => kd p.2 c) ≤ 1 := by
    refine op_iso ?_; ext; /-> i✝ j✝ : β × γ  ⊢ ((of fun c p => kd p.2 c)ᵀ * of fun c p => kd p.2 c) i✝ j✝ = 1 i✝ j✝ -/ simp [kd, mul_apply, one_apply, Prod.ext_iff, eq_iff_true_of_subsingleton, eq_comm]
  grw [← sn_swp _ (rot _), ← sn_T _ (swp _), ← sn_contr _ (o α) (swp _)ᵀ, ← sn_contr' _ (_ * _) (o γ)]
  --> ⊢ sn k X ≤ sn k ((of fun c p => kd p.2 c) * (swp (rot (rot X)))ᵀ * of fun c p => kd p.2 c)
  refine le_of_eq (congrArg _ ?_); ext a p; /-> a : α;  p : β × γ  ⊢ X a p = ((of fun c p => kd p.2 c) * (swp (rot (rot X)))ᵀ * of fun c p => kd p.2 c) a p -/ simp [kd, mul_apply, Fintype.sum_prod_type, Fintype.sum_subsingleton _ p.1]
theorem Sym3.vac (S : Sym3 T) (h : Subsingleton B.ι) : nb3 k T A B C ≤ nb3 k T C B A := by
  rw [S.swap (A := C)]; /-> ⊢ nb3 k T A B C ≤ nb3 k T C A B -/ exact (sn_vac h _).trans (by simp [rot_ap, S.r, nb3])
def Mid (A B C : Fam α) : Prop := ∃ (U : Fam α) (V : Mat α U.ι), A.M * A.Mᵀ = U.M * Vᵀ ∧ U.M * U.Mᵀ = B.M * B.Mᵀ ∧ V * Vᵀ = C.M * C.Mᵀ
theorem Mid.refl : Mid A A A := ⟨A, A.M, rfl, rfl, rfl⟩
theorem Mid.symm : Mid A B C → Mid A C B := fun ⟨U, V, a, b, c⟩ => ⟨⟨V⟩, U.M, by simpa using congr($aᵀ), c, b⟩
theorem kron_gram (A B : Mat α β) (C D : Mat γ δ) : A ⊗ₖ C * (B ⊗ₖ D)ᵀ = (A * Bᵀ) ⊗ₖ (C * Dᵀ) := (mul_kronecker_mul A Bᵀ C Dᵀ).symm
theorem Mid.cs {A1 A2 B1 B2 C1 C2} (a : Mid A A1 A2) (b : Mid B B1 B2) (c : Mid C C1 C2) (x : nb3 k T A1 B1 C1 ≤ t) (y : nb3 k T A2 B2 C2 ≤ u) :
    nb3 k T A B C ≤ √(t * u) := by
  obtain ⟨_, U, a, a1, a2⟩ := a; obtain ⟨B', V, b, b1, b2⟩ := b; obtain ⟨C', X, c, c1, c2⟩ := c
  --> U : Mat α w✝.ι;  a : A.M * A.Mᵀ = w✝.M * Uᵀ;  a1 : w✝.M * w✝.Mᵀ = A1.M * A1.Mᵀ
  --> a2 : U * Uᵀ = A2.M * A2.Mᵀ;  B' : Fam α;  V : Mat α B'.ι;  b : B.M * B.Mᵀ = B'.M * Vᵀ
  --> b1 : B'.M * B'.Mᵀ = B1.M * B1.Mᵀ;  b2 : V * Vᵀ = B2.M * B2.Mᵀ;  C' : Fam α;  X : Mat α C'.ι
  --> c : C.M * C.Mᵀ = C'.M * Xᵀ;  c1 : C'.M * C'.Mᵀ = C1.M * C1.Mᵀ;  c2 : X * Xᵀ = C2.M * C2.Mᵀ
  have e (A B C) {D E F : Fam α} (a : A.M * A.Mᵀ = D.M * D.Mᵀ) (b : B.M * B.Mᵀ = E.M * E.Mᵀ) (c : C.M * C.Mᵀ = F.M * F.Mᵀ) : nb3 k T A B C ≤ nb3 k T D E F :=
    le_of_sq (by simp) ((sn_cs T a (by rw [kron_gram, kron_gram, b, c])).trans_eq (sq _).symm)
  exact Real.le_sqrt_of_sq_le ((sn_cs T a (by rw [kron_gram, kron_gram, b, c])).trans
    (mul_le ((e _ _ _ a1 b1 c1).trans x) ((e ⟨U⟩ ⟨V⟩ ⟨X⟩ a2 b2 c2).trans y)))
structure LegNorm (f : Fam α → ℝ) : Prop where
  pos : ∀ A, 0 ≤ f A
  mul : ∀ {β γ : Type} [Fintype β] [Fintype γ] (A : Mat α β) (X : Mat β γ), f ⟨A * X⟩ ≤ op X * f ⟨A⟩
  add : ∀ A B : Mat α α, f ⟨A + B⟩ ≤ f ⟨A⟩ + f ⟨B⟩
  split : ∀ {γ : Type} [Fintype γ] {X V G : Mat α α} {U : Mat α γ} {t}, X * Xᵀ = U * Uᵀ + V * (G * Vᵀ) → op G ≤ t → f ⟨X⟩ ^ 2 ≤ f ⟨U⟩ ^ 2 + t * f ⟨V⟩ ^ 2
theorem leg1 : LegNorm (nb3 k T · B C) := by
  refine ⟨by simp, fun A X => ?_, fun _ _ => by simp [nb3, ap, Matrix.add_mul, sn_add], fun h g => ?_⟩
  --> A : Mat α β✝;  X : Mat β✝ γ✝
  --> ⊢ nb3 k T { ι := γ✝, fin := inst✝, M := A * X } B C ≤ op X * nb3 k T { ι := β✝, fin := inst✝¹, M := A } B C
  · simp only [nb3, ap, transpose_mul, Matrix.mul_assoc]; /-> ⊢ sn (2 * k) (Xᵀ * (Aᵀ * (T * kroneckerMap (fun x1 x2 => x1 * x2) B.M C.M))) ≤ op X * sn (2 * k) (Aᵀ * (T * kroneckerMap (fun x1 x2 => x1 * x2) B.M C.M)) -/ grw [sn_mul, op_T]
  --> X✝ V✝ G✝ : Mat α α;  U✝ : Mat α γ✝;  t✝ : ℝ;  h : X✝ * X✝ᵀ = U✝ * U✝ᵀ + V✝ * (G✝ * V✝ᵀ)
  --> g : op G✝ ≤ t✝
  --> ⊢ nb3 k T { ι := α, fin := inst✝¹, M := X✝ } B C ^ 2 ≤ nb3 k T { ι := γ✝, fin := inst✝, M := U✝ } B C ^ 2 + t✝ * nb3 k T { ι := α, fin := inst✝¹, M := V✝ } B C ^ 2
  · have := sn_split (k := k) h g (T * B.M ⊗ₖ C.M)ᵀ
    --> this : sn (2 * k) ((T * kroneckerMap (fun x1 x2 => x1 * x2) B.M C.M)ᵀ * X✝) ^ 2 ≤ sn (2 * k) ((T * kroneckerMap (fun x1 x2 => x1 * x2) B.M C.M)ᵀ * U✝) ^ 2 + t✝ * sn (2 * k) ((T * kroneckerMap (fun x1 x2 => x1 * x2) B.M C.M)ᵀ * V✝) ^ 2
    rwa [← sn_T, ← sn_T _ (_ᵀ * _), ← sn_T _ (_ᵀ * _), transpose_mul _ᵀ, transpose_mul _ᵀ, transpose_mul _ᵀ] at this
theorem leg2 : LegNorm (nb3 k T A · C) := by
  classical
  have o {β γ : Type} [Fintype β] [Fintype γ] (X : Mat β γ) := (op_kron X (1 : Mat C.ι C.ι)).trans (mul_le_of_le_one_right (by simp) op_one)
  --> o : ∀ {β γ : Type} [inst : Fintype β] [inst_1 : Fintype γ] (X : Mat β γ), op (kroneckerMap (fun x1 x2 => x1 * x2) X 1) ≤ op X
  refine ⟨by simp, fun A X => ?_, fun _ _ => by simp [nb3, ap, add_kronecker, Matrix.mul_add, sn_add], fun h g => ?_⟩
  --> A : Mat α β✝;  X : Mat β✝ γ✝
  --> ⊢ nb3 k T A✝ { ι := γ✝, fin := inst✝, M := A * X } C ≤ op X * nb3 k T A✝ { ι := β✝, fin := inst✝¹, M := A } C
  · rw [mul_comm]; /-> ⊢ nb3 k T A✝ { ι := γ✝, fin := inst✝, M := A * X } C ≤ nb3 k T A✝ { ι := β✝, fin := inst✝¹, M := A } C * op X -/ exact le_trans (by simp [nb3, ap, Matrix.mul_assoc, ← mul_kronecker_mul]) ((sn_mul' ..).trans (mul_le_l (o X)))
  --> X✝ V✝ G✝ : Mat α α;  U✝ : Mat α γ✝;  t✝ : ℝ;  h : X✝ * X✝ᵀ = U✝ * U✝ᵀ + V✝ * (G✝ * V✝ᵀ)
  --> g : op G✝ ≤ t✝
  --> ⊢ nb3 k T A { ι := α, fin := inst✝¹, M := X✝ } C ^ 2 ≤ nb3 k T A { ι := γ✝, fin := inst✝, M := U✝ } C ^ 2 + t✝ * nb3 k T A { ι := α, fin := inst✝¹, M := V✝ } C ^ 2
  · simp only [nb3, ap, ← Matrix.mul_assoc]
    --> ⊢ sn (2 * k) (A.Mᵀ * T * kroneckerMap (fun x1 x2 => x1 * x2) X✝ C.M) ^ 2 ≤ sn (2 * k) (A.Mᵀ * T * kroneckerMap (fun x1 x2 => x1 * x2) U✝ C.M) ^ 2 + t✝ * sn (2 * k) (A.Mᵀ * T * kroneckerMap (fun x1 x2 => x1 * x2) V✝ C.M) ^ 2
    exact sn_split (by simp [← kroneckerMap_transpose, h, ← mul_kronecker_mul, add_kronecker]) ((o _).trans g) _
end

def LL : ℕ := (exists_eq (a' := 26)).choose
theorem LL_eq : LL = 26 := (exists_eq (a' := 26)).choose_spec
abbrev Pa := Om LL
def kh (B : Mat Pa β) (C : Mat Pa γ) : Ten Pa β γ := of fun ω p => rc LL * B ω p.1 * C ω p.2
def Sb (B : Mat Pa β) (t : ℝ) : Prop := ∀ ω, en (rc LL • B ω) ≤ t
def Bd (k : ℕ) (X : Ten α β γ) (t : ℝ) : Prop := sn (2 * k) X ≤ t ∧ sn (2 * k) (rot (rot X)) ≤ t
variable {A : Mat Pa α} {B B' : Mat Pa β} {C C' : Mat Pa γ} {X Y : Ten α β γ}
theorem kh_subl : kh (B - B') C = kh B C - kh B' C := by ext; simp [kh]; /-> i✝ : Pa;  j✝ : β × γ  ⊢ rc LL * (B i✝ j✝.1 - B' i✝ j✝.1) * C i✝ j✝.2 = rc LL * B i✝ j✝.1 * C i✝ j✝.2 - rc LL * B' i✝ j✝.1 * C i✝ j✝.2 -/ ring
theorem kh_subr : kh B (C - C') = kh B C - kh B C' := by ext; simp [kh]; /-> i✝ : Pa;  j✝ : β × γ  ⊢ rc LL * B i✝ j✝.1 * (C i✝ j✝.2 - C' i✝ j✝.2) = rc LL * B i✝ j✝.1 * C i✝ j✝.2 - rc LL * B i✝ j✝.1 * C' i✝ j✝.2 -/ ring
theorem kh_swp : swp (kh B C) = kh C B := ext fun _ _ => mul_right_comm ..
theorem ap_kh : ap (kh 1 1) A B C = Aᵀ * kh B C := by
  rw [ap]; congr 1; ext; /-> i✝ : Pa;  j✝ : β × γ  ⊢ (kh 1 1 * kroneckerMap (fun x1 x2 => x1 * x2) B C) i✝ j✝ = kh B C i✝ j✝ -/ simp [kh, mul_apply, Fintype.sum_prod_type, one_apply, mul_assoc]
theorem kh_sym : Sym3 (kh 1 1) := ⟨by ext; simp [kh, one_apply]; grind, kh_swp⟩
theorem kh_rot : rot (Aᵀ * kh B C) = Bᵀ * kh C A := by rw [← ap_kh, rot_ap, kh_sym.r, ap_kh]
theorem kh_swap : swp (Aᵀ * kh B C) = Aᵀ * kh C B := by rw [← kh_swp]; /-> ⊢ swp (Aᵀ * swp (kh C B)) = Aᵀ * kh C B -/ rfl
theorem Bd.add (a : Bd k X t) (b : Bd k Y u) : Bd k (X + Y) (t + u) :=
  ⟨(sn_add ..).trans (add_le_add a.1 b.1), le_trans (sn_add ..) (add_le_add a.2 b.2)⟩
theorem Bd.sub (a : Bd k X t) (b : Bd k Y u) : Bd k (X - Y) (t + u) :=
  ⟨(sn_sub ..).trans (add_le_add a.1 b.1), le_trans (sn_sub ..) (add_le_add a.2 b.2)⟩
theorem Bd.flip (a : Bd 1 (kh B C) t) : Bd k (kh C B) t := by
  have : hs (kh C B) ≤ t := by rw [← kh_swp]; /-> ⊢ hs (swp (kh B C)) ≤ t -/ exact (sn_swp 2 _).trans_le a.1
  constructor <;> exact (sn_le_hs ..).trans (by simpa)
theorem Sb.pos (h : Sb B t) : 0 ≤ t := (en_nonneg _).trans (h Classical.ofNonempty)
theorem Sb.sum (h : Sb B t) (ω) : ∑ b, (rc LL * B ω b) ^ 2 ≤ t ^ 2 := (en_sq _).ge.trans (sq_mono (h ω))
theorem Sb.hs (h : Sb B t) : hs B ≤ t := le_of_sq h.pos <| le_of_mul_le_mul_left (by
  --> ⊢ rc LL ^ 2 * K.hs B ^ 2 ≤ rc LL ^ 2 * t ^ 2
  simpa [hs_sq, card_om, mul_sum, mul_pow] using sum_le_sum (s := univ) fun ω _ => h.sum ω) (pow_pos (rc_pos LL) 2)
theorem bd_kh {N : Mat Pa γ} (p : 0 ≤ t) (n : sn (2 * k) N ≤ u) (a : ∀ v, ∑ ω, ∑ b, (rc LL * B ω b * (C *ᵥ v) ω) ^ 2 ≤ t ^ 2 * en (N *ᵥ v) ^ 2)
    (b : ∀ v : β → _, en (fun ω => ∑ b, rc LL * B ω b * (C *ᵥ v b) ω) ^ 2 ≤ t ^ 2 * ∑ b, en (N *ᵥ v b) ^ 2) : Bd k (kh B C) (t * u) := by
  have : sn (2 * k) (rot (rot (kh B C)))ᵀ ≤ sn (2 * k) (t • N)ᵀ := le_of_sq (by simp) ((nu_mono fun v => by
    --> v : γ → ℝ  ⊢ en ((rot (rot (kh B C)))ᵀ *ᵥ v) ^ 2 ≤ v ⬝ᵥ ((t • N)ᵀ * (t • N)ᵀᵀ) *ᵥ v
    rw [transpose_transpose, ← en_mulVec_sq, smul_mulVec, en_smul, mul_pow, sq_abs]
    --> ⊢ en ((rot (rot (kh B C)))ᵀ *ᵥ v) ^ 2 ≤ t ^ 2 * en (N *ᵥ v) ^ 2
    exact le_trans (by simp [en_sq, Fintype.sum_prod_type, mulVec, dotProduct, kh, mul_sum, mul_assoc]) (a v)).trans (nu_sq ..).ge)
  grw [sn_T, sn_T, sn_smul, n, abs_of_nonneg p] at this
  --> this : sn (2 * k) (rot (rot (kh B C))) ≤ t * u
  refine ⟨?_, this⟩; simp only [sn2] at *; split_ifs at *; swap; /-> h✝ : ¬k = 0;  n : hs N ≤ u;  this : hs (rot (rot (kh B C))) ≤ t * u  ⊢ hs (kh B C) ≤ t * u -/ · simpa using this
  --> h✝ : k = 0;  n : op N ≤ u;  this : op (rot (rot (kh B C))) ≤ t * u  ⊢ op (kh B C) ≤ t * u
  refine le_trans (op_le_sq (by simp [mul_nonneg, p]) fun v => le_trans ?_ ((b fun b c => v (b, c)).trans ?_)) (mul_le_l n p)
  --> v : β × γ → ℝ
  --> ⊢ en (kh B C *ᵥ v) ^ 2 ≤ (en fun ω => ∑ b, rc LL * B ω b * (C *ᵥ fun c => v (b, c)) ω) ^ 2
  · simp [en_sq, Fintype.sum_prod_type, mulVec, dotProduct, kh, mul_sum, mul_assoc]
  --> v : β × γ → ℝ  ⊢ t ^ 2 * ∑ b, en (N *ᵥ fun c => v (b, c)) ^ 2 ≤ (t * op N) ^ 2 * en v ^ 2
  · grw [sum_le_sum fun _ _ => en_mulVec2 N _]; /-> ⊢ t ^ 2 * ∑ i, op N ^ 2 * (en fun c => v (i, c)) ^ 2 ≤ (t * op N) ^ 2 * en v ^ 2 -/ simp [← mul_sum, en_sq, Fintype.sum_prod_type, mul_pow, mul_assoc]
theorem Sb.bd (h : Sb B t) (n : sn (2 * k) C ≤ u) : Bd k (kh B C) (t * u) := by
  refine bd_kh h.pos n (fun v => ?_) fun v => ?_ <;> simp only [en_sq]
  --> v : γ → ℝ  ⊢ ∑ ω, ∑ b, (rc LL * B ω b * (C *ᵥ v) ω) ^ 2 ≤ t ^ 2 * ∑ i, (C *ᵥ v) i ^ 2
  · simp only [mul_pow (_ * _), ← sum_mul, mul_sum]; gcongr; /-> x : Pa;  a✝ : x ∈ univ  ⊢ ∑ i, (rc LL * B x i) ^ 2 ≤ t ^ 2 -/ apply h.sum
  --> v : β → γ → ℝ  ⊢ ∑ i, (∑ b, rc LL * B i b * (C *ᵥ v b) i) ^ 2 ≤ t ^ 2 * ∑ x, ∑ i, (C *ᵥ v x) i ^ 2
  · rw [sum_comm, mul_sum]; gcongr; /-> i : Pa;  a✝ : i ∈ univ  ⊢ (∑ b, rc LL * B i b * (C *ᵥ v b) i) ^ 2 ≤ t ^ 2 * ∑ x, (C *ᵥ v x) i ^ 2 -/ grw [sum_mul_sq_le_sq_mul_sq, h.sum]
theorem hyper (h : hs (kpow amp0 LL * B) ≤ t) (n : sn (2 * k) (kpow amp0 LL * C) ≤ u) : Bd k (kh B C) (t * u) := by
  have e (b v) : ∑ ω, (rc LL * B ω b * (C *ᵥ v) ω) ^ 2 ≤ (en ((kpow amp0 LL * B)ᵀ b) * en ((kpow amp0 LL * C) *ᵥ v)) ^ 2 := by
    simp only [mul_assoc, mul_pow, ← mul_sum, en_sq, ← mulVec_mulVec]; /-> ⊢ rc LL ^ 2 * ∑ i, B i b ^ 2 * (C *ᵥ v) i ^ 2 ≤ (∑ i, (kpow amp0 LL * B)ᵀ b i ^ 2) * ∑ i, (kpow amp0 LL *ᵥ C *ᵥ v) i ^ 2 -/ exact bonami ..
  have q := sq_mono h; rw [hs_cols] at q
  --> q : ∑ i, en ((kpow amp0 LL * B)ᵀ i) ^ 2 ≤ t ^ 2
  refine bd_kh ((hs_nonneg _).trans h) n (fun v => ?_) fun v => ?_ <;> grw [← q]
  --> v : γ → ℝ
  --> ⊢ ∑ ω, ∑ b, (rc LL * B ω b * (C *ᵥ v) ω) ^ 2 ≤ (∑ i, en ((kpow amp0 LL * B)ᵀ i) ^ 2) * en ((kpow amp0 LL * C) *ᵥ v) ^ 2
  · rw [sum_comm, sum_mul]; gcongr; /-> y : β;  a✝ : y ∈ univ  ⊢ ∑ x, (rc LL * B x y * (C *ᵥ v) x) ^ 2 ≤ en ((kpow amp0 LL * B)ᵀ y) ^ 2 * en ((kpow amp0 LL * C) *ᵥ v) ^ 2 -/ grw [e, mul_pow]
  --> v : β → γ → ℝ
  --> ⊢ (en fun ω => ∑ b, rc LL * B ω b * (C *ᵥ v b) ω) ^ 2 ≤ (∑ i, en ((kpow amp0 LL * B)ᵀ i) ^ 2) * ∑ b, en ((kpow amp0 LL * C) *ᵥ v b) ^ 2
  · rw [← sum_fn]; refine (sq_mono ((en_sum ..).trans (sum_le_sum fun b _ => ?_))).trans (sum_mul_sq_le_sq_mul_sq ..)
    --> b : β;  x✝ : b ∈ univ
    --> ⊢ (en fun ω => rc LL * B ω b * (C *ᵥ v b) ω) ≤ en ((kpow amp0 LL * B)ᵀ b) * en ((kpow amp0 LL * C) *ᵥ v b)
    exact le_of_sq (by simp [mul_nonneg]) ((en_sq _).trans_le (e ..))
theorem Sb.s4 (h : Sb C t) : K.hs (Aᵀ * kh B C) ≤ t * (s4 A * s4 B) := le_of_sq (by simp [mul_nonneg, h.pos]) <| by
  --> ⊢ K.hs (Aᵀ * kh B C) ^ 2 ≤ (t * (K.s4 A * K.s4 B)) ^ 2
  refine (sq_mono (hs_s4 ..)).trans ?_
  --> ⊢ (K.s4 Aᵀ * K.s4 (kh B C)) ^ 2 ≤ (t * (K.s4 A * K.s4 B)) ^ 2
  rw [mul_left_comm, s4_T, mul_pow, mul_pow]; refine mul_le_l (le_of_sq (sq_nonneg _) ?_)
  --> ⊢ (K.s4 (kh B C) ^ 2) ^ 2 ≤ ((t * K.s4 B) ^ 2) ^ 2
  rw [← s4_T, ← s4_T B, mul_pow, mul_pow, s4_sq, s4_sq]; simp only [hs_sq, mul_sum, ← mul_pow (t ^ 2)]
  --> ⊢ ∑ i, ∑ k, ((kh B C)ᵀᵀ * (kh B C)ᵀ) i k ^ 2 ≤ ∑ x, ∑ x_1, (t ^ 2 * (Bᵀᵀ * Bᵀ) x x_1) ^ 2
  refine sum_le_sum fun a _ => sum_le_sum fun b _ => sq_le_sq.2 ?_
  --> a : Pa;  x✝¹ : a ∈ univ;  b : Pa;  x✝ : b ∈ univ
  --> ⊢ |((kh B C)ᵀᵀ * (kh B C)ᵀ) a b| ≤ |t ^ 2 * (Bᵀᵀ * Bᵀ) a b|
  rw [abs_mul, abs_sq, sq]; refine le_trans (le_of_eq ?_) (mul_le_r ((abs_dot ..).trans (mul_le (h a) (h b))))
  --> ⊢ |((kh B C)ᵀᵀ * (kh B C)ᵀ) a b| = |rc LL • C a ⬝ᵥ rc LL • C b| * |(Bᵀᵀ * Bᵀ) a b|
  rw [← abs_mul]; congr 1; simp [mul_apply, dotProduct, kh, Fintype.sum_prod_type, sum_mul_sum]; sperm bc cb; /-> x✝ : b✝ ∈ univ;  c : γ;  hc : c ∈ univ;  b : β;  hb : b ∈ univ  ⊢ rc LL * B a b * C a c * (rc LL * B b✝ b * C b✝ c) = rc LL * C a c * (rc LL * C b✝ c) * (B a b * B b✝ b) -/ ring
theorem weighted {F : Mat Pa γ} {X : Ten Pa β γ} {d : β → ℝ} [DecidableEq β] {c g} (hd : ∀ b, |d b| ≤ 1)
    (h : ∀ ω, en (rc LL • A ω) ^ 2 ≤ c + ∑ b, d b * (rc LL * B ω b) ^ 2) (e : Bd k (kh B F - X) t) (x : sn (2 * k) (rot (rot X)) ≤ u)
    (n : nu k (c • (Fᵀ * F) + rot (rot X) * (diagonal (fun p : Pa × β => d p.2) * (rot (rot X))ᵀ)) ≤ g) :
    sn (2 * k) (Fᵀ * kh A (1 : Mat Pa Pa)) ≤ √(g + t * (2 * u + t)) := by
  set D := diagonal fun p : Pa × β => d p.2; set U := rot (rot X); set V := rot (rot (kh B F - X))
  have o {U V : Ten γ Pa β} {t u} (a : sn (2 * k) U ≤ t) (b : sn (2 * k) V ≤ u) : nu k (U * (D * Vᵀ)) ≤ t * u :=
    (nu_mul ..).trans (mul_le a ((sn_contr _ (op_diag zero_le_one fun _ => hd _) _).trans (by simpa)))
  rw [← sn_T]
  --> ⊢ sn (2 * k) (Fᵀ * kh A 1)ᵀ ≤ √(g + t * (2 * u + t))
  refine Real.le_sqrt_of_sq_le ((nu_mono (G := c • (Fᵀ * F) + (U + V) * (D * (U + V)ᵀ)) fun v => ?_).trans ?_)
  --> v : γ → ℝ  ⊢ en ((Fᵀ * kh A 1)ᵀ *ᵥ v) ^ 2 ≤ v ⬝ᵥ (c • (Fᵀ * F) + (U + V) * (D * (U + V)ᵀ)) *ᵥ v
  · rw [show U + V = rot (rot (kh B F)) from add_sub_cancel U _, add_mulVec, dotProduct_add, smul_mulVec, dotProduct_smul, ← en_mulVec_sq,
      ← mulVec_mulVec, dot_T, ← mulVec_mulVec, ← kh_rot]
    --> ⊢ en ((rot (1ᵀ * kh F A))ᵀ *ᵥ v) ^ 2 ≤ c • en (F *ᵥ v) ^ 2 + (rot (rot (kh B F)))ᵀ *ᵥ v ⬝ᵥ D *ᵥ (rot (rot (kh B F)))ᵀ *ᵥ v
    simp only [en_sq, dotProduct, D, mulVec_diagonal, Fintype.sum_prod_type, smul_sum, ← sum_add_distrib]; rw [sum_comm]; gcongr with ω
    --> ω : Pa;  a✝ : ω ∈ univ
    --> ⊢ ∑ x, ((rot (1ᵀ * kh F A))ᵀ *ᵥ v) (x, ω) ^ 2 ≤ c • (F *ᵥ v) ω ^ 2 + ∑ x, ((rot (rot (kh B F)))ᵀ *ᵥ v) (ω, x) * (d x * ((rot (rot (kh B F)))ᵀ *ᵥ v) (ω, x))
    refine (le_of_eq ?_).trans ((mul_le_r (h ω) (sq_nonneg ((F *ᵥ v) ω))).trans_eq ?_) <;>
      simp [en_sq, mulVec, dotProduct, kh, mul_right_comm _ (F _ _) (A _ _), mul_assoc _ (F _ _) (v _), ← mul_sum, add_mul] <;> rw [sum_mul] <;> scongr a <;> ring
  --> ⊢ nu k (c • (Fᵀ * F) + (U + V) * (D * (U + V)ᵀ)) ≤ g + t * (2 * u + t)
  · simp only [transpose_add, Matrix.add_mul, Matrix.mul_add, ← add_assoc]
    --> ⊢ nu k (c • (Fᵀ * F) + U * (D * Uᵀ) + V * (D * Uᵀ) + U * (D * Vᵀ) + V * (D * Vᵀ)) ≤ g + t * (2 * u + t)
    grw [nu_add, nu_add, nu_add, n]; /-> ⊢ g + nu k (V * (D * Uᵀ)) + nu k (U * (D * Vᵀ)) + nu k (V * (D * Vᵀ)) ≤ g + t * (2 * u + t) -/ linarith [o x e.2, o e.2 x, o e.2 e.2]
end K

end
end

section -- K.Fams



/-! Gram matrices of families, and norms of reduced matrices. -/
noncomputable section
namespace K
open Finset Matrix
open Numerics hiding sq
set_option maxHeartbeats 100000
variable {α β : Type} [Fintype α] [Fintype β]

attribute [default_instance 200] Matrix.instHMulOfFintypeOfMulOfAddCommMonoid
class Sd (s : ℕ) : Prop where
  lt : s < 2
instance sd0 : Sd 0 := ⟨by omega⟩
instance sd1 : Sd 1 := ⟨by omega⟩
instance sd2 (s) : Sd (1 - s) := ⟨by omega⟩
instance sd3 (b : Bool) : Sd b.toNat := ⟨b.toNat_lt⟩
@[simp] theorem sd_sub (s) [h : Sd s] : 1 - (1 - s) = s := by have := h.1; /-> this : s < 2 -/ omega
def KK (s : ℕ) : Mat Pa Pa := ker (s = 1) (aa s) (aa (1 - s)) LL
@[simp] theorem KK_T (s) [h : Sd s] : (KK s)ᵀ = KK (1 - s) := by have := h.1; interval_cases s <;> simp [KK, ker_T]
def Opz (z : ℕ) : Mat Pa Pa := Amp (z / 3) LL * if z % 3 = 0 then 1 else KK (z % 3 - 1)
@[simp] theorem Opz_0 : Opz 0 = 1 ∧ Opz 3 = kpow amp0 LL := by simp [Opz, Amp]
@[simp] theorem Opz_1 (s) [h : Sd s] : Opz (1 + s) = KK s ∧ Opz (4 + s) = kpow amp0 LL * KK s := by have := h.1; interval_cases s <;> simp [Opz, Amp]
def drow (b l i : ℕ) := Dr LL (b + (i - l))
def Is (u q : ℕ) (f : ℕ → Pa → ℝ) : Prop := ∃ x, x = 8 * u + q / 4 ∧ Valid LL x ∧ rs x = q ∧ ∀ m < dm (q / 4), vec LL x m = f m
theorem fuse_div {a b J} (h : tri (a / 4) (b / 4) J = 1) : fuse a b J / 4 = J := by rw [fuse_eq, if_pos h]; /-> ⊢ (4 * J + 2 * ((a / 2 + b / 2) % 2) + (a + b) % 2) / 4 = J -/ lia

set_option hygiene false in
macro "lifts" l:(colGt term:max)* : tactic => `(tactic| (try simp only [← lift_one, lift_T, lift_mul, lift_sub, lift_add, lift_smul, dg_lift, lift_dg]) <;>
  (refine lift_congr fun i hi k hk e => ?_) <;> simp +contextual [mm, idm, e, sum_rg, NN_eq, $[$l:term],*])
macro "mats" l:(colGt term:max)* : tactic => `(tactic| simp [Matrix.mul_assoc, Matrix.mul_sub, Matrix.sub_mul, Matrix.mul_add, Matrix.add_mul, $[$l:term],*])
theorem asc {γ δ : Type} {A : Mat γ α} {B : Mat α β} {C} (h : A * B = C) (X : Mat β δ) : A * (B * X) = C * X := by rw [← h, Matrix.mul_assoc]
theorem le_nsq {x y} (h : x ^ 2 ≤ y) : x ≤ Numerics.sq y := Real.le_sqrt_of_sq_le (h.trans (by simp))
def Nrm (p : ℕ) (G : Mat α α) (t : ℝ) : Prop := ∃ u, t = Numerics.sq u ∧ if p = 0 then Sp G u else u = if p = 1 then √(trace (G * G)) else trace G
theorem Nrm.comm {p t} {A : Mat α β} {B : Mat β α} : Nrm p (A * B) t → Nrm p (B * A) t := fun ⟨u, a, b⟩ => ⟨u, a, by
  --> ⊢ if p = 0 then Sp (B * A) u else u = if p = 1 then √(B * A * (B * A)).trace else (B * A).trace
  split_ifs at *; /-> h✝ : p = 0;  b : Sp (A * B) u  ⊢ Sp (B * A) u -/ exacts [b.comm, by rw [b, Matrix.mul_assoc, trace_mul_comm]; mats, b.trans (trace_mul_comm ..)]⟩
theorem Nrm.le {p t G} {A : Mat α β} (h : Nrm p G t) (e : Aᵀ * A = G) : sn p A ≤ t := by
  obtain ⟨u, rfl, h⟩ := h; subst e; refine le_nsq ?_; rw [sn]; split_ifs at *
  --> u : ℝ;  h✝ : p = 0;  h : Sp (Aᵀ * A) u  ⊢ op A ^ 2 ≤ u
  exacts [h.op_sq, h ▸ Real.le_sqrt_of_sq_le (by simp [s4_sq, hs_tr]), h ▸ (hs_tr _).le]
theorem Nrm.le2 {γ : Type} [Fintype γ] {p t G} {A : Mat α β} {B : Mat γ β} (h : Nrm p G t) (e : Aᵀ * A * (Bᵀ * B) = G) : sn p (A * Bᵀ) ≤ t := by
  rw [← e, ← Matrix.mul_assoc] at h; /-> h : Nrm p (Aᵀ * A * Bᵀ * B) t -/ exact h.comm.le (by mats)
theorem Nrm.nu {k t} {G : Mat α α} (h : Nrm (2 * k) G t) (e : Gᵀ = G) : nu k G ≤ t ^ 2 := by
  obtain ⟨u, rfl, h⟩ := h
  --> u : ℝ;  h : if 2 * k = 0 then Sp G u else u = if 2 * k = 1 then √(G * G).trace else trace G
  --> ⊢ K.nu k G ≤ Numerics.sq u ^ 2
  refine le_trans ?_ (show u ≤ _ by simp [sq_eq, Real.sq_sqrt']); simp at h; rw [K.nu]; split_ifs at *; /-> h✝ : k = 0;  h : Sp G u  ⊢ op G ≤ u -/ exacts [h.op_le e, h.ge]
variable [HF]
theorem top_sp (m s r l n) (q := 4) {E} (h : ∀ i k, ent m s r i k = E i k := by intros; simp only [ent_eq, Nat.reduceEqDiff, ↓reduceIte] <;> rfl) :
    Sp (lift (rg l n) (rg l n) E) (top m s r l n q) := by
  rw [← funext₂ h, top_eq]; extract_lets x0 x1 x2 x3 x4; apply sp_top _ x0 x1 x2 x3 x4 rfl
  --> x0 x1 x2 x3 x4 : ℕ → ℕ → ℝ
  --> ⊢ x1 = fun i k => if 0 < q then if lab (l + i) = lab (l + k) then ∑ t ∈ range n, if lab (l + t) = lab (l + i) then x0 i t * x0 t k else 0 else 0 else x0 i k
  all_goals
    refine funext₂ fun i k => if_congr .rfl (if_congr .rfl (ite_eq_right_iff.2 ?_) rfl) rfl; rintro ⟨rfl, rfl, h⟩
    exact flt (HF.fl _ h) (by simp +contextual [flP_eq]) (by simp +contextual [flP_eq])
theorem nrm_sp (m s r l n p) {E} (h : ∀ i k, ent m s r i k = E i k := by intros; simp only [ent_eq, Nat.reduceEqDiff, ↓reduceIte] <;> rfl) :
    Nrm p (lift (rg l n) (rg l n) E) (nrm m s r l n p) := ⟨_, nrm_eq .., by
  split_ifs; exact top_sp _ _ _ _ _ _ h; /-> h✝¹ : ¬p = 0;  h✝ : p = 1  ⊢ √(∑ i ∈ range n, ↑(dm (lab (l + i) / 4)) * if lab (l + i) = lab (l + i) then ∑ t ∈ range n, if lab (l + t) = lab (l + i) then ent m s r (l + i) (l + t) * ent m s r (l + t) (l + i) else 0 else 0) = √(lift (rg l n) (rg l n) E * lift (rg l n) (rg l n) E).trace -/ all_goals simp [lift_mul, lift_tr, mm, sum_rg, h]⟩

variable {j u v z b l n i : ℕ}
theorem Is.dot {q r f g} (a : Is (jx j + u) q f) (b : Is (jy j + v) r g) {m n} (hm : m < dm (q / 4)) (hn : n < dm (r / 4)) :
    f m ⬝ᵥ g n = if q = r ∧ m = n then Numerics.gram j u v (q / 4) else 0 := by
  obtain ⟨G, S, e⟩ := spec26; rw [← LL_eq] at S
  --> G : ℕ → ℕ → ℝ;  S : Spec LL G
  --> e : ∀ (j u v s : ℕ), Numerics.gram j u v s = G (8 * (jx j + u) + s) (8 * (jy j + v) + s)
  obtain ⟨x, a, X, rfl, c⟩ := a; obtain ⟨y, b, Y, rfl, d⟩ := b
  --> x : ℕ;  X : Valid LL x;  hm : m < dm (rs x / 4);  a : x = 8 * (jx j + u) + rs x / 4
  --> c : ∀ m < dm (rs x / 4), vec LL x m = f m;  y : ℕ;  Y : Valid LL y;  hn : n < dm (rs y / 4)
  --> b : y = 8 * (jy j + v) + rs y / 4;  d : ∀ m < dm (rs y / 4), vec LL y m = g m
  --> ⊢ f m ⬝ᵥ g n = if rs x = rs y ∧ m = n then Numerics.gram j u v (rs x / 4) else 0
  rw [← c m hm, ← d n hn, S x y X Y m (X.bits.2.1 ▸ hm) n (Y.bits.2.1 ▸ hn), e, ← a]; /-> ⊢ (if rs x = rs y ∧ m = n then G x y else 0) = if rs x = rs y ∧ m = n then G x (8 * (jy j + v) + rs x / 4) else 0 -/ simp +contextual [← b]
theorem is_of {a J f} (h : isu u z a b = 1) (e : dlev b = 26) (t : tri (dsec a / 4) (dsec b / 4) J = 1)
    (k : J < 7 → ∀ M < dm J, ∀ ω, cpl (dsec a / 4) (dsec b / 4) J (fun m n => (opr z LL a m *ᵥ Dr LL b n) ω) M = f M ω) : Is u (fuse (dsec a) (dsec b) J) f := by
  simp [isu_eq] at h; obtain ⟨h, rfl, rfl, rfl⟩ := h
  --> h : u < bT;  e : dlev (ub u) = 26;  t : tri (dsec (ua u) / 4) (dsec (ub u) / 4) J = 1
  --> k : J < 7 → ∀ M < dm J, ∀ (ω : Om LL), cpl (dsec (ua u) / 4) (dsec (ub u) / 4) J (fun m n => (opr (uz u) LL (ua u) m *ᵥ Dr LL (ub u) n) ω) M = f M ω
  --> ⊢ Is u (fuse (dsec (ua u)) (dsec (ub u)) J) f
  obtain ⟨a, b, -⟩ := HF.pairs.2 u h
  --> a : ua u < NA;  b : ub u < ND
  have l : J < 7 := by have := (HF.rows _ b).1; have := (HF.rows _ (a.trans_le HF.pairs.1)).1; have := tri_iff.1 t; /-> this✝¹ : dsec (ub u) < 16;  this✝ : dsec (ua u) < 16;  this : dsec (ua u) / 4 ≤ dsec (ub u) / 4 + J ∧ dsec (ub u) / 4 ≤ dsec (ua u) / 4 + J ∧ J ≤ dsec (ua u) / 4 + dsec (ub u) / 4 -/ omega
  have d : (8 * u + J) / 8 = u ∧ (8 * u + J) % 8 = J := by omega
  rw [Is, fuse_div t]
  --> ⊢ ∃ x, x = 8 * u + J ∧ Valid LL x ∧ rs x = fuse (dsec (ua u)) (dsec (ub u)) J ∧ ∀ m < dm J, vec LL x m = f m
  exact ⟨_, rfl, by constructor <;> simpa only [d, LL_eq], by simp only [rs_eq, d], by simpa only [funext_iff, vec, d] using k l⟩
theorem opr_one (h : l < 27) : opr0 0 l (54 + l) 0 = 1 := by
  induction l with obtain ⟨a, b, c⟩ := HF.one.2 _ h
  --> h : 0 < 27;  a : dlev (54 + 0) = 0;  b : dsec (54 + 0) = 0
  --> c : 0 = 0 ∨ dn (54 + 0) = 1 ∧ dlo (54 + 0) = 53 + 0 ∧ za (54 + 0) 0 0 = 1  ⊢ opr0 0 0 (54 + 0) 0 = 1
  | zero => simp [opr0, Dr, b, Y0, (rc_pos 0).ne']
  | succ l ih =>
    --> ih : l < 27 → opr0 0 l (54 + l) 0 = 1;  h : l + 1 < 27;  a : dlev (54 + (l + 1)) = l + 1
    --> b : dsec (54 + (l + 1)) = 0
    --> c : l + 1 = 0 ∨ dn (54 + (l + 1)) = 1 ∧ dlo (54 + (l + 1)) = 53 + (l + 1) ∧ za (54 + (l + 1)) 0 0 = 1
    --> ⊢ opr0 0 (l + 1) (54 + (l + 1)) 0 = 1
    have := opr_splits (z := 0) (M := 0) (by have := HF.one.1; omega) a (by simp) (by simp)
    --> this : Splits (opr 0) l (54 + (l + 1)) 0
    ext x y; replace := (this x.a x.b y.a y.b).2
    --> x y : Om (l + 1)
    --> this : opr 0 (l + 1) (54 + (l + 1)) 0 (x.a.mk x.b) (y.a.mk y.b) = ∑ i ∈ range (dn (54 + (l + 1))), ∑ k ∈ range (dn (54 + (l + 1))), za (54 + (l + 1)) i k * cpl (ks (54 + (l + 1)) i / 4) (ks (54 + (l + 1)) k / 4) (dsec (54 + (l + 1)) / 4) (fun m n => opr 0 l (dlo (54 + (l + 1)) + i) m x.a y.a * opr 0 l (dlo (54 + (l + 1)) + k) n x.b y.b) 0
    --> ⊢ opr0 0 (l + 1) (54 + (l + 1)) 0 x y = 1 x y
    simp at c; simp [opr, Amp, b, c, ks_eq, show 53 + (l + 1) = 54 + l by omega, (HF.one.2 l (by omega)).2.1, cpl_tabs, ih (by omega)] at this
    --> c : dn (54 + (l + 1)) = 1 ∧ dlo (54 + (l + 1)) = 53 + (l + 1) ∧ za (54 + (l + 1)) 0 0 = 1
    --> this : opr0 0 (l + 1) (54 + (l + 1)) 0 (x.a.mk x.b) (y.a.mk y.b) = 1 x.a y.a * 1 x.b y.b
    exact this.trans (by simp [one_apply, Om.eq_iff, ← ite_and, and_comm])
theorem nop_iff (h : nop u z b l n = 0) (hi : i ∈ rg l n) :
    isu (u + (i - l)) z (if z % 3 = 0 then 80 else 52) (b + (i - l)) = 1 ∧ dlev (b + (i - l)) = 26 ∧ dsec (b + (i - l)) = lab i := by
  simp [nop_eq, nofam_eq, norow_eq] at h hi; /-> h : (∀ i < n, isu (u + i) z (if z % 3 = 0 then 80 else 52) (b + i) = 1) ∧ ∀ i < n, dlev (b + i) = 26 ∧ dsec (b + i) = lab (l + i);  hi : l ≤ i ∧ i < l + n -/ simp [h, show i - l < n by omega, hi]
theorem nop_is (h : nop u z b l n = 0) (hi : i ∈ rg l n) : Is (u + (i - l)) (lab i) (Opz z *ᵥ drow b l i ·) := by
  obtain ⟨x, y, e⟩ := nop_iff h hi
  --> x : isu (u + (i - l)) z (if z % 3 = 0 then 80 else 52) (b + (i - l)) = 1;  y : dlev (b + (i - l)) = 26
  --> e : dsec (b + (i - l)) = lab i
  have d : dsec 52 = 0 ∧ dsec 80 = 0 := ⟨(HF.quat 52 (by simp)).2.1, (HF.one.2 26 (by simp)).2.1⟩
  replace d := And.intro d (show dsec (if z % 3 = 0 then 80 else 52) = 0 by split_ifs <;> simp [d])
  --> d : (dsec 52 = 0 ∧ dsec 80 = 0) ∧ dsec (if z % 3 = 0 then 80 else 52) = 0
  convert is_of (J := lab i / 4) x y (by simp [d, e, tri_iff]) fun a M c ω => ?_ using 1
  --> ⊢ lab i = fuse (dsec (if z % 3 = 0 then 80 else 52)) (dsec (b + (i - l))) (lab i / 4)
  · simp [fuse_eq, d, e, tri_iff]; clear * -; /-> ⊢ lab i = 4 * (lab i / 4) + 2 * (lab i / 2 % 2) + lab i % 2 -/ lia
  --> a : lab i / 4 < 7;  M : ℕ;  c : M < dm (lab i / 4);  ω : Om LL
  --> ⊢ cpl (dsec (if z % 3 = 0 then 80 else 52) / 4) (dsec (b + (i - l)) / 4) (lab i / 4) (fun m n => (opr z LL (if z % 3 = 0 then 80 else 52) m *ᵥ Dr LL (b + (i - l)) n) ω) M = (Opz z *ᵥ drow b l i M) ω
  rw [d.2, e, cpl_left a c, opr, Opz]; congr 2; split_ifs with h
  --> h : z % 3 = 0  ⊢ opr0 (z % 3) LL 80 0 = 1
  · rw [h, show 80 = 54 + LL by rw [LL_eq], opr_one (by simp [LL_eq])]
  --> h : ¬z % 3 = 0  ⊢ opr0 (z % 3) LL 52 0 = KK (z % 3 - 1)
  · obtain h | h : z % 3 = 1 ∨ z % 3 = 2 := (by omega) <;> simp [opr0, h, d, KK, ker, qc, qv]
theorem nop_gram {z' b' l' n'} (h : nop (jx j) z b l n = 0) (k : nop (jy j) z' b' l' n' = 0) :
    lift _ _ (gg j l l') = (Opz z * fam (rg l n) (drow b l))ᵀ * (Opz z' * fam (rg l' n') (drow b' l')) :=
  ext fun x y => ((nop_is h x.hi).dot (nop_is k y.hi) x.hm y.hm).symm
end K

end
end

section -- K.HS



/-! Hubbard-Stratonovich: averages of products of kernels are traces. -/
noncomputable section
namespace K
open Finset Matrix Quaternion
variable {P Q C X R : Type} [Fintype P] [DecidableEq P] [Fintype Q] [DecidableEq Q] [Fintype C] [DecidableEq C] [Fintype X] [CommRing R] {r : ℕ}

def tp (M : P → Matrix Q Q R) : Matrix (P → Q) (P → Q) R := of fun s t => ∏ p, M p (s p) (t p)
theorem tp_mul (M N : P → Matrix Q Q R) : tp M * tp N = tp (M * N) := by
  ext; /-> i✝ j✝ : P → Q  ⊢ (tp M * tp N) i✝ j✝ = tp (M * N) i✝ j✝ -/ simp [tp, mul_apply, Fintype.prod_sum, prod_mul_distrib]
def rho (q : ℍ) : Matrix Bool Bool ℂ := of fun s t => bif s then bif t then q.re + q.imI * .I else q.imJ + q.imK * .I
  else bif t then -q.imJ + q.imK * .I else q.re - q.imI * .I
def tq (q : P → ℍ) := tp fun p => rho (q p)
theorem tq_mul (q k : P → ℍ) : tq (fun p => q p * k p) = tq q * tq k := by
  simp only [tq, tp_mul]; congr 1; /-> ⊢ (fun p => rho (q p * k p)) = (fun p => rho (q p)) * fun p => rho (k p) -/ ext p (_ | _) (_ | _) <;> apply Complex.ext <;> simp [rho, mul_apply] <;> ring
theorem tq_star (q : P → ℍ) : tq (fun p => star (q p)) = (tq q)ᴴ := by
  ext s t; simp only [tq, tp, conjTranspose_apply, of_apply, star_prod]
  --> s t : P → Bool  ⊢ ∏ x, rho (star (q x)) (s x) (t x) = ∏ x, star (rho (q x) (t x) (s x))
  refine prod_congr rfl fun p _ => ?_; /-> p : P;  x✝ : p ∈ univ  ⊢ rho (star (q p)) (s p) (t p) = star (rho (q p) (t p) (s p)) -/ cases s p <;> cases t p <;> simp [rho]
def iter (M : Mat X X) : ℕ → Mat X X | 0 => M | l + 1 => iter M l * (iter M l)ᵀ
theorem iter_succ [DecidableEq X] (M : Mat X X) (l) : iter M (l + 1) = (M * Mᵀ) ^ 2 ^ l := by
  induction l with
  --> ⊢ iter M (0 + 1) = (M * Mᵀ) ^ 2 ^ 0
  | zero => simp [iter]
  --> ih : iter M (l + 1) = (M * Mᵀ) ^ 2 ^ l  ⊢ iter M (l + 1 + 1) = (M * Mᵀ) ^ 2 ^ (l + 1)
  | succ l ih => rw [iter, ih, pow_succ 2, pow_mul, sq]; /-> ⊢ (M * Mᵀ) ^ 2 ^ l * ((M * Mᵀ) ^ 2 ^ l)ᵀ = (M * Mᵀ) ^ 2 ^ l * (M * Mᵀ) ^ 2 ^ l -/ simp [transpose_pow]
def cur (E : C × Fin r ≃ P) : (P → Bool) ≃ (C → Fin r → Bool) := (E.symm.arrowCongr (.refl _)).trans (.curry _ _ _)
theorem cur_apply (E : C × Fin r ≃ P) (s c i) : cur E s c i = s (E (c, i)) := rfl
def lay (E : C × Fin r ≃ P) (M : C → Mat (Fin r → Bool) (Fin r → Bool)) := (tp M).submatrix (cur E) (cur E)
def Avg (a : ℝ) (M : Mat (Fin r → Bool) (Fin r → Bool)) : Prop := ∀ s t, ∑ p, ∏ i, rho (q1 a (xi p)) (s i) (t i) = 12 * M s t
theorem Avg.lay {a M} (h : Avg a M) (E : C × Fin r ≃ P) :
    ∑ ω : C → Pt, tq (fun p => q1 a (xi (ω (E.symm p).1))) = (rc 0 ^ 2) ^ Fintype.card C • (lay E fun _ => M).map Complex.ofRealHom := by
  ext s t
  --> s t : P → Bool  ⊢ … s t = ((rc 0 ^ 2) ^ Fintype.card C • …) s t
  have := Fintype.prod_sum fun c p => ∏ i, rho (q1 a (xi p)) (cur E s c i) (cur E t c i)
  --> this : ∏ i, ∑ j, ∏ i_1, rho (q1 a (xi j)) ((cur E) s i i_1) ((cur E) t i i_1) = ∑ x, ∏ i, ∏ i_1, rho (q1 a (xi (x i))) ((cur E) s i i_1) ((cur E) t i i_1)
  simp only [h _ _] at this
  --> this : ∏ x, 12 * ↑(M ((cur E) s x) ((cur E) t x)) = …
  simp only [Matrix.sum_apply, tq, tp, of_apply, ← E.prod_comp]
  --> ⊢ ∑ c, ∏ i, rho (q1 a (xi (c (E.symm (E i)).1))) (s (E i)) (t (E i)) = …
  simpa [Fintype.prod_prod_type, cur_apply, K.lay, tp, prod_mul_distrib] using this.symm
theorem hubbard {a b A B} (hA : Avg a A) (hB : Avg b B) (E F : C × Fin r ≃ P) (l) : trace (iter (lay E (fun _ => A) * lay F fun _ => B) l) *
    (rc l ^ 4) ^ Fintype.card C = (2 * rc l ^ 2) ^ Fintype.card P * ∑ ω : C → Om l, ∑ η : C → Om l, ∏ p, ker false a b l (ω (E.symm p).1) (η (F.symm p).1) := by
  have : ∑ ω : C → Om l, ∑ η : C → Om l, tq (fun p => dbl (k0 false a b) l (ω (E.symm p).1) (η (F.symm p).1)) =
      (rc l ^ 4) ^ Fintype.card C • (iter (lay E (fun _ => A) * lay F fun _ => B) l).map Complex.ofRealHom := by
    induction l with
    | zero =>
      --> ⊢ (∑ ω, ∑ η, tq fun p => dbl (k0 false a b) 0 (ω (E.symm p).1) (η (F.symm p).1)) = (rc 0 ^ 4) ^ Fintype.card C • Matrix.map (iter … 0) ⇑Complex.ofRealHom
      simp only [dbl, k0, cond_false, tq_mul, ← sum_mul_sum]
      --> ⊢ ((∑ i, tq fun p => q1 a (xi (i (E.symm p).1).pt)) * ∑ j, tq fun p => q1 b (xi (j (F.symm p).1).pt)) = …
      refine congr($(hA.lay E) * $(hB.lay F)).trans ?_
      --> ⊢ (rc 0 ^ 2) ^ Fintype.card C • (lay E fun x => A).map ⇑Complex.ofRealHom * (rc 0 ^ 2) ^ Fintype.card C • (lay F fun x => B).map ⇑Complex.ofRealHom = …
      rw [smul_mul_smul, iter, Matrix.map_mul]; congr 1; /-> ⊢ (rc 0 ^ 2) ^ Fintype.card C * (rc 0 ^ 2) ^ Fintype.card C = (rc 0 ^ 4) ^ Fintype.card C -/ ring
    | succ l ih =>
      --> ih : (∑ ω, ∑ η, tq fun p => dbl (k0 false a b) l (ω (E.symm p).1) (η (F.symm p).1)) = (rc l ^ 4) ^ Fintype.card C • Matrix.map (iter ((lay E fun x => A) * lay F fun x => B) l) ⇑Complex.ofRealHom
      --> ⊢ (∑ ω, ∑ η, tq fun p => dbl (k0 false a b) (l + 1) (ω (E.symm p).1) (η (F.symm p).1)) = (rc (l + 1) ^ 4) ^ Fintype.card C • Matrix.map (iter … (l + 1)) ⇑Complex.ofRealHom
      have e (f : (C → Om (l + 1)) → Matrix (P → Bool) (P → Bool) ℂ) : ∑ ω, f ω = ∑ a : C → Om l, ∑ b : C → Om l, f fun c => .mk (a c) (b c) :=
        (Fintype.sum_equiv ⟨fun ω : C → Om (l + 1) => (fun c => (ω c).a, fun c => (ω c).b), fun p c => Om.mk (p.1 c) (p.2 c), fun _ => rfl, fun _ => rfl⟩ _ _
          fun _ => rfl).trans (Fintype.sum_prod_type' fun a b : C → Om l => f fun c => .mk (a c) (b c))
      simp only [e, dbl, Om.mk_a, Om.mk_b, tq_mul, tq_star, ← mul_sum, ← sum_mul, ← conjTranspose_sum, ih]
      --> ⊢ (rc l ^ 4) ^ Fintype.card C • Matrix.map (iter … l) ⇑Complex.ofRealHom * ((rc l ^ 4) ^ Fintype.card C • Matrix.map (iter ((lay E fun x => A) * lay F fun x => B) l) ⇑Complex.ofRealHom)ᴴ = (rc (l + 1) ^ 4) ^ Fintype.card C • Matrix.map (iter ((lay E fun x => A) * lay F fun x => B) (l + 1)) ⇑Complex.ofRealHom
      rw [conjTranspose_smul, smul_mul_smul, iter, Matrix.map_mul]; congr 1
      --> ⊢ (rc l ^ 4) ^ Fintype.card C * star ((rc l ^ 4) ^ Fintype.card C) = (rc (l + 1) ^ 4) ^ Fintype.card C
      · simp [rc]; /-> ⊢ (rc l ^ 4) ^ Fintype.card C * (rc l ^ 4) ^ Fintype.card C = ((rc l * rc l) ^ 4) ^ Fintype.card C -/ ring
      --> ⊢ … * (Matrix.map … ⇑Complex.ofRealHom)ᴴ = Matrix.map (iter … l) ⇑Complex.ofRealHom * (iter ((lay E fun x => A) * lay F fun x => B) l)ᵀ.map ⇑Complex.ofRealHom
      · congr 1; ext; /-> i✝ j✝ : P → Bool  ⊢ … i✝ j✝ = … (⇑Complex.ofRealHom) i✝ j✝ -/ simp
  --> this : (∑ ω, ∑ η, tq fun p => dbl (k0 false a b) l (ω (E.symm p).1) (η (F.symm p).1)) = (rc l ^ 4) ^ Fintype.card C • Matrix.map (iter ((lay E fun x => A) * lay F fun x => B) l) ⇑Complex.ofRealHom
  replace := congr(trace $this)
  --> this : ….trace = ((rc l ^ 4) ^ Fintype.card C • …).trace
  have t (q : P → ℍ) : trace (tq q) = (∏ p, 2 * (q p).re : ℝ) := (Fintype.prod_sum fun p s => rho (q p) s s).symm.trans (by simp [rho, two_mul])
  simp only [trace_sum, t, trace_smul, ← AddMonoidHom.map_trace, Complex.ofRealHom_eq_coe, Complex.real_smul] at this
  --> this : ∑ x, ∑ x_1, ↑(∏ p, 2 * (dbl (k0 false a b) l (x (E.symm p).1) (x_1 (F.symm p).1)).re) = ↑((rc l ^ 4) ^ Fintype.card C) * ↑(trace …)
  norm_cast at this
  --> this : ∑ x, ∑ x_1, ∏ x_2, 2 * (dbl (k0 false a b) l (x (E.symm x_2).1) (x_1 (F.symm x_2).1)).re = (rc l ^ 4) ^ Fintype.card C * trace …
  rw [mul_comm, ← this]; simp only [mul_sum, ← card_univ, pow_card_mul_prod, ker, of_apply]
  --> ⊢ ∑ x, ∑ x_1, ∏ x_2, 2 * (dbl (k0 false a b) l (x (E.symm x_2).1) (x_1 (F.symm x_2).1)).re = ∑ x, ∑ x_1, ∏ a_1, 2 * rc l ^ 2 * ((dbl (k0 false a b) l (x (E.symm a_1).1) (x_1 (F.symm a_1).1)).re / rc l ^ 2)
  congr! 3; /-> x✝² : C → Om l;  a✝² : x✝² ∈ univ;  x✝¹ : C → Om l;  a✝¹ : x✝¹ ∈ univ;  x✝ : P;  a✝ : x✝ ∈ univ  ⊢ 2 * (dbl (k0 false a b) l (x✝² (E.symm x✝).1) (x✝¹ (F.symm x✝).1)).re = 2 * rc l ^ 2 * ((dbl (k0 false a b) l (x✝² (E.symm x✝).1) (x✝¹ (F.symm x✝).1)).re / rc l ^ 2) -/ field_simp [(rc_pos l).ne']

def spv (s t : Bool) (m : Fin 3) : ℂ := rho (q1 1 (kd m)) s t - kd s t
theorem rho_q1 (a x s t) : rho (q1 a x) s t = kd s t + a * ∑ m, spv s t m * x m := by
  cases s <;> cases t <;> simp [spv, rho, kd, Fin.sum_univ_three] <;> ring
theorem sv_dot (s t u v) : ∑ m, spv s t m * spv u v m = kd s t * kd u v - 2 * (kd s v * kd u t) := by
  cases s <;> cases t <;> cases u <;> cases v <;> simp [spv, rho, kd, Fin.sum_univ_three] <;> norm_num
theorem avg3 (a b c x y z : ℂ) (u v w : Fin 3 → ℂ) :
    ∑ p, (x + a * ∑ m, u m * xi p m) * (y + b * ∑ m, v m * xi p m) * (z + c * ∑ m, w m * xi p m) =
    12 * (x * y * z + a * b * z * ∑ m, u m * v m + b * c * x * ∑ m, v m * w m + c * a * y * ∑ m, w m * u m) := by
  have m1 (u : Fin 3 → ℂ) : ∑ p, ∑ m, u m * xi p m = 0 := by rw [sum_comm]; simp only [← mul_sum, ← Complex.ofReal_sum, Xi.m1]; /-> ⊢ ∑ x, u x * ↑0 = 0 -/ simp
  have m2 (u v : Fin 3 → ℂ) : ∑ p, (∑ m, u m * xi p m) * ∑ m, v m * xi p m = (∑ m, u m * v m) * 12 := by
    simp only [sum_mul_sum, mul_mul_mul_comm _ ((_ : ℝ) : ℂ)]; rw [← pull2]
    --> ⊢ ∑ x0, ∑ x1, ∑ x2, u x0 * v x1 * (↑(xi x2 x0) * ↑(xi x2 x1)) = (∑ m, u m * v m) * 12
    simp only [← mul_sum, ← Complex.ofReal_sum, ← Complex.ofReal_mul, Xi.m2]; /-> ⊢ ∑ x, ∑ x_1, u x * v x_1 * ↑(12 * kd x x_1) = (∑ m, u m * v m) * 12 -/ simp [kd, apply_ite Complex.ofReal, sum_mul]
  have m3 : ∑ p, (∑ m, u m * xi p m) * ((∑ m, v m * xi p m) * ∑ m, w m * xi p m) = 0 := by
    simp only [sum_mul_sum]; simp only [mul_sum, mul_mul_mul_comm _ ((_ : ℝ) : ℂ)]; rw [← pull3]
    --> ⊢ ∑ x0, ∑ x1, ∑ x2, ∑ x3, u x0 * (v x1 * w x2) * (↑(xi x3 x0) * (↑(xi x3 x1) * ↑(xi x3 x2))) = 0
    simp only [← mul_sum, ← Complex.ofReal_sum, ← Complex.ofReal_mul, Xi.m3]; /-> ⊢ ∑ x, ∑ x_1, ∑ x_2, u x * (v x_1 * w x_2) * ↑0 = 0 -/ simp
  have m0 : ∑ _p : Pt, (1 : ℂ) = 12 := by simp
  refine Eq.trans ?_ (congr(x * y * z * $m0 + a * y * z * $(m1 u) + x * b * z * $(m1 v) + x * y * c * $(m1 w) + a * b * z * $(m2 u v) +
    b * c * x * $(m2 v w) + c * a * y * $(m2 w u) + a * b * c * $m3).trans (by ring))
  simp only [mul_sum (univ : Finset Pt), ← sum_add_distrib]; scongr p; ring
def bondM (a : ℝ) : Mat (Fin 2 → Bool) (Fin 2 → Bool) := of fun s t =>
  (if s 0 = t 0 ∧ s 1 = t 1 then 1 + a ^ 2 else 0) - if s 0 = t 1 ∧ s 1 = t 0 then 2 * a ^ 2 else 0
theorem ite_kd (s t u v : Bool) (x : ℝ) : (if s = t ∧ u = v then x else 0) = kd s t * kd u v * x := by unfold kd; /-> ⊢ (if s = t ∧ u = v then x else 0) = ((if s = t then 1 else 0) * if u = v then 1 else 0) * x -/ grind
theorem avg_bond (a) : Avg a (bondM a) := fun s t => by
  --> ⊢ ∑ p, ∏ i, rho (q1 a (xi p)) (s i) (t i) = 12 * ↑(bondM a s t)
  have := avg3 a a 0 (kd (s 0) (t 0)) (kd (s 1) (t 1)) 1 (spv (s 0) (t 0)) (spv (s 1) (t 1)) 0
  --> this : ∑ p, (↑(kd (s 0) (t 0)) + ↑a * ∑ m, spv (s 0) (t 0) m * ↑(xi p m)) * (↑(kd (s 1) (t 1)) + ↑a * ∑ m, spv (s 1) (t 1) m * ↑(xi p m)) * (1 + 0 * ∑ m, 0 m * ↑(xi p m)) = 12 * (↑(kd (s 0) (t 0)) * ↑(kd (s 1) (t 1)) * 1 + ↑a * ↑a * 1 * ∑ m, spv (s 0) (t 0) m * spv (s 1) (t 1) m + ↑a * 0 * ↑(kd (s 0) (t 0)) * ∑ m, spv (s 1) (t 1) m * 0 m + 0 * ↑a * ↑(kd (s 1) (t 1)) * ∑ m, 0 m * spv (s 0) (t 0) m)
  simp [sv_dot] at this; simp [rho_q1, this, bondM, ite_kd]; ring
def pm {P : Type} [Fintype P] (f : P → P) : Mat (P → Bool) (P → Bool) := of fun s t => kd t (s ∘ f)
def triM {P : Type} [Fintype P] [DecidableEq P] (f : Fin 3 → P) := (2 / 3 : ℝ) • ∑ i, pm (Equiv.swap (f i) (f (i + 1))) - 1
theorem pm_id : pm (id : P → P) = 1 := by ext; /-> i✝ j✝ : P → Bool  ⊢ pm id i✝ j✝ = 1 i✝ j✝ -/ simp [pm, kd, one_apply, eq_comm]
theorem pm_apply (f : P → P) (s t) : pm f s t = ∏ p, kd (s (f p)) (t p) := by simp [pm, kd, prod_boole, funext_iff, eq_comm]
theorem avg_tri (a) : Avg a (1 - (3 * a ^ 2) • triM id) := fun s t => by
  --> ⊢ ∑ p, ∏ i, rho (q1 a (xi p)) (s i) (t i) = 12 * ↑((1 - (3 * a ^ 2) • triM id) s t)
  simp [Fin.prod_univ_three, rho_q1, avg3, sv_dot]
  simp [triM, ← pm_id, Fin.sum_univ_three, pm_apply, Fin.prod_univ_three, Equiv.swap_apply_def]; ring

def shear [AddCommGroup C] (d : Fin r → C) : C × Fin r ≃ C × Fin r :=
  ⟨fun p => (p.1 - d p.2, p.2), fun p => (p.1 + d p.2, p.2), fun _ => by simp, fun _ => by simp⟩
theorem sum_cons {n} (f : (Fin (n + 1) → X) → ℝ) : ∑ ω, f ω = ∑ a, ∑ ω, f (vecCons a ω) :=
  ((Fin.consEquiv fun _ => X).sum_comp f).symm.trans (Fintype.sum_prod_type _)
nocongr in
theorem tr_ring (M : Mat Q Q) {k} (h : k < 3) : trace ((Mᵀ * M) ^ (k + 1)) =
    ∑ ω : Fin (k + 1) → Q, ∑ η : Fin (k + 1) → Q, ∏ c, M (ω c) (η c) * M (ω c) (η (c - 1)) := by
  interval_cases k <;> simp only [pow_succ, pow_zero, one_mul, trace, diag_apply, mul_apply, transpose_apply, sum_cons, Fintype.sum_unique] <;>
    (try simp only [sum_mul_sum]) <;> (try simp only [sum_mul]) <;>
    simp [Fin.prod_univ_three, show (-1 : Fin 3) = 2 from rfl]
  --> h : 0 < 3  ⊢ ∑ i, ∑ j, M j i * M j i = ∑ a, ∑ a_1, M a a_1 * M a a_1
  · exact sum_comm
  --> h : 1 < 3
  --> ⊢ ∑ i, ∑ j, ∑ i_1, ∑ j_1, M i_1 i * M i_1 j * (M j_1 j * M j_1 i) = ∑ a, ∑ a_1, ∑ a_2, ∑ a_3, M a a_2 * M a a_3 * (M a_1 a_3 * M a_1 a_2)
  · sperm abxy yxab; /-> y : Q;  hy : y ∈ univ;  x : Q;  hx : x ∈ univ;  a : Q;  ha : a ∈ univ;  b : Q;  hb : b ∈ univ  ⊢ M x a * M x b * (M y b * M y a) = M y a * M y b * (M x b * M x a) -/ ring
  --> h : 2 < 3
  --> ⊢ ∑ i, ∑ j, ∑ i_1, ∑ j_1, ∑ i_2, ∑ i_3, M i_2 i * M i_2 i_1 * (M i_3 i_1 * M i_3 j) * (M j_1 j * M j_1 i) = ∑ a, ∑ a_1, ∑ a_2, ∑ a_3, ∑ a_4, ∑ a_5, M a a_3 * M a a_5 * (M a_1 a_4 * M a_1 a_3) * (M a_2 a_5 * M a_2 a_4)
  · sperm acbzxy zxyabc; /-> z : Q;  hz : z ∈ univ;  x : Q;  hx : x ∈ univ;  y : Q;  hy : y ∈ univ;  a : Q;  ha : a ∈ univ;  b : Q;  hb : b ∈ univ;  c : Q;  hc : c ∈ univ  ⊢ M x a * M x b * (M y b * M y c) * (M z c * M z a) = M z a * M z c * (M x b * M x a) * (M y c * M y b) -/ ring
open Numerics (aa rtr bit) in
theorem rtr_spec {l k} (hl : l = 26) (h : k < 3) : trace (((ker false (aa 0) (aa 1) l)ᵀ * ker false (aa 0) (aa 1) l) ^ (k + 1)) = rtr (k + 1) := by
  let E (s : ℕ) := shear ![0, -Fin.ofNat (k + 1) s]
  let e : Fin (4 ^ (k + 1)) ≃ (Fin (k + 1) × Fin 2 → Bool) := .ofBijective (fun i p => bit i (2 * p.1 + p.2) = 1)
    (by clear E; /-> ⊢ Function.Bijective fun i p => decide (bit (↑i) (2 * ↑p.1 + ↑p.2) = 1) -/ interval_cases k <;> exact (Fintype.bijective_iff_injective_and_card _).2 ⟨by decide +kernel, by simp⟩)
  have b (i j p q) : e i p = e j q ↔ bit i (2 * p.1 + p.2) = bit j (2 * q.1 + q.2) := decide_eq_decide.trans (by simp only [Numerics.bit_eq]; /-> i j : Fin (4 ^ (k + 1));  p q : Fin (k + 1) × Fin 2  ⊢ (↑i / 2 ^ (2 * ↑p.1 + ↑p.2) % 2 = 1 ↔ ↑j / 2 ^ (2 * ↑q.1 + ↑q.2) % 2 = 1) ↔ ↑i / 2 ^ (2 * ↑p.1 + ↑p.2) % 2 = ↑j / 2 ^ (2 * ↑q.1 + ↑q.2) % 2 -/ omega)
  have c (s) (i j : Fin _) : Numerics.layer (k + 1) s i j = lay (E s) (fun _ => bondM (aa s)) (e i) (e j) := by
    simp [Numerics.layer_eq, prod_range, lay, tp, bondM, cur_apply, b, E, shear, Numerics.bond_eq, Fin.val_add]
  --> c : ∀ (s : ℕ) (i j : Fin (4 ^ (k + 1))), Numerics.layer (k + 1) s ↑i ↑j = lay (E s) (fun x => bondM (aa s)) (e i) (e j)
  have d (l) (i j : Fin _) : Numerics.ring (k + 1) l i j = iter (lay (E 0) (fun _ => bondM (aa 0)) * lay (E 1) fun _ => bondM (aa 1)) l (e i) (e j) := by
    induction l generalizing i j with rw [Numerics.ring_eq, if_pos ⟨i.2, j.2⟩, iter, mul_apply, ← e.sum_comp]
    --> hl : l = 26
    --> ⊢ (if 0 = 0 then ∑ t ∈ range (4 ^ (k + 1)), Numerics.layer (k + 1) 0 (↑i) t * Numerics.layer (k + 1) 1 t ↑j else ∑ t ∈ range (4 ^ (k + 1)), Numerics.ring (k + 1) (0 - 1) (↑i) t * Numerics.ring (k + 1) (0 - 1) (↑j) t) = ∑ i_1, lay (E 0) (fun x => bondM (aa 0)) (e i) (e i_1) * lay (E 1) (fun x => bondM (aa 1)) (e i_1) (e j)
    | zero => simp [sum_range, c]
    --> ih : ∀ (i j : Fin (4 ^ (k + 1))), Numerics.ring (k + 1) l ↑i ↑j = iter ((lay (E 0) fun x => bondM (aa 0)) * lay (E 1) fun x => bondM (aa 1)) l (e i) (e j)
    --> ⊢ (if l + 1 = 0 then ∑ t ∈ range (4 ^ (k + 1)), Numerics.layer (k + 1) 0 (↑i) t * Numerics.layer (k + 1) 1 t ↑j else ∑ t ∈ range (4 ^ (k + 1)), Numerics.ring (k + 1) (l + 1 - 1) (↑i) t * Numerics.ring (k + 1) (l + 1 - 1) (↑j) t) = ∑ i_1, iter … l (e i) (e i_1) * (iter ((lay (E 0) fun x => bondM (aa 0)) * lay (E 1) fun x => bondM (aa 1)) l)ᵀ (e i_1) (e j)
    | succ l ih => simp [sum_range, ih]
  --> d : ∀ (l : ℕ) (i j : Fin (4 ^ (k + 1))), Numerics.ring (k + 1) l ↑i ↑j = iter ((lay (E 0) fun x => bondM (aa 0)) * lay (E 1) fun x => bondM (aa 1)) l (e i) (e j)
  have := hubbard (avg_bond (aa 0)) (avg_bond (aa 1)) (E 0) (E 1) l
  --> this : trace (iter ((lay (E 0) fun x => bondM (aa 0)) * lay (E 1) fun x => bondM (aa 1)) l) * (rc l ^ 4) ^ Fintype.card (Fin (k + 1)) = (2 * rc l ^ 2) ^ Fintype.card (Fin (k + 1) × Fin (Nat.succ 0).succ) * ∑ ω, ∑ η, ∏ p, ker false (aa 0) (aa 1) l (ω ((E 0).symm p).1) (η ((E 1).symm p).1)
  rw [trace, ← e.sum_comp] at this; simp only [diag_apply, ← d] at this
  --> this : (∑ i, Numerics.ring (k + 1) l ↑i ↑i) * … = …
  rw [Numerics.rtr_eq, ← hl, sum_range, eq_div_of_mul_eq (by simp [(rc_pos l).ne']) this, tr_ring _ h]
  --> ⊢ ∑ ω, ∑ η, ∏ c, ker false (aa 0) (aa 1) l (ω c) (η c) * ker false (aa 0) (aa 1) l (ω c) (η (c - 1)) = ((2 * rc l ^ 2) ^ Fintype.card (Fin (k + 1) × Fin (Nat.succ 0).succ) * ∑ ω, ∑ η, ∏ p, ker false (aa 0) (aa 1) l (ω ((E 0).symm p).1) (η ((E 1).symm p).1)) / (rc l ^ 4) ^ Fintype.card (Fin (k + 1)) / ↑(4 ^ (k + 1))
  simp [E, shear, Fintype.prod_prod_type, sub_eq_add_neg, pow_mul']
  --> ⊢ ∑ x, ∑ x_1, ∏ x_2, ker false (aa 0) (aa 1) l (x x_2) (x_1 x_2) * ker false (aa 0) (aa 1) l (x x_2) (x_1 (x_2 + -1)) = (((2 * rc l ^ 2) ^ 2) ^ (k + 1) * ∑ x, ∑ x_1, ∏ x_2, ker false (aa 0) (aa 1) l (x x_2) (x_1 x_2) * ker false (aa 0) (aa 1) l (x x_2) (x_1 (x_2 + -1))) / (rc l ^ 4) ^ (k + 1) / 4 ^ (k + 1)
  rw [show (2 * rc l ^ 2) ^ 2 = 4 * rc l ^ 4 by ring, mul_pow]; /-> ⊢ … = (4 ^ (k + 1) * (rc l ^ 4) ^ (k + 1) * …) / (rc l ^ 4) ^ (k + 1) / 4 ^ (k + 1) -/ field_simp [(rc_pos l).ne']
end K

end
end

section -- K.Base


/-! The orthonormal bases, the explicit colours, and the Schur complements of the kernel. -/
noncomputable section
namespace K
open Finset Matrix
open Numerics hiding sq
set_option maxHeartbeats 100000
notation "al" => rg 0 NN
abbrev kr (A : ℕ) := rg (kO A) (kN A)
variable {t u v w : Finset ℕ} {n m p : ℕ}
theorem lift_sel {M} (h : v ⊆ t) : lift u t M * lift t v idm = lift u v M :=
  lift_mul.trans <| lift_congr fun i _ k a e => (sum_eq_single_of_mem _ (h a) (by simp +contextual [idm])).trans (by simp [idm, e])
theorem lift_idT : (lift u v idm)ᵀ = lift v u idm := by lifts eq_comm
theorem sel_lift {M} (h : v ⊆ t) : lift v t idm * lift t u M = lift v u M := transpose_injective <| by
  --> ⊢ (lift v t idm * lift t u M)ᵀ = (lift v u M)ᵀ
  rw [transpose_mul, lift_idT, lift_T, lift_sel h, lift_T]
theorem lift_supp {M N} (h : w ⊆ t) (z : ∀ i ∈ t, i ∉ w → ∀ k ∈ v, N i k = 0) : lift u t M * lift t v N = lift u w M * lift w v N := by
  simp only [lift_mul]; /-> ⊢ lift u v (mm t M N) = lift u v (mm w M N) -/ exact lift_congr fun i _ k a _ => (sum_subset h (by simp +contextual [z, a])).symm
@[simp] theorem rg_sub : rg 0 n ⊆ rg 0 m ↔ n ≤ m := by simp [rg_zero]
@[simp] theorem kO_0 : kO 0 = 0 := kO_eq 0
theorem kO_succ (m) : kO (m + 1) = kO m + kN m := kO_eq _
theorem kO_mono (h : m ≤ n := by omega) : kO m ≤ kO n := monotone_nat_of_le_succ (by simp [kO_succ]) h
@[simp] theorem Nn_le : Nn ≤ NN ∧ NN ≤ NC := ⟨kO_mono, kO_mono⟩
theorem sw_id (s) (h : u ⊆ al) : lift v u (sw s) = lift v u idm := lift_congr fun i _ k a _ => by
  --> ⊢ sw s i k = idm i k
  have := h a; simp at this; /-> this : k < NN -/ simp [sw_eq, this, this.not_ge, idm]
theorem op_le_s4 {α β : Type} [Fintype α] [Fintype β] (M : Mat α β) : sn 0 M ≤ sn 1 M := Real.le_sqrt_of_sq_le ((op_sq M).trans_le (op_le_hs _))

def Ib (s : ℕ) := fam al (drow (irow s) 0)
def Eb (s u) := Ib s * lift al u (GS s)
def Yb (s u) := Eb (1 - s) al * lift al u (CF s)
def Fb (s u) := KK s * Yb s u
def Pm (s n) := 1 - Eb s (rg 0 n) * (Eb s (rg 0 n))ᵀ
def Km (s n) := KK s - Fb s (rg 0 n) * (Fb (1 - s) (rg 0 n))ᵀ
def ovec (s) := (Eb (1 - s) al)ᵀ *ᵥ onev LL
@[simp] theorem Pm_T (s n) : (Pm s n)ᵀ = Pm s n := by simp [Pm]
@[simp] theorem Pm_0 (s) : Pm s 0 = 1 := by simp [Pm, Eb, Ib, fam_mul, fam_outer, rg_zero]

variable [HF] (s : ℕ) [S : Sd s]
theorem kr0_sub : Subsingleton (Ix (kr 0)) := ⟨fun ⟨_, _, a, b⟩ ⟨_, _, c, d⟩ => by
  --> ⊢ { i := i✝¹, m := m✝¹, hi := a, hm := b } = { i := i✝, m := m✝, hi := c, hm := d }
  simp [HF.cuts] at a c; simp [HF.cuts, a, c] at b d; /-> a : i✝¹ = 0;  c : i✝ = 0;  b : m✝¹ = 0;  d : m✝ = 0  ⊢ { i := i✝¹, m := m✝¹, hi := a✝, hm := b✝ } = { i := i✝, m := m✝, hi := c✝, hm := d✝ } -/ simp [a, b, c, d]⟩
theorem base_gram {j z z' s s'} (a : fI (jx j) z s = 0) (b : fI (jy j) z' s' = 0) (h : j ≠ 3 := by omega) :
    lift al al (gm j) = (Opz z * Ib s)ᵀ * (Opz z' * Ib s') := .trans (by lifts gm_eq h) (nop_gram a b)
theorem EE (h : n ≤ NN) : (Eb s (rg 0 n))ᵀ * Eb s (rg 0 n) = 1 := by
  have g (s) (h : s < 2) : lift al al (gI s) = (Ib s)ᵀ * Ib s := by
    obtain ⟨-, -, a, b, -⟩ := HF.base s h; /-> a : fI (jx (4 * s + 1)) 0 s = 0;  b : fI (jy (4 * s + 1)) 0 s = 0 -/ simpa using! base_gram a b
  have l := (lu_spec (N := NN) id gI GSF GSY GS (by simp) (fun s h => by rw [← rg_zero]; simp [g s h]) GSF_eq
    (fun _ _ _ => by rw [GSY_eq]; simp [idm]) (by simp [GS_eq]) HF.GS s S.1).2.2
  --> l : ∀ i < NN, ∀ k < NN, k < NN → lab i = lab k → mm (range NN) (fun i k => GS s k i) (mm (range NN) (gI s) (GS (id s))) i k = idm i k
  have : (Eb s (rg 0 n))ᵀ * Eb s (rg 0 n) = (lift _ _ (GS s))ᵀ * (lift al al (gI s) * lift al (rg 0 n) (GS s)) := by mats Eb (g s S.1)
  --> this : (Eb s (rg 0 n))ᵀ * Eb s (rg 0 n) = (lift al (rg 0 n) (GS s))ᵀ * (lift al al (gI s) * lift al (rg 0 n) (GS s))
  simp only [this, ← lift_one, lift_T, lift_mul, rg_zero]
  --> ⊢ lift (rg 0 n) (rg 0 n) (mm (range NN) (fun i k => GS s k i) (mm (range NN) (gI s) (GS s))) = lift (rg 0 n) (rg 0 n) idm
  exact lift_congr fun i a k b => by rw [mem_rg] at a b; /-> i : ℕ;  a : 0 ≤ i ∧ i < 0 + n;  k : ℕ;  b : 0 ≤ k ∧ k < 0 + n  ⊢ lab i = lab k → mm (range NN) (fun i k => GS s k i) (mm (range NN) (gI s) (GS s)) i k = idm i k -/ apply l <;> omega
theorem kap_L : lift al al (kap s) = (Eb s al)ᵀ * (KK s * Eb (1 - s) al) := by
  obtain ⟨-, -, -, -, a, b, -⟩ := HF.base 0 two_pos
  --> a : fI (jx (4 * 0 + 2)) 0 0 = 0;  b : fI (jy (4 * 0 + 2)) (1 + 0) (1 - 0) = 0
  have h : lift al al (kap 0) = (lift al al (GS 0))ᵀ * (lift al al (gm 2) * lift al al (GS 1)) := by lifts kap_eq kap0_eq gT1_eq
  rw [base_gram a b, (Opz_1 0).1] at h; have := S.1; interval_cases s
  --> h : lift al al (kap 0) = (lift al al (GS 0))ᵀ * ((Opz 0 * Ib 0)ᵀ * (KK 0 * Ib (1 - 0)) * lift al al (GS 1))
  --> S : Sd 0;  this : 0 < 2  ⊢ lift al al (kap 0) = (Eb 0 al)ᵀ * (KK 0 * Eb (1 - 0) al)
  · mats h Eb
  --> h : lift al al (kap 0) = (lift al al (GS 0))ᵀ * ((Opz 0 * Ib 0)ᵀ * (KK 0 * Ib (1 - 0)) * lift al al (GS 1))
  --> S : Sd 1;  this : 1 < 2  ⊢ lift al al (kap 1) = (Eb 1 al)ᵀ * (KK 1 * Eb (1 - 1) al)
  · exact (lift_T (M := kap 0)).symm.trans (by mats h Eb)
theorem GK_L : lift al al (GK s) = (KK s * Eb (1 - s) al)ᵀ * (KK s * Eb (1 - s) al) := by
  obtain ⟨a, b, -⟩ := HF.base s S.1
  --> a : fI (jx (4 * s + 0)) (1 + s) (1 - s) = 0;  b : fI (jy (4 * s + 0)) (1 + s) (1 - s) = 0
  trans (lift al al (GS (1 - s)))ᵀ * (lift al al (gm (4 * s + 0)) * lift al al (GS (1 - s)))
  --> ⊢ lift al al (GK s) = (lift al al (GS (1 - s)))ᵀ * (lift al al (gm (4 * s + 0)) * lift al al (GS (1 - s)))
  · lifts GK_eq gT1_eq (mul_assoc 2 2 s).symm
  --> ⊢ (lift al al (GS (1 - s)))ᵀ * (lift al al (gm (4 * s + 0)) * lift al al (GS (1 - s))) = …
  · rw [base_gram a b]; /-> ⊢ (lift al al (GS (1 - s)))ᵀ * ((Opz (1 + s) * Ib (1 - s))ᵀ * (Opz (1 + s) * Ib (1 - s)) * lift al al (GS (1 - s))) = … -/ mats Eb
theorem ovv_L : lift al al (ovv s) = vecMulVec (ovec s) (ovec s) := by
  obtain ⟨-, -, -, -, -, -, a, b⟩ := HF.base (1 - s) Sd.lt
  --> a : fI (jx (4 * (1 - s) + 3)) 0 (1 - s) = 0;  b : nop (jy (4 * (1 - s) + 3)) 0 80 0 1 = 0
  have l := HF.cuts.2.1
  --> l : lab 0 = 0
  have h : lift al (rg 0 1) (fun i _ => ov (1 - s) i) = (lift al al (GS (1 - s)))ᵀ * lift al (rg 0 1) (gg (4 * (1 - s) + 3) 0 0) := by
    lifts ov_eq; simp at hk; /-> i : ℕ;  hi : i ∈ al;  k : ℕ;  e : lab i = lab k;  hk : k = 0  ⊢ (if lab k = lab 0 then ∑ x ∈ range (kO (MA + 1)), if lab x = lab 0 then GS (1 - s) x i * gg (4 * (1 - s) + 3) 0 0 x 0 else 0 else 0) = ∑ x ∈ range (kO (MA + 1)), if lab x = lab k then GS (1 - s) x i * gg (4 * (1 - s) + 3) 0 0 x k else 0 -/ simp [hk]
  --> h : (lift al (rg 0 1) fun i x => ov (1 - s) i) = (lift al al (GS (1 - s)))ᵀ * lift al (rg 0 1) (gg (4 * (1 - s) + 3) 0 0)
  have o (ω) : Dr LL 80 0 ω = onev LL ω := eq_inv_of_mul_eq_one_right <| by
    --> ω : Om LL  ⊢ rc LL * Dr LL 80 0 ω = 1
    simpa [opr0, LL_eq] using congrFun₂ (opr_one (l := LL) (by simp [LL_eq])) ω ω
  have k : fam (rg 0 1) (drow 80 0) * (fam (rg 0 1) (drow 80 0))ᵀ = vecMulVec (onev LL) (onev LL) := by simp [fam_outer, rg_zero, l, drow, o, vecMulVec]
  refine .trans (by lifts ovv_eq; simp +contextual [ov_eq _ k, eq_comm]) (congr($h * $hᵀ).trans ?_)
  --> ⊢ (lift al al (GS (1 - s)))ᵀ * lift al (rg 0 1) (gg (4 * (1 - s) + 3) 0 0) * ((lift al al (GS (1 - s)))ᵀ * lift al (rg 0 1) (gg (4 * (1 - s) + 3) 0 0))ᵀ = vecMulVec (ovec s) (ovec s)
  rw [ovec, ← mul_vecMulVec, mulVec_transpose, ← vecMulVec_mul, ← k]; /-> ⊢ … = (Eb (1 - s) al)ᵀ * (fam (rg 0 1) (drow 80 0) * (fam (rg 0 1) (drow 80 0))ᵀ * Eb (1 - s) al) -/ mats (nop_gram a b) Eb Ib
theorem LZ_spec : (∀ i k, k < i → LZ s i k = 0) ∧ ∀ n ≤ Nn, (lift al al (LZ s))ᵀ * (lift al al (kap s) * lift al (rg 0 n) (LZ (1 - s))) = lift _ _ idm := by
  obtain ⟨a, -, b⟩ := lu_spec (N := NN) (1 - ·) kap LZF LZY LZ (by omega) (fun s h => by have := Sd.mk h; rw [← rg_zero]; mats kap_L) LZF_eq
    (fun _ _ _ => by rw [LZY_eq]; simp [idm]) (by simp [LZ_eq]) HF.LZ s S.1
  --> a : ∀ (i k : ℕ), k < i ∨ Nn ≤ i → LZ s i k = idm i k
  --> b : ∀ i < NN, ∀ k < NN, k < Nn → lab i = lab k → mm (range NN) (fun i k => LZ s k i) (mm (range NN) (kap s) (LZ (1 - s))) i k = idm i k
  refine ⟨fun i k h => (a i k (.inl h)).trans (if_neg h.ne'), fun n h => ?_⟩
  --> n : ℕ;  h : n ≤ Nn
  simp only [lift_T, lift_mul, rg_zero]; have := Nn_le
  --> this : Nn ≤ NN ∧ NN ≤ NC
  --> ⊢ lift al (rg 0 n) (mm (range NN) (fun i k => LZ s k i) (mm (range NN) (kap s) (LZ (1 - s)))) = lift al (rg 0 n) idm
  exact lift_congr fun i x k y => by rw [mem_rg] at x y; /-> i : ℕ;  x : 0 ≤ i ∧ i < 0 + NN;  k : ℕ;  y : 0 ≤ k ∧ k < 0 + n  ⊢ lab i = lab k → mm (range NN) (fun i k => LZ s k i) (mm (range NN) (kap s) (LZ (1 - s))) i k = idm i k -/ apply b <;> omega
theorem CF_L : lift al u (CF s) = lift al al (LZ (1 - s)) * lift al u (sw s) := by lifts CF_eq
theorem CF_id (h : u ⊆ al) : lift al u (CF s) = lift al u (LZ (1 - s)) := by rw [CF_L, sw_id s h, lift_sel h]
theorem FE_L (h : n ≤ NN) : lift (rg 0 n) u (FE s) = (Eb s (rg 0 n))ᵀ * Fb s u := by
  have : lift al u (FE s) = (Eb s al)ᵀ * Fb s u := by
    trans lift al al (kap s) * lift al u (CF s); /-> ⊢ lift al u (FE s) = lift al al (kap s) * lift al u (CF s) -/ exacts [by lifts FE_eq, by mats kap_L Fb Yb]
  exact ext fun x => congrFun₂ this ⟨_, _, rg_sub.2 h x.hi, x.hm⟩
theorem CI_L : Yb s u = Ib (1 - s) * lift al u (CI s) := by rw [Yb, Eb, Matrix.mul_assoc]; congr 1; /-> ⊢ lift al al (GS (1 - s)) * lift al u (CF s) = lift al u (CI s) -/ lifts CI_eq
theorem GF_L : lift u v (GF s 0) = (Fb s u)ᵀ * Fb s v := by
  trans (lift al u (CF s))ᵀ * (lift al al (GK s) * lift al v (CF s)); /-> ⊢ lift u v (GF s 0) = (lift al u (CF s))ᵀ * (lift al al (GK s) * lift al v (CF s)) -/ exacts [by lifts GF_eq gT2_eq, by mats GK_L Fb Yb]
theorem GY_L : lift u v (GF s 1) = (Yb s u)ᵀ * Yb s v := by
  trans (lift al u (CF s))ᵀ * lift al v (CF s); /-> ⊢ lift u v (GF s 1) = (lift al u (CF s))ᵀ * lift al v (CF s) -/ exacts [by lifts GF_eq, by mats Yb (asc (EE (1 - s) le_rfl))]
theorem PP (h : n ≤ NN) : Pm s n * Pm s n = Pm s n := by mats Pm (asc (EE s h))
theorem P_op (h : n ≤ NN) : op (Pm s n) ≤ 1 := op_proj (by simp [PP s h])
theorem P_gram {β : Type} (h : n ≤ NN) (X : Mat Pa β) : (Pm s n * X)ᵀ * (Pm s n * X) = Xᵀ * X - ((Eb s (rg 0 n))ᵀ * X)ᵀ * ((Eb s (rg 0 n))ᵀ * X) := by
  mats Pm (asc (EE s h))
theorem GR_L (h : m ≤ MA + 1) : lift u u (GR s m) = (Pm s (kO m) * Fb s u)ᵀ * (Pm s (kO m) * Fb s u) := by
  rw [P_gram s (kO_mono h), ← FE_L s (kO_mono h), ← GF_L]; /-> ⊢ lift u u (GR s m) = lift u u (GF s 0) - (lift (rg 0 (kO m)) u (FE s))ᵀ * lift (rg 0 (kO m)) u (FE s) -/ lifts GR_eq
@[simp] theorem Km_T : (Km s n)ᵀ = Km (1 - s) n := by simp [Km]
theorem Km_succ (m) : Km s (kO m) = Fb s (kr m) * (Fb (1 - s) (kr m))ᵀ + Km s (kO (m + 1)) := by
  have this (M N) : lift al (rg 0 (kO (m + 1))) M * (lift al _ N)ᵀ = lift al (rg 0 (kO m)) M * (lift al _ N)ᵀ + lift al (kr m) M * (lift al _ N)ᵀ := by
    lifts kO_succ sum_range_add
  --> this : ∀ (M N : ℕ → ℕ → ℝ), lift al (rg 0 (kO (m + 1))) M * (lift al (rg 0 (kO (m + 1))) N)ᵀ = lift al (rg 0 (kO m)) M * (lift al (rg 0 (kO m)) N)ᵀ + lift al (kr m) M * (lift al (kr m) N)ᵀ
  mats Km Fb Yb (asc (this _ _)); abel

section
variable (h : n ≤ Nn)
include h
theorem bio : (Fb (1 - s) (rg 0 n))ᵀ * Yb s u = lift _ _ (sw s) := by
  have k := rg_sub.2 (h.trans Nn_le.1)
  --> k : rg 0 n ⊆ al
  rw [← sel_lift k, ← lift_idT, ← (LZ_spec (1 - s)).2 n h]; /-> ⊢ (Fb (1 - s) (rg 0 n))ᵀ * Yb s u = ((lift al al (LZ (1 - s)))ᵀ * (lift al al (kap (1 - s)) * lift al (rg 0 n) (LZ (1 - (1 - s)))))ᵀ * lift al u (sw s) -/ mats Fb Yb kap_L (CF_id (1 - s) k) (CF_L s)
theorem KY (z : ∀ e < n, ∀ i ∈ u, sw s e i = 0) : Km s n * Yb s u = Fb s u := by
  rw [Km, Matrix.sub_mul, Matrix.mul_assoc, bio s h, show lift _ _ _ = 0 by ext x y; simp [lift, z x.i (by simpa only [mem_rg, zero_add, zero_le, true_and] using x.hi)]]; /-> ⊢ KK s * Yb s u - Fb s (rg 0 n) * 0 = Fb s u -/ simp [Fb]
theorem Y_tri : Yb s (rg 0 n) = Eb (1 - s) (rg 0 n) * lift (rg 0 n) (rg 0 n) (LZ (1 - s)) := by
  have k := rg_sub.2 (h.trans Nn_le.1)
  --> k : rg 0 n ⊆ al
  mats Yb Eb (CF_id s k); /-> ⊢ Ib (1 - s) * (lift al al (GS (1 - s)) * lift al (rg 0 n) (LZ (1 - s))) = Ib (1 - s) * (lift al (rg 0 n) (GS (1 - s)) * lift (rg 0 n) (rg 0 n) (LZ (1 - s))) -/ rw [lift_supp k fun i _ a k b => (LZ_spec _).1 _ _ (by rw [mem_rg] at a b; /-> i : ℕ;  x✝ : i ∈ al;  a : ¬(0 ≤ i ∧ i < 0 + n);  k : ℕ;  b : 0 ≤ k ∧ k < 0 + n  ⊢ k < i -/ omega)]
theorem KP : Km s n * Pm (1 - s) n = Km s n := by
  have := bio s h (u := rg 0 n)
  --> this : (Fb (1 - s) (rg 0 n))ᵀ * Yb s (rg 0 n) = lift (rg 0 n) (rg 0 n) (sw s)
  rw [sw_id s (rg_sub.2 (h.trans Nn_le.1)), lift_one, Y_tri s h, ← Matrix.mul_assoc, mul_eq_one_comm] at this
  --> this : lift (rg 0 n) (rg 0 n) (LZ (1 - s)) * ((Fb (1 - s) (rg 0 n))ᵀ * Eb (1 - s) (rg 0 n)) = 1
  have : Km s n * Eb (1 - s) (rg 0 n) = 0 := by rw [Km, Fb]; /-> ⊢ (KK s - KK s * Yb s (rg 0 n) * (Fb (1 - s) (rg 0 n))ᵀ) * Eb (1 - s) (rg 0 n) = 0 -/ mats (Y_tri s h) this
  mats Pm (asc this)
theorem PK : Pm s n * Km s n = Km s n := by simpa using congr($(KP (1 - s) h)ᵀ)
end

theorem kq0_le (p) : sn p (KK s * Pm (1 - s) NN) ≤ if p = 0 then min (kq0 s 0) (kq0 s 1) else kq0 s (min p 2) := by
  set M := KK s * Pm (1 - s) NN
  --> ⊢ sn p M ≤ if p = 0 then min (kq0 s 0) (kq0 s 1) else kq0 s (min p 2)
  have this (k) (h : k < 3) : trace ((Mᵀ * M) ^ (k + 1)) ≤ rtr (k + 1) - trace (lift al al (GK s) ^ (k + 1)) := by
    rw [le_sub_iff_add_le, GK_L, tr_pow_comm, tr_pow_comm _ᵀ, ← rtr_spec LL_eq h]
    --> ⊢ ((M * Mᵀ) ^ (k + 1)).trace + ((KK s * Eb (1 - s) al * (KK s * Eb (1 - s) al)ᵀ) ^ (k + 1)).trace ≤ (((ker false (aa 0) (aa 1) LL)ᵀ * ker false (aa 0) (aa 1) LL) ^ (k + 1)).trace
    refine (pinch Mᵀ (KK s * Eb (1 - s) al)ᵀ h).trans_eq ?_
    --> ⊢ ((Mᵀᵀ * Mᵀ + (KK s * Eb (1 - s) al)ᵀᵀ * (KK s * Eb (1 - s) al)ᵀ) ^ (k + 1)).trace = …
    mats M Pm (asc (EE (1 - s) le_rfl)); have := S.1; interval_cases s <;> simp [KK, ker_T]; /-> S : Sd 0;  this : 0 < 2  ⊢ ((ker false (aa 0) (aa 1) LL * ker true (aa 1) (aa 0) LL) ^ (k + 1)).trace = ((ker true (aa 1) (aa 0) LL * ker false (aa 0) (aa 1) LL) ^ (k + 1)).trace -/ exact tr_pow_comm ..
  have e : lift al al (GK s) ^ 2 = lift al al (GK2 s) := by rw [sq]; /-> ⊢ lift al al (GK s) * lift al al (GK s) = lift al al (GK2 s) -/ lifts GK2_eq
  have a : sn 1 M ≤ kq0 s 1 := by
    rw [kq0_eq]; refine le_nsq (le_nsq ?_); have := this 1 (by simp); rw [e] at this
    --> this : ((Mᵀ * M) ^ (1 + 1)).trace ≤ rtr (1 + 1) - trace (lift al al (GK2 s))
    --> ⊢ (sn 1 M ^ 2) ^ 2 ≤ rtr 2 - ∑ i ∈ range NN, ↑(dm (lab i / 4)) * GK2 s i i
    erw [s4_sq, hs_tr]; /-> ⊢ ((Mᵀ * M)ᵀ * (Mᵀ * M)).trace ≤ rtr 2 - ∑ i ∈ range NN, ↑(dm (lab i / 4)) * GK2 s i i -/ simpa [lift_tr, sum_rg, sq] using this
  rcases p with _ | _ | p
  --> ⊢ sn 0 M ≤ if 0 = 0 then min (kq0 s 0) (kq0 s 1) else kq0 s (min 0 2)
  · refine le_min ?_ ((op_le_s4 _).trans a)
    --> ⊢ sn 0 M ≤ kq0 s 0
    have := le_nsq ((pow_mul _ 3 2).ge.trans ((op_six M).trans (this 2 (by simp))))
    --> this : op M ^ 3 ≤ Numerics.sq (rtr (2 + 1) - trace (lift al al (GK s) ^ (2 + 1)))
    rw [pow_succ (lift al al _), e] at this; simp [lift_mul, lift_tr, sum_rg, mm] at this
    --> this : op M ^ 3 ≤ Numerics.sq (rtr 3 - ∑ x ∈ range NN, ↑(dm (lab x / 4)) * ∑ x_1 ∈ range NN, if lab x_1 = lab x then GK2 s x x_1 * GK s x_1 x else 0)
    have k {x y : ℝ} (h : op M ^ 3 ≤ x) (p : 0 < y) : op M ≤ Real.exp ((x + y).log / 3) := le_of_pow_le_pow_left₀ three_ne_zero (Real.exp_nonneg _) (by
      --> x y : ℝ;  h : op M ^ 3 ≤ x;  p : 0 < y  ⊢ op M ^ 3 ≤ Real.exp (Real.log (x + y) / 3) ^ 3
      grw [← Real.exp_nat_mul, Nat.cast_ofNat, mul_div_cancel₀ _ three_ne_zero, ← Real.le_exp_log]; /-> ⊢ op M ^ 3 ≤ x + y -/ linarith)
    simpa [kq0_eq] using! k (y := 1000000000000000⁻¹) this (by simp)
  --> ⊢ sn (0 + 1) M ≤ if 0 + 1 = 0 then min (kq0 s 0) (kq0 s 1) else kq0 s (min (0 + 1) 2)
  · exact a
  --> ⊢ sn (p + 1 + 1) M ≤ if p + 1 + 1 = 0 then min (kq0 s 0) (kq0 s 1) else kq0 s (min (p + 1 + 1) 2)
  · specialize this 0 (by simp); rw [pow_one, ← hs_tr] at this; /-> this : hs M ^ 2 ≤ rtr (0 + 1) - trace (lift al al (GK s) ^ (0 + 1)) -/ simpa [kq0_eq, lift_tr, sum_rg] using! le_nsq this

section
variable (h : m ≤ MA)
include h
theorem JM_L : Eb (1 - s) al * lift al al (JM s m) = Eb (1 - s) al - Yb s (rg 0 (kO m)) * (Fb (1 - s) (rg 0 (kO m)))ᵀ * Eb (1 - s) al ∧
    lift al al (XM s m) = (Km s (kO m) * Eb (1 - s) al)ᵀ * (Km s (kO m) * Eb (1 - s) al) := by
  have a : lift al al (JM s m) = 1 - lift al (rg 0 (kO m)) (CF s) * (lift al _ fun i k => FE (1 - s) i k)ᵀ := by lifts JM_eq
  --> a : lift al al (JM s m) = 1 - lift al (rg 0 (kO m)) (CF s) * (lift al (rg 0 (kO m)) fun i k => FE (1 - s) i k)ᵀ
  have b : lift al al (XM s m) = (lift al al (JM s m))ᵀ * (lift al al (GK s) - lift al al (GK s) * lift al (rg 0 (kO m)) (CF s) * (lift al _ (FE (1 - s)))ᵀ) := by
    lifts XM_eq GJ_eq gT2_eq
  --> b : lift al al (XM s m) = (lift al al (JM s m))ᵀ * (lift al al (GK s) - lift al al (GK s) * lift al (rg 0 (kO m)) (CF s) * (lift al (rg 0 (kO m)) (FE (1 - s)))ᵀ)
  mats a b FE_L GK_L Km Fb Yb
theorem kq_le (p) : sn p (Km s (kO m) * Pm (1 - s) NN) ≤ kq s m p := by
  have := (nrm_sp 3 s m 0 (kO m) p).le2 (A := Pm s (kO m) * Fb s _) (B := Pm (1 - s) (kO (MA + 1)) * Fb (1 - s) _) (by
    --> ⊢ (Pm s (kO m) * Fb s (rg 0 (kO m)))ᵀ * (Pm s (kO m) * Fb s (rg 0 (kO m))) * ((Pm (1 - s) (kO (MA + 1)) * Fb (1 - s) (rg 0 (kO m)))ᵀ * (Pm (1 - s) (kO (MA + 1)) * Fb (1 - s) (rg 0 (kO m)))) = lift (rg 0 (kO m)) (rg 0 (kO m)) (en3 s m)
    rw [← GR_L s (by omega), ← GR_L _ le_rfl]; /-> ⊢ lift (rg 0 (kO m)) (rg 0 (kO m)) (GR s m) * lift (rg 0 (kO m)) (rg 0 (kO m)) (GR (1 - s) (MA + 1)) = … -/ lifts en3_eq)
  --> this : sn p (Pm s (kO m) * Fb s (rg 0 (kO m)) * (Pm (1 - s) (kO (MA + 1)) * Fb (1 - s) (rg 0 (kO m)))ᵀ) ≤ nrm 3 s m 0 (kO m) p
  grw [kq_eq, ← kq0_le, ← this, ← sn_contr p (P_op s (kO_mono (m := m))) (KK s * _), ← sn_sub, ← PK s (kO_mono h)]; /-> ⊢ sn p (Pm s (kO m) * Km s (kO m) * Pm (1 - s) NN) ≤ sn p (Pm s (kO m) * (KK s * Pm (1 - s) NN) - Pm s (kO m) * Fb s (rg 0 (kO m)) * (Pm (1 - s) (kO (MA + 1)) * Fb (1 - s) (rg 0 (kO m)))ᵀ) -/ mats Km NN_eq
theorem KKT : Km s (kO m) * (Km s (kO m))ᵀ = Km s (kO m) * Eb (1 - s) al * (Km s (kO m) * Eb (1 - s) al)ᵀ +
    Km s (kO m) * Pm (1 - s) NN * (Km s (kO m) * Pm (1 - s) NN)ᵀ := by mats Pm (asc (EE (1 - s) le_rfl))
theorem jn_le (p) : sn p (Km s (kO m)) ≤ jn m p := by
  have this (s) [Sd s] : sn p (Km s (kO m)) ≤ jn0 s m p := by
    rw [jn0_eq, ← sn_T]; refine le_nsq ((sn_pyth p (A := (Km s (kO m) * Eb (1 - s) al)ᵀ) (B := (Km s (kO m) * Pm (1 - s) NN)ᵀ) (by simpa only [transpose_transpose] using KKT s h)).trans ?_)
    --> ⊢ sn p (Km s (kO m) * Eb (1 - s) al)ᵀ ^ 2 + sn p (Km s (kO m) * Pm (1 - s) NN)ᵀ ^ 2 ≤ nrm 2 s m 0 NN p ^ 2 + kq s m p ^ 2
    simp only [sn_T]; /-> ⊢ sn p (Km s (kO m) * Eb (1 - s) al) ^ 2 + sn p (Km s (kO m) * Pm (1 - s) NN) ^ 2 ≤ nrm 2 s m 0 NN p ^ 2 + kq s m p ^ 2 -/ exact add_le_add (sq_mono ((nrm_sp ..).le (JM_L s h).2.symm)) (sq_mono (kq_le s h p))
  rw [jn_eq]; have l := S.1; interval_cases s; /-> S : Sd 0;  l : 0 < 2  ⊢ sn p (Km 0 (kO m)) ≤ jn0 0 m p -/ exacts [this 0, by simpa using (sn_T p _).trans_le (this 0)]
theorem tau_le (e : Km s (kO m) * Yb s (kr (MA + m)) = Fb s _) : op (Km s (kO m) * (Km s (kO m))ᵀ - Fb s (kr (MA + m)) * (Fb s (kr (MA + m)))ᵀ) ≤ tau s m := by
  have a := top_sp 8 s m 0 NN
  --> a : Sp (lift al al (en8 s m)) (top 8 s m 0 NN 4)
  rw [show lift al al _ = (1 - lift al (kr (MA + m)) (CF s) * (lift al _ (CF s))ᵀ) * lift al al (XM s m) by lifts en8_eq SM_eq, (JM_L s h).2, ← Matrix.mul_assoc] at a
  --> a : Sp ((1 - lift al (kr (MA + m)) (CF s) * (lift al (kr (MA + m)) (CF s))ᵀ) * (Km s (kO m) * Eb (1 - s) al)ᵀ * (Km s (kO m) * Eb (1 - s) al)) (top 8 s m 0 NN 4)
  have b : op _ ≤ _ := kq_le s h 0
  --> b : op (Km s (kO m) * Pm (1 - s) NN) ≤ kq s m 0
  grw [tau_eq, KKT s h, add_sub_right_comm, op_add, op_mul, op_T, ← sq, sq_mono b, ← a.comm.op_le (by mats), ← e]; /-> ⊢ op (Km s (kO m) * Eb (1 - s) al * (Km s (kO m) * Eb (1 - s) al)ᵀ - Km s (kO m) * Yb s (kr (MA + m)) * (Km s (kO m) * Yb s (kr (MA + m)))ᵀ) + kq s m 0 ^ 2 ≤ op (Km s (kO m) * Eb (1 - s) al * ((1 - lift al (kr (MA + m)) (CF s) * (lift al (kr (MA + m)) (CF s))ᵀ) * (Km s (kO m) * Eb (1 - s) al)ᵀ)) + kq s m 0 ^ 2 -/ mats Yb
end

theorem ov_le : en (ovec s) ^ 2 ≤ 1 := by
  simpa [en_onev, ovec] using sq_mono ((en_mulVec _ (onev LL)).trans (mul_le_r ((op_T _).trans_le (op_iso (EE (1 - s) le_rfl)))) : en (ovec s) ≤ _)
theorem P_en (x) : en (Pm s NN *ᵥ x) ^ 2 = en x ^ 2 - en ((Eb s al)ᵀ *ᵥ x) ^ 2 := by
  rw [en_mulVec_sq, en_mulVec_sq, Pm_T, PP s le_rfl]; /-> ⊢ x ⬝ᵥ Pm s NN *ᵥ x = en x ^ 2 - x ⬝ᵥ ((Eb s al)ᵀᵀ * (Eb s al)ᵀ) *ᵥ x -/ simp [Pm, sub_mulVec, en_dot]
theorem K_sup : Sb (KK s) √(cC s) ∧ 0 ≤ cC s := by
  have this (ω) : en (rc LL • KK s ω) ^ 2 ≤ cC s := by
    obtain ⟨a, b⟩ := ker_row (s = 1) (aa s) (aa (1 - s)) LL ω
    --> a : (rc LL • ker (decide (s = 1)) (aa s) (aa (1 - s)) LL ω ⬝ᵥ onev LL) ^ 2 ≤ (1 + 3 * aa s ^ 2) ^ 2 ^ LL
    --> b : en (rc LL • ker (decide (s = 1)) (aa s) (aa (1 - s)) LL ω) ^ 2 = (1 + 3 * aa s ^ 2) ^ 2 ^ LL * ((1 + 3 * aa (1 - s) ^ 2) ^ 2 ^ LL - (1 - aa (1 - s) ^ 2) ^ 2 ^ LL) / 4 + (1 - aa (1 - s) ^ 2) ^ 2 ^ LL * (rc LL • ker (decide (s = 1)) (aa s) (aa (1 - s)) LL ω ⬝ᵥ onev LL) ^ 2
    have c := mul_le_l a (HF.cd s S.1).1
    --> c : cb s * (rc LL • ker (decide (s = 1)) (aa s) (aa (1 - s)) LL ω ⬝ᵥ onev LL) ^ 2 ≤ cb s * (1 + 3 * aa s ^ 2) ^ 2 ^ LL
    simp only [cC_eq, ca_eq, cb_eq, cU_eq, show 67108864 = 2 ^ LL by simp [LL_eq], KK] at *; push_cast at *; /-> c : (1 - aa (1 - s) ^ 2) ^ 2 ^ LL * … ≤ (1 - aa (1 - s) ^ 2) ^ 2 ^ LL * (1 + 3 * aa s ^ 2) ^ 2 ^ LL  ⊢ en (rc LL • ker (decide (s = 1)) (aa s) (aa (1 - s)) LL ω) ^ 2 ≤ (1 + 3 * aa s ^ 2) ^ 2 ^ LL * ((1 + 3 * aa (1 - s) ^ 2) ^ 2 ^ LL - (1 - aa (1 - s) ^ 2) ^ 2 ^ LL) / 4 + (1 - aa (1 - s) ^ 2) ^ 2 ^ LL * (1 + 3 * aa s ^ 2) ^ 2 ^ LL -/ linarith
  exact ⟨fun ω => Real.le_sqrt_of_sq_le (this ω), (sq_nonneg _).trans (this Classical.ofNonempty)⟩
theorem K_row (ω) : en (rc LL • KK s ω) ^ 2 ≤ ca2 s + cb s * (ovec s ⬝ᵥ (Eb (1 - s) al)ᵀ *ᵥ (rc LL • KK s ω)) ^ 2 := by
  have b : en (rc LL • KK s ω) ^ 2 = ca s + cb s * ((rc LL • KK s ω) ⬝ᵥ onev LL) ^ 2 := by
    simp only [ca_eq, cb_eq, cU_eq, show 67108864 = 2 ^ LL by simp [LL_eq]]; push_cast; /-> ⊢ en (rc LL • KK s ω) ^ 2 = (1 + 3 * aa s ^ 2) ^ 2 ^ LL * ((1 + 3 * aa (1 - s) ^ 2) ^ 2 ^ LL - (1 - aa (1 - s) ^ 2) ^ 2 ^ LL) / 4 + (1 - aa (1 - s) ^ 2) ^ 2 ^ LL * (rc LL • KK s ω ⬝ᵥ onev LL) ^ 2 -/ exact (ker_row ..).2
  have c := (K_sup s).1 ω; generalize rc LL • KK s ω = k at *
  --> k : Pa → ℝ;  b : en k ^ 2 = ca s + cb s * (k ⬝ᵥ onev LL) ^ 2;  c : en k ≤ √(cC s)
  --> ⊢ en k ^ 2 ≤ ca2 s + cb s * (ovec s ⬝ᵥ (Eb (1 - s) al)ᵀ *ᵥ k) ^ 2
  have q := le_nsq (P_en (1 - s) (onev LL)).le
  --> q : en (Pm (1 - s) NN *ᵥ onev LL) ≤ Numerics.sq (en (onev LL) ^ 2 - en ((Eb (1 - s) al)ᵀ *ᵥ onev LL) ^ 2)
  rw [en_onev, one_pow, ← ovec, en_dot, ← trace_vecMulVec, ← ovv_L, lift_tr, rg_zero] at q
  --> q : en (Pm (1 - s) NN *ᵥ onev LL) ≤ Numerics.sq (1 - ∑ i ∈ range NN, ↑(dm (lab i / 4)) * ovv s i i)
  have d {x t} (h : en x ≤ t) := (abs_dot k x).trans (mul_le c h)
  --> d : ∀ {x : Pa → ℝ} {t : ℝ}, en x ≤ t → |k ⬝ᵥ x| ≤ √(cC s) * t
  have x := d q; have y := d (en_onev LL).le; have z := d (x := Eb (1 - s) al *ᵥ ovec s) (le_of_sq zero_le_one (by
    --> x : |k ⬝ᵥ Pm (1 - s) NN *ᵥ onev LL| ≤ √(cC s) * Numerics.sq (1 - ∑ i ∈ range NN, ↑(dm (lab i / 4)) * ovv s i i)
    --> y : |k ⬝ᵥ onev LL| ≤ √(cC s) * 1  ⊢ en (Eb (1 - s) al *ᵥ ovec s) ^ 2 ≤ 1 ^ 2
    rw [en_mulVec_sq, EE _ le_rfl, one_mulVec, ← en_dot, one_pow]; /-> ⊢ en (ovec s) ^ 2 ≤ 1 -/ exact ov_le s))
  --> x : |k ⬝ᵥ Pm (1 - s) NN *ᵥ onev LL| ≤ √(cC s) * Numerics.sq (1 - ∑ i ∈ range NN, ↑(dm (lab i / 4)) * ovv s i i)
  --> y : |k ⬝ᵥ onev LL| ≤ √(cC s) * 1;  z : |k ⬝ᵥ Eb (1 - s) al *ᵥ ovec s| ≤ √(cC s) * 1
  have := (le_abs_self _).trans ((abs_mul ..).trans_le (mul_le x ((abs_add_le ..).trans (add_le_add y z))))
  --> this : k ⬝ᵥ Pm (1 - s) NN *ᵥ onev LL * (k ⬝ᵥ onev LL + k ⬝ᵥ Eb (1 - s) al *ᵥ ovec s) ≤ √(cC s) * Numerics.sq (1 - ∑ i ∈ range NN, ↑(dm (lab i / 4)) * ovv s i i) * (√(cC s) * 1 + √(cC s) * 1)
  replace := (mul_le_l this (HF.cd s S.1).1).trans (mul_le_r (HF.cd s S.1).2.1.le (by rw [sq_eq]; /-> ⊢ 0 ≤ √(cC s) * √(1 - ∑ i ∈ range NN, ↑(dm (lab i / 4)) * ovv s i i + |par 0 0|) * (√(cC s) * 1 + √(cC s) * 1) -/ positivity))
  --> this : cb s * (k ⬝ᵥ Pm (1 - s) NN *ᵥ onev LL * …) ≤ 1 * (… * (√(cC s) * 1 + √(cC s) * 1))
  rw [Pm, sub_mulVec, one_mulVec, ← mulVec_mulVec, ← ovec, dotProduct_sub] at this
  --> this : cb s * ((k ⬝ᵥ onev LL - k ⬝ᵥ Eb (1 - s) al *ᵥ ovec s) * …) ≤ …
  rw [dotProduct_comm, ← dot_T, ca2_eq, ← Real.sq_sqrt (K_sup s).2]; push_cast; /-> ⊢ en k ^ 2 ≤ ca s + 2 * √(cC s) ^ 2 * Numerics.sq (1 - ∑ i ∈ range NN, ↑(dm (lab i / 4)) * ovv s i i) + cb s * (k ⬝ᵥ Eb (1 - s) al *ᵥ ovec s) ^ 2 -/ linarith
theorem K_quad2 (ω) {D t} (h : Sp (D * lift al al (WW s)) t) (e : Dᵀ = D) :
    let u := (Eb (1 - s) al)ᵀ *ᵥ (rc LL • KK s ω); ∃ q, (0 ≤ q ∧ u ⬝ᵥ D *ᵥ u ≤ t * q) ∧ q ≤ ca2 s ∧ q ≤ u ⬝ᵥ u - cb s * (ovec s ⬝ᵥ u) ^ 2 := by
  have a := K_row s ω; have b := (sq_nonneg _).trans_eq (P_en (1 - s) (rc LL • KK s ω)); obtain ⟨c, d, -⟩ := HF.cd s S.1
  --> a : en (rc LL • KK s ω) ^ 2 ≤ ca2 s + cb s * (ovec s ⬝ᵥ (Eb (1 - s) al)ᵀ *ᵥ rc LL • KK s ω) ^ 2
  --> b : 0 ≤ en (rc LL • KK s ω) ^ 2 - en ((Eb (1 - s) al)ᵀ *ᵥ rc LL • KK s ω) ^ 2;  c : 0 ≤ cb s
  --> d : cb s < 1
  have w : lift al al (WW s) = 1 + (cb s / (1 - cb s)) • lift al al (ovv s) := by lifts WW_eq
  generalize (Eb (1 - s) al)ᵀ *ᵥ (rc LL • KK s ω) = u at *; push_cast at c d
  --> u : Ix al → ℝ;  a : en (rc LL • KK s ω) ^ 2 ≤ ca2 s + cb s * (ovec s ⬝ᵥ u) ^ 2
  --> b : 0 ≤ en (rc LL • KK s ω) ^ 2 - en u ^ 2
  --> ⊢ let u := u; ∃ q, (0 ≤ q ∧ u ⬝ᵥ D *ᵥ u ≤ t * q) ∧ q ≤ ca2 s ∧ q ≤ u ⬝ᵥ u - cb s * (ovec s ⬝ᵥ u) ^ 2
  obtain ⟨r, hr⟩ : ∃ r, r ^ 2 = cb s / (1 - cb s) := ⟨_, Real.sq_sqrt (by bound)⟩
  let B : Mat (Ix al) (Option (Ix al)) := of fun i k => k.elim (r * ovec s i) (kd i)
  let x (k : Option (Ix al)) := k.elim (r * (1 - cb s) * ovec s ⬝ᵥ u) (u - (cb s * ovec s ⬝ᵥ u) • ovec s)
  rw [show lift al al _ = B * Bᵀ by rw [w, ovv_L, ← hr]; ext; simp [B, mul_apply, kd, one_apply, vecMulVec]; ring, ← Matrix.mul_assoc] at h
  --> h : Sp (D * B * Bᵀ) t
  rw [eq_div_iff (by linarith)] at hr
  --> hr : r ^ 2 * (1 - cb s) = cb s
  have k : B *ᵥ x = u := by ext i; rw [mulVec, dotProduct]; simp [B, x, kd]; /-> i : Ix al  ⊢ r * ovec s i * (r * (1 - cb s) * ovec s ⬝ᵥ u) + (u i - cb s * ovec s ⬝ᵥ u * ovec s i) = u i -/ linear_combination ovec s i * ovec s ⬝ᵥ u * hr
  refine ⟨x none ^ 2 + en (u - (cb s * ovec s ⬝ᵥ u) • ovec s) ^ 2, ⟨by positivity, le_trans ?_ ((quad_le _ x).trans (mul_le (h.comm.op_le (by mats e)) (le_of_eq ?_)))⟩, ?_⟩
  --> ⊢ u ⬝ᵥ D *ᵥ u ≤ x ⬝ᵥ (Bᵀ * (D * B)) *ᵥ x
  · simp only [← mulVec_mulVec, dot_T Bᵀ, transpose_transpose, k, le_rfl]
  --> ⊢ en x ^ 2 = x none ^ 2 + en (u - (cb s * ovec s ⬝ᵥ u) • ovec s) ^ 2
  · simp [en_sq, x]
  --> ⊢ x none ^ 2 + en (u - (cb s * ovec s ⬝ᵥ u) • ovec s) ^ 2 ≤ ca2 s ∧ x none ^ 2 + en (u - (cb s * ovec s ⬝ᵥ u) • ovec s) ^ 2 ≤ u ⬝ᵥ u - cb s * (ovec s ⬝ᵥ u) ^ 2
  have := mul_le_l (ov_le s) (sq_nonneg (cb s * ovec s ⬝ᵥ u))
  --> this : (cb s * ovec s ⬝ᵥ u) ^ 2 * en (ovec s) ^ 2 ≤ (cb s * ovec s ⬝ᵥ u) ^ 2 * 1
  simp [en_dot, x, dotProduct_comm u (ovec s)] at a b this ⊢; constructor <;> linarith [congr($hr * (1 - cb s) * (ovec s ⬝ᵥ u) ^ 2)]
omit S in
theorem row_mul {β : Type} (A : Mat Pa Pa) (X : Mat Pa β) (ω) : rc LL • (A * X) ω = Xᵀ *ᵥ (rc LL • A ω) := by rw [mulVec_smul, mulVec_transpose]; /-> ⊢ rc LL • (A * X) ω = rc LL • A ω ᵥ* X -/ rfl
theorem KX_sup {β : Type} [Fintype β] {X : Mat Pa β} {t} (h : sn 0 X ≤ t) : Sb (KK s * X) (√(cC s) * t) := fun ω => by
  --> ⊢ en (rc LL • (KK s * X) ω) ≤ √(cC s) * t
  rw [row_mul, mul_comm]; /-> ⊢ en (Xᵀ *ᵥ rc LL • KK s ω) ≤ t * √(cC s) -/ exact (en_mulVec ..).trans (mul_le (by simpa) ((K_sup s).1 ω))
theorem fsup_le (A) : Sb (Fb s (kr A)) (fsup s A) := fun ω => by
  --> ⊢ en (rc LL • Fb s (kr A) ω) ≤ fsup s A
  rw [fsup_eq]; refine le_min (KX_sup s ((nrm_sp ..).le (GY_L s).symm) ω) (Real.le_sqrt_of_sq_le ?_)
  --> ⊢ en (rc LL • Fb s (kr A) ω) ^ 2 ≤ top 5 s 0 (kO A) (kN A) 4 * ca2 s
  have a := top_sp 5 s 0 (kO A) (kN A)
  --> a : Sp (lift (rg (kO A) (kN A)) (rg (kO A) (kN A)) (en5 s 0)) (top 5 s 0 (kO A) (kN A) 4)
  rw [show lift _ _ _ = (lift al (kr A) (CF s))ᵀ * (lift al al (WW s) * lift al (kr A) (CF s)) by lifts en5_eq WC_eq, ← Matrix.mul_assoc] at a
  --> a : Sp ((lift al (kr A) (CF s))ᵀ * lift al al (WW s) * lift al (kr A) (CF s)) (top 5 s 0 (kO A) (kN A) 4)
  rw [Fb, row_mul, Yb, transpose_mul, ← mulVec_mulVec, en_mulVec_sq]
  --> ⊢ (Eb (1 - s) al)ᵀ *ᵥ rc LL • KK s ω ⬝ᵥ ((lift al (kr A) (CF s))ᵀᵀ * (lift al (kr A) (CF s))ᵀ) *ᵥ (Eb (1 - s) al)ᵀ *ᵥ rc LL • KK s ω ≤ top 5 s 0 (kO A) (kN A) 4 * ca2 s
  exact (K_quad2 s ω (by simpa [Matrix.mul_assoc] using a.comm) (by simp)).elim fun q h => h.1.2.trans (mul_le_l h.2.1 a.1)
theorem Km_row (h : m ≤ MA) (ω) : let u := (Eb (1 - s) al)ᵀ *ᵥ (rc LL • KK s ω)
    (lift al al (DM s m))ᵀ = lift al al (DM s m) ∧ en (rc LL • Km s (kO m) ω) ^ 2 ≤ c0 s m + u ⬝ᵥ lift al al (DM s m) *ᵥ u := by
  rw [show lift al al _ = lift al al (JM s m) * (lift al al (JM s m))ᵀ - 1 + cb s • lift al al (ovv s) by lifts DM_eq, ovv_L]
  --> ⊢ let u := (Eb (1 - s) al)ᵀ *ᵥ rc LL • KK s ω; (lift al al (JM s m) * (lift al al (JM s m))ᵀ - 1 + cb s • vecMulVec (ovec s) (ovec s))ᵀ = lift al al (JM s m) * (lift al al (JM s m))ᵀ - 1 + cb s • vecMulVec (ovec s) (ovec s) ∧ en (rc LL • Km s (kO m) ω) ^ 2 ≤ c0 s m + u ⬝ᵥ (lift al al (JM s m) * (lift al al (JM s m))ᵀ - 1 + cb s • vecMulVec (ovec s) (ovec s)) *ᵥ u
  let J := 1 - Yb s (rg 0 (kO m)) * (Fb (1 - s) (rg 0 (kO m)))ᵀ
  have x := KX_sup s ((nrm_sp 4 s m 0 (kO m) 0).le2 (A := Yb s _) (B := Pm (1 - s) (kO (MA + 1)) * Fb (1 - s) _) (by
    --> ⊢ (Yb s (rg 0 (kO m)))ᵀ * Yb s (rg 0 (kO m)) * ((Pm (1 - s) (kO (MA + 1)) * Fb (1 - s) (rg 0 (kO m)))ᵀ * (Pm (1 - s) (kO (MA + 1)) * Fb (1 - s) (rg 0 (kO m)))) = lift (rg 0 (kO m)) (rg 0 (kO m)) (en4 s m)
    rw [← GY_L, ← GR_L _ le_rfl]; lifts en4_eq)) ω
  --> x : en (rc LL • (KK s * (Yb s (rg 0 (kO m)) * (Pm (1 - s) (kO (MA + 1)) * Fb (1 - s) (rg 0 (kO m)))ᵀ)) ω) ≤ √(cC s) * nrm 4 s m 0 (kO m) 0
  rw [show Km s (kO m) = KK s * J by mats Km J Fb]; rw [row_mul] at x ⊢
  --> x : en (…ᵀ *ᵥ rc LL • KK s ω) ≤ √(cC s) * nrm 4 s m 0 (kO m) 0
  --> ⊢ let u := (Eb (1 - s) al)ᵀ *ᵥ rc LL • KK s ω; … ∧ en (Jᵀ *ᵥ rc LL • KK s ω) ^ 2 ≤ …
  have a := K_row s ω; have c := (K_sup s).1 ω; generalize rc LL • KK s ω = k at *
  --> k : Pa → ℝ;  x : en (… *ᵥ k) ≤ √(cC s) * nrm 4 s m 0 (kO m) 0
  --> a : en k ^ 2 ≤ ca2 s + cb s * (ovec s ⬝ᵥ (Eb (1 - s) al)ᵀ *ᵥ k) ^ 2;  c : en k ≤ √(cC s)
  --> ⊢ let u := (Eb (1 - s) al)ᵀ *ᵥ k; … ∧ en (Jᵀ *ᵥ k) ^ 2 ≤ …
  have p := P_en (1 - s) k; have q := P_en (1 - s) (Jᵀ *ᵥ k)
  --> p : en (Pm (1 - s) NN *ᵥ k) ^ 2 = en k ^ 2 - en ((Eb (1 - s) al)ᵀ *ᵥ k) ^ 2
  --> q : en (Pm (1 - s) NN *ᵥ Jᵀ *ᵥ k) ^ 2 = en (Jᵀ *ᵥ k) ^ 2 - en ((Eb (1 - s) al)ᵀ *ᵥ Jᵀ *ᵥ k) ^ 2
  rw [mulVec_mulVec _ _ᵀ, ← transpose_mul, show J * Eb (1 - s) al = _ from .trans (by mats J) (JM_L s h).1.symm, transpose_mul, ← mulVec_mulVec, en_mulVec_sq (lift al al _)ᵀ] at q
  --> q : en (Pm (1 - s) NN *ᵥ Jᵀ *ᵥ k) ^ 2 = en (Jᵀ *ᵥ k) ^ 2 - (Eb (1 - s) al)ᵀ *ᵥ k ⬝ᵥ ((lift al al (JM s m))ᵀᵀ * (lift al al (JM s m))ᵀ) *ᵥ (Eb (1 - s) al)ᵀ *ᵥ k
  generalize hy : (Yb s _ * _ᵀ)ᵀ *ᵥ k = y at x
  --> y : Om LL → ℝ
  --> hy : (Yb s (rg 0 (kO m)) * (Pm (1 - s) (kO (MA + 1)) * Fb (1 - s) (rg 0 (kO m)))ᵀ)ᵀ *ᵥ k = y
  --> x : en y ≤ √(cC s) * nrm 4 s m 0 (kO m) 0
  rw [show Pm (1 - s) NN *ᵥ Jᵀ *ᵥ k = Pm (1 - s) NN *ᵥ k - y by mats hy.symm J sub_mulVec mulVec_sub NN_eq] at q
  --> q : en (Pm (1 - s) NN *ᵥ k - y) ^ 2 = …
  have d := (abs_le.1 ((abs_dot y (Pm (1 - s) NN *ᵥ k)).trans (mul_le x ((le_of_sq (by simp) (by simp [p])).trans c)))).1
  --> d : -(√(cC s) * nrm 4 s m 0 (kO m) 0 * √(cC s)) ≤ y ⬝ᵥ Pm (1 - s) NN *ᵥ k
  replace x := sq_mono x
  --> x : en y ^ 2 ≤ (√(cC s) * nrm 4 s m 0 (kO m) 0) ^ 2
  generalize Pm (1 - s) NN *ᵥ k = z at *; generalize (Eb (1 - s) al)ᵀ *ᵥ k = u at *
  --> z : Om LL → ℝ;  d : -(√(cC s) * nrm 4 s m 0 (kO m) 0 * √(cC s)) ≤ y ⬝ᵥ z;  u : Ix al → ℝ
  --> a : en k ^ 2 ≤ ca2 s + cb s * (ovec s ⬝ᵥ u) ^ 2;  p : en z ^ 2 = en k ^ 2 - en u ^ 2
  --> q : en (z - y) ^ 2 = en (Jᵀ *ᵥ k) ^ 2 - u ⬝ᵥ ((lift al al (JM s m))ᵀᵀ * (lift al al (JM s m))ᵀ) *ᵥ u
  --> ⊢ let u := u; …
  rw [c0_eq, ← Real.sq_sqrt (K_sup s).2]
  --> ⊢ let u := u; … ∧ en (Jᵀ *ᵥ k) ^ 2 ≤ ca2 s + √(cC s) ^ 2 * ((1 + nrm 4 s m 0 (kO m) 0) ^ 2 - 1) + …
  simp [en_dot, add_mulVec, sub_mulVec, smul_mulVec, vecMulVec_mulVec, dotProduct_comm z y, dotProduct_comm u (ovec s)] at a p q x ⊢; /-> a : k ⬝ᵥ k ≤ ca2 s + cb s * (ovec s ⬝ᵥ u) ^ 2;  p : z ⬝ᵥ z = k ⬝ᵥ k - u ⬝ᵥ u;  q : z ⬝ᵥ z - y ⬝ᵥ z - (y ⬝ᵥ z - y ⬝ᵥ y) = Jᵀ *ᵥ k ⬝ᵥ Jᵀ *ᵥ k - u ⬝ᵥ (lift al al (JM s m) * (lift al al (JM s m))ᵀ) *ᵥ u;  x : y ⬝ᵥ y ≤ (√(cC s) * nrm 4 s m 0 (kO m) 0) ^ 2  ⊢ Jᵀ *ᵥ k ⬝ᵥ Jᵀ *ᵥ k ≤ … + (u ⬝ᵥ (lift al al (JM s m) * (lift al al (JM s m))ᵀ) *ᵥ u - u ⬝ᵥ u + cb s * (ovec s ⬝ᵥ u * ovec s ⬝ᵥ u)) -/ linarith
theorem ksup_le (h : m ≤ MA) : Sb (Km s (kO m)) (ksup s m) := fun ω => by
  --> ⊢ en (rc LL • Km s (kO m) ω) ≤ ksup s m
  obtain ⟨a, b⟩ := Km_row s h ω
  --> a : (lift al al (DM s m))ᵀ = lift al al (DM s m)
  --> b : en (rc LL • Km s (kO m) ω) ^ 2 ≤ c0 s m + (Eb (1 - s) al)ᵀ *ᵥ rc LL • KK s ω ⬝ᵥ lift al al (DM s m) *ᵥ (Eb (1 - s) al)ᵀ *ᵥ rc LL • KK s ω
  obtain ⟨q, ⟨p, c⟩, d, e⟩ := K_quad2 s ω (D := lift al al (DM s m) + 1 - cb s • lift al al (ovv s)) (t := top 6 s m 0 NN 4)
    (by convert top_sp 6 s m 0 NN using 1; lifts en6_eq) (by simp [a, ovv_L])
  --> q : ℝ;  p : 0 ≤ q
  --> c : (Eb (1 - s) al)ᵀ *ᵥ rc LL • KK s ω ⬝ᵥ (lift al al (DM s m) + 1 - cb s • lift al al (ovv s)) *ᵥ (Eb (1 - s) al)ᵀ *ᵥ rc LL • KK s ω ≤ top 6 s m 0 NN 4 * q
  --> d : q ≤ ca2 s
  --> e : q ≤ (Eb (1 - s) al)ᵀ *ᵥ rc LL • KK s ω ⬝ᵥ (Eb (1 - s) al)ᵀ *ᵥ rc LL • KK s ω - cb s * (ovec s ⬝ᵥ (Eb (1 - s) al)ᵀ *ᵥ rc LL • KK s ω) ^ 2
  rw [ksup_eq]; refine Real.le_sqrt_of_sq_le (b.trans (add_le_add le_rfl ?_)); grw [← d, ← le_abs_self (_ - _)]
  --> ⊢ (Eb (1 - s) al)ᵀ *ᵥ rc LL • KK s ω ⬝ᵥ lift al al (DM s m) *ᵥ (Eb (1 - s) al)ᵀ *ᵥ rc LL • KK s ω ≤ (top 6 s m 0 NN 4 - 1) * q
  generalize (Eb (1 - s) al)ᵀ *ᵥ _ = u at c e ⊢
  --> u : Ix al → ℝ
  --> c : u ⬝ᵥ (lift al al (DM s m) + 1 - cb s • lift al al (ovv s)) *ᵥ u ≤ top 6 s m 0 NN 4 * q
  --> e : q ≤ u ⬝ᵥ u - cb s * (ovec s ⬝ᵥ u) ^ 2
  --> ⊢ u ⬝ᵥ lift al al (DM s m) *ᵥ u ≤ (top 6 s m 0 NN 4 - 1) * q
  simp [ovv_L, add_mulVec, sub_mulVec, smul_mulVec, vecMulVec_mulVec, dotProduct_comm u (ovec s)] at c; /-> c : u ⬝ᵥ lift al al (DM s m) *ᵥ u + u ⬝ᵥ u ≤ top 6 s m 0 NN 4 * q + cb s * (ovec s ⬝ᵥ u * ovec s ⬝ᵥ u) -/ linarith
theorem cd_le (h : m = 1 ∨ m = 2) (ω) : en (rc LL • Km s (kO m) ω) ^ 2 ≤ cd s m + ∑ b, th s m b.i * (rc LL * Fb s (kr (MA + 4)) ω b) ^ 2 := by
  obtain ⟨a, b⟩ := Km_row s (m := m) (by have := HF.cuts.2.2.2.1; omega) ω
  --> a : (lift al al (DM s m))ᵀ = lift al al (DM s m)
  --> b : en (rc LL • Km s (kO m) ω) ^ 2 ≤ c0 s m + (Eb (1 - s) al)ᵀ *ᵥ rc LL • KK s ω ⬝ᵥ lift al al (DM s m) *ᵥ (Eb (1 - s) al)ᵀ *ᵥ rc LL • KK s ω
  have c : cd0 s m ≤ cd s m := by rcases h with rfl | rfl <;> simp [HF.cd s S.1]
  have d := top_sp 7 s m 0 NN
  --> d : Sp (lift al al (en7 s m)) (top 7 s m 0 NN 4)
  rw [show lift _ _ _ = lift al al (DM s m) - lift al (kr (MA + 4)) (CF s) * dg (kr (MA + 4)) (th s m) * (lift al _ (CF s))ᵀ by lifts en7_eq] at d
  --> d : Sp (lift al al (DM s m) - lift al (kr (MA + 4)) (CF s) * dg (kr (MA + 4)) (th s m) * (lift al (kr (MA + 4)) (CF s))ᵀ) (top 7 s m 0 NN 4)
  have e := (quad_le _ _).trans (mul_le (d.op_le (by mats a)) (sq_mono (KX_sup s (op_iso (EE (1 - s) le_rfl)) ω)))
  --> e : rc LL • (KK s * Eb (1 - s) al) ω ⬝ᵥ (lift al al (DM s m) - lift al (kr (MA + 4)) (CF s) * dg (kr (MA + 4)) (th s m) * (lift al (kr (MA + 4)) (CF s))ᵀ) *ᵥ rc LL • (KK s * Eb (1 - s) al) ω ≤ top 7 s m 0 NN 4 * (√(cC s) * 1) ^ 2
  have f (b) : rc LL * Fb s (kr (MA + 4)) ω b = _ := congrFun (row_mul ..) b
  --> f : ∀ (b : Ix (kr (MA + 4))), rc LL * Fb s (kr (MA + 4)) ω b = ((Yb s (kr (MA + 4)))ᵀ *ᵥ rc LL • KK s ω) b
  simp only [row_mul, sub_mulVec, dotProduct_sub, ← mulVec_mulVec, dot_T (lift _ _ (CF s)), mul_one, Real.sq_sqrt (K_sup s).2] at e
  --> e : (Eb (1 - s) al)ᵀ *ᵥ rc LL • KK s ω ⬝ᵥ lift al al (DM s m) *ᵥ (Eb (1 - s) al)ᵀ *ᵥ rc LL • KK s ω - (lift al (kr (MA + 4)) (CF s))ᵀ *ᵥ (Eb (1 - s) al)ᵀ *ᵥ rc LL • KK s ω ⬝ᵥ dg (kr (MA + 4)) (th s m) *ᵥ (lift al (kr (MA + 4)) (CF s))ᵀ *ᵥ (Eb (1 - s) al)ᵀ *ᵥ rc LL • KK s ω ≤ top 7 s m 0 NN 4 * cC s
  have g (x) : x ⬝ᵥ dg (kr (MA + 4)) (th s m) *ᵥ x = ∑ b, th s m b.i * x b ^ 2 := by scongr b; rw [dg, mulVec_diagonal]; /-> b : Ix (kr (MA + 4));  hb : b ∈ univ  ⊢ x b * (th s m b.i * x b) = th s m b.i * x b ^ 2 -/ ring
  simp only [f, ← g, Yb, transpose_mul, ← mulVec_mulVec]; rw [cd0_eq] at c; /-> c : c0 s m + top 7 s m 0 NN 4 * cC s ≤ cd s m  ⊢ en (rc LL • Km s (kO m) ω) ^ 2 ≤ cd s m + (lift al (kr (MA + 4)) (CF s))ᵀ *ᵥ (Eb (1 - s) al)ᵀ *ᵥ rc LL • KK s ω ⬝ᵥ dg (kr (MA + 4)) (th s m) *ᵥ (lift al (kr (MA + 4)) (CF s))ᵀ *ᵥ (Eb (1 - s) al)ᵀ *ᵥ rc LL • KK s ω -/ linarith
end K

end
end

section -- K.Jobs

/-! Approximants of the families, and their products. -/
noncomputable section
namespace K
open Finset Matrix
open Numerics hiding sq
set_option maxHeartbeats 100000
set_option allowUnsafeReducibility true in
attribute [reducible] lo sz jf js ga

theorem rot_sub {α β γ : Type} (X Y : Ten α β γ) : rot (X - Y) = rot X - rot Y ∧ swp (X - Y) = swp X - swp Y := ⟨rfl, rfl⟩
theorem hs_mix {α β γ : Type} [Fintype α] [Fintype β] [Fintype γ] {A : Mat α β} {B : Mat α γ} {f g : ℕ → ℝ}
    (a : ∀ k, sn (2 * k) A ≤ f k) (b : ∀ k, sn (2 * k) B ≤ g k) : hs (Aᵀ * B) ≤ min (f 0 * g 1) (f 1 * g 0) :=
  le_min ((hs_mul ..).trans (mul_le ((op_T _).trans_le (a 0)) (b 1))) ((hs_mul' ..).trans (mul_le ((hs_T _).trans_le (a 1)) (b 0)))
theorem sum_ix2 {s t} (F : ℕ → ℕ → ℕ → ℕ → ℝ) {G : Ix s × Ix t → ℝ} (h : ∀ x, G x = F x.1.i x.2.i x.1.m x.2.m) :
    ∑ x, G x = ∑ a ∈ s, ∑ b ∈ t, ∑ m ∈ range (dm (lab a / 4)), ∑ n ∈ range (dm (lab b / 4)), F a b m n := by
  rw [Fintype.sum_prod_type]; /-> ⊢ ∑ x, ∑ y, G (x, y) = ∑ a ∈ s, ∑ b ∈ t, ∑ m ∈ range (dm (lab a / 4)), ∑ n ∈ range (dm (lab b / 4)), F a b m n -/ exact (sum_ix _ fun a => sum_ix (F a.i · a.m ·) fun _ => h _).trans (sum_congr rfl fun _ _ => sum_comm)
theorem BIG_le {β : Type} [Fintype β] {B : Mat Pa β} {t} (h : sn 0 B ≤ t) : Sb B (BIG * t) := fun ω => by
  --> ⊢ en (rc LL • B ω) ≤ BIG * t
  rw [en_smul, abs_of_pos (rc_pos _), BIG_eq, show 67108864 = 2 ^ LL by simp [LL_eq]]
  --> ⊢ rc LL * en (B ω) ≤ 4 ^ 2 ^ LL * t
  exact mul_le (rc_le _) (le_trans (by simpa [en, sn, row] using en_mulVec Bᵀ (Pi.single ω 1)) h) (rc_pos _).le
section
variable {α β γ δ : Type} [Fintype α] [Fintype β] [Fintype γ] [Fintype δ]
def ptr (G : Mat (β × γ) (β × γ)) : Mat γ γ := of fun i k => ∑ a, G (a, i) (a, k)
theorem ptr_eq (X Y : Ten α β γ) : rot (rot X) * (rot (rot Y))ᵀ = ptr (Xᵀ * Y) := ext fun _ _ => Fintype.sum_prod_type_right _
theorem ptr_add (X Y : Ten (β × γ) β γ) : ptr X + ptr Y = ptr (X + Y) := ext fun _ _ => sum_add_distrib.symm
theorem op_flat (X : Ten α β γ) : op X ≤ √(∑ _b : β, 1) * op (rot (rot X)) := op_le (by simp [mul_nonneg]) fun v => by
  --> ⊢ en (X *ᵥ v) ≤ √(∑ _b, 1) * op (rot (rot X)) * en v
  have e : X *ᵥ v = ∑ b, fun a => ((rot (rot X))ᵀ *ᵥ fun c => v (b, c)) (a, b) := by ext; /-> x✝ : α  ⊢ (X *ᵥ v) x✝ = (∑ b, fun a => ((rot (rot X))ᵀ *ᵥ fun c => v (b, c)) (a, b)) x✝ -/ simp [mulVec, dotProduct, Fintype.sum_prod_type]
  grw [e, en_sum]; refine (sum_le_sum fun b _ => (en_comp _ (Prod.mk_left_injective b)).trans (en_mulVec ..)).trans ?_
  --> ⊢ (∑ i, op (rot (rot X))ᵀ * en fun c => v (i, c)) ≤ √(∑ _b, 1) * op (rot (rot X)) * en v
  rw [← mul_sum, op_T, mul_right_comm, mul_comm]; refine mul_le_r ?_
  --> ⊢ (∑ i, en fun c => v (i, c)) ≤ √(∑ _b, 1) * en v
  simpa [en_sq, en_eq v, Fintype.sum_prod_type] using Real.sum_mul_le_sqrt_mul_sqrt univ 1 fun b => en fun c => v (b, c)
theorem dens_le {B : Mat Pa β} {C : Mat Pa γ} {X : Mat γ α} {r k G g d n} (h : X * Xᵀ + Cᵀ * (diagonal (rc LL • r) * C) = G + ptr ((kh B C)ᵀ * kh B C))
    (a : Nrm (2 * k) G g) (b : en ((fun ω => ∑ x, rc LL * B ω x * B ω x) - r) ≤ d) (c : sn (2 * k) (kpow amp0 LL * C) ≤ n) : sn (2 * k) X ≤ √(g ^ 2 + d * n ^ 2) := by
  rw [← ptr_eq] at h; have p := (en_nonneg _).trans b; set N := kpow amp0 LL * C; rw [← sn_T]
  --> h : X * Xᵀ + Cᵀ * (diagonal (rc LL • r) * C) = G + rot (rot (kh B C)) * (rot (rot (kh B C)))ᵀ
  --> p : 0 ≤ d  ⊢ sn (2 * k) Xᵀ ≤ √(g ^ 2 + d * n ^ 2)
  refine Real.le_sqrt_of_sq_le ((nu_mono (G := G + d • Nᵀ * N) fun v => ?_).trans ((nu_add ..).trans (add_le_add (a.nu (by rw [← sub_eq_of_eq_add h]; mats)) ?_)))
  --> v : γ → ℝ  ⊢ en (Xᵀ *ᵥ v) ^ 2 ≤ v ⬝ᵥ (G + d • Nᵀ * N) *ᵥ v
  · have y : en (fun ω => rc LL * (C *ᵥ v) ω ^ 2) ≤ en (N *ᵥ v) ^ 2 := le_of_sq (sq_nonneg _) (by
      --> ⊢ (en fun ω => rc LL * (C *ᵥ v) ω ^ 2) ^ 2 ≤ (en (N *ᵥ v) ^ 2) ^ 2
      simpa only [en_sq, mul_pow, ← mul_sum, ← sq, mulVec_mulVec] using bonami LL (C *ᵥ v) (C *ᵥ v))
    have z := (dot_le ..).trans (mul_le b y); have q := congr(v ⬝ᵥ $h *ᵥ v)
    --> z : (((fun ω => ∑ x, rc LL * B ω x * B ω x) - r) ⬝ᵥ fun ω => rc LL * (C *ᵥ v) ω ^ 2) ≤ d * en (N *ᵥ v) ^ 2
    --> q : v ⬝ᵥ (X * Xᵀ + Cᵀ * (diagonal (rc LL • r) * C)) *ᵥ v = v ⬝ᵥ (G + rot (rot (kh B C)) * (rot (rot (kh B C)))ᵀ) *ᵥ v
    have u : (fun ω => ∑ x, rc LL * B ω x * B ω x) ⬝ᵥ (fun ω => rc LL * (C *ᵥ v) ω ^ 2) = en ((rot (rot (kh B C)))ᵀ *ᵥ v) ^ 2 := by
      rw [en_sq, Fintype.sum_prod_type]; scongr ω; rw [sum_mul]; scongr x; simp [mulVec, dotProduct, kh, mul_assoc, ← mul_sum]; /-> ω : Pa;  hω : ω ∈ univ;  x : β;  hx : x ∈ univ  ⊢ rc LL * (B ω x * (B ω x * (rc LL * (∑ x, C ω x * v x) ^ 2))) = (rc LL * (B ω x * ∑ i, C ω i * v i)) ^ 2 -/ ring
    have w : r ⬝ᵥ (fun ω => rc LL * (C *ᵥ v) ω ^ 2) = v ⬝ᵥ (Cᵀ * (diagonal (rc LL • r) * C)) *ᵥ v := by
      rw [← mulVec_mulVec, dot_T, ← mulVec_mulVec]; scongr ω; rw [mulVec_diagonal]; simp; /-> ω : Pa;  hω : ω ∈ univ  ⊢ r ω * (rc LL * (C *ᵥ v) ω ^ 2) = (C *ᵥ v) ω * (rc LL * r ω * (C *ᵥ v) ω) -/ ring
    simp only [sub_dotProduct, u, w, en_mulVec_sq, transpose_transpose, add_mulVec, dotProduct_add, Matrix.smul_mul, smul_mulVec, dotProduct_smul, smul_eq_mul] at z q ⊢; /-> z : v ⬝ᵥ (rot (rot (kh B C)) * (rot (rot (kh B C)))ᵀ) *ᵥ v - v ⬝ᵥ (Cᵀ * (diagonal (rc LL • r) * C)) *ᵥ v ≤ d * v ⬝ᵥ (Nᵀ * N) *ᵥ v;  q : v ⬝ᵥ (X * Xᵀ) *ᵥ v + v ⬝ᵥ (Cᵀ * (diagonal (rc LL • r) * C)) *ᵥ v = v ⬝ᵥ G *ᵥ v + v ⬝ᵥ (rot (rot (kh B C)) * (rot (rot (kh B C)))ᵀ) *ᵥ v  ⊢ v ⬝ᵥ (X * Xᵀ) *ᵥ v ≤ v ⬝ᵥ G *ᵥ v + d * v ⬝ᵥ (Nᵀ * N) *ᵥ v -/ linarith only [z, q]
  --> ⊢ nu k (d • Nᵀ * N) ≤ d * n ^ 2
  grw [nu_mul, sn_smul, sn_T, abs_of_nonneg p, mul_assoc, ← sq, sq_mono c]
end
theorem cpl_big {a b c p} (h : ¬p < dm c) (F) : cpl a b c F p = 0 := by simp [cpl, CG, cg, h]
def Ob (r i : ℕ) := fam (kr (rf r)) (drow (rrow r i) (lo r))
abbrev Fr (r : ℕ) := Fb (rsd r) (kr (rf r))
def OO (j : ℕ) := kh (Ob (jr j 0) 0) (Ob (jr j 1) 0)
def oo (j a b m n : ℕ) (ω : Pa) := rc LL * drow (rrow (jr j 0) 0) (lo (jr j 0)) a m ω * drow (rrow (jr j 1) 0) (lo (jr j 1)) b n ω
def pp (j a b J M : ℕ) (ω : Pa) := cpl (lab a / 4) (lab b / 4) J (oo j a b · · ω) M
abbrev yr (j) := rg (tlo j) (tsz j)
def Tb (j) := fam (yr j) (drow (jr j 2) (tlo j))
def Pb (j) := fam (yr j) fun y => pp j (cha y 0) (cha y 1) (lab y / 4)
def Cb (j) := liftT (yr j) (kr (jf j 0)) (kr (jf j 1)) cc
theorem rg_ex {a l n} (h : a ∈ rg l n) : ∃ i < n, a = l + i := ⟨a - l, by rw [mem_rg] at h; /-> h : l ≤ a ∧ a < l + n  ⊢ a - l < n ∧ a = l + (a - l) -/ omega⟩

variable [HF] {j r a b m : ℕ}
theorem cpl_inv {n} (ha : a < 16) (hb : b < 16) (hm : m < dm (a / 4)) (hn : n < dm (b / 4)) (F) :
    ∑ J ∈ range 7, ∑ M ∈ range (dm J), CG (a / 4) (b / 4) J m n M * cpl (a / 4) (b / 4) J F M = F m n := by
  trans ∑ u ∈ range (dm (a / 4)), ∑ v ∈ range (dm (b / 4)), (if m = u ∧ n = v then 1 else 0) * F u v
  --> ⊢ … = ∑ u ∈ range (dm (a / 4)), ∑ v ∈ range (dm (b / 4)), (if m = u ∧ n = v then 1 else 0) * F u v
  · simp only [cpl, mul_sum, sum_comm (t := range (dm (a / 4)))]; scongr u; simp only [sum_comm (t := range (dm (b / 4)))]; scongr v
    --> u : ℕ;  hu : u < dm (a / 4);  v : ℕ;  hv : v < dm (b / 4)
    --> ⊢ ∑ x ∈ range 7, ∑ x_1 ∈ range (dm x), CG (a / 4) (b / 4) x m n x_1 * (CG (a / 4) (b / 4) x u v x_1 * F u v) = …
    simp only [← CG_compl (by omega) (by omega) hm hn hu hv, sum_mul, mul_assoc]
  --> ⊢ ∑ u ∈ range (dm (a / 4)), ∑ v ∈ range (dm (b / 4)), (if m = u ∧ n = v then 1 else 0) * F u v = F m n
  · simp [ite_and, hm, hn]
theorem zO_succ (m) : zO (m + 1) = zO m + zN m := zO_eq _
theorem zO_mono (h : a ≤ b := by omega) : zO a ≤ zO b := monotone_nat_of_le_succ (by simp [zO_succ]) h
theorem zO_ge (a) : NC ≤ zO a := (zO_eq 0).ge.trans zO_mono
theorem lab_lt (h : a < NZ) : lab a < 16 := HF.cuts.2.2.2.2.2.2 a h
theorem kr_lab (h : a ∈ kr m) (k : m < MA + 5) : lab a < 16 := lab_lt <| (mem_rg.1 h).2.trans_le <| (kO_succ m).ge.trans <| (kO_mono k).trans (zO_ge _)
theorem al_lab (h : a ∈ al) : lab a < 16 := lab_lt <| lt_of_lt_of_le (by simpa using h) <| Nn_le.2.trans (zO_ge _)

theorem rn_le (h : r < NR) (k) : sn (2 * k) (Fr r - Ob r 0) ≤ rn r 0 k ∧ sn (2 * k) (Ob r 0) ≤ rn r 3 k ∧ sn (2 * k) (kpow amp0 LL * Ob r 0) ≤ rn r 4 k ∧
    (ry r ≠ 0 → sn (2 * k) (kpow amp0 LL * (KK (rsd r) * Ob r 1 - Ob r 0)) ≤ rn r 1 k ∧ Sb (Fr r - KK (rsd r) * Ob r 1) (rn r 2 0)) := by
  obtain ⟨s, -, -, a0, b0, a1, b1, -, -, a3, b3⟩ := HF.apx r h; have := Sd.mk s
  --> s : rsd r < 2;  a0 : fI (jx (ja r 0)) (1 + rsd r) (1 - rsd r) = 0;  b0 : fO (jy (ja r 0)) 0 r 0 = 0
  --> a1 : fO (jx (ja r 1)) 0 r 0 = 0;  b1 : fO (jy (ja r 1)) 0 r 0 = 0;  a3 : fO (jx (ja r 3)) 3 r 0 = 0
  --> b3 : fO (jy (ja r 3)) 3 r 0 = 0;  this : Sd (rsd r)
  have e (c) : let X := (lift al (kr (rf r)) (CI (rsd r)))ᵀ * lift al (kr (rf r)) (gg (ja r (4 * c)) 0 (lo r))
      lift _ _ (en9 r c) = lift _ _ (GF (rsd r) c) - X - Xᵀ + lift _ _ (gg (ja r (4 * c + 1)) (lo r) (lo r)) := by lifts en9_eq gFO_eq mul_comm
  simp only [rn_eq, Nat.reduceEqDiff, Nat.reduceLT, ↓reduceIte]
  --> ⊢ sn (2 * k) (Fr r - Ob r 0) ≤ nrm 9 r 0 (lo r) (sz r) (2 * k) ∧ sn (2 * k) (Ob r 0) ≤ nrm 11 r (2 * 3 - 5) (lo r) (sz r) (2 * k) ∧ sn (2 * k) (kpow amp0 LL * Ob r 0) ≤ nrm 11 r (2 * 4 - 5) (lo r) (sz r) (2 * k) ∧ (ry r ≠ 0 → (… ≤ if ry r = 0 then 0 else nrm 10 r 0 (lo r) (sz r) (2 * k)) ∧ Sb (Fr r - KK (rsd r) * Ob r 1) (if ry r = 0 then 0 else √(cC (rsd r)) * nrm 9 r 1 (lo r) (sz r) 0))
  refine ⟨(nrm_sp ..).le (.trans ?_ (e 0).symm), (nrm_sp ..).le (.trans (by simp [Ob]) (nop_gram a1 b1).symm),
    (nrm_sp ..).le (.trans (by simp [Ob]) (nop_gram a3 b3).symm), fun y => ?_⟩
  --> ⊢ (Fr r - Ob r 0)ᵀ * (Fr r - Ob r 0) = lift (kr (rf r)) (kr (rf r)) (GF (rsd r) 0) - (lift al (kr (rf r)) (CI (rsd r)))ᵀ * lift al (kr (rf r)) (gg (ja r (4 * 0)) 0 (lo r)) - ((lift al (kr (rf r)) (CI (rsd r)))ᵀ * lift al (kr (rf r)) (gg (ja r (4 * 0)) 0 (lo r)))ᵀ + lift (kr (rf r)) (kr (rf r)) (gg (ja r (4 * 0 + 1)) (lo r) (lo r))
  · mats (nop_gram a0 b0) (nop_gram a1 b1) GF_L Fb CI_L Ib Ob; abel
  --> y : ry r ≠ 0
  --> ⊢ (sn (2 * k) (kpow amp0 LL * (KK (rsd r) * Ob r 1 - Ob r 0)) ≤ if ry r = 0 then 0 else nrm 10 r 0 (lo r) (sz r) (2 * k)) ∧ Sb (Fr r - KK (rsd r) * Ob r 1) (if ry r = 0 then 0 else √(cC (rsd r)) * nrm 9 r 1 (lo r) (sz r) 0)
  obtain ⟨a0, b0, a1, b1, a6, b6, a7, b7⟩ := (HF.apy r h).resolve_left y
  --> a0 : fI (jx (ja r 4)) 0 (1 - rsd r) = 0;  b0 : fO (jy (ja r 4)) 0 r 1 = 0
  --> a1 : fO (jx (ja r 5)) 0 r 1 = 0;  b1 : fO (jy (ja r 5)) 0 r 1 = 0
  --> a6 : fO (jx (ja r 6)) (4 + rsd r) r 1 = 0;  b6 : fO (jy (ja r 6)) 3 r 0 = 0
  --> a7 : fO (jx (ja r 7)) (4 + rsd r) r 1 = 0;  b7 : fO (jy (ja r 7)) (4 + rsd r) r 1 = 0
  simp only [y, if_false]; rw [Fr, Fb, ← Matrix.mul_sub]
  --> ⊢ … ≤ nrm 10 r 0 (lo r) (sz r) (2 * k) ∧ Sb (KK (rsd r) * (Yb (rsd r) (kr (rf r)) - Ob r 1)) (√(cC (rsd r)) * nrm 9 r 1 (lo r) (sz r) 0)
  refine ⟨(nrm_sp 10 ..).le (.symm ?_), KX_sup _ ((nrm_sp ..).le (.trans ?_ (e 1).symm))⟩
  --> ⊢ lift (rg (kO (rf r)) (kN (rf r))) (rg (kO (rf r)) (kN (rf r))) (en10 r 0) = …ᵀ * (kpow amp0 LL * (KK (rsd r) * Ob r 1 - Ob r 0))
  · have a := nop_gram a6 b6
    --> a : lift (rg (lo r) (sz r)) (rg (lo r) (sz r)) (gg (ja r 6) (lo r) (lo r)) = (Opz (4 + rsd r) * fam (rg (lo r) (sz r)) (drow (rrow r 1) (lo r)))ᵀ * (Opz 3 * fam (rg (lo r) (sz r)) (drow (rrow r 0) (lo r)))
    refine .trans (by lifts en10_eq) (congr($(nop_gram a7 b7) - $a - $aᵀ + $(nop_gram a3 b3)).trans ?_); mats Ob; abel
  --> ⊢ (Yb (rsd r) (kr (rf r)) - Ob r 1)ᵀ * (Yb (rsd r) (kr (rf r)) - Ob r 1) = lift (kr (rf r)) (kr (rf r)) (GF (rsd r) 1) - (lift al (kr (rf r)) (CI (rsd r)))ᵀ * lift al (kr (rf r)) (gg (ja r (4 * 1)) 0 (lo r)) - ((lift al (kr (rf r)) (CI (rsd r)))ᵀ * lift al (kr (rf r)) (gg (ja r (4 * 1)) 0 (lo r)))ᵀ + lift (kr (rf r)) (kr (rf r)) (gg (ja r (4 * 1 + 1)) (lo r) (lo r))
  · mats (nop_gram a0 b0) (nop_gram a1 b1) GY_L CI_L Ib Ob; abel
theorem per0_le (ha : a < NR) (hb : b < NR) (k) : Bd k (kh (Fr a - Ob a 0) (Ob b 0)) (per0 a b k) := by
  obtain ⟨a0, -, -, a1⟩ := rn_le ha 1; obtain ⟨b0, b3, b4, b1⟩ := rn_le hb k
  --> a0 : sn (2 * 1) (Fr a - Ob a 0) ≤ rn a 0 1
  --> a1 : ry a ≠ 0 → sn (2 * 1) (kpow amp0 LL * (KK (rsd a) * Ob a 1 - Ob a 0)) ≤ rn a 1 1 ∧ Sb (Fr a - KK (rsd a) * Ob a 1) (rn a 2 0)
  --> b0 : sn (2 * k) (Fr b - Ob b 0) ≤ rn b 0 k;  b3 : sn (2 * k) (Ob b 0) ≤ rn b 3 k
  --> b4 : sn (2 * k) (kpow amp0 LL * Ob b 0) ≤ rn b 4 k
  --> b1 : ry b ≠ 0 → sn (2 * k) (kpow amp0 LL * (KK (rsd b) * Ob b 1 - Ob b 0)) ≤ rn b 1 k ∧ Sb (Fr b - KK (rsd b) * Ob b 1) (rn b 2 0)
  by_cases y : ry a = 0; /-> y : ry a = 0 -/ · simpa [per0_eq, y] using (BIG_le (rn_le ha 0).1).bd b3
  --> y : ¬ry a = 0
  obtain ⟨a1, a2⟩ := a1 y
  --> a1 : sn (2 * 1) (kpow amp0 LL * (KK (rsd a) * Ob a 1 - Ob a 0)) ≤ rn a 1 1
  --> a2 : Sb (Fr a - KK (rsd a) * Ob a 1) (rn a 2 0)
  have x := (hyper a1 b4).add (a2.bd b3); simp only [kh_subl, sub_add_sub_cancel'] at x
  --> x : Bd k (kh (Fr a) (Ob b 0) - kh (Ob a 0) (Ob b 0)) (rn a 1 1 * rn b 4 k + rn a 2 0 * rn b 3 k)
  simp only [per0_eq, y, false_or, if_false, kh_subl]; split_ifs with y; /-> y : ry b = 0  ⊢ Bd k (kh (Fr a) (Ob b 0) - kh (Ob a 0) (Ob b 0)) (rn a 1 1 * rn b 4 k + rn a 2 0 * rn b 3 k) -/ exact x
  --> y : ¬ry b = 0
  --> ⊢ Bd k (kh (Fr a) (Ob b 0) - kh (Ob a 0) (Ob b 0)) (min (rn a 1 1 * rn b 4 k + rn a 2 0 * rn b 3 k) (fsup (rsd b) (rf b) * rn a 0 1 + rn a 1 1 * rn b 1 k + rn a 2 0 * rn b 0 k + rn b 2 0 * (rn a 0 1 + rn a 2 0)))
  obtain ⟨b1, b2⟩ := b1 y; have := Sd.mk (HF.apx b hb).1
  --> b1 : sn (2 * k) (kpow amp0 LL * (KK (rsd b) * Ob b 1 - Ob b 0)) ≤ rn b 1 k
  --> b2 : Sb (Fr b - KK (rsd b) * Ob b 1) (rn b 2 0);  this : Sd (rsd b)
  refine (fun y : Bd .. => ⟨le_min x.1 y.1, le_min x.2 y.2⟩) ?_
  --> ⊢ Bd k (kh (Fr a) (Ob b 0) - kh (Ob a 0) (Ob b 0)) (fsup (rsd b) (rf b) * rn a 0 1 + rn a 1 1 * rn b 1 k + rn a 2 0 * rn b 0 k + rn b 2 0 * (rn a 0 1 + rn a 2 0))
  convert ((((fsup_le (rsd b) (rf b)).bd a0).flip.sub (hyper a1 b1)).sub (a2.bd b0)).sub (b2.bd ((sn_sub ..).trans (add_le_add a0 a2.hs))).flip using 1
  --> ⊢ kh (Fr a) (Ob b 0) - kh (Ob a 0) (Ob b 0) = kh (Fr a - Ob a 0) (Fb (rsd b) (kr (rf b))) - kh (KK (rsd a) * Ob a 1 - Ob a 0) (KK (rsd b) * Ob b 1 - Ob b 0) - kh (Fr a - KK (rsd a) * Ob a 1) (Fr b - Ob b 0) - kh (Fr a - Ob a 0 - (Fr a - KK (rsd a) * Ob a 1)) (Fr b - KK (rsd b) * Ob b 1)
  simp only [kh_subl, kh_subr]; abel

section
variable (h : j < NJ)
include h
theorem job_sd : Sd (js j) := ⟨(HF.apx _ (HF.jobs j h).1).1⟩
theorem perr_le (k) : Bd k (kh (Fb (js j) (kr (jf j 0))) (Fb (js j) (kr (jf j 1))) - OO j) (perr j k) := by
  obtain ⟨a, b, e, -⟩ := HF.jobs j h; have := job_sd h
  --> a : jr j 0 < NR;  b : jr j 1 < NR;  e : rsd (jr j 1) = js j;  this : Sd (js j)
  simpa [perr_eq, OO, kh_subl, kh_subr, Fr, e] using ((fsup_le (js j) (jf j 0)).bd (rn_le b k).1).add (per0_le a b k)
theorem job_lab {i} (x : a ∈ kr (jf j i)) (k : i < 2 := by omega) : lab a < 16 := kr_lab x (HF.apx _ (by interval_cases i <;> simp [HF.jobs j h])).2.1
section
variable (ha : a ∈ kr (jf j 0)) (hb : b ∈ kr (jf j 1))
include ha hb
theorem pp_is {u} (f : fP u j = 0) : pu j a b < sz (jr j 0) * sz (jr j 1) ∧ (∀ J < 8, rs (8 * (u + pu j a b) + J) = fuse (lab a) (lab b) J) ∧
    ∀ J, tri (lab a / 4) (lab b / 4) J = 1 → Is (u + pu j a b) (fuse (lab a) (lab b) J) (pp j a b J) := by
  obtain ⟨x, y, -⟩ := HF.jobs j h
  --> x : jr j 0 < NR;  y : jr j 1 < NR
  obtain ⟨-, -, x⟩ := nop_iff (HF.apx _ x).2.2.2.2.1 ha; obtain ⟨-, l, y⟩ := nop_iff (HF.apx _ y).2.2.2.2.1 hb
  --> x : dsec (rrow (jr j 0) 0 + (a - lo (jr j 0))) = lab a
  --> l : dlev (rrow (jr j 1) 0 + (b - lo (jr j 1))) = 26
  --> y : dsec (rrow (jr j 1) 0 + (b - lo (jr j 1))) = lab b
  have t {a l n} (h : a ∈ rg l n) : a - l < n := by rw [mem_rg] at h; /-> h : l ≤ a ∧ a < l + n -/ omega
  simp [fP_eq, nofam_eq] at f; specialize f _ (t ha) _ (t hb); rw [← pu_eq] at f
  --> f : isu (u + pu j a b) 0 (rrow (jr j 0) 0 + (a - kO (jf j 0))) (rrow (jr j 1) 0 + (b - kO (jf j 1))) = 1
  refine ⟨by have := t ha; have := t hb; rw [pu_eq]; nlinarith, fun J k => ?_, fun J k => ?_⟩
  --> J : ℕ;  k : J < 8  ⊢ rs (8 * (u + pu j a b) + J) = fuse (lab a) (lab b) J
  · simp [isu_eq] at f; /-> f : u + pu j a b < bT ∧ uz (u + pu j a b) = 0 ∧ ua (u + pu j a b) = rrow (jr j 0) 0 + (a - kO (jf j 0)) ∧ ub (u + pu j a b) = rrow (jr j 1) 0 + (b - kO (jf j 1)) -/ simp [rs_eq, Nat.mul_add_div, Nat.div_eq_of_lt k, Nat.mod_eq_of_lt k, f, x, y]
  --> J : ℕ;  k : tri (lab a / 4) (lab b / 4) J = 1
  · rw [← x, ← y] at k ⊢; /-> k : tri (dsec (rrow (jr j 0) 0 + (a - lo (jr j 0))) / 4) (dsec (rrow (jr j 1) 0 + (b - lo (jr j 1))) / 4) J = 1  ⊢ Is (u + pu j a b) (fuse (dsec (rrow (jr j 0) 0 + (a - lo (jr j 0)))) (dsec (rrow (jr j 1) 0 + (b - lo (jr j 1)))) J) (pp j a b J) -/ exact is_of f l k (by simp [opr, Amp, opr0, mulVec_diagonal, pp, oo, drow, x, y])
theorem Is.pp {i u q f} (x : Is (jx i + u) q f) (y : fP (jy i) j = 0) (hm : m < dm (q / 4)) (J M) :
    f m ⬝ᵥ pp j a b J M = if J = q / 4 then if M = m then if fuse (lab a) (lab b) (q / 4) = q then Numerics.gram i u (pu j a b) (q / 4) else 0 else 0 else 0 := by
  have l : q / 4 < 7 := by obtain ⟨x, -, V, rfl, -⟩ := x; /-> x : ℕ;  V : Valid LL x;  hm : m < dm (rs x / 4)  ⊢ rs x / 4 < 7 -/ simp [V.bits]
  unfold K.pp; by_cases k : M < dm J; swap; /-> k : ¬M < dm J  ⊢ (f m ⬝ᵥ fun ω => cpl (lab a / 4) (lab b / 4) J (fun x1 x2 => oo j a b x1 x2 ω) M) = … -/ · simp [cpl_big k]; clear * - k hm; /-> ⊢ J = q / 4 → M = m → fuse (lab a) (lab b) (q / 4) = q → 0 = Numerics.gram i u (pu j a b) (q / 4) -/ grind
  --> k : M < dm J  ⊢ (f m ⬝ᵥ fun ω => cpl (lab a / 4) (lab b / 4) J (fun x1 x2 => oo j a b x1 x2 ω) M) = …
  by_cases t : tri (lab a / 4) (lab b / 4) J = 1; swap; /-> t : ¬tri (lab a / 4) (lab b / 4) J = 1 -/ · simp [cpl_tri t, fuse_eq]; clear * - t l; /-> ⊢ J = q / 4 → M = m → (if tri (lab a / 4) (lab b / 4) (q / 4) = 1 then 4 * (q / 4) + 2 * ((lab a / 2 + lab b / 2) % 2) + (lab a + lab b) % 2 else 31) = q → 0 = … -/ grind
  --> t : tri (lab a / 4) (lab b / 4) J = 1
  have e := fuse_div t
  --> e : fuse (lab a) (lab b) J / 4 = J
  refine (x.dot ((pp_is h ha hb y).2.2 J t) hm (by rwa [e])).trans ?_; clear * - e; /-> ⊢ (if q = fuse (lab a) (lab b) J ∧ m = M then … else 0) = if J = q / 4 then if M = m then if fuse (lab a) (lab b) (q / 4) = q then Numerics.gram i u (pu j a b) (q / 4) else 0 else 0 else 0 -/ grind
theorem oo_pp {n} (hm : m < dm (lab a / 4)) (hn : n < dm (lab b / 4)) (f) :
    f ⬝ᵥ oo j a b m n = ∑ J ∈ range 7, ∑ M ∈ range (dm J), CG (lab a / 4) (lab b / 4) J m n M * f ⬝ᵥ pp j a b J M := by
  rw [← cpl_inv (job_lab h ha) (job_lab h hb) hm hn (f ⬝ᵥ oo j a b · ·)]; /-> ⊢ ∑ J ∈ range 7, ∑ M ∈ range (dm J), CG (lab a / 4) (lab b / 4) J m n M * cpl (lab a / 4) (lab b / 4) J (fun x1 x2 => f ⬝ᵥ oo j a b x1 x2) M = … -/ simp only [dotProduct, pp, mul_cpl (f _), sum_cpl]
end
theorem xr_L {l n} (k : nop (jx (jj j 1)) 0 r l n = 0) : (fam (rg l n) (drow r l))ᵀ * OO j = liftT _ _ _ (xr j l) := by
  ext e ⟨a, b⟩; refine (oo_pp h a.hi b.hi a.hm b.hm (drow r l e.i e.m)).trans ?_
  --> e : Ix (rg l n);  a : Ix (kr (rf (jr j 0)));  b : Ix (kr (rf (jr j 1)))
  --> ⊢ ∑ J ∈ range 7, ∑ M ∈ range (dm J), CG (lab a.i / 4) (lab b.i / 4) J a.m b.m M * drow r l e.i e.m ⬝ᵥ pp j a.i b.i J M = liftT (rg l n) (kr (rf (jr j 0))) (kr (rf (jr j 1))) (xr j l) e (a, b)
  have x := nop_is k e.hi; have := x.pp h a.hi b.hi (HF.jobs j h).2.2.2.2.2 e.hm; simp at this
  --> x : Is (jx (jj j 1) + (e.i - l)) (lab e.i) fun x => Opz 0 *ᵥ drow r l e.i x
  --> this : ∀ (J M : ℕ), drow r l e.i e.m ⬝ᵥ pp j a.i b.i J M = if J = lab e.i / 4 then if M = e.m then if fuse (lab a.i) (lab b.i) (lab e.i / 4) = lab e.i then Numerics.gram (jj j 1) (e.i - l) (pu j a.i b.i) (lab e.i / 4) else 0 else 0 else 0
  have l : lab e.i / 4 < 7 := by obtain ⟨x, -, V, e, -⟩ := x; /-> this : ∀ (J M : ℕ), drow r l e✝.i e✝.m ⬝ᵥ pp j a.i b.i J M = if J = lab e✝.i / 4 then if M = e✝.m then if fuse (lab a.i) (lab b.i) (lab e✝.i / 4) = lab e✝.i then Numerics.gram (jj j 1) (e✝.i - l) (pu j a.i b.i) (lab e✝.i / 4) else 0 else 0 else 0;  x : ℕ;  V : Valid LL x;  e : rs x = lab e✝.i  ⊢ lab e✝.i / 4 < 7 -/ simp [← e, V.bits]
  --> ⊢ ∑ J ∈ range 7, ∑ M ∈ range (dm J), … * drow r l✝ e.i e.m ⬝ᵥ pp j a.i b.i J M = liftT (rg l✝ n) (kr (rf (jr j 0))) (kr (rf (jr j 1))) (xr j l✝) e (a, b)
  simp [this, l, liftT, xr_eq, ok_eq, CG, cg_cyc (lab e.i / 4)]; ring_nf
theorem gP_L (d : ℕ → ℝ) : rot (rot (OO j)) * (diagonal (fun p : Pa × Ix _ => d p.2.i) * (rot (rot (OO j)))ᵀ) =
    lift _ _ fun i k => ∑ a ∈ kr (jf j 0), d a * gP j a i k := by
  obtain ⟨-, -, -, fx, fy, -⟩ := HF.jobs j h
  --> fx : fP (jx (jj j 0)) j = 0;  fy : fP (jy (jj j 0)) j = 0
  ext ⟨i, u, hi, hu⟩ ⟨k, v, hk, hv⟩
  --> i u : ℕ;  hi : i ∈ kr (rf (jr j 1));  hu : u < dm (lab i / 4);  k v : ℕ;  hk : k ∈ kr (rf (jr j 1))
  --> hv : v < dm (lab k / 4)
  --> ⊢ (rot (rot (OO j)) * …) { i := i, m := u, hi := hi, hm := hu } { i := k, m := v, hi := hk, hm := hv } = lift (kr (rf (jr j 1))) (kr (rf (jr j 1))) (fun i k => ∑ a ∈ kr (jf j 0), d a * gP j a i k) { i := i, m := u, hi := hi, hm := hu } { i := k, m := v, hi := hk, hm := hv }
  rw [mul_apply, Fintype.sum_prod_type_right, sum_ix (fun a m => d a * oo j a k m v ⬝ᵥ oo j a i m u) fun a => by
    --> a : Ix (kr (rf (jr j 0)))
    --> ⊢ ∑ x, rot (rot (OO j)) … (x, a) * ((diagonal fun p => d p.2.i) * (rot (rot (OO j)))ᵀ) (x, a) … = d a.i * oo j a.i k a.m v ⬝ᵥ oo j a.i i a.m u
    rw [dotProduct, mul_sum]; scongr ω; simp [OO, kh, oo, Ob, fam]; ring, lift, of_apply, ite_sum_zero]
  --> ⊢ ∑ i_1 ∈ kr (rf (jr j 0)), ∑ m ∈ range (dm (lab i_1 / 4)), d i_1 * oo j i_1 k m v ⬝ᵥ oo j i_1 i m u = ∑ x ∈ kr (jf j 0), if lab ….i = lab ….i ∧ ….m = ….m then d x * gP j x { i := i, m := u, hi := hi, hm := hu }.i { i := k, m := v, hi := hk, hm := hv }.i else 0
  scongr a; rw [← mul_sum, ← mul_ite_zero, sum_congr rfl fun m hm => oo_pp h ha hi (mem_range.1 hm) hu _, gP_eq, sum_div, ite_sum_zero]; congr 1
  --> a : ℕ;  ha : a ∈ kr (jf j 0)
  --> ⊢ ∑ m ∈ range (dm (lab a / 4)), ∑ J ∈ range 7, ∑ M ∈ range (dm J), CG (lab a / 4) (lab i / 4) J m u M * oo j a k m v ⬝ᵥ pp j a i J M = ∑ x ∈ range 7, if … then (if tri (lab a / 4) (lab … / 4) x = 1 then ↑(dm x) * Numerics.gram (jj j 0) (pu j a { i := i, m := u, hi := hi, hm := hu }.i) (pu j a …) x else 0) / ↑(dm (lab { i := i, m := u, hi := hi, hm := hu }.i / 4)) else 0
  sper mJ J; by_cases t : tri (lab a / 4) (lab i / 4) J = 1; swap; /-> J : ℕ;  hJ : J < 7;  t : ¬tri (lab a / 4) (lab i / 4) J = 1  ⊢ ∑ x0 ∈ range (dm (lab a / 4)), ∑ M ∈ range (dm J), CG (lab a / 4) (lab i / 4) J x0 u M * oo j a k x0 v ⬝ᵥ pp j a i J M = if … then (if tri (lab a / 4) … J = 1 then ↑(dm J) * Numerics.gram (jj j 0) … … J else 0) / … else 0 -/ · simp [t, CG_tri t]
  --> J : ℕ;  hJ : J < 7;  t : tri (lab a / 4) (lab i / 4) J = 1
  --> ⊢ ∑ x0 ∈ range (dm (lab a / 4)), ∑ M ∈ range (dm J), CG (lab a / 4) (lab i / 4) J x0 u M * oo j a k x0 v ⬝ᵥ pp j a i J M = if … then (if tri (lab a / 4) … J = 1 then ↑(dm J) * Numerics.gram (jj j 0) … … J else 0) / … else 0
  have e := fuse_div t
  --> e : fuse (lab a) (lab i) J / 4 = J
  have o := CG_orth (a := J) (b := lab a / 4) (by have := job_lab h ha; have := job_lab h hi; have := job_lab h hk; omega) hu hv
  --> o : cpl J (lab a / 4) (lab i / 4) (fun x1 x2 => CG J (lab a / 4) (lab k / 4) x1 x2 v) u = if lab i / 4 = lab k / 4 ∧ u = v ∧ tri J (lab a / 4) (lab i / 4) = 1 then 1 else 0
  have := dm_pos (lab i / 4); have := dm_pos (lab k / 4)
  --> this✝ : 0 < dm (lab i / 4);  this : 0 < dm (lab k / 4)
  refine .trans ?_ (congr(√(dm J) ^ 2 * (if fuse (lab a) (lab k) J = fuse (lab a) (lab i) J then Numerics.gram (jj j 0) (pu j a i) (pu j a k) J else 0) /
    (√(dm (lab i / 4)) * √(dm (lab k / 4))) * $o).trans ?_)
  --> ⊢ … = (√↑(dm J) ^ 2 * if fuse (lab a) (lab k) J = fuse (lab a) (lab i) J then Numerics.gram (jj j 0) (pu j a i) (pu j a k) J else 0) / (√↑(dm (lab i / 4)) * √↑(dm (lab k / 4))) * cpl J (lab a / 4) (lab i / 4) (fun x1 x2 => CG J (lab a / 4) (lab k / 4) x1 x2 v) u
  · rw [mul_cpl]; sper mM Mm; rw [dotProduct_comm, oo_pp h ha hk hm hv]
    --> M : ℕ;  hM : M < dm J;  m : ℕ;  hm : m < dm (lab a / 4)
    --> ⊢ CG (lab a / 4) (lab i / 4) J m u M * ∑ J_1 ∈ range 7, ∑ M_1 ∈ range (dm J_1), CG (lab a / 4) (lab k / 4) J_1 m v M_1 * pp j a i J M ⬝ᵥ pp j a k J_1 M_1 = CG J (lab a / 4) (lab i / 4) M m u * (fun m n => … * CG J (lab a / 4) (lab k / 4) m n v) M m
    simp [((pp_is h ha hi fx).2.2 J t).pp h ha hk fy (e.symm ▸ hM), e, hJ, hM, CG, cg_cyc J, -Real.sq_sqrt, ite_div]; congr 1; /-> ⊢ √↑(dm J) * cg (lab a / 4) (lab i / 4) J m u M * (√↑(dm J) * cg (lab a / 4) (lab k / 4) J m v M * …) = √↑(dm (lab i / 4)) * cg (lab a / 4) (lab i / 4) J m u M * (√↑(dm J) ^ 2 * Numerics.gram (jj j 0) (pu j a i) (pu j a k) J / … * (√↑(dm (lab k / 4)) * cg (lab a / 4) (lab k / 4) J m v M)) -/ field_simp
  --> ⊢ ((√↑(dm J) ^ 2 * if fuse (lab a) (lab k) J = fuse (lab a) (lab i) J then Numerics.gram (jj j 0) (pu j a i) (pu j a k) J else 0) / (√↑(dm (lab i / 4)) * √↑(dm (lab k / 4))) * if lab i / 4 = lab k / 4 ∧ u = v ∧ tri J (lab a / 4) (lab i / 4) = 1 then 1 else 0) = …
  have f : lab i = lab k ↔ lab i / 4 = lab k / 4 ∧ fuse (lab a) (lab k) J = fuse (lab a) (lab i) J :=
    ⟨by simp +contextual, fun ⟨x, y⟩ => by simp only [fuse_eq, ← x, t, if_true] at y; clear * - x y; /-> x : lab i / 4 = lab k / 4;  y : 4 * J + 2 * ((lab a / 2 + lab k / 2) % 2) + (lab a + lab k) % 2 = 4 * J + 2 * ((lab a / 2 + lab i / 2) % 2) + (lab a + lab i) % 2  ⊢ lab i = lab k -/ lia⟩
  have t' : tri J (lab a / 4) (lab i / 4) = 1 := by rw [tri_iff] at *; /-> t : lab a / 4 ≤ lab i / 4 + J ∧ lab i / 4 ≤ lab a / 4 + J ∧ J ≤ lab a / 4 + lab i / 4  ⊢ J ≤ lab a / 4 + lab i / 4 ∧ lab a / 4 ≤ J + lab i / 4 ∧ lab i / 4 ≤ J + lab a / 4 -/ omega
  simp only [t, t']; by_cases z : lab i = lab k; /-> z : lab i = lab k  ⊢ (… * if lab i / 4 = lab k / 4 ∧ u = v ∧ True then 1 else 0) = if lab i = lab k ∧ u = v then (if True then ↑(dm J) * Numerics.gram (jj j 0) (pu j a i) (pu j a k) J else 0) / ↑(dm (lab i / 4)) else 0 -/ · simp [z]
  --> z : ¬lab i = lab k
  --> ⊢ (… * if lab i / 4 = lab k / 4 ∧ u = v ∧ True then 1 else 0) = if lab i = lab k ∧ u = v then (if True then ↑(dm J) * Numerics.gram (jj j 0) (pu j a i) (pu j a k) J else 0) / ↑(dm (lab i / 4)) else 0
  simp [z] at f ⊢; /-> f : lab i / 4 = lab k / 4 → ¬fuse (lab a) (lab k) J = fuse (lab a) (lab i) J  ⊢ lab i / 4 = lab k / 4 → u = v → … → … = 0 -/ tauto
theorem resP_le (k) : sn (2 * k) (rot (rot (OO j))) ≤ resP j k := by
  rw [resP_eq, ← sn_T]; /-> ⊢ sn (2 * k) (rot (rot (OO j)))ᵀ ≤ nrm 12 j 0 (lo (jr j 1)) (sz (jr j 1)) (2 * k) -/ exact (nrm_sp ..).le (.trans (by simp) ((gP_L h 1).trans (by lifts en12_eq)))
theorem dens_ok (a : fR (jx (jj j 1)) j = 0) (b : fR (jx (jj j 2)) j = 0) (c : fR (jy (jj j 2)) j = 0) (e : jr j 0 = r) (f : jr j 1 = r) :
    en ((fun ω => ∑ x, rc LL * Ob r 0 ω x * Ob r 0 ω x) - Dr LL (jr j 2) 0) ≤ dens j (lo r) (sz r) := by
  obtain ⟨-, -, -, p, q, s⟩ := HF.jobs j h
  --> p : fP (jx (jj j 0)) j = 0;  q : fP (jy (jj j 0)) j = 0;  s : fP (jy (jj j 1)) j = 0
  have m {a i} (x : a ∈ kr (rf r)) (e : jr j i = r) : a ∈ kr (jf j i) := by rwa [jf, e]
  have z (a) : tri (a / 4) (a / 4) 0 = 1 ∧ fuse a a 0 = 0 := by simp [fuse_eq, tri_iff]; /-> ⊢ (a / 2 + a / 2) % 2 = 0 ∧ (a + a) % 2 = 0 -/ omega
  have R {u} (x : fR u j = 0) : Is (u + 0) 0 (Dr LL (jr j 2)) := by simpa [HF.cuts, drow] using nop_is x (i := 0) (by simp)
  generalize d : (fun ω => ∑ x : Ix (kr (rf r)), _ : Pa → ℝ) = D
  --> D : Pa → ℝ;  d : (fun ω => ∑ x, rc LL * Ob r 0 ω x * Ob r 0 ω x) = D
  --> ⊢ en (D - Dr LL (jr j 2) 0) ≤ Numerics.dens j (lo r) (sz r)
  have E : D = ∑ a ∈ kr (rf r), √(dm (lab a / 4)) • pp j a a 0 0 := by
    rw [← d]; ext ω; rw [Finset.sum_apply, sum_ix (fun a m => oo j a a m m ω) fun x => by simp [oo, e, f, Ob, fam]]; scongr a
    --> ω : Pa;  a : ℕ;  ha : a ∈ kr (rf r)
    --> ⊢ ∑ m ∈ range (dm (lab a / 4)), oo j a a m m ω = (√↑(dm (lab a / 4)) • pp j a a 0 0) ω
    rw [Pi.smul_apply, smul_eq_mul, pp, mul_cpl]; scongr n
    --> n : ℕ;  hn : n < dm (lab a / 4)
    --> ⊢ oo j a a n n ω = ∑ n_1 ∈ range (dm (lab a / 4)), CG (lab a / 4) (lab a / 4) 0 n n_1 0 * (fun m n => √↑(dm (lab a / 4)) * oo j a a m n ω) n n_1
    have l : lab a / 4 < 7 := by have := job_lab h (m ha e); /-> this : lab a < 16 -/ omega
    rw [sum_eq_single n] <;> simp +contextual [CG, ← cg_cyc 0, cg_zero, l, hn, eq_comm (a := n)]
  have x {i u F} (x : Is (jx (jj j i) + u) 0 F) (y : fP (jy (jj j i)) j = 0) : F 0 ⬝ᵥ D = den1 j i u (lo r) (sz r) := by
    rw [E, dotProduct_sum, sum_rg, den1_eq]; scongr a; have k : lo r + a ∈ kr (rf r) := by simpa
    --> a : ℕ;  ha : a < sz r
    --> ⊢ F 0 ⬝ᵥ √↑(dm (lab (kO (rf r) + a) / 4)) • pp j (kO (rf r) + a) (kO (rf r) + a) 0 0 = √↑(dm (lab (lo r + a) / 4)) * Numerics.gram (jj j i) u (pu j (lo r + a) (lo r + a)) 0
    simp [x.pp h (m k e) (m k f) y one_pos, z]
  refine dens_eq .. ▸ le_nsq (le_of_eq ?_)
  --> ⊢ en (D - Dr LL (jr j 2) 0) ^ 2 = ∑ a ∈ range (sz r), √↑(dm (lab (lo r + a) / 4)) * den1 j 0 (pu j (lo r + a) (lo r + a)) (lo r) (sz r) - 2 * den1 j 1 0 (lo r) (sz r) + Numerics.gram (jj j 2) 0 0 0
  rw [en_dot, sub_dotProduct, dotProduct_sub, dotProduct_sub, dotProduct_comm D (Dr _ _ _), x (R a) s, (R b).dot (R c) one_pos one_pos]
  --> ⊢ D ⬝ᵥ D - den1 j 1 0 (lo r) (sz r) - (den1 j 1 0 (lo r) (sz r) - if 0 = 0 ∧ 0 = 0 then Numerics.gram (jj j 2) 0 0 (0 / 4) else 0) = …
  nth_rw 1 [E]; rw [sum_dotProduct, sum_congr rfl fun a k => (smul_dotProduct ..).trans (congrArg _ (x ((z _).2 ▸ (pp_is h (m k e) (m k f) p).2.2 0 (z _).1) q)), sum_rg]; simp; /-> ⊢ ∑ x ∈ range (kN (rf r)), √↑(dm (lab (kO (rf r) + x) / 4)) * den1 j 0 (pu j (kO (rf r) + x) (kO (rf r) + x)) (lo r) (sz r) - den1 j 1 0 (lo r) (sz r) - (den1 j 1 0 (lo r) (sz r) - Numerics.gram (jj j 2) 0 0 0) = … -/ ring
section
variable (t : jt j = 1)
include t
theorem chan {y} (k : y ∈ yr j) : cha y 0 ∈ kr (jf j 0) ∧ cha y 1 ∈ kr (jf j 1) ∧ Ok (cha y 0) (cha y 1) y ∧
    ∀ u, fP u j = 0 → Is (u + cu j y) (lab y) (pp j (cha y 0) (cha y 1) (lab y / 4)) := by
  obtain ⟨y, z, rfl⟩ := rg_ex k; obtain ⟨l, o, m⟩ := ((HF.chans j h).neg_resolve_left t).1 y z
  --> z : y < tsz j;  k : tlo j + y ∈ yr j;  l : lab (tlo j + y) < 16
  --> o : ok (cha (tlo j + y) 0) (cha (tlo j + y) 1) (tlo j + y) = 1
  --> m : ∀ i < 2, lo (jr j i) ≤ cha (tlo j + y) i ∧ cha (tlo j + y) i < lo (jr j i) + sz (jr j i)
  --> ⊢ cha (tlo j + y) 0 ∈ kr (jf j 0) ∧ cha (tlo j + y) 1 ∈ kr (jf j 1) ∧ Ok (cha (tlo j + y) 0) (cha (tlo j + y) 1) (tlo j + y) ∧ ∀ (u : ℕ), fP u j = 0 → Is (u + cu j (tlo j + y)) (lab (tlo j + y)) (pp j (cha (tlo j + y) 0) (cha (tlo j + y) 1) (lab (tlo j + y) / 4))
  have a := mem_rg.2 (m 0 two_pos); have b := mem_rg.2 (m 1 one_lt_two); have k := (ok_iff ⟨job_lab h a, job_lab h b, l⟩).1 o
  --> a : cha (tlo j + y) 0 ∈ rg (lo (jr j 0)) (sz (jr j 0))
  --> b : cha (tlo j + y) 1 ∈ rg (lo (jr j 1)) (sz (jr j 1))
  --> k : Ok (cha (tlo j + y) 0) (cha (tlo j + y) 1) (tlo j + y)
  simp [ok_eq] at o; /-> o : fuse (lab (cha (tlo j + y) 0)) (lab (cha (tlo j + y) 1)) (lab (tlo j + y) / 4) = lab (tlo j + y) -/ exact ⟨a, b, k, fun u f => by simpa only [o] using! (pp_is h a b f).2.2 _ k.2.1⟩
theorem chan_sum (x : a ∈ kr (jf j 0)) (y : b ∈ kr (jf j 1)) (f : ℕ → ℝ) :
    ∑ y ∈ yr j, cc y a b * f (lab y / 4) = ∑ J ∈ range 7, tri (lab a / 4) (lab b / 4) J * (√(dm J) * f J) := by
  obtain ⟨a, u, rfl⟩ := rg_ex x; obtain ⟨b, v, rfl⟩ := rg_ex y; obtain ⟨l, e⟩ := (HF.chans j h).neg_resolve_left t
  --> u : a < kN (jf j 0);  x : kO (jf j 0) + a ∈ kr (jf j 0);  v : b < kN (jf j 1)
  --> y : kO (jf j 1) + b ∈ kr (jf j 1)
  --> l : ∀ y < tsz j, lab (tlo j + y) < 16 ∧ ok (cha (tlo j + y) 0) (cha (tlo j + y) 1) (tlo j + y) = 1 ∧ ∀ i < 2, lo (jr j i) ≤ cha (tlo j + y) i ∧ cha (tlo j + y) i < lo (jr j i) + sz (jr j i)
  --> e : ∀ a < sz (jr j 0), ∀ b < sz (jr j 1), ∀ J < 7, ∑ y ∈ range (tsz j), chis (tlo j + y) (lo (jr j 0) + a) (lo (jr j 1) + b) J = tri (lab (lo (jr j 0) + a) / 4) (lab (lo (jr j 1) + b) / 4) J
  --> ⊢ ∑ y ∈ yr j, cc y (kO (jf j 0) + a) (kO (jf j 1) + b) * f (lab y / 4) = ∑ J ∈ range 7, ↑(tri (lab (kO (jf j 0) + a) / 4) (lab (kO (jf j 1) + b) / 4) J) * (√↑(dm J) * f J)
  refine .trans ?_ (sum_congr rfl fun J k => congrArg (fun n : ℕ => n * (√(dm J) * f J)) (e a u b v J (mem_range.1 k))); rw [sum_rg]
  --> ⊢ ∑ i ∈ range (tsz j), cc (tlo j + i) (kO (jf j 0) + a) (kO (jf j 1) + b) * f (lab (tlo j + i) / 4) = ∑ J ∈ range 7, ↑(∑ y ∈ range (tsz j), chis (tlo j + y) (lo (jr j 0) + a) (lo (jr j 1) + b) J) * (√↑(dm J) * f J)
  simp only [Nat.cast_sum, sum_mul]; rw [sum_comm]; scongr i; /-> i : ℕ;  hi : i < tsz j  ⊢ … = ∑ x ∈ range 7, ↑(chis (tlo j + i) (lo (jr j 0) + a) (lo (jr j 1) + b) x) * (√↑(dm x) * f x) -/ simp [cc, chis_eq, ite_and, show lab (tlo j + i) / 4 < 7 by have := (l i hi).1; /-> this : lab (tlo j + i) < 16 -/ omega]
theorem cc_sup : Sup (yr j) (kr (jf j 0)) (kr (jf j 1)) cc := fun _ k _ _ _ _ o => if_neg fun ⟨a, b⟩ => o (a ▸ b ▸ (chan h t k).2.2.1.rot.rot)
theorem Cb_op : op (Cb j) ≤ 1 := by
  refine (op_T _).ge.trans (op_iso ?_); rw [transpose_transpose, Cb, liftT_gram (cc_sup h t), ← lift_one]
  --> ⊢ (lift (yr j) (yr j) fun i k => (∑ b ∈ kr (jf j 0), ∑ c ∈ kr (jf j 1), cc i b c * cc k b c) / ↑(dm (lab i / 4))) = lift (yr j) (yr j) idm
  refine lift_congr fun i x k y e => ?_; obtain ⟨a, b, -⟩ := chan h t y
  --> i : ℕ;  x : i ∈ yr j;  k : ℕ;  y : k ∈ yr j;  e : lab i = lab k;  a : cha k 0 ∈ kr (jf j 0)
  --> b : cha k 1 ∈ kr (jf j 1)
  --> ⊢ (∑ b ∈ kr (jf j 0), ∑ c ∈ kr (jf j 1), cc i b c * cc k b c) / ↑(dm (lab i / 4)) = idm i k
  obtain ⟨i, u, rfl⟩ := rg_ex x; obtain ⟨k, v, rfl⟩ := rg_ex y; have := HF.chinj j h i u k v; have p := (dm_pos (lab (tlo j + k) / 4)).ne'
  --> u : i < tsz j;  x : tlo j + i ∈ yr j;  v : k < tsz j;  y : tlo j + k ∈ yr j
  --> a : cha (tlo j + k) 0 ∈ kr (jf j 0);  b : cha (tlo j + k) 1 ∈ kr (jf j 1)
  --> e : lab (tlo j + i) = lab (tlo j + k)
  --> this : i = k ∨ chis (tlo j + i) (cha (tlo j + k) 0) (cha (tlo j + k) 1) (lab (tlo j + k) / 4) = 0
  --> p : dm (lab (tlo j + k) / 4) ≠ 0
  --> ⊢ (∑ b ∈ kr (jf j 0), ∑ c ∈ kr (jf j 1), cc (tlo j + i) b c * cc (tlo j + k) b c) / ↑(dm (lab (tlo j + i) / 4)) = idm (tlo j + i) (tlo j + k)
  rw [sum_eq_single_of_mem _ a (by simp +contextual [cc, eq_comm]), sum_eq_single_of_mem _ b (by simp +contextual [cc, eq_comm])]
  --> ⊢ cc (tlo j + i) (cha (tlo j + k) 0) (cha (tlo j + k) 1) * cc (tlo j + k) (cha (tlo j + k) 0) (cha (tlo j + k) 1) / ↑(dm (lab (tlo j + i) / 4)) = idm (tlo j + i) (tlo j + k)
  simp [cc, e, idm, chis_eq] at this ⊢; by_cases z : i = k; /-> this : i = k ∨ (cha (tlo j + i) 0 = cha (tlo j + k) 0 → ¬cha (tlo j + i) 1 = cha (tlo j + k) 1);  z : i = k  ⊢ (if cha (tlo j + i) 0 = cha (tlo j + k) 0 ∧ cha (tlo j + i) 1 = cha (tlo j + k) 1 then ↑(dm (lab (tlo j + k) / 4)) else 0) / ↑(dm (lab (tlo j + k) / 4)) = if i = k then 1 else 0 -/ exact by simp [z, p]
  --> this : i = k ∨ (cha (tlo j + i) 0 = cha (tlo j + k) 0 → ¬cha (tlo j + i) 1 = cha (tlo j + k) 1)
  --> z : ¬i = k
  --> ⊢ (if cha (tlo j + i) 0 = cha (tlo j + k) 0 ∧ cha (tlo j + i) 1 = cha (tlo j + k) 1 then ↑(dm (lab (tlo j + k) / 4)) else 0) / ↑(dm (lab (tlo j + k) / 4)) = if i = k then 1 else 0
  simp +contextual [z] at this ⊢; /-> this : cha (tlo j + i) 0 = cha (tlo j + k) 0 → ¬cha (tlo j + i) 1 = cha (tlo j + k) 1  ⊢ cha (tlo j + i) 0 = cha (tlo j + k) 0 → ¬cha (tlo j + i) 1 = cha (tlo j + k) 1 -/ tauto
theorem OO_eq : OO j = Pb j * Cb j := by
  ext ω ⟨a, b⟩; symm
  --> ω : Pa;  a : Ix (kr (rf (jr j 0)));  b : Ix (kr (rf (jr j 1)))
  --> ⊢ (Pb j * Cb j) ω (a, b) = OO j ω (a, b)
  let f (J) := ∑ M ∈ range (dm J), cg J (lab a.i / 4) (lab b.i / 4) M a.m b.m * pp j a.i b.i J M ω
  refine (sum_ix (fun y M => pp j (cha y 0) (cha y 1) (lab y / 4) M ω * (cc y a.i b.i * cg (lab y / 4) _ _ M a.m b.m)) fun _ => rfl).trans
    (.trans ?_ ((chan_sum h t a.hi b.hi f).trans (.trans ?_ (cpl_inv (job_lab h a.hi) (job_lab h b.hi) a.hm b.hm (oo j a.i b.i · · ω)))))
  --> ⊢ ∑ i ∈ yr j, ∑ m ∈ range (dm (lab i / 4)), pp j (cha i 0) (cha i 1) (lab i / 4) m ω * (cc i a.i b.i * cg (lab i / 4) (lab (a, b).1.i / 4) (lab (a, b).2.i / 4) m a.m b.m) = ∑ y ∈ yr j, cc y a.i b.i * f (lab y / 4)
  · simp only [f, mul_sum]; scongr y M; rw [cc]; split_ifs with z <;> simp [z]; /-> y : ℕ;  hy : y ∈ yr j;  M : ℕ;  hM : M < dm (lab y / 4);  z : cha y 0 = a.i ∧ cha y 1 = b.i  ⊢ pp j a.i b.i (lab y / 4) M ω * (√↑(dm (lab y / 4)) * cg (lab y / 4) (lab a.i / 4) (lab b.i / 4) M a.m b.m) = √↑(dm (lab y / 4)) * (cg (lab y / 4) (lab a.i / 4) (lab b.i / 4) M a.m b.m * pp j a.i b.i (lab y / 4) M ω) -/ ring
  --> ⊢ ∑ J ∈ range 7, ↑(tri (lab a.i / 4) (lab b.i / 4) J) * (√↑(dm J) * f J) = ∑ J ∈ range 7, ∑ M ∈ range (dm J), CG (lab a.i / 4) (lab b.i / 4) J a.m b.m M * cpl (lab a.i / 4) (lab b.i / 4) J (fun x1 x2 => oo j a.i b.i x1 x2 ω) M
  · simp only [f, mul_sum]; scongr J M; by_cases z : tri (lab a.i / 4) (lab b.i / 4) J = 1
    --> J : ℕ;  hJ : J < 7;  M : ℕ;  hM : M < dm J;  z : tri (lab a.i / 4) (lab b.i / 4) J = 1
    --> ⊢ … * (√↑(dm J) * (cg J (lab a.i / 4) (lab b.i / 4) M a.m b.m * pp j a.i b.i J M ω)) = …
    exacts [by simp [z, CG, cg_cyc J, pp, mul_assoc], by simp [CG, cg_cyc J, (cg_sym ..).1 z]]
theorem xw_L {n} (l : n ≤ NN) : lift (rg 0 n) (yr j) (xw j) = (Eb (js j) (rg 0 n))ᵀ * Tb j := by
  obtain ⟨-, -, -, a, b⟩ := (HF.chj j h).neg_resolve_left t
  --> a : fI (jx (jj j 3)) 0 (js j) = 0;  b : fY (jy (jj j 3)) j = 0
  exact .trans (by lifts xw_eq) (congr((lift al (rg 0 n) (GS (js j)))ᵀ * $(nop_gram a b)).trans (by mats Eb Ib Tb))
theorem xs_L : liftT al _ _ (xs j) = (Eb (js j) al)ᵀ * Tb j * Cb j ∧ Sup al (kr (jf j 0)) (kr (jf j 1)) (xs j) := by
  rw [← xw_L h t le_rfl, Cb, lift_liftT]; refine ⟨liftT_congr (by simp [xs_eq, sum_rg, cc, ite_and]), fun e _ a _ b _ o => ?_⟩
  --> e : ℕ;  x✝² : e ∈ al;  a : ℕ;  x✝¹ : a ∈ kr (jf j 0);  b : ℕ;  x✝ : b ∈ kr (jf j 1);  o : ¬Ok e a b
  --> ⊢ xs j e a b = 0
  rw [xs_eq]; refine sum_eq_zero fun y k => if_neg ?_
  --> y : ℕ;  k : y ∈ range (tsz j)
  --> ⊢ ¬(lab (tlo j + y) = lab e ∧ cha (tlo j + y) 0 = a ∧ cha (tlo j + y) 1 = b)
  rintro ⟨e, rfl, rfl⟩; rw [Ok, ← e] at o; exact o (chan h t (by simpa using k)).2.2.1.rot.rot
theorem en16_L : lift _ _ (en16 j 0) = (Pb j - Tb j)ᵀ * (Pb j - Tb j) ∧ lift _ _ (en16 j 1) = (Pb j - Tb j)ᵀ * (Pb j - Tb j) - (Pb j)ᵀ * Pb j := by
  obtain ⟨y, a, b, -⟩ := (HF.chj j h).neg_resolve_left t; obtain ⟨-, -, -, p, q, r⟩ := HF.jobs j h
  --> y : fY (jx (jj j 1)) j = 0;  a : fY (jx (jj j 2)) j = 0;  b : fY (jy (jj j 2)) j = 0
  --> p : fP (jx (jj j 0)) j = 0;  q : fP (jy (jj j 0)) j = 0;  r : fP (jy (jj j 1)) j = 0
  have c (x : Ix (yr j)) := (chan h t x.hi).2.2.2
  --> c : ∀ (x : Ix (yr j)) (u : ℕ), fP u j = 0 → Is (u + cu j x.i) (lab x.i) (pp j (cha x.i 0) (cha x.i 1) (lab x.i / 4))
  have u : lift _ _ (fun i k => Numerics.gram (jj j 0) (cu j i) (cu j k) (lab i / 4)) = (Pb j)ᵀ * Pb j := ext fun i k => ((c i _ p).dot (c k _ q) i.hm k.hm).symm
  --> u : (lift (yr j) (yr j) fun i k => Numerics.gram (jj j 0) (cu j i) (cu j k) (lab i / 4)) = (Pb j)ᵀ * Pb j
  have v : lift _ _ (fun i k => Numerics.gram (jj j 1) (i - tlo j) (cu j k) (lab i / 4)) = (Opz 0 * Tb j)ᵀ * Pb j := ext fun i k => ((nop_is y i.hi).dot (c k _ r) i.hm k.hm).symm
  --> v : (lift (yr j) (yr j) fun i k => Numerics.gram (jj j 1) (i - tlo j) (cu j k) (lab i / 4)) = (Opz 0 * Tb j)ᵀ * Pb j
  constructor <;> [refine .trans (by lifts en16_eq) (congr($u - $v - $vᵀ + $(nop_gram a b)).trans ?_);
    refine .trans (by lifts en16_eq) (congr($u - $u - $v - $vᵀ + $(nop_gram a b)).trans ?_)] <;> mats Tb <;> abel
theorem rdq_le (k) (q : ¬NJ ≤ jq j) : sn (2 * k) (rot (rot (OO j - Tb j * Cb j))) ≤ rdq j k := by
  obtain ⟨e, f, a, b, c, x, y⟩ := (HF.dens j h).resolve_left q; have r := (HF.jobs j h).2.1
  --> e : jr (jq j) 0 = jr j 0;  f : jr (jq j) 1 = jr j 0;  a : fR (jx (jj (jq j) 1)) (jq j) = 0
  --> b : fR (jx (jj (jq j) 2)) (jq j) = 0;  c : fR (jy (jj (jq j) 2)) (jq j) = 0
  --> x : fO (jx (jj j 4)) 0 (jr j 1) 0 = 0
  --> y : ∀ i < sz (jr j 1), isu (jy (jj j 4) + i) 0 (jr (jq j) 2) (rrow (jr j 1) 0 + i) = 1
  --> r : jr j 1 < NR
  rw [rdq_eq]; refine dens_le ?_ (nrm_sp (E := en18 j 0) ..) (dens_ok (not_le.1 q) a b c e f) (rn_le r k).2.2.1
  --> ⊢ rot (rot (OO j - Tb j * Cb j)) * (rot (rot (OO j - Tb j * Cb j)))ᵀ + (Ob (jr j 1) 0)ᵀ * (diagonal (rc LL • Dr LL (jr (jq j) 2) 0) * Ob (jr j 1) 0) = lift (rg (kO (rf (jr j 1))) (kN (rf (jr j 1)))) (rg (kO (rf (jr j 1))) (kN (rf (jr j 1)))) (en18 j 0) + ptr ((kh (Ob (jr j 0) 0) (Ob (jr j 1) 0))ᵀ * kh (Ob (jr j 0) 0) (Ob (jr j 1) 0))
  have Q : (Ob (jr j 1) 0)ᵀ * (diagonal (rc LL • Dr LL (jr (jq j) 2) 0) * Ob (jr j 1) 0) = lift _ _ (gg (jj j 4) (lo (jr j 1)) (lo (jr j 1))) := ext fun i k => by
    --> i k : Ix (kr (rf (jr j 1)))
    --> ⊢ ((Ob (jr j 1) 0)ᵀ * …) i k = lift (kr (rf (jr j 1))) (kr (rf (jr j 1))) (gg (jj j 4) (lo (jr j 1)) (lo (jr j 1))) i k
    obtain ⟨-, l, s⟩ := nop_iff x k.hi; have z := (nop_iff a (i := 0) (by simp)).2.2; simp [HF.cuts] at z
    --> l : dlev (rrow (jr j 1) 0 + (k.i - lo (jr j 1))) = 26
    --> s : dsec (rrow (jr j 1) 0 + (k.i - lo (jr j 1))) = lab k.i;  z : dsec (jr (jq j) 2) = 0
    have := is_of (J := lab k.i / 4) (f := fun m ω => rc LL * Dr LL (jr (jq j) 2) 0 ω * drow (rrow (jr j 1) 0) (lo (jr j 1)) k.i m ω)
      (y _ (Nat.sub_lt_left_of_lt_add (mem_rg.1 k.hi).1 (mem_rg.1 k.hi).2)) l (by simp [z, s, tri_iff]) (by simp +contextual [z, s, cpl_left, opr, Amp, opr0, mulVec_diagonal, drow])
    --> this : Is (jy (jj j 4) + (k.i - kO (rf (jr j 1)))) (fuse (dsec (jr (jq j) 2)) (dsec (rrow (jr j 1) 0 + (k.i - kO (rf (jr j 1))))) (lab k.i / 4)) fun m ω => rc LL * Dr LL (jr (jq j) 2) 0 ω * drow (rrow (jr j 1) 0) (lo (jr j 1)) k.i m ω
    rw [z, s, show fuse 0 (lab k.i) _ = lab k.i by simp [fuse_eq, tri_iff]; omega] at this
    --> this : Is … (lab k.i) …
    refine .trans ?_ ((nop_is x i.hi).dot this i.hm k.hm); scongr ω; simp only [diagonal_mul, Opz_0, one_mulVec]; /-> ω : Om LL;  hω : ω ∈ univ  ⊢ (Ob (jr j 1) 0)ᵀ i ω * ((rc LL • Dr LL (jr (jq j) 2) 0) ω * Ob (jr j 1) 0 ω k) = drow (rrow (jr j 1) 0) (lo (jr j 1)) i.i i.m ω * (rc LL * Dr LL (jr (jq j) 2) 0 ω * drow (rrow (jr j 1) 0) (lo (jr j 1)) k.i k.m ω) -/ rfl
  --> Q : (Ob (jr j 1) 0)ᵀ * (diagonal (rc LL • Dr LL (jr (jq j) 2) 0) * Ob (jr j 1) 0) = lift (kr (rf (jr j 1))) (kr (rf (jr j 1))) (gg (jj j 4) (lo (jr j 1)) (lo (jr j 1)))
  have s := cc_sup h t
  --> s : Sup (yr j) (kr (jf j 0)) (kr (jf j 1)) cc
  obtain ⟨M, u, v⟩ : ∃ M, ptr ((Cb j)ᵀ * (lift _ _ (en16 j 1) * Cb j)) = M ∧ lift _ _ (en18 j 0) = lift _ _ (gg (jj j 4) (lo (jr j 1)) (lo (jr j 1))) + M := by
    refine ⟨_, rfl, ?_⟩; rw [← ptr_eq, Cb]; simp only [lift_liftT, liftT_rot]
    --> ⊢ … = … + (liftT (kr (jf j 1)) (yr j) (kr (jf j 0)) fun b c a => cc c a b) * (liftT (kr (jf j 1)) (yr j) (kr (jf j 0)) fun b c a => ∑ e ∈ yr j, if lab e = lab c then en16 j 1 c e * cc e a b else 0)ᵀ
    rw [liftT_gram2 (fun _ a _ b _ c o => s _ b _ c _ a (o ·.rot.rot)) fun _ a _ b _ c o => sum_eq_zero fun y k => ite_eq_right_iff.2 fun l => by
      --> a : x✝² ∈ kr (jf j 1);  b : x✝¹ ∈ yr j;  c : x✝ ∈ kr (jf j 0);  o : ¬Ok x✝² x✝¹ x✝;  y : ℕ
      --> k : y ∈ yr j;  l : lab y = lab x✝¹  ⊢ en16 j 1 x✝¹ y * cc y x✝ x✝² = 0
      rw [s _ k _ c _ a fun z => o (by rw [Ok, ← l]; exact z.rot.rot), mul_zero], lift_add]
    --> ⊢ … = lift (kr (jf j 1)) (kr (jf j 1)) fun i k => gg (jj j 4) (lo (jr j 1)) (lo (jr j 1)) i k + (∑ b ∈ yr j, ∑ c ∈ kr (jf j 0), cc b c i * ∑ x ∈ yr j, if lab x = lab b then en16 j 1 b x * cc x c k else 0) / ↑(dm (lab i / 4))
    refine lift_congr fun i _ k _ _ => ?_; simp only [en18_eq, sum_rg]; congr 2; scongr y a; split_ifs with z; swap; /-> i : ℕ;  x✝² : i ∈ kr (jf j 1);  x✝¹ : k ∈ kr (jf j 1);  x✝ : lab i = lab k;  y : ℕ;  hy : y < tsz j;  a : ℕ;  ha : a < kN (jf j 0);  z : ¬(cha (tlo j + y) 0 = lo (jr j 0) + a ∧ cha (tlo j + y) 1 = i)  ⊢ 0 = cc (tlo j + y) (kO (jf j 0) + a) i * ∑ i ∈ range (tsz j), if lab (tlo j + i) = lab (tlo j + y) then en16 j 1 (tlo j + y) (tlo j + i) * cc (tlo j + i) (kO (jf j 0) + a) k else 0 -/ · simp [cc, z]
    --> i : ℕ;  x✝² : i ∈ kr (jf j 1);  x✝¹ : k ∈ kr (jf j 1);  x✝ : lab i = lab k;  y : ℕ;  hy : y < tsz j
    --> a : ℕ;  ha : a < kN (jf j 0);  z : cha (tlo j + y) 0 = lo (jr j 0) + a ∧ cha (tlo j + y) 1 = i
    --> ⊢ cc (tlo j + y) (lo (jr j 0) + a) i * cc1 j (tlo j + y) (lo (jr j 0) + a) k = cc (tlo j + y) (kO (jf j 0) + a) i * ∑ i ∈ range (tsz j), if lab (tlo j + i) = lab (tlo j + y) then en16 j 1 (tlo j + y) (tlo j + i) * cc (tlo j + i) (kO (jf j 0) + a) k else 0
    rw [cc1_eq]; congr 1; scongr t; /-> t : ℕ;  ht : t < tsz j  ⊢ (if cha (tlo j + t) 1 = k ∧ lab (tlo j + t) = lab (tlo j + y) then en16 j 1 (tlo j + y) (tlo j + t) * cc (tlo j + t) (lo (jr j 0) + a) k else 0) = if lab (tlo j + t) = lab (tlo j + y) then en16 j 1 (tlo j + y) (tlo j + t) * cc (tlo j + t) (kO (jf j 0) + a) k else 0 -/ by_cases z : cha (tlo j + t) 1 = k <;> simp [z, cc]
  --> M : Mat (Ix (kr (jf j 1))) (Ix (kr (jf j 1)))
  --> u : ptr ((Cb j)ᵀ * (lift (yr j) (yr j) (en16 j 1) * Cb j)) = M
  --> v : lift (kr (jf j 1)) (kr (jf j 1)) (en18 j 0) = lift (kr (jf j 1)) (kr (jf j 1)) (gg (jj j 4) (lo (jr j 1)) (lo (jr j 1))) + M
  rw [Q, v, ← u, add_comm, add_assoc, ptr_add, ptr_eq, ← OO, OO_eq h t, (en16_L h t).2]; congr 2; /-> ⊢ (Pb j * Cb j - Tb j * Cb j)ᵀ * (Pb j * Cb j - Tb j * Cb j) = (Cb j)ᵀ * (((Pb j - Tb j)ᵀ * (Pb j - Tb j) - (Pb j)ᵀ * Pb j) * Cb j) + (Pb j * Cb j)ᵀ * (Pb j * Cb j) -/ mats
theorem resL_le (k) (l : m ≤ MA + 1) : sn (2 * k) (OO j - Tb j * Cb j) + sn (2 * k) (Pm (js j) (kO m) * Tb j * Cb j) ≤ resL j m k := by
  obtain ⟨y, a, b, -⟩ := (HF.chj j h).neg_resolve_left t; have := job_sd h
  --> y : fY (jx (jj j 1)) j = 0;  a : fY (jx (jj j 2)) j = 0;  b : fY (jy (jj j 2)) j = 0
  --> this : Sd (js j)
  rw [resL_eq, rdel_eq]; refine add_le_add ?_ ((sn_contr' _ _ (Cb_op h t)).trans ((nrm_sp ..).le (.symm ?_)))
  --> ⊢ sn (2 * k) (OO j - Tb j * Cb j) ≤ if NJ ≤ jq j then nrm 16 j 0 (tlo j) (tsz j) (2 * k) else if k = 0 then min (rdq j 1) (√↑(∑ a ∈ range (sz (jr j 0)), dm (lab (lo (jr j 0) + a) / 4)) * rdq j 0) else rdq j 1
  · have x (q) := (sn_le_hs (2 * k) _).trans (((hs_rot _).trans (hs_rot _)).ge.trans (rdq_le h t 1 q)); split_ifs with q z
    --> x : ¬NJ ≤ jq j → sn (2 * k) (OO j - Tb j * Cb j) ≤ rdq j 1;  q : NJ ≤ jq j
    --> ⊢ sn (2 * k) (OO j - Tb j * Cb j) ≤ nrm 16 j 0 (tlo j) (tsz j) (2 * k)
    · rw [OO_eq h t, ← Matrix.sub_mul]; /-> ⊢ sn (2 * k) ((Pb j - Tb j) * Cb j) ≤ nrm 16 j 0 (tlo j) (tsz j) (2 * k) -/ exact (sn_contr' _ _ (Cb_op h t)).trans ((nrm_sp ..).le (en16_L h t).1.symm)
    --> x : ¬NJ ≤ jq j → sn (2 * k) (OO j - Tb j * Cb j) ≤ rdq j 1;  q : ¬NJ ≤ jq j;  z : k = 0
    --> ⊢ sn (2 * k) (OO j - Tb j * Cb j) ≤ …
    · refine le_min (x q) ?_; subst z
      --> x : ¬NJ ≤ jq j → sn (2 * 0) (OO j - Tb j * Cb j) ≤ rdq j 1
      --> ⊢ sn (2 * 0) (OO j - Tb j * Cb j) ≤ √↑(∑ a ∈ range (sz (jr j 0)), dm (lab (lo (jr j 0) + a) / 4)) * rdq j 0
      exact (op_flat _).trans (mul_le (by rw [sum_ix 1 fun _ => by rfl]; simp [sum_rg]) (rdq_le h t 0 q))
    --> x : ¬NJ ≤ jq j → sn (2 * k) (OO j - Tb j * Cb j) ≤ rdq j 1;  q : ¬NJ ≤ jq j;  z : ¬k = 0
    --> ⊢ sn (2 * k) (OO j - Tb j * Cb j) ≤ rdq j 1
    · exact x q
  --> ⊢ lift (rg (tlo j) (tsz j)) (rg (tlo j) (tsz j)) (en17 j m) = (Pm (js j) (kO m) * Tb j)ᵀ * (Pm (js j) (kO m) * Tb j)
  · have w := xw_L h t (kO_mono l); rw [P_gram _ (kO_mono l)]
    --> w : lift (rg 0 (kO m)) (yr j) (xw j) = (Eb (js j) (rg 0 (kO m)))ᵀ * Tb j
    --> ⊢ … = (Tb j)ᵀ * Tb j - ((Eb (js j) (rg 0 (kO m)))ᵀ * Tb j)ᵀ * ((Eb (js j) (rg 0 (kO m)))ᵀ * Tb j)
    exact .trans (by lifts en17_eq) (congr($(nop_gram a b) - $wᵀ * $w).trans (by mats Tb))
end
theorem resD_le (k) (l : m = 1 ∨ m = 2) (e : jf j 0 = MA + 4) : sn (2 * k) ((Fb (js j) (kr (jf j 1)))ᵀ * kh (Km (js j) (kO m)) (1 : Mat Pa Pa)) ≤ resD j m k := by
  have S := job_sd h
  --> S : Sd (js j)
  refine weighted (d := fun b => th (js j) m b.i) (c := cd (js j) m) (fun b => ?_) (by rw [e]; exact cd_le _ l) (perr_le h k)
    (resP_le h k) (Nrm.nu ?_ (by mats))
  --> b : Ix (kr (jf j 0))  ⊢ |th (js j) m b.i| ≤ 1
  · simpa using (HF.pars _ S.1).2.2.1 m (by omega) b.i ((mem_rg.1 b.hi).2.trans_eq (by rw [e, ← kO_succ]; /-> ⊢ kO (MA + 4 + 1) = NC -/ rfl))
  --> ⊢ Nrm (2 * k) (cd (js j) m • ((Fb (js j) (kr (jf j 1)))ᵀ * Fb (js j) (kr (jf j 1))) + rot (rot (OO j)) * ((diagonal fun p => th (js j) m p.2.i) * (rot (rot (OO j)))ᵀ)) (nrm 13 j m (lo (jr j 1)) (sz (jr j 1)) (2 * k))
  · rw [gP_L h, ← GF_L]; convert nrm_sp 13 j m _ _ _ using 1; /-> e_1✝ : Ix (kr (jf j 1)) = Ix (rg (kO (jf j 1)) (kN (jf j 1)))  ⊢ (cd (js j) m • lift (kr (jf j 1)) (kr (jf j 1)) (GF (js j) 0) + lift (kr (rf (jr j 1))) (kr (rf (jr j 1))) fun i k => ∑ a ∈ kr (jf j 0), th (js j) m a * gP j a i k) = lift (rg (kO (jf j 1)) (kN (jf j 1))) (rg (kO (jf j 1)) (kN (jf j 1))) (en13 j m) -/ lifts en13_eq
end
end K

end
end

section -- K.Data

/-! The data tensors and the norms of their blocks. -/
noncomputable section
namespace K
open Finset Matrix
open Numerics hiding sq
set_option maxHeartbeats 100000
notation "zr" => rg NC ZN
abbrev wr (C : ℕ) := rg (wlo C) (wn C)
def XT (t : ℕ) := liftT zr zr zr (ten t)
def WT (t x y z A B C : ℕ) := ap (XT t) (dg zr (wt x A)) (dg zr (wt y B)) (dg zr (wt z C))
def Sel := lift (rg 0 Nn) zr fun e i => idm e (phys i)
def Chi := dg zr fun i => if phys i = NN then 0 else 1
macro "cod" l:(colGt ident)* : tactic => `(tactic| (have m := HF.cuts.2.2.2.1; clear * - m $l*; revert $l*; simp only [ty_eq, lv_eq, fm_eq, fc_eq, Numerics.neg_eq, MC_eq, MT_eq]; grind))
variable [HF] {t a b c i m x y z A B C : ℕ}

@[simp] theorem ZN_add : NC + ZN = NZ := Nat.add_sub_cancel' (zO_ge _)
theorem lv_lt (h : C < MC) : lv C = (C + 3) / 4 := if_pos h
theorem mem_wr (h : C < MC) : i ∈ wr C ↔ zO ((C + 3) / 4) ≤ i ∧ i < zO (if C % 4 = 0 then (C + 3) / 4 + 1 else MA) := by
  simp only [mem_rg, wn_eq, wlo_eq, lv_lt h, apply_ite zO, zO_succ, NZ_eq]; /-> ⊢ (zO ((C + 3) / 4) ≤ i ∧ i < zO ((C + 3) / 4) + if C % 4 = 0 then zN ((C + 3) / 4) else zO MA - zO ((C + 3) / 4)) ↔ zO ((C + 3) / 4) ≤ i ∧ i < if C % 4 = 0 then zO ((C + 3) / 4) + zN ((C + 3) / 4) else zO MA -/ split_ifs <;> omega
theorem wr_sub (h : C < MC) : wr C ⊆ zr := fun i k => by
  --> ⊢ i ∈ zr
  rw [mem_wr h] at k; rw [mem_rg, ZN_add]; rw [MC_eq] at h; /-> h : C < 4 * MA;  k : zO ((C + 3) / 4) ≤ i ∧ i < zO (if C % 4 = 0 then (C + 3) / 4 + 1 else MA)  ⊢ NC ≤ i ∧ i < NZ -/ exact ⟨(zO_ge _).trans k.1, k.2.trans_le (zO_mono (by split_ifs <;> omega))⟩
theorem zr_cases (h : i ∈ zr) : ∃ A < MA, ∃ k < zN A, i = zO A + k := by
  rw [mem_rg, ZN_add, NZ_eq] at h; generalize MA = m at *
  --> m : ℕ;  h : NC ≤ i ∧ i < zO m  ⊢ ∃ A < m, ∃ k < zN A, i = zO A + k
  induction m with
  --> h : NC ≤ i ∧ i < zO 0  ⊢ ∃ A < 0, ∃ k < zN A, i = zO A + k
  | zero => rw [zO_eq, if_pos rfl] at h; /-> h : NC ≤ i ∧ i < NC -/ omega
  | succ m ih =>
    --> ih : NC ≤ i ∧ i < zO m → ∃ A < m, ∃ k < zN A, i = zO A + k;  h : NC ≤ i ∧ i < zO (m + 1)
    --> ⊢ ∃ A < m + 1, ∃ k < zN A, i = zO A + k
    by_cases k : i < zO m; /-> k : i < zO m -/ · exact (ih ⟨h.1, k⟩).imp fun _ => .imp_left (by omega)
    --> k : ¬i < zO m
    rw [zO_succ] at h; /-> h : NC ≤ i ∧ i < zO m + zN m -/ exact ⟨m, by simp, i - zO m, by omega⟩
theorem zO_lt (h : i < zN A) : zO A + i < zO m ↔ A < m := by have := @zO_mono _ (A + 1) m; have := @zO_mono _ m A; rw [zO_succ] at *; /-> this✝ : autoParam (A + 1 ≤ m) zO_mono._auto_1 → zO A + zN A ≤ zO m;  this : autoParam (m ≤ A) zO_mono._auto_1 → zO m ≤ zO A -/ omega
theorem kO_lt (h : i < kN A) : kO A + i < kO m ↔ A < m := by have := @kO_mono m (A + 1); have := @kO_mono A m; rw [kO_succ] at *; /-> this✝ : autoParam (A + 1 ≤ m) kO_mono._auto_1 → kO A + kN A ≤ kO m;  this : autoParam (m ≤ A) kO_mono._auto_1 → kO m ≤ kO A -/ omega
theorem phys_add (h : A < MA) (k : i < zN A) : phys (zO A + i) = if i < kN A then kO A + i else NN := by simp [phys_eq, HF.cols A h, k]
theorem phys_cases (h : i ∈ zr) : phys i = NN ∨ ∃ A < MA, ∃ k < kN A, k < zN A ∧ i = zO A + k ∧ phys i = kO A + k := by
  obtain ⟨A, a, k, b, rfl⟩ := zr_cases h; rw [phys_add a b]; split_ifs with c; /-> A : ℕ;  a : A < MA;  k : ℕ;  b : k < zN A;  h : zO A + k ∈ zr;  c : k < kN A  ⊢ kO A + k = NN ∨ ∃ A_1 < MA, ∃ k_1 < kN A_1, k_1 < zN A_1 ∧ zO A + k = zO A_1 + k_1 ∧ kO A + k = kO A_1 + k_1 -/ exacts [.inr ⟨A, a, k, c, b, rfl, rfl⟩, .inl rfl]
theorem phys_iff (h : a ∈ zr) (x : A < MA) (y : i < kN A) : kO A + i = phys a ↔ a = zO A + i := by
  refine ⟨fun e => ?_, fun e => by rw [e, phys_add x (y.trans_le (HF.cols A x).1), if_pos y]⟩
  --> e : kO A + i = phys a  ⊢ a = zO A + i
  obtain k | ⟨B, -, b, c, -, rfl, k⟩ := phys_cases h <;> rw [k] at e
  --> e : kO A + i = NN;  k : phys a = NN
  · cases ((kO_lt y).2 x.step).ne e
  --> B b : ℕ;  c : b < kN B;  h : zO B + b ∈ zr;  e : kO A + i = kO B + b;  k : phys (zO B + b) = kO B + b
  --> ⊢ zO B + b = zO A + i
  obtain rfl : A = B := eq_of_forall_gt_iff fun m => by rw [← kO_lt y, e, kO_lt c]
  --> ⊢ zO A + b = zO A + i
  omega
theorem Sel_sum (x : A < MA) (y : i < kN A) (f : ℕ → ℝ) : ∑ a ∈ zr, (if lab a = lab (kO A + i) then idm (kO A + i) (phys a) * f a else 0) = f (zO A + i) := by
  have m : zO A + i ∈ zr := mem_rg.2 ⟨(zO_ge A).trans le_self_add, ZN_add ▸ (zO_lt (y.trans_le (HF.cols A x).1)).2 x⟩
  rw [sum_eq_single_of_mem _ m fun a h k => by simp [idm, phys_iff h x y, k]]; /-> ⊢ (if lab (zO A + i) = lab (kO A + i) then idm (kO A + i) (phys (zO A + i)) * f (zO A + i) else 0) = f (zO A + i) -/ simp [idm, phys_iff m x y, HF.cols A x, y]
theorem Sel_gram : Selᵀ * Sel = Chi := by
  rw [Sel, ← mul_one Chi, Chi, lift_T, lift_mul, ← lift_one, dg_lift]; refine lift_congr fun i hi k hk e => ?_
  --> i : ℕ;  hi : i ∈ zr;  k : ℕ;  hk : k ∈ zr;  e : lab i = lab k
  --> ⊢ mm (rg 0 Nn) (fun i k => idm k (phys i)) (fun e i => idm e (phys i)) i k = (if phys i = NN then 0 else 1) * idm i k
  obtain h | ⟨A, x, i, y, -, rfl, h⟩ := phys_cases hi <;> rw [mm, h, rg_zero]
  --> h : phys i = NN
  --> ⊢ (∑ t ∈ range Nn, if lab t = lab i then idm t NN * idm t (phys k) else 0) = (if NN = NN then 0 else 1) * idm i k
  · rw [sum_eq_zero fun _ h => by simp [idm, ((mem_range.1 h).trans_le Nn_le.1).ne]]; /-> ⊢ 0 = (if NN = NN then 0 else 1) * idm i k -/ simp
  --> A : ℕ;  x : A < MA;  y : i < kN A;  hi : zO A + i ∈ zr;  e : lab (zO A + i) = lab k
  --> h : phys (zO A + i) = kO A + i
  --> ⊢ (∑ t ∈ range Nn, if lab t = lab (zO A + i) then idm t (kO A + i) * idm t (phys k) else 0) = (if kO A + i = NN then 0 else 1) * idm (zO A + i) k
  rw [sum_eq_single_of_mem (s := range Nn) _ (mem_range.2 ((kO_lt y).2 x)) fun _ _ h => by simp [idm, h]]
  --> ⊢ (if lab (kO A + i) = lab (zO A + i) then idm (kO A + i) (kO A + i) * idm (kO A + i) (phys k) else 0) = …
  simp [idm, NN_eq, phys_iff hk x y, HF.cols A x, y, ((kO_lt y).2 x.step).ne, eq_comm (a := k)]
theorem Chi_sq : Chiᵀ = Chi ∧ Chi * Chi = Chi := by simp +contextual [Chi, dg]
theorem Y_sel {u v} (s) (h : v ⊆ u) : Yb s u * lift u v idm = Yb s v := by mats Yb (lift_sel h)
theorem Y_zr (s) [Sd s] : Yb s zr = Yb s (rg 0 Nn) * Sel := by
  have k := rg_sub.2 Nn_le.1
  --> k : rg 0 Nn ⊆ al
  rw [Yb, Yb, CF_id s k, CF_L, Matrix.mul_assoc, Sel, ← lift_supp k]
  --> ⊢ Eb (1 - s) al * (lift al al (LZ (1 - s)) * lift al zr (sw s)) = Eb (1 - s) al * (lift al al (LZ (1 - s)) * lift al zr fun e i => idm e (phys i))
  · congr 2; /-> ⊢ lift al zr (sw s) = lift al zr fun e i => idm e (phys i) -/ lifts sw_eq (mem_rg.1 hk).1.not_gt (show ¬k < kO (MA + 1) from (Nn_le.2.trans (mem_rg.1 hk).1).not_gt)
  --> ⊢ ∀ i ∈ al, i ∉ rg 0 Nn → ∀ k ∈ zr, idm i (phys k) = 0
  intro i a b k h; refine if_neg ?_; rintro rfl
  --> k : ℕ;  h : k ∈ zr;  a : phys k ∈ al;  b : phys k ∉ rg 0 Nn  ⊢ False
  obtain h | ⟨A, x, i, y, -, -, h⟩ := phys_cases h <;> simp [h] at a b; /-> A : ℕ;  x : A < MA;  i : ℕ;  y : i < kN A;  h : phys k = kO A + i;  a : kO A + i < NN;  b : Nn ≤ kO A + i -/ exact b.not_gt ((kO_lt y).2 x)

theorem rot_lt (h : t < 14) : Numerics.rot t < 14 ∧ Numerics.rot (Numerics.rot (Numerics.rot t)) = t := by revert t; /-> ⊢ ∀ {t : ℕ}, t < 14 → Numerics.rot t < 14 ∧ Numerics.rot (Numerics.rot (Numerics.rot t)) = t -/ decide
theorem ten_ok (h : t < 14) (x : a ∈ zr) (y : b ∈ zr) (z : c ∈ zr) (n : ten t a b c ≠ 0) : Ok a b c ∧ ten (Numerics.rot t) b c a = ten t a b c ∧
    (2 ≤ t ∨ phys a ≠ NN ∧ ten t a c b = sg (lab a / 4 + lab b / 4 + lab c / 4) * ten t a b c) ∧ (t ≠ 9 ∧ t ≠ 11 ∨ a = b ∧ c = NC) := by
  have l {a} (h : a ∈ zr) : lab a < 16 := lab_lt (ZN_add ▸ (mem_rg.1 h).2)
  rw [← ok_iff ⟨l x, l y, l z⟩]; rw [mem_rg] at x y z
  --> x : NC ≤ a ∧ a < NC + ZN;  y : NC ≤ b ∧ b < NC + ZN;  z : NC ≤ c ∧ c < NC + ZN  ⊢ ok a b c = 1 ∧ …
  have p : tpos t a b (c - NC) ≠ 0 := fun e => n (by simp [ten_eq, e, HF.tens.1])
  have := ((HF.tens.2 t h).2 (a - NC) (by omega) (b - NC) (by omega)).2 (c - NC)
  --> this : c - NC < eN (trow t (NC + (a - NC)) (NC + (b - NC))) → tpos t (NC + (a - NC)) (NC + (b - NC)) (c - NC) = 0 ∨ tok t (NC + (a - NC)) (NC + (b - NC)) (NC + (c - NC)) = 1
  simp only [Nat.add_sub_cancel', x, y, z, p, false_or] at this
  --> this : c - NC < eN (trow t a b) → tok t a b c = 1
  exact by_contra fun k => zero_ne_one ((if_neg k).symm.trans (this (by_contra fun k => p (if_neg k))))
theorem XT_rot (h : t < 14) : rot (XT t) = XT (Numerics.rot t) := liftT_rot.trans <| liftT_congr fun b y c z a x => by
  --> ⊢ ten t a b c = ten (Numerics.rot t) b c a
  have p (n) := (ten_ok h x y z n).2.1; have q (n) := (ten_ok (rot_lt h).1 y z x n).2.1; have r (n) := (ten_ok (rot_lt (rot_lt h).1).1 z x y n).2.1
  --> p : ten t a b c ≠ 0 → ten (Numerics.rot t) b c a = ten t a b c
  --> q : ten (Numerics.rot t) b c a ≠ 0 → ten (Numerics.rot (Numerics.rot t)) c a b = ten (Numerics.rot t) b c a
  --> r : ten (Numerics.rot (Numerics.rot t)) c a b ≠ 0 → ten (Numerics.rot (Numerics.rot (Numerics.rot t))) a b c = ten (Numerics.rot (Numerics.rot t)) c a b
  rw [(rot_lt h).2] at r; /-> r : ten (Numerics.rot (Numerics.rot t)) c a b ≠ 0 → ten t a b c = ten (Numerics.rot (Numerics.rot t)) c a b -/ grind
theorem XT_sym (h : t < 2) : Sym3 (XT t) := ⟨(XT_rot (by omega)).trans (congrArg _ (if_pos h)), liftT_swp.trans <| liftT_congr fun a x b y c z => by
  --> ⊢ sg (lab a / 4 + lab c / 4 + lab b / 4) * ten t a c b = ten t a b c
  have p {b c} (y : b ∈ zr) (z : c ∈ zr) (n) := ((ten_ok (by omega) x y z n).2.2.1.resolve_left h.not_ge).2
  --> p : ∀ {b c : ℕ}, b ∈ zr → c ∈ zr → ten t a b c ≠ 0 → ten t a c b = sg (lab a / 4 + lab b / 4 + lab c / 4) * ten t a b c
  by_cases e : ten t a b c = 0; swap; /-> e : ¬ten t a b c = 0 -/ · rw [p y z e, add_right_comm, sg_sg']
  --> e : ten t a b c = 0
  by_cases f : ten t a c b = 0; /-> f : ten t a c b = 0 -/ exacts [by simp [e, f], (p z y f).symm]⟩
theorem XT_chi (h : t < 2) : ap (XT t) Chi Chi Chi = XT t := (liftT_dg ..).trans <| liftT_congr fun a x b y c z => by
  --> ⊢ (((if phys a = NN then 0 else 1) * if phys b = NN then 0 else 1) * if phys c = NN then 0 else 1) * ten t a b c = ten t a b c
  have p := ten_ok (t := t) (by omega) x y z; have q := ten_ok (t := t) (by omega) y z x; have r := ten_ok (t := t) (by omega) z x y
  --> p : ten t a b c ≠ 0 → Ok a b c ∧ ten (Numerics.rot t) b c a = ten t a b c ∧ (2 ≤ t ∨ phys a ≠ NN ∧ ten t a c b = sg (lab a / 4 + lab b / 4 + lab c / 4) * ten t a b c) ∧ (t ≠ 9 ∧ t ≠ 11 ∨ a = b ∧ c = NC)
  --> q : ten t b c a ≠ 0 → Ok b c a ∧ ten (Numerics.rot t) c a b = ten t b c a ∧ (2 ≤ t ∨ phys b ≠ NN ∧ ten t b a c = sg (lab b / 4 + lab c / 4 + lab a / 4) * ten t b c a) ∧ (t ≠ 9 ∧ t ≠ 11 ∨ b = c ∧ a = NC)
  --> r : ten t c a b ≠ 0 → Ok c a b ∧ ten (Numerics.rot t) a b c = ten t c a b ∧ (2 ≤ t ∨ phys c ≠ NN ∧ ten t c b a = sg (lab c / 4 + lab a / 4 + lab b / 4) * ten t c a b) ∧ (t ≠ 9 ∧ t ≠ 11 ∨ c = a ∧ b = NC)
  rw [rot_eq, if_pos h] at p q; clear * - p q r h; /-> p : ten t a b c ≠ 0 → Ok a b c ∧ ten t b c a = ten t a b c ∧ …;  q : ten t b c a ≠ 0 → Ok b c a ∧ ten t c a b = ten t b c a ∧ … -/ grind
theorem wsum (h : C < MC) (f : ℕ → ℝ) : ∑ c ∈ zr, wq z C c * f c = ∑ c ∈ range (wn C), wq z C (wlo C + c) * f (wlo C + c) := by
  rw [← sum_subset (wr_sub h) fun c _ k => by rw [wq_eq, wt_eq, if_neg (mt mem_rg.2 k)]; simp, sum_rg]
theorem WT_gram (h : t < 14) (b : B < MC) (c : C < MC) : WT t x y z A B C * (WT t x y z A B C)ᵀ = lift zr zr (tm t x A y B z C) := by
  have e (i k b) : tg1 t z C (wlo C - NC) i k b = ∑ c ∈ zr, wq z C c * (ten t i b c * ten t k b c) := by
    rw [wsum c, tg1_eq]; simp only [ten_eq, Nat.sub_add_comm (wlo_eq C ▸ zO_ge _ : NC ≤ wlo C)]
    --> ⊢ (∑ c ∈ range (min (wn C) (eN (trow t i b) - (wlo C - NC))), if tpos t i b (wlo C - NC + c) = 0 ∨ tpos t k b (wlo C - NC + c) = 0 then 0 else wq z C (wlo C + c) * (tv (tpos t i b (wlo C - NC + c)) * tv (tpos t k b (wlo C - NC + c)))) = ∑ x ∈ range (wn C), wq z C (wlo C + x) * (tv (tpos t i b (wlo C - NC + x)) * tv (tpos t k b (wlo C - NC + x)))
    refine sum_subset_zero_on_sdiff (by simp) (fun c h => ?_) (by simp +contextual [or_imp, HF.tens.1])
    --> c : ℕ;  h : c ∈ range (wn C) \ range (min (wn C) (eN (trow t i b) - (wlo C - NC)))
    --> ⊢ wq z C (wlo C + c) * (tv (tpos t i b (wlo C - NC + c)) * tv (tpos t k b (wlo C - NC + c))) = 0
    rw [tpos_eq, if_neg (by simp at h; omega)]; /-> ⊢ wq z C (wlo C + c) * (tv 0 * tv (tpos t k b (wlo C - NC + c))) = 0 -/ simp [HF.tens.1]
  have f (i k) : tg t y B z C i k = ∑ b ∈ zr, wq y B b * tg1 t z C (wlo C - NC) i k b := by
    rw [wsum b, tg_eq]; scongr b; refine ite_eq_right_iff.2 fun h => ?_
    --> b : ℕ;  hb : b < wn B;  h : min (eN (trow t i (wlo B + b))) (eN (trow t k (wlo B + b))) ≤ wlo C - NC
    --> ⊢ 0 = wq y B (wlo B + b) * tg1 t z C (wlo C - NC) i k (wlo B + b)
    rw [tg1_eq]; /-> ⊢ 0 = wq y B (wlo B + b) * ∑ c ∈ range (min (wn C) (eN (trow t i (wlo B + b)) - (wlo C - NC))), if tpos t i (wlo B + b) (wlo C - NC + c) = 0 ∨ tpos t k (wlo B + b) (wlo C - NC + c) = 0 then 0 else wq z C (wlo C + c) * (tv (tpos t i (wlo B + b) (wlo C - NC + c)) * tv (tpos t k (wlo B + b) (wlo C - NC + c))) -/ exact (mul_eq_zero_of_right _ (sum_eq_zero fun c _ => if_pos ((min_le_iff.1 h).imp (fun _ => if_neg (by omega)) fun _ => if_neg (by omega)))).symm
  rw [WT, XT, liftT_dg, liftT_gram fun a x b y c z n => mul_eq_zero_of_right _ (by_contra fun k => n (ten_ok h x y z k).1)]
  --> ⊢ (lift zr zr fun i k => (∑ b ∈ zr, ∑ c ∈ zr, wt x A i * wt y B b * wt z C c * ten t i b c * (wt x A k * wt y B b * wt z C c * ten t k b c)) / ↑(dm (lab i / 4))) = lift zr zr (tm t x A y B z C)
  refine lift_congr fun i _ k _ _ => ?_; simp only [tm_eq, f, e, mul_sum, wq_eq]; congr 1; scongr b c; /-> i : ℕ;  x✝² : i ∈ zr;  k : ℕ;  x✝¹ : k ∈ zr;  x✝ : lab i = lab k;  b : ℕ;  hb : b ∈ zr;  c : ℕ;  hc : c ∈ zr  ⊢ … = wt x A i * wt x A k * (wt y B b ^ 2 * (wt z C c ^ 2 * (ten t i b c * ten t k b c))) -/ ring
theorem WT_rot (h : t < 14) : rot (WT t x y z A B C) = WT (Numerics.rot t) y z x B C A := by rw [WT, rot_ap, XT_rot h, WT]
theorem do1_le {K o u} (h : t < 14) (a : A < MC) (b : B < MC) (c : C < MC) (l : o < 3) (e : tm2 K o A B C = tm t x A y B z C)
    (k : hs (WT t x y z A B C) ≤ u) : op (WT t x y z A B C) ≤ do1 K o A B C u := by
  replace k := (op_le_hs _).trans k; rw [do1_eq]; split_ifs; /-> k : op (WT t x y z A B C) ≤ u;  h✝ : nq K o A B C = 0  ⊢ op (WT t x y z A B C) ≤ u -/ exact k
  --> k : op (WT t x y z A B C) ≤ u;  h✝ : ¬nq K o A B C = 0
  --> ⊢ op (WT t x y z A B C) ≤ min u (Numerics.sq (top 15 (3 * K + o) (4096 * A + 64 * B + C) (wlo A) (wn A) (nq K o A B C - 1)))
  refine le_min k (le_nsq ?_); rw [← op_T]; apply Sp.op_sq
  --> ⊢ Sp ((WT t x y z A B C)ᵀᵀ * (WT t x y z A B C)ᵀ) …
  rw [transpose_transpose, WT_gram h b c, ← sel_lift subset_rfl, lift_supp (wr_sub a) fun c _ k _ _ => by rw [tm_eq, wt_eq, if_neg (mt mem_rg.2 k)]; /-> c : ℕ;  x✝² : c ∈ zr;  k : c ∉ wr A;  x✝ : x✝¹ ∈ zr  ⊢ 0 * wt x A x✝¹ * tg t y B z C c x✝¹ / ↑(dm (lab c / 4)) = 0 -/ simp]
  --> ⊢ Sp (lift zr (wr A) idm * lift (wr A) zr (tm t x A y B z C)) …
  apply Sp.comm; rw [lift_sel (wr_sub a)]; refine top_sp _ _ _ _ _ _ fun i k => ?_
  --> i k : ℕ  ⊢ ent 15 (3 * K + o) (4096 * A + 64 * B + C) i k = tm t x A y B z C i k
  simp only [ent_eq, Nat.reduceEqDiff, ↓reduceIte, en15_eq, ← e]; have := HF.cuts.2.2.2.2.1; rw [MC_eq] at b c; /-> b : B < 4 * MA;  c : C < 4 * MA;  this : MA ≤ 16  ⊢ tm2 ((3 * K + o) / 3) ((3 * K + o) % 3) ((4096 * A + 64 * B + C) / 4096) ((4096 * A + 64 * B + C) / 64 % 64) ((4096 * A + 64 * B + C) % 64) i k = tm2 K o A B C i k -/ congr 1 <;> omega
theorem dbn_le {K} (o) (h : K < 10) (a : A < MC) (b : B < MC) (c : C < MC) : tn o (WT (kt K) (kz K 0) (kz K 1) (kz K 2) A B C) ≤ dbn K o A B C := by
  have t : kt K < 14 := by revert K; /-> ⊢ ∀ {K : ℕ}, K < 10 → kt K < 14 -/ decide
  let P (C) := C < MC ∧ can K C = C
  have e {C} (c : C < MC) : P (can K C) ∧ ∀ o, wt (kz K o) C = wt (kz K o) (can K C) := by
    rw [can_eq]; split_ifs with z; /-> z : K < 2 ∨ C % 4 = 0  ⊢ P C ∧ ∀ (o : ℕ), wt (kz K o) C = wt (kz K o) C -/ · exact ⟨⟨c, if_pos z⟩, by simp⟩
    --> z : ¬(K < 2 ∨ C % 4 = 0)
    --> ⊢ P (C / 4 * 4 + 2) ∧ ∀ (o : ℕ), wt (kz K o) C = wt (kz K o) (C / 4 * 4 + 2)
    have d : C / 4 * 4 + 2 < MC := by cod c
    refine ⟨⟨d, by rw [can_eq]; split_ifs <;> omega⟩, fun o => funext fun i => ?_⟩
    --> i : ℕ  ⊢ wt (kz K o) C i = wt (kz K o) (C / 4 * 4 + 2) i
    simp [wt_eq, wn_eq, wlo_eq, lv_lt, c, d, not_or.1 z, show ¬kz K o ≤ 1 by rw [kz_eq]; split_ifs <;> omega, show (C / 4 * 4 + 2 + 3) / 4 = (C + 3) / 4 by omega]
  rw [WT, (e a).2, (e b).2, (e c).2, ← WT, dbn_eq]; replace a := (e a).1; replace b := (e b).1; replace c := (e c).1
  --> a : P (can K A);  b : P (can K B);  c : P (can K C)
  --> ⊢ tn o (WT (kt K) (kz K 0) (kz K 1) (kz K 2) (can K A) (can K B) (can K C)) ≤ do3 K o (can K A) (can K B) (can K C)
  generalize can K A = A at *; generalize can K B = B at *; generalize can K C = C at *
  --> a : P A;  b : P B;  c : P C  ⊢ tn o (WT (kt K) (kz K 0) (kz K 1) (kz K 2) A B C) ≤ do3 K o A B C
  have H {A B C} (a : P A) (b : P B) (c : P C) : hs (WT (kt K) (kz K 0) (kz K 1) (kz K 2) A B C) ≤ dh0 K A B C := by
    rw [dh0_eq, if_pos ⟨a.2, b.2, c.2⟩, ← wsum a.1 fun a => dh1 K B C (a - NC), ← hs_T]; refine Real.le_sqrt_of_sq_le (le_of_eq ?_)
    --> ⊢ hs (WT (kt K) (kz K 0) (kz K 1) (kz K 2) A B C)ᵀ ^ 2 = ∑ c ∈ zr, wq (kz K 0) A c * dh1 K B C (c - NC)
    rw [hs_tr, transpose_transpose, WT_gram t b.1 c.1, lift_tr]; scongr i; /-> i : ℕ;  hi : i ∈ zr  ⊢ ↑(dm (lab i / 4)) * tm (kt K) (kz K 0) A (kz K 1) B (kz K 2) C i i = wq (kz K 0) A i * dh1 K B C (i - NC) -/ simp [tm_eq, dh1_eq, b.2, c.2, (mem_rg.1 hi).1, wq_eq, mul_div_cancel₀, sq]
  have O {A B C} (a : P A) (b : P B) (c : P C) : op (WT (kt K) (kz K 0) (kz K 1) (kz K 2) A B C) ≤ do0 K 0 A B C := (do1_le t a.1 b.1 c.1 three_pos rfl (H a b c)).trans_eq (do0_eq K 0 A B C).symm
  have t1 := (rot_lt t).1
  --> t1 : Numerics.rot (kt K) < 14
  by_cases k : 4 ≤ K
  --> k : 4 ≤ K
  · rcases o with _ | _ | _ | o <;> simp [tn, do3_eq, k, WT_rot, t, t1, H, O, a, b, c] <;> (try with_reducible exact O a b c) <;> simp [do0_eq]
    --> ⊢ op (WT (Numerics.rot (kt K)) (kz K 1) (kz K 2) (kz K 0) B C A) ≤ do1 K 1 B C A (dh0 K A B C)
    · exact do1_le t1 b.1 c.1 a.1 (by simp) rfl (by simpa [← WT_rot t] using H a b c)
    --> ⊢ op (WT (Numerics.rot (Numerics.rot (kt K))) (kz K 2) (kz K 0) (kz K 1) C A B) ≤ do1 K 2 C A B (dh0 K A B C)
    · exact do1_le (rot_lt t1).1 c.1 a.1 b.1 (by simp) rfl (by simpa [← WT_rot t, ← WT_rot t1] using H a b c)
  --> k : ¬4 ≤ K
  obtain ⟨x, y, z⟩ : kt K < 2 ∧ kz K 1 = kz K 0 ∧ kz K 2 = kz K 0 := by clear * - k; interval_cases K <;> decide
  simp only [y, z] at H O ⊢
  --> H : ∀ {A B C : ℕ}, P A → P B → P C → hs (WT (kt K) (kz K 0) (kz K 0) (kz K 0) A B C) ≤ dh0 K A B C
  --> O : ∀ {A B C : ℕ}, P A → P B → P C → op (WT (kt K) (kz K 0) (kz K 0) (kz K 0) A B C) ≤ do0 K 0 A B C
  --> ⊢ tn o (WT (kt K) (kz K 0) (kz K 0) (kz K 0) A B C) ≤ do3 K o A B C
  have Q {A B C} (a : P A) (b : P B) (c : P C) : op (WT (kt K) (kz K 0) (kz K 0) (kz K 0) A B C) ≤ do2 K A B C := by
    rcases le_total B C with h | h <;> simp [do2_eq, h]; /-> h : B ≤ C  ⊢ op (WT (kt K) (kz K 0) (kz K 0) (kz K 0) A B C) ≤ do0 K 0 A B C -/ exact O a b c
    --> h : C ≤ B  ⊢ op (WT (kt K) (kz K 0) (kz K 0) (kz K 0) A B C) ≤ do0 K 0 A C B
    grw [← O a c b, WT, WT, ← (XT_sym x).s, ← swp_ap, (XT_sym x).s]; /-> ⊢ op (swp (ap (XT (kt K)) (dg zr (wt (kz K 0) A)) (dg zr (wt (kz K 0) C)) (dg zr (wt (kz K 0) B)))) ≤ op (ap (XT (kt K)) (dg zr (wt (kz K 0) A)) (dg zr (wt (kz K 0) C)) (dg zr (wt (kz K 0) B))) -/ exact (sn_swp 0 _).le
  rcases o with _ | _ | _ | o <;> simp [tn, do3_eq, k, WT_rot t, show Numerics.rot _ = _ from if_pos x, H, Q, a, b, c]
end K

end
end

section -- K.Codes

/-! The factors of the kernel named by the codes, and the first bounds on blocks. -/
noncomputable section
namespace K
open Finset Matrix
open Numerics hiding sq neg_eq
set_option maxHeartbeats 200000
variable [HF] {j m n A B C : ℕ}

theorem exists_R (n) : ∃ R : ℕ → Mat Pa Pa, ∀ s < 2, R s * (R (1 - s))ᵀ = Km s n ∧ (∃ X : Mat Pa Pa, R s = Km s n * X) ∧
    R s * (R s)ᵀ * (R s * (R s)ᵀ) = Km s n * (Km s n)ᵀ := by
  obtain ⟨R, S, X, Y, a, b, c, d, e⟩ := balanced (Km 0 n)
  --> R S X Y : Mat Pa Pa;  a : R * Sᵀ = Km 0 n;  b : R = Km 0 n * X;  c : S = (Km 0 n)ᵀ * Y
  --> d : R * Rᵀ * (R * Rᵀ) = Km 0 n * (Km 0 n)ᵀ;  e : S * Sᵀ * (S * Sᵀ) = (Km 0 n)ᵀ * Km 0 n
  refine ⟨fun s => if s = 0 then R else S, fun s h => ?_⟩; interval_cases s
  --> s : ℕ;  h : 0 < 2
  --> ⊢ (fun s => if s = 0 then R else S) 0 * ((fun s => if s = 0 then R else S) (1 - 0))ᵀ = Km 0 n ∧ (∃ X, (fun s => if s = 0 then R else S) 0 = Km 0 n * X) ∧ (fun s => if s = 0 then R else S) 0 * ((fun s => if s = 0 then R else S) 0)ᵀ * ((fun s => if s = 0 then R else S) 0 * ((fun s => if s = 0 then R else S) 0)ᵀ) = Km 0 n * (Km 0 n)ᵀ
  exacts [⟨a, ⟨X, b⟩, d⟩, ⟨by simpa using congr($aᵀ), ⟨Y, by simpa using c⟩, by simpa using e⟩]
def Rm (s n : ℕ) := (exists_R n).choose s
def sqc (s C : ℕ) := if ty C = 1 then Pm s (kO (lv C)) else if ty C = 2 then Rm s (kO (lv C)) else Km s (kO (lv C))
def code (s C : ℕ) : Fam Pa := if ty C = 0 then ⟨Fb s (kr (fm C))⟩ else ⟨sqc s C⟩
def UT (s : ℕ) : Ten Pa Pa Pa := (zeta s)⁻¹ • kh 1 1
def VT (s) := ap (XT s) (Yb (1 - s) zr)ᵀ (Yb (1 - s) zr)ᵀ (Yb (1 - s) zr)ᵀ
def NB (T k s A B C) := nb3 k T (code s A) (code s B) (code s C)
theorem lv_le (C) : lv C ≤ MA := by cod
theorem lv_Nn (C) : kO (lv C) ≤ Nn := kO_mono (lv_le C)
theorem ty_cases (C) : ty C = 0 ∨ ty C = 1 ∨ ty C = 2 ∨ ty C = 3 := by cod
variable (s : ℕ) [S : Sd s]
theorem Rm_spec (n) : Rm s n * (Rm (1 - s) n)ᵀ = Km s n ∧ (∃ X : Mat Pa Pa, Rm s n = Km s n * X) ∧
    Rm s n * (Rm s n)ᵀ * (Rm s n * (Rm s n)ᵀ) = Km s n * (Km s n)ᵀ := (exists_R n).choose_spec s S.1
theorem code0 (h : ty C = 0 ∧ fm C = A) : code s C = ⟨Fb s (kr A)⟩ := h.2 ▸ if_pos h.1
theorem code1 (h : ty C = 1 ∧ lv C = m) : code s C = ⟨Pm s (kO m)⟩ := by simp [code, sqc, h]
theorem code2 (h : ty C = 2 ∧ lv C = m) : code s C = ⟨Rm s (kO m)⟩ := by simp [code, sqc, h]
theorem code3 (h : ty C = 3 ∧ lv C = m) : code s C = ⟨Km s (kO m)⟩ := by simp [code, sqc, h]
set_option hygiene false in
macro "codes" : tactic => `(tactic| rcases ty_cases C with t | t | t | t <;> [rw [code0 s ⟨t, rfl⟩]; rw [code1 s ⟨t, rfl⟩]; rw [code2 s ⟨t, rfl⟩]; rw [code3 s ⟨t, rfl⟩]])
theorem code_neg (h : m ≤ MA) : code s (neg m) = ⟨Pm s (kO m)⟩ := code1 s (by cod h)
theorem kr_sub (h : A < MA) : kr A ⊆ rg 0 Nn := Ico_subset_Ico (by simp) (by rw [← kO_succ, zero_add]; /-> ⊢ kO (A + 1) ≤ Nn -/ exact kO_mono)
theorem KS (h : m < 4) : Km s (kO m) * Yb s (kr (MA + m)) = Fb s _ := KY s (kO_mono (by have := HF.cuts.2.2.2.1; omega)) fun e a i b => by
  --> ⊢ sw s e i = 0
  rw [mem_rg] at b; /-> b : kO (MA + m) ≤ i ∧ i < kO (MA + m) + kN (MA + m) -/ simpa [b, sw_eq, show i < NC from b.2.trans_le (kO_succ _ ▸ kO_mono), show NN ≤ i from (kO_mono (by cases m <;> simp_all)).trans b.1] using (HF.pars s S.1).2.2.2 m h e a (i - kO (MA + m)) (by omega)
theorem P_code (h : C < MT) : Pm s (kO (lv C)) * (code s C).M = (code s C).M := by
  have k := PK s (lv_Nn C); obtain ⟨X, e⟩ := (Rm_spec s (kO (lv C))).2.1
  --> k : Pm s (kO (lv C)) * Km s (kO (lv C)) = Km s (kO (lv C));  X : Mat Pa Pa
  --> e : Rm s (kO (lv C)) = Km s (kO (lv C)) * X
  codes; rotate_left; exact PP s ((lv_Nn C).trans Nn_le.1); simp only [e, asc k]; /-> t : ty C = 3  ⊢ Pm s (kO (lv C)) * { ι := Pa, fin := omFin LL, M := Km s (kO (lv C)) }.M = { ι := Pa, fin := omFin LL, M := Km s (kO (lv C)) }.M -/ exact k
  --> t : ty C = 0
  --> ⊢ Pm s (kO (lv C)) * { ι := Ix (kr (fm C)), fin := ixFin (kr (fm C)), M := Fb s (kr (fm C)) }.M = { ι := Ix (kr (fm C)), fin := ixFin (kr (fm C)), M := Fb s (kr (fm C)) }.M
  obtain ⟨a, b⟩ | ⟨a, b⟩ | a : fm C = lv C ∧ lv C < MA ∨ fm C = MA + lv C ∧ lv C < 4 ∨ lv C = 0 := by cod h t
  · rw [a]; dsimp only; rw [← KY s (lv_Nn C) fun e x i y => ?_, asc k]
    --> e : ℕ;  x : e < kO (lv C);  i : ℕ;  y : i ∈ kr (lv C)  ⊢ sw s e i = 0
    have := rg_sub.2 Nn_le.1 (kr_sub b y); rw [mem_rg] at this y; rw [sw_eq]; push_cast; clear * - x y this; /-> y : kO (lv C) ≤ i ∧ i < kO (lv C) + kN (lv C);  this : 0 ≤ i ∧ i < 0 + NN  ⊢ (if NN ≤ i ∧ i < NC then sv s e i else if e = if i < NN then i else phys i then 1 else 0) = 0 -/ grind
  · rw [a]; /-> ⊢ Pm s (kO (lv C)) * { ι := Ix (kr (MA + lv C)), fin := ixFin (kr (MA + lv C)), M := Fb s (kr (MA + lv C)) }.M = { ι := Ix (kr (MA + lv C)), fin := ixFin (kr (MA + lv C)), M := Fb s (kr (MA + lv C)) }.M -/ simp only [← KS s b, asc k]
  · simp [a]
theorem cn_le (C p) : sn p (code s C).M ≤ cn s C p := by
  have k := jn_le s (lv_le C)
  --> k : ∀ (p : ℕ), sn p (Km s (kO (lv C))) ≤ jn (lv C) p
  have r (p) := (sn_congr' p (M := Rm s _ * (Rm s _)ᵀ) (by simpa using (Rm_spec s (kO (lv C))).2.2)).trans_le (k p)
  --> r : ∀ (p : ℕ), sn p (Rm s (kO (lv C)) * (Rm s (kO (lv C)))ᵀ) ≤ jn (lv C) p
  have o : sn 0 (code s C).M ≤ cop s C := by
    codes <;> simp [cop_eq, t, fn_eq]
    --> t : ty C = 0  ⊢ sn 0 (Fb s (kr (fm C))) ≤ nrm 0 s 0 (kO (fm C)) (kN (fm C)) 0
    exacts [(nrm_sp ..).le (GF_L s).symm, P_op s ((lv_Nn C).trans Nn_le.1), Real.le_sqrt_of_sq_le ((nu_sq 0 _).trans_le (r 0)), k 0]
  rw [cn_eq]; split_ifs with a b c d
  --> a : p = 0  ⊢ sn p (code s C).M ≤ cop s C
  · rwa [a]
  --> a : ¬p = 0;  b : ty C = 0  ⊢ sn p (code s C).M ≤ fn s (fm C) p
  · rw [code0 s ⟨b, rfl⟩, fn_eq]; /-> ⊢ sn p { ι := Ix (kr (fm C)), fin := ixFin (kr (fm C)), M := Fb s (kr (fm C)) }.M ≤ nrm 0 s 0 (kO (fm C)) (kN (fm C)) p -/ exact (nrm_sp ..).le (GF_L s).symm
  --> a : ¬p = 0;  b : ¬ty C = 0;  c : ty C = 3  ⊢ sn p (code s C).M ≤ jn (lv C) p
  · rw [code3 s ⟨c, rfl⟩]; /-> ⊢ sn p { ι := Pa, fin := omFin LL, M := Km s (kO (lv C)) }.M ≤ jn (lv C) p -/ exact k p
  --> a : ¬p = 0;  b : ¬ty C = 0;  c : ¬ty C = 3;  d : ty C = 2 ∧ p = 1
  --> ⊢ sn p (code s C).M ≤ √(jn (lv C) 2)
  · rw [code2 s ⟨d.1, rfl⟩, d.2, ← sn_T]; /-> ⊢ sn 1 { ι := Pa, fin := omFin LL, M := Rm s (kO (lv C)) }.Mᵀ ≤ √(jn (lv C) 2) -/ exact Real.sqrt_le_sqrt (r 2)
  --> a : ¬p = 0;  b : ¬ty C = 0;  c : ¬ty C = 3;  d : ¬(ty C = 2 ∧ p = 1)
  --> ⊢ sn p (code s C).M ≤ BIG * cop s C
  · exact (sn_le_hs ..).trans (BIG_le o).hs
theorem csup_le (C) : Sb (code s C).M (csup s C) := by
  rw [csup_eq]; split_ifs with a b
  --> a : ty C = 0  ⊢ Sb (code s C).M (fsup s (fm C))
  · rw [code0 s ⟨a, rfl⟩]; /-> ⊢ Sb { ι := Ix (kr (fm C)), fin := ixFin (kr (fm C)), M := Fb s (kr (fm C)) }.M (fsup s (fm C)) -/ apply fsup_le
  --> a : ¬ty C = 0;  b : ty C = 3 ∧ kon s (lv C) = 1  ⊢ Sb (code s C).M (ksup s (lv C))
  · rw [code3 s ⟨b.1, rfl⟩]; /-> ⊢ Sb { ι := Pa, fin := omFin LL, M := Km s (kO (lv C)) }.M (ksup s (lv C)) -/ exact ksup_le s (lv_le C)
  --> a : ¬ty C = 0;  b : ¬(ty C = 3 ∧ kon s (lv C) = 1)  ⊢ Sb (code s C).M (BIG * cop s C)
  · exact BIG_le ((cn_le s C 0).trans_eq (cn_eq ..))

theorem dual_sq (h : C < MC) (t : C % 4 ≠ 0) : ∃ G : Mat Pa (Ix (wr C)), (Yb (1 - s) zr)ᵀ * Pm s (kO (lv C)) = dg zr (wt s C) * (lift zr (wr C) idm * Gᵀ) * Pm s (kO (lv C)) ∧
    op ((if C % 4 = 1 then G else KK (1 - s) * G) * (if C % 4 = 3 then KK (1 - s) * G else G)ᵀ) ≤ 1 ∧ Km (1 - s) (kO (lv C)) * G = KK (1 - s) * G := by
  have w {i} : i ∈ wr C ↔ zO (lv C) ≤ i ∧ i < NZ := by rw [mem_wr h, if_neg t, lv_lt h]; /-> ⊢ zO ((C + 3) / 4) ≤ i ∧ i < zO MA ↔ zO ((C + 3) / 4) ≤ i ∧ i < NZ -/ rfl
  have p {i} (k : i ∈ zr) (z : phys i < Nn) : phys i < kO (lv C) ↔ i ∉ wr C := by
    obtain e | ⟨A, x, i, a, b, rfl, e⟩ := phys_cases k; /-> e : phys i = NN -/ · cases Nn_le.1.not_gt (e ▸ z)
    --> A : ℕ;  x : A < MA;  a : i < kN A;  b : i < zN A;  k : zO A + i ∈ zr;  z : phys (zO A + i) < Nn
    --> e : phys (zO A + i) = kO A + i  ⊢ phys (zO A + i) < kO (lv C) ↔ zO A + i ∉ wr C
    rw [w, e, kO_lt a, ← not_lt, NZ_eq, zO_lt b, zO_lt b]; /-> ⊢ A < lv C ↔ ¬(¬A < lv C ∧ A < MA) -/ simp [x]
  have k := rg_sub.2 (lv_Nn C)
  --> k : rg 0 (kO (lv C)) ⊆ rg 0 Nn
  refine ⟨Yb (1 - s) zr * (lift zr (wr C) idm * dg (wr C) (wd s C)⁻¹), transpose_injective ?_, ?_, ?_⟩
  --> ⊢ ((Yb (1 - s) zr)ᵀ * Pm s (kO (lv C)))ᵀ = (dg zr (wt s C) * (lift zr (wr C) idm * (Yb (1 - s) zr * (lift zr (wr C) idm * dg (wr C) (wd s C)⁻¹))ᵀ) * Pm s (kO (lv C)))ᵀ
  · have y : Pm s (kO (lv C)) * Yb (1 - s) (rg 0 (kO (lv C))) = 0 := by mats (Y_tri _ (lv_Nn C)) Pm (asc (EE s ((lv_Nn C).trans Nn_le.1)))
    have : Sel = Sel * lift zr (wr C) idm * dg (wr C) (wd s C)⁻¹ * lift (wr C) zr idm * dg zr (wt s C) + lift (rg 0 Nn) (rg 0 (kO (lv C))) idm * lift (rg 0 (kO (lv C))) zr fun e i => idm e (phys i) := by
      rw [Sel, lift_sel (wr_sub h)]; simp only [lift_dg, lift_mul, lift_add]; refine lift_congr fun e a i b l => ?_
      --> e : ℕ;  a : e ∈ rg 0 Nn;  i : ℕ;  b : i ∈ zr;  l : lab e = lab i
      --> ⊢ idm e (phys i) = mm (wr C) (fun i k => idm i (phys k) * (wd s C)⁻¹ k) idm e i * wt s C i + mm (rg 0 (kO (lv C))) idm (fun e i => idm e (phys i)) e i
      rw [mm, mm, sum_eq_ite i (by simp +contextual [idm]), sum_eq_ite e (by simp +contextual [idm, eq_comm]), wt_eq]
      --> ⊢ idm e (phys i) = ((if i ∈ wr C then if lab i = lab e then idm e (phys i) * (wd s C)⁻¹ i * idm i i else 0 else 0) * if wlo C ≤ i ∧ i < wlo C + wn C then if 2 < s then sd (s - 3) i else if s < 2 ∧ C % 4 ≠ 0 then wd s C i else 1 else 0) + if e ∈ rg 0 (kO (lv C)) then if lab e = lab e then idm e e * idm e (phys i) else 0 else 0
      have z := (HF.pars s S.1).2.1 C h i (ZN_add ▸ (mem_rg.1 b).2); specialize p b; have := S.1
      --> p : phys i < Nn → (phys i < kO (lv C) ↔ i ∉ wr C);  z : 0 < wd s C i;  this : s < 2
      simp only [mem_rg, idm, Pi.inv_apply] at a p ⊢; push_cast at z; clear * - a p l z t this; /-> a : 0 ≤ e ∧ e < 0 + Nn;  p : phys i < Nn → (phys i < kO (lv C) ↔ ¬(wlo C ≤ i ∧ i < wlo C + wn C))  ⊢ (if e = phys i then 1 else 0) = ((if wlo C ≤ i ∧ i < wlo C + wn C then if lab i = lab e then (if e = phys i then 1 else 0) * (wd s C i)⁻¹ * if True then 1 else 0 else 0 else 0) * …) + if 0 ≤ e ∧ e < 0 + kO (lv C) then if True then (if True then 1 else 0) * if e = phys i then 1 else 0 else 0 else 0 -/ grind
    rw [Y_zr]; nth_rw 1 [this]; /-> ⊢ ((Yb (1 - s) (rg 0 Nn) * (Sel * lift zr (wr C) idm * dg (wr C) (wd s C)⁻¹ * lift (wr C) zr idm * dg zr (wt s C) + lift (rg 0 Nn) (rg 0 (kO (lv C))) idm * lift (rg 0 (kO (lv C))) zr fun e i => idm e (phys i)))ᵀ * Pm s (kO (lv C)))ᵀ = (dg zr (wt s C) * (lift zr (wr C) idm * (Yb (1 - s) (rg 0 Nn) * Sel * …)ᵀ) * Pm s (kO (lv C)))ᵀ -/ mats lift_idT (asc (Y_sel _ k)) (asc y)
  --> ⊢ op ((if C % 4 = 1 then Yb (1 - s) zr * (lift zr (wr C) idm * dg (wr C) (wd s C)⁻¹) else KK (1 - s) * (Yb (1 - s) zr * (lift zr (wr C) idm * dg (wr C) (wd s C)⁻¹))) * (if C % 4 = 3 then KK (1 - s) * (Yb (1 - s) zr * (lift zr (wr C) idm * dg (wr C) (wd s C)⁻¹)) else Yb (1 - s) zr * (lift zr (wr C) idm * dg (wr C) (wd s C)⁻¹))ᵀ) ≤ 1
  · refine le_trans ((nrm_sp 14 s C _ _ 0).le2 ?_) (by simpa [wsc_eq, t] using HF.wsc s S.1 C h)
    let G (c) := dg (wr C) (wd s C)⁻¹ * lift (wr C) (wr C) (GF (1 - s) c) * dg (wr C) (wd s C)⁻¹
    trans G (if C % 4 = 1 then 1 else 0) * G (if C % 4 = 3 then 0 else 1)
    · rw [asc (Y_sel _ (wr_sub h))]; split_ifs <;> mats G GF_L GY_L Fb
    --> ⊢ G (if C % 4 = 1 then 1 else 0) * G (if C % 4 = 3 then 0 else 1) = lift (rg (wlo C) (wn C)) (rg (wlo C) (wn C)) (en14 s C)
    · simp only [G]; lifts en14_eq sum_div ite_div; congr! 2; ring
  --> ⊢ Km (1 - s) (kO (lv C)) * (Yb (1 - s) zr * (lift zr (wr C) idm * dg (wr C) (wd s C)⁻¹)) = KK (1 - s) * (Yb (1 - s) zr * (lift zr (wr C) idm * dg (wr C) (wd s C)⁻¹))
  · have : lift (rg 0 (kO (lv C))) (wr C) (fun e i => idm e (phys i)) = 0 := ext fun x y => ite_eq_right_iff.2 fun _ => if_neg fun e => by
      --> x : Ix (rg 0 (kO (lv C)));  y : Ix (wr C);  x✝ : lab x.i = lab y.i ∧ x.m = y.m;  e : x.i = phys y.i
      --> ⊢ False
      have := mem_rg.1 x.hi; have := lv_Nn C; /-> this✝ : 0 ≤ x.i ∧ x.i < 0 + kO (lv C);  this : kO (lv C) ≤ Nn -/ exact (p (wr_sub h y.hi) (by omega)).1 (by omega) y.hi
    rw [Km, ← transpose_transpose (Fb (1 - (1 - s)) _), Matrix.sub_mul, Y_zr]
    --> ⊢ KK (1 - s) * (Yb (1 - s) (rg 0 Nn) * Sel * …) - Fb (1 - s) (rg 0 (kO (lv C))) * (Fb (1 - (1 - s)) (rg 0 (kO (lv C))))ᵀᵀᵀ * (Yb (1 - s) (rg 0 Nn) * Sel * …) = KK (1 - s) * (Yb (1 - s) (rg 0 Nn) * Sel * (lift zr (wr C) idm * dg (wr C) (wd s C)⁻¹))
    simp only [transpose_transpose, Matrix.mul_assoc, asc (bio _ (lv_Nn C)), sw_id _ (rg_sub.2 Nn_le.1), Sel, asc (lift_sel (wr_sub h)), asc (sel_lift k), this]; /-> ⊢ KK (1 - s) * (Yb (1 - s) (rg 0 Nn) * ((lift (rg 0 Nn) (wr C) fun e i => idm e (phys i)) * dg (wr C) (wd s C)⁻¹)) - Fb (1 - s) (rg 0 (kO (lv C))) * (0 * dg (wr C) (wd s C)⁻¹) = KK (1 - s) * (Yb (1 - s) (rg 0 Nn) * ((lift (rg 0 Nn) (wr C) fun e i => idm e (phys i)) * dg (wr C) (wd s C)⁻¹)) -/ simp
theorem dual (h : C < MC) : ∃ X, op X ≤ 1 ∧ (Yb (1 - s) zr)ᵀ * (code s C).M = dg zr (wt s C) * X := by
  have y : C % 4 = ty C := (if_pos h).symm
  by_cases z : ty C = 0
  --> z : ty C = 0
  · obtain ⟨a, b⟩ : fm C = lv C ∧ lv C < MA := by cod h z
    rw [code0 s ⟨z, a⟩]
    --> ⊢ ∃ X, op X ≤ 1 ∧ (Yb (1 - s) zr)ᵀ * { ι := Ix (kr (lv C)), fin := ixFin (kr (lv C)), M := Fb s (kr (lv C)) }.M = dg zr (wt s C) * X
    refine ⟨(lift (kr (lv C)) (rg 0 Nn) idm * Sel)ᵀ, ?_, transpose_injective ?_⟩
    --> ⊢ op (lift (kr (lv C)) (rg 0 Nn) idm * Sel)ᵀ ≤ 1
    · rw [op_T]; refine (sn_contr 0 ((op_T _).ge.trans (op_iso ?_)) _).trans (le_of_sq zero_le_one ((op_sq _).trans_le ?_))
      --> ⊢ (lift (kr (lv C)) (rg 0 Nn) idm)ᵀᵀ * (lift (kr (lv C)) (rg 0 Nn) idm)ᵀ = 1
      · rw [transpose_transpose, lift_idT, lift_sel (kr_sub b), lift_one]
      --> ⊢ op (Selᵀ * Sel) ≤ 1 ^ 2
      · rw [Sel_gram, one_pow]; /-> ⊢ op Chi ≤ 1 -/ exact op_proj (by simp [Chi_sq])
    --> ⊢ ((Yb (1 - s) zr)ᵀ * …)ᵀ = (dg zr (wt s C) * (lift (kr (lv C)) (rg 0 Nn) idm * Sel)ᵀ)ᵀ
    have e := bio (1 - s) le_rfl (u := rg 0 Nn); rw [sw_id _ (rg_sub.2 Nn_le.1), lift_one, sd_sub] at e
    --> e : (Fb s (rg 0 Nn))ᵀ * Yb (1 - s) (rg 0 Nn) = 1
    trans lift (kr (lv C)) (rg 0 Nn) idm * ((1 : Mat (Ix (rg 0 Nn)) _) * Sel)
    --> ⊢ … = lift (kr (lv C)) (rg 0 Nn) idm * (1 * Sel)
    · dsimp only; rw [← e, Fb, ← Y_sel s (kr_sub b)]; /-> ⊢ ((Yb (1 - s) zr)ᵀ * (KK s * (Yb s (rg 0 Nn) * lift (rg 0 Nn) (kr (lv C)) idm)))ᵀ = lift (kr (lv C)) (rg 0 Nn) idm * ((Fb s (rg 0 Nn))ᵀ * Yb (1 - s) (rg 0 Nn) * Sel) -/ mats Fb Y_zr lift_idT
    --> ⊢ lift (kr (lv C)) (rg 0 Nn) idm * (1 * Sel) = (dg zr (wt s C) * (lift (kr (lv C)) (rg 0 Nn) idm * Sel)ᵀ)ᵀ
    rw [transpose_mul, transpose_transpose, Matrix.one_mul, Sel, sel_lift (kr_sub b), dg_T]; lifts; rw [mem_rg] at hi
    --> i : ℕ;  hi : kO (lv C) ≤ i ∧ i < kO (lv C) + kN (lv C);  k : ℕ;  hk : k ∈ zr;  e : lab i = lab k
    --> ⊢ (if i = phys k then 1 else 0) = if i = phys k then wt s C k else 0
    have := phys_iff hk b (i := i - kO (lv C)) (by omega); have c := And.intro S.1 (HF.cols _ b).1
    --> this : kO (lv C) + (i - kO (lv C)) = phys k ↔ k = zO (lv C) + (i - kO (lv C))
    --> c : s < 2 ∧ kN (lv C) ≤ zN (lv C)
    simp only [wt_eq, wlo_eq, wn_eq, y, z]; push_cast; clear * - hi this c; /-> ⊢ (if i = phys k then 1 else 0) = if i = phys k then if zO (lv C) ≤ k ∧ k < zO (lv C) + zN (lv C) then if 2 < s then sd (s - 3) k else if s < 2 ∧ 0 ≠ 0 then wd s C k else 1 else 0 else 0 -/ grind
  --> z : ¬ty C = 0
  obtain ⟨G, a, b, c⟩ := dual_sq s h (y ▸ z)
  --> G : Mat Pa (Ix (wr C))
  --> a : (Yb (1 - s) zr)ᵀ * Pm s (kO (lv C)) = dg zr (wt s C) * (lift zr (wr C) idm * Gᵀ) * Pm s (kO (lv C))
  --> b : op ((if C % 4 = 1 then G else KK (1 - s) * G) * (if C % 4 = 3 then KK (1 - s) * G else G)ᵀ) ≤ 1
  --> c : Km (1 - s) (kO (lv C)) * G = KK (1 - s) * G
  refine ⟨lift zr (wr C) idm * (Gᵀ * (code s C).M), (sn_contr 0 (op_iso ?_) _).trans ?_, ?_⟩
  --> ⊢ (lift zr (wr C) idm)ᵀ * lift zr (wr C) idm = 1
  · rw [lift_idT, lift_sel (wr_sub h), lift_one]
  swap; /-> ⊢ (Yb (1 - s) zr)ᵀ * (code s C).M = dg zr (wt s C) * (lift zr (wr C) idm * (Gᵀ * (code s C).M)) -/ · rw [← P_code s (Nat.lt_add_right 5 h)]; /-> ⊢ (Yb (1 - s) zr)ᵀ * (Pm s (kO (lv C)) * (code s C).M) = dg zr (wt s C) * (lift zr (wr C) idm * (Gᵀ * (Pm s (kO (lv C)) * (code s C).M))) -/ mats (asc a)
  --> ⊢ sn 0 (Gᵀ * (code s C).M) ≤ 1
  rw [y, ← c] at b; refine le_of_sq zero_le_one ((op_sq _).trans_le ?_); rw [one_pow]; refine le_trans ?_ b
  --> b : op ((if ty C = 1 then G else Km (1 - s) (kO (lv C)) * G) * (if ty C = 3 then Km (1 - s) (kO (lv C)) * G else G)ᵀ) ≤ 1
  --> ⊢ op ((Gᵀ * (code s C).M)ᵀ * (Gᵀ * (code s C).M)) ≤ op ((if ty C = 1 then G else Km (1 - s) (kO (lv C)) * G) * (if ty C = 3 then Km (1 - s) (kO (lv C)) * G else G)ᵀ)
  codes; /-> t : ty C = 0  ⊢ op ((Gᵀ * { ι := Ix (kr (fm C)), fin := ixFin (kr (fm C)), M := Fb s (kr (fm C)) }.M)ᵀ * (Gᵀ * { ι := Ix (kr (fm C)), fin := ixFin (kr (fm C)), M := Fb s (kr (fm C)) }.M)) ≤ … -/ · contradiction
  --> t : ty C = 1
  --> ⊢ op ((Gᵀ * { ι := Om LL, fin := omFin LL, M := Pm s (kO (lv C)) }.M)ᵀ * (Gᵀ * { ι := Om LL, fin := omFin LL, M := Pm s (kO (lv C)) }.M)) ≤ …
  · have p := P_op s ((lv_Nn C).trans Nn_le.1)
    --> p : op (Pm s (kO (lv C))) ≤ 1
    simpa [t, sn, Matrix.mul_assoc] using (sn_contr 0 p _).trans (sn_contr' 0 (G * Gᵀ) p)
  --> t : ty C = 2
  --> ⊢ op ((Gᵀ * { ι := Pa, fin := omFin LL, M := Rm s (kO (lv C)) }.M)ᵀ * (Gᵀ * { ι := Pa, fin := omFin LL, M := Rm s (kO (lv C)) }.M)) ≤ …
  · rw [← op_T (ite .. * _)]; /-> ⊢ op ((Gᵀ * { ι := Pa, fin := omFin LL, M := Rm s (kO (lv C)) }.M)ᵀ * (Gᵀ * { ι := Pa, fin := omFin LL, M := Rm s (kO (lv C)) }.M)) ≤ op ((if ty C = 1 then G else Km (1 - s) (kO (lv C)) * G) * (if ty C = 3 then Km (1 - s) (kO (lv C)) * G else G)ᵀ)ᵀ -/ simpa [t, Matrix.mul_assoc] using interp_op (M := G * Gᵀ) (by simp) (Rm_spec s (kO (lv C))).2.2
  --> t : ty C = 3
  --> ⊢ op ((Gᵀ * { ι := Pa, fin := omFin LL, M := Km s (kO (lv C)) }.M)ᵀ * (Gᵀ * { ι := Pa, fin := omFin LL, M := Km s (kO (lv C)) }.M)) ≤ …
  · mats t
theorem VT_le (o) (a : A < MC) (b : B < MC) (c : C < MC) : tn o (ap (VT s) (code s A).M (code s B).M (code s C).M) ≤ dbn s o A B C := by
  obtain ⟨X, x, p⟩ := dual s a; obtain ⟨Y, y, q⟩ := dual s b; obtain ⟨Z, z, r⟩ := dual s c
  --> X : Mat (Ix zr) (code s A).ι;  x : op X ≤ 1;  p : (Yb (1 - s) zr)ᵀ * (code s A).M = dg zr (wt s A) * X
  --> Y : Mat (Ix zr) (code s B).ι;  y : op Y ≤ 1;  q : (Yb (1 - s) zr)ᵀ * (code s B).M = dg zr (wt s B) * Y
  --> Z : Mat (Ix zr) (code s C).ι;  z : op Z ≤ 1;  r : (Yb (1 - s) zr)ᵀ * (code s C).M = dg zr (wt s C) * Z
  grw [VT, ap_ap, p, q, r, ← ap_ap, tn_ap _ _ x y z, ← dbn_le o (S.1.trans (by simp)) a b c]; simp only [kt_eq, kz_eq, S.1, if_true]; /-> ⊢ tn o (ap (XT s) (dg zr (wt s A)) (dg zr (wt s B)) (dg zr (wt s C))) ≤ tn o (WT s s s s A B C) -/ rfl

theorem has_job (h : has s A B = 1) : ∃ j < NJ, jid s A B = j ∧ js j = s ∧ fc (jf j 0) = A ∧ fc (jf j 1) = B ∧
    code s A = ⟨Fb s (kr (jf j 0))⟩ ∧ code s B = ⟨Fb s (kr (jf j 1))⟩ := by
  simp [has_eq] at h; obtain ⟨a, b, c, d⟩ := h
  --> a : jid s A B < NJ;  b : js (jid s A B) = s;  c : fc (jf (jid s A B) 0) = A
  --> d : fc (jf (jid s A B) 1) = B
  have this {r A} (h : r < NR) (e : fc (rf r) = A) : code s A = ⟨Fb s (kr (rf r))⟩ := code0 s (by obtain ⟨-, a, b, -⟩ := HF.apx r h; /-> a✝ : jid s A✝ B < NJ;  b✝ : js (jid s A✝ B) = s;  c : fc (jf (jid s A✝ B) 0) = A✝;  d : fc (jf (jid s A✝ B) 1) = B;  r : ℕ;  h : r < NR;  e : fc (rf r) = A;  a : rf r < MA + 5;  b : rf r ≠ MA  ⊢ ty A = 0 ∧ fm A = rf r -/ cod a b e)
  exact ⟨_, a, rfl, b, c, d, this (HF.jobs _ a).1 c, this (HF.jobs _ a).2.1 d⟩
theorem job_le (h : j < NJ) (t : jt j = 1) (k) (l : m ≤ MA + 1) :
    sn (2 * k) (Pm (js j) (kO m) * kh (Fb (js j) (kr (jf j 0))) (Fb (js j) (kr (jf j 1)))) ≤ resL j m k + perr j k := by
  have := job_sd h; have p := P_op (js j) (kO_mono l)
  --> this : Sd (js j);  p : op (Pm (js j) (kO m)) ≤ 1
  grw [← resL_le h t k l, ← (perr_le h k).1, ← sn_contr _ p (OO j - _), ← sn_contr _ p (_ - OO j), ← sn_add, ← sn_add]; /-> ⊢ … ≤ sn (2 * k) (Pm (js j) (kO m) * (OO j - Tb j * Cb j) + Pm (js j) (kO m) * Tb j * Cb j + Pm (js j) (kO m) * (kh (Fb (js j) (kr (jf j 0))) (Fb (js j) (kr (jf j 1))) - OO j)) -/ mats
theorem job_x (h : j < NJ) (t : jt j = 1) (k) : sn (2 * k) (OO j - Eb (js j) al * liftT al (kr (jf j 0)) (kr (jf j 1)) (xs j)) ≤ resL j (MA + 1) k := by
  grw [← resL_le h t k le_rfl, ← sn_add, (xs_L h t).1, ← NN_eq]; /-> ⊢ sn (2 * k) (OO j - Eb (js j) al * ((Eb (js j) al)ᵀ * Tb j * Cb j)) ≤ sn (2 * k) (OO j - Tb j * Cb j + Pm (js j) NN * Tb j * Cb j) -/ mats Pm
theorem resK_le (h : j < NJ) (t : jt j = 1) (k) (l : m ≤ MA) :
    sn (2 * k) ((Km (js j) (kO m))ᵀ * kh (Fb (js j) (kr (jf j 0))) (Fb (js j) (kr (jf j 1)))) ≤ resK j m k := by
  have := job_sd h; have w := xw_L h t le_rfl
  --> this : Sd (js j);  w : lift al (yr j) (xw j) = (Eb (js j) al)ᵀ * Tb j
  have a := (sn_contr' _ _ (Cb_op h t)).trans <| (nrm_sp 19 j m _ _ (2 * k)).le (A := Km (1 - js j) (kO m) * Eb (1 - (1 - js j)) al * lift al (yr j) (xw j)) (by
    --> ⊢ (Km (1 - js j) (kO m) * Eb (1 - (1 - js j)) al * lift al (yr j) (xw j))ᵀ * (Km (1 - js j) (kO m) * Eb (1 - (1 - js j)) al * lift al (yr j) (xw j)) = lift (rg (tlo j) (tsz j)) (rg (tlo j) (tsz j)) (en19 j m)
    rw [transpose_mul, Matrix.mul_assoc, asc (JM_L _ l).2.symm]; /-> ⊢ (lift al (yr j) (xw j))ᵀ * (lift al al (XM (1 - js j) m) * lift al (yr j) (xw j)) = … -/ lifts en19_eq xk_eq)
  --> a : sn (2 * k) (Km (1 - js j) (kO m) * Eb (1 - (1 - js j)) al * lift al (yr j) (xw j) * Cb j) ≤ nrm 19 j m (tlo j) (tsz j) (2 * k)
  grw [resK_eq, ← a, ← (sn_mul ..).trans (mul_le ((op_T _).trans_le (jn_le (js j) l 0)) ((sn_add ..).trans (add_le_add (job_x h t k) (perr_le h k).1))), ← sn_add, (xs_L h t).1]; /-> ⊢ … ≤ sn (2 * k) (Km (1 - js j) (kO m) * Eb (1 - (1 - js j)) al * lift al (yr j) (xw j) * Cb j + (Km (js j) (kO m))ᵀ * (OO j - Eb (js j) al * ((Eb (js j) al)ᵀ * Tb j * Cb j) + (kh (Fb (js j) (kr (jf j 0))) (Fb (js j) (kr (jf j 1))) - OO j))) -/ mats w
theorem le_imin {x a b : ℝ} {P} {_ : Decidable P} (h : x ≤ a) (k : P → x ≤ b) : x ≤ if P then min a b else a := by grind
theorem zeta_pos : 0 < zeta s := by simpa using (HF.pars s S.1).1
theorem tb0_le (k A B C) : NB (UT s) k s A B C ≤ tb0 s k A B C := by
  rw [tb0_eq, NB, nb3, UT, ap, Matrix.smul_mul, Matrix.mul_smul, ← ap, ap_kh, sn_smul, abs_inv, abs_of_pos (zeta_pos s), inv_mul_eq_div]
  refine div_le_div_of_nonneg_right (le_imin (le_imin (le_imin ?_ fun ⟨h, t, b⟩ => ?_) fun ⟨h, t, b⟩ => ?_) fun ⟨h, t, b⟩ => ?_) (zeta_pos s).le
  --> ⊢ sn (2 * k) ((code s A).Mᵀ * kh (code s B).M (code s C).M) ≤ csup s C * if k = 0 then cn s A 0 * cn s B 0 else min (cn s A 2 * cn s B 0) (cn s A 1 * cn s B 1)
  · have c := csup_le s C; have o := (c.bd (cn_le s B (2 * 0))).1; rw [← kh_swp, sn_swp] at o
    --> c : Sb (code s C).M (csup s C)
    --> o : sn (2 * 0) (kh (code s B).M (code s C).M) ≤ csup s C * cn s B (2 * 0)
    have this (p) := ((sn_mul' p _ _).trans (mul_le ((sn_T ..).trans_le (cn_le s A p)) o)).trans_eq (mul_left_comm ..)
    --> this : ∀ (p : ℕ), sn p ((code s A).Mᵀ * kh (code s B).M (code s C).M) ≤ csup s C * (cn s A p * cn s B (2 * 0))
    rw [sn2]; split_ifs; /-> h✝ : k = 0  ⊢ op ((code s A).Mᵀ * kh (code s B).M (code s C).M) ≤ csup s C * (cn s A 0 * cn s B 0) -/ exact this 0
    --> h✝ : ¬k = 0
    --> ⊢ hs ((code s A).Mᵀ * kh (code s B).M (code s C).M) ≤ csup s C * min (cn s A 2 * cn s B 0) (cn s A 1 * cn s B 1)
    rw [mul_min_of_nonneg _ _ c.pos]; /-> ⊢ … ≤ min (csup s C * (cn s A 2 * cn s B 0)) (csup s C * (cn s A 1 * cn s B 1)) -/ exact le_min (this 2) (c.s4.trans (mul_le_l (mul_le (cn_le s A 1) (cn_le s B 1)) c.pos))
  --> x✝ : has s B C = 1 ∧ ty A = 1 ∧ jt (jid s B C) = 1;  h : has s B C = 1;  t : ty A = 1
  --> b : jt (jid s B C) = 1
  --> ⊢ sn (2 * k) ((code s A).Mᵀ * kh (code s B).M (code s C).M) ≤ resL (jid s B C) (lv A) k + perr (jid s B C) k
  all_goals obtain ⟨j, J, e, rfl, f, -, x, y⟩ := has_job s h; rw [e, y]
  --> j : ℕ;  J : j < NJ;  S : Sd (js j);  x✝ : has (js j) B C = 1 ∧ ty A = 1 ∧ jt (jid (js j) B C) = 1
  --> h : has (js j) B C = 1;  b : jt (jid (js j) B C) = 1;  e : jid (js j) B C = j;  f : fc (jf j 0) = B
  --> x : code (js j) B = { ι := Ix (kr (jf j 0)), fin := ixFin (kr (jf j 0)), M := Fb (js j) (kr (jf j 0)) }
  --> y : code (js j) C = { ι := Ix (kr (jf j 1)), fin := ixFin (kr (jf j 1)), M := Fb (js j) (kr (jf j 1)) }
  --> ⊢ sn (2 * k) ((code (js j) A).Mᵀ * kh (code (js j) B).M { ι := Ix (kr (jf j 1)), fin := ixFin (kr (jf j 1)), M := Fb (js j) (kr (jf j 1)) }.M) ≤ resL j (lv A) k + perr j k
  · rw [x, code1 _ ⟨t, rfl⟩]; /-> ⊢ sn (2 * k) ({ ι := Om LL, fin := omFin LL, M := Pm (js j) (kO (lv A)) }.Mᵀ * kh { ι := Ix (kr (jf j 0)), fin := ixFin (kr (jf j 0)), M := Fb (js j) (kr (jf j 0)) }.M …) ≤ resL j (lv A) k + perr j k -/ simpa using job_le J (e ▸ b) k (lv_le A).step
  --> t : C = MC;  b : B = 3 ∨ B = 7;  j : ℕ;  J : j < NJ;  S : Sd (js j)
  --> x✝ : has (js j) (MC + 4) A = 1 ∧ C = MC ∧ (B = 3 ∨ B = 7);  h : has (js j) (MC + 4) A = 1
  --> e : jid (js j) (MC + 4) A = j;  f : fc (jf j 0) = MC + 4
  --> x : code (js j) (MC + 4) = { ι := Ix (kr (jf j 0)), fin := ixFin (kr (jf j 0)), M := Fb (js j) (kr (jf j 0)) }
  --> y : code (js j) A = { ι := Ix (kr (jf j 1)), fin := ixFin (kr (jf j 1)), M := Fb (js j) (kr (jf j 1)) }
  --> ⊢ sn (2 * k) ({ ι := Ix (kr (jf j 1)), fin := ixFin (kr (jf j 1)), M := Fb (js j) (kr (jf j 1)) }.Mᵀ * kh (code (js j) B).M (code (js j) C).M) ≤ resD j (lv B) k
  · rw [code3 (C := B) _ ⟨by cod b, rfl⟩, code1 (m := 0) _ (by cod t)]; /-> ⊢ sn (2 * k) (… * kh { ι := Pa, fin := omFin LL, M := Km (js j) (kO (lv B)) }.M { ι := Om LL, fin := omFin LL, M := Pm (js j) (kO 0) }.M) ≤ resD j (lv B) k -/ simpa using resD_le (m := lv B) J k (by cod b) (by cod f)
  --> t : ty A = 3;  j : ℕ;  J : j < NJ;  S : Sd (js j)
  --> x✝ : has (js j) B C = 1 ∧ ty A = 3 ∧ jt (jid (js j) B C) = 1 ∧ jk (jid (js j) B C) (lv A) = 1
  --> h : has (js j) B C = 1;  b : jt (jid (js j) B C) = 1 ∧ jk (jid (js j) B C) (lv A) = 1
  --> e : jid (js j) B C = j;  f : fc (jf j 0) = B
  --> x : code (js j) B = { ι := Ix (kr (jf j 0)), fin := ixFin (kr (jf j 0)), M := Fb (js j) (kr (jf j 0)) }
  --> y : code (js j) C = { ι := Ix (kr (jf j 1)), fin := ixFin (kr (jf j 1)), M := Fb (js j) (kr (jf j 1)) }
  --> ⊢ sn (2 * k) ((code (js j) A).Mᵀ * kh (code (js j) B).M { ι := Ix (kr (jf j 1)), fin := ixFin (kr (jf j 1)), M := Fb (js j) (kr (jf j 1)) }.M) ≤ resK j (lv A) k
  · rw [x, code3 _ ⟨t, rfl⟩]; /-> ⊢ sn (2 * k) ({ ι := Pa, fin := omFin LL, M := Km (js j) (kO (lv A)) }.Mᵀ * kh { ι := Ix (kr (jf j 0)), fin := ixFin (kr (jf j 0)), M := Fb (js j) (kr (jf j 0)) }.M …) ≤ resK j (lv A) k -/ exact resK_le J (e ▸ b.1) k (lv_le A)

theorem pr_le (a : A < MA) (b : B < MA) (k) : sn (2 * k) (kh (Fb s (kr A)) (Fb s (kr B)) - Eb s al * liftT _ _ _ (xx s A B)) ≤ pr s A B k ∧ Sup al (kr A) (kr B) (xx s A B) := by
  unfold xx; rw [pr_eq]; split_ifs with h
  --> h : has s (4 * A) (4 * B) = 1 ∧ jt (jid s (4 * A) (4 * B)) = 1
  --> ⊢ sn (2 * k) (kh (Fb s (kr A)) (Fb s (kr B)) - Eb s al * liftT al (kr A) (kr B) fun e a b => xs (jid s (4 * A) (4 * B)) e a b) ≤ resL (jid s (4 * A) (4 * B)) (MA + 1) k + perr (jid s (4 * A) (4 * B)) k ∧ Sup al (kr A) (kr B) fun e a b => xs (jid s (4 * A) (4 * B)) e a b
  · obtain ⟨j, J, e, rfl, x, y, -⟩ := has_job s h.1
    --> j : ℕ;  J : j < NJ;  S : Sd (js j)
    --> h : has (js j) (4 * A) (4 * B) = 1 ∧ jt (jid (js j) (4 * A) (4 * B)) = 1
    --> e : jid (js j) (4 * A) (4 * B) = j;  x : fc (jf j 0) = 4 * A;  y : fc (jf j 1) = 4 * B
    --> ⊢ sn (2 * k) (kh (Fb (js j) (kr A)) (Fb (js j) (kr B)) - Eb (js j) al * liftT al (kr A) (kr B) fun e a b => xs (jid (js j) (4 * A) (4 * B)) e a b) ≤ resL (jid (js j) (4 * A) (4 * B)) (MA + 1) k + perr (jid (js j) (4 * A) (4 * B)) k ∧ Sup al (kr A) (kr B) fun e a b => xs (jid (js j) (4 * A) (4 * B)) e a b
    obtain ⟨rfl, rfl⟩ : jf j 0 = A ∧ jf j 1 = B := by cod a b x y
    --> ⊢ sn (2 * k) (kh (Fb (js j) (kr (jf j 0))) (Fb (js j) (kr (jf j 1))) - Eb (js j) al * liftT al (kr (jf j 0)) (kr (jf j 1)) fun e a b => xs (jid (js j) (4 * jf j 0) (4 * jf j 1)) e a b) ≤ resL (jid (js j) (4 * jf j 0) (4 * jf j 1)) (MA + 1) k + perr (jid (js j) (4 * jf j 0) (4 * jf j 1)) k ∧ Sup al (kr (jf j 0)) (kr (jf j 1)) fun e a b => xs (jid (js j) (4 * jf j 0) (4 * jf j 1)) e a b
    rw [e] at h ⊢; obtain ⟨u, v⟩ := xs_L J h.2; refine ⟨?_, v⟩
    --> h : has (js j) (4 * jf j 0) (4 * jf j 1) = 1 ∧ jt j = 1
    --> u : liftT al (kr (jf j 0)) (kr (jf j 1)) (xs j) = (Eb (js j) al)ᵀ * Tb j * Cb j
    --> v : Sup al (kr (jf j 0)) (kr (jf j 1)) (xs j)
    --> ⊢ sn (2 * k) (… - Eb (js j) al * liftT al (kr (jf j 0)) (kr (jf j 1)) fun e a b => xs j e a b) ≤ resL j (MA + 1) k + perr j k
    grw [← resL_le J h.2 k le_rfl, ← (perr_le J k).1, ← sn_add, ← sn_add, u, ← NN_eq]; /-> ⊢ sn (2 * k) (… - Eb (js j) al * ((Eb (js j) al)ᵀ * Tb j * Cb j)) ≤ sn (2 * k) (OO j - Tb j * Cb j + Pm (js j) NN * Tb j * Cb j + (kh (Fb (js j) (kr (jf j 0))) (Fb (js j) (kr (jf j 1))) - OO j)) -/ mats Pm
  --> h : ¬(has s (4 * A) (4 * B) = 1 ∧ jt (jid s (4 * A) (4 * B)) = 1)
  --> ⊢ sn (2 * k) (kh (Fb s (kr A)) (Fb s (kr B)) - Eb s al * liftT al (kr A) (kr B) fun e a b => 0) ≤ min (fsup s A * fn s B (2 * k)) (fsup s B * fn s A (2 * k)) ∧ Sup al (kr A) (kr B) fun e a b => 0
  have this (A B) := ((fsup_le s A).bd ((nrm_sp 0 s 0 (kO B) (kN B) (2 * k)).le (GF_L s).symm)).1
  --> this : ∀ (A B : ℕ), sn (2 * k) (kh (Fb s (kr A)) (Fb s (rg (kO B) (kN B)))) ≤ fsup s A * nrm 0 s 0 (kO B) (kN B) (2 * k)
  rw [show liftT _ _ _ _ = 0 by ext; simp [liftT]]; simp [Sup, fn_eq, this]; rw [← kh_swp, sn_swp]; /-> ⊢ sn (2 * k) (kh (Fb s (kr B)) (Fb s (kr A))) ≤ fsup s B * nrm 0 s 0 (kO A) (kN A) (2 * k) -/ apply this
theorem pq_le (h : j < NJ) (a : jf j 0 < MA) (b : jf j 1 < MA) (k) :
    sn (2 * k) (OO j - Eb (js j) al * liftT al (kr (jf j 0)) (kr (jf j 1)) (xx (js j) (jf j 0) (jf j 1))) ≤ pq j (jid (js j) (4 * jf j 0) (4 * jf j 1)) k := by
  have := job_sd h; rw [pq_eq]; split_ifs with z
  --> this : Sd (js j)
  --> z : has (js j) (4 * jf j 0) (4 * jf j 1) = 1 ∧ jt (jid (js j) (4 * jf j 0) (4 * jf j 1)) = 1 ∧ jr (jid (js j) (4 * jf j 0) (4 * jf j 1)) 0 = jr j 0 ∧ jr (jid (js j) (4 * jf j 0) (4 * jf j 1)) 1 = jr j 1
  --> ⊢ … ≤ resL … (MA + 1) k
  · obtain ⟨i, I, e, s, -⟩ := has_job _ z.1; unfold xx; simp only [z, and_self, if_true]; rw [e] at z ⊢
    --> i : ℕ;  z : has (js j) (4 * jf j 0) (4 * jf j 1) = 1 ∧ jt i = 1 ∧ jr i 0 = jr j 0 ∧ jr i 1 = jr j 1
    --> I : i < NJ;  e : jid (js j) (4 * jf j 0) (4 * jf j 1) = i;  s : js i = js j
    --> ⊢ sn (2 * k) (OO j - Eb (js j) al * liftT al (kr (jf j 0)) (kr (jf j 1)) fun e a b => xs i e a b) ≤ resL i (MA + 1) k
    rw [OO]; unfold jf; rw [← z.2.2.1, ← z.2.2.2, ← s]; /-> ⊢ sn (2 * k) (kh (Ob (jr i 0) 0) (Ob (jr i 1) 0) - Eb (js i) al * liftT al (kr (rf (jr i 0))) (kr (rf (jr i 1))) fun e a b => xs i e a b) ≤ resL i (MA + 1) k -/ exact job_x I z.2.1 k
  --> this : Sd (js j)
  --> z : ¬(has (js j) (4 * jf j 0) (4 * jf j 1) = 1 ∧ jt (jid (js j) (4 * jf j 0) (4 * jf j 1)) = 1 ∧ jr (jid (js j) (4 * jf j 0) (4 * jf j 1)) 0 = jr j 0 ∧ jr (jid (js j) (4 * jf j 0) (4 * jf j 1)) 1 = jr j 1)
  --> ⊢ … ≤ pr (js j) (jf j 0) (jf j 1) k + perr j k
  grw [← (pr_le (js j) a b k).1, ← (perr_le h k).1, ← sn_sub]; /-> ⊢ … ≤ sn (2 * k) (kh (Fb (js j) (kr (jf j 0))) (Fb (js j) (kr (jf j 1))) - Eb (js j) al * liftT al (kr (jf j 0)) (kr (jf j 1)) (xx (js j) (jf j 0) (jf j 1)) - (kh (Fb (js j) (kr (jf j 0))) (Fb (js j) (kr (jf j 1))) - OO j)) -/ simp
def tsh (s A B C : ℕ) := liftT (kr A) (kr B) (kr C) fun a b c => ten s (zO A + (a - kO A)) (zO B + (b - kO B)) (zO C + (c - kO C))
theorem sh_mem {i} (a : A < MA) (h : i ∈ kr A) : zO A + (i - kO A) ∈ zr ∧ lab (zO A + (i - kO A)) = lab i := by
  rw [mem_rg] at h; obtain ⟨x, -, y⟩ := HF.cols A a
  --> h : kO A ≤ i ∧ i < kO A + kN A;  x : kN A ≤ zN A;  y : ∀ i < kN A, lab (zO A + i) = lab (kO A + i)
  exact ⟨mem_rg.2 ⟨(zO_ge A).trans le_self_add, ZN_add ▸ (zO_lt (by omega)).2 a⟩, by rw [y _ (by omega)]; /-> ⊢ lab (kO A + (i - kO A)) = lab i -/ simp [h]⟩
theorem VT_atoms (a : A < MA) (b : B < MA) (c : C < MA) : ap (VT s) (Fb s (kr A)) (Fb s (kr B)) (Fb s (kr C)) = tsh s A B C := by
  have this {A} (a : A < MA) (u v X) : ((Yb (1 - s) zr)ᵀ * Fb s (kr A))ᵀ * liftT zr u v X = liftT _ _ _ fun i => X (zO A + (i - kO A)) := by
    have e := bio (1 - s) le_rfl (u := rg 0 Nn); rw [sw_id _ (rg_sub.2 Nn_le.1), lift_one, sd_sub] at e
    --> e : (Fb s (rg 0 Nn))ᵀ * Yb (1 - s) (rg 0 Nn) = 1
    trans lift (kr A) (rg 0 Nn) idm * ((1 : Mat (Ix (rg 0 Nn)) _) * Sel) * liftT zr u v X; /-> ⊢ ((Yb (1 - s) zr)ᵀ * Fb s (kr A))ᵀ * liftT zr u v X = lift (kr A) (rg 0 Nn) idm * (1 * Sel) * liftT zr u v X -/ · rw [← e, Fb, ← Y_sel s (kr_sub a)]; /-> ⊢ ((Yb (1 - s) zr)ᵀ * (KK s * (Yb s (rg 0 Nn) * lift (rg 0 Nn) (kr A) idm)))ᵀ * liftT zr u v X = lift (kr A) (rg 0 Nn) idm * ((Fb s (rg 0 Nn))ᵀ * Yb (1 - s) (rg 0 Nn) * Sel) * liftT zr u v X -/ mats Fb Y_zr lift_idT
    --> ⊢ lift (kr A) (rg 0 Nn) idm * (1 * Sel) * liftT zr u v X = liftT (kr A) u v fun i => X (zO A + (i - kO A))
    rw [Matrix.one_mul, Sel, sel_lift (kr_sub a), lift_liftT]; refine liftT_congr fun i h b _ c _ => ?_
    --> i : ℕ;  h : i ∈ kr A;  b : ℕ;  x✝¹ : b ∈ u;  c : ℕ;  x✝ : c ∈ v
    --> ⊢ (∑ e ∈ zr, if lab e = lab i then idm i (phys e) * X e b c else 0) = X (zO A + (i - kO A)) b c
    rw [mem_rg] at h; /-> h : kO A ≤ i ∧ i < kO A + kN A -/ simpa [h] using Sel_sum a (i := i - kO A) (by omega) (X · b c)
  --> this : ∀ {A : ℕ}, A < MA → ∀ (u v : Finset ℕ) (X : ℕ → ℕ → ℕ → ℝ), ((Yb (1 - s) zr)ᵀ * Fb s (kr A))ᵀ * liftT zr u v X = liftT (kr A) u v fun i => X (zO A + (i - kO A))
  have e {α β γ δ : Type} [Fintype δ] (T : Ten δ δ δ) (A : Mat δ α) (B : Mat δ β) (C : Mat δ γ) : ap T A B C = rot (Cᵀ * rot (Bᵀ * rot (Aᵀ * T))) := by
    ext; simp [ap, mul_apply, Fintype.sum_prod_type, mul_sum]; sperm abc cba; /-> i✝ : α;  j✝ : β × γ;  c : δ;  hc : c ∈ univ;  b : δ;  hb : b ∈ univ;  a : δ;  ha : a ∈ univ  ⊢ A a i✝ * (T a (b, c) * (B b j✝.1 * C c j✝.2)) = C c j✝.2 * (B b j✝.1 * (A a i✝ * T a (b, c))) -/ ring
  rw [VT, ap_ap, e, XT, this a, liftT_rot, this b, liftT_rot, this c, liftT_rot, tsh]
theorem rot_add {α β γ : Type} (X Y : Ten α β γ) : rot (X + Y) = rot X + rot Y := rfl
theorem val_le (h : j < NJ) (t : jt j = 2) :
    hs (ap (UT (js j) - VT (js j)) (Fb (js j) (kr (jf j 0))) (Fb (js j) (kr (jf j 1))) (Fb (js j) (kr (jf j 2)))) ≤ vtot j := by
  obtain ⟨r2, e2, f, l⟩ := (HF.third j h).neg_resolve_left t; obtain ⟨r0, r1, e, -⟩ := HF.jobs j h
  --> r2 : jr j 2 < NR;  e2 : rsd (jr j 2) = js j;  f : fO (jx (jj j 1)) 0 (jr j 2) 0 = 0
  --> l : ∀ i < 3, jf j i < MA;  r0 : jr j 0 < NR;  r1 : jr j 1 < NR;  e : rsd (jr j 1) = js j
  have S := job_sd h; have a := l 0 three_pos; have b := l 1 (by simp); have c := l 2 (by simp)
  --> S : Sd (js j);  a : jf j 0 < MA;  b : jf j 1 < MA;  c : jf j 2 < MA
  have re {r} (h : r < NR) : (lift al _ (RE r))ᵀ = (Fr r - Ob r 0)ᵀ * Eb (rsd r) al := by
    obtain ⟨s, -, -, -, -, -, -, a, b, -⟩ := HF.apx r h; have := Sd.mk s
    --> s : rsd r < 2;  a : fI (jx (ja r 2)) 0 (rsd r) = 0;  b : fO (jy (ja r 2)) 0 r 0 = 0
    --> this : Sd (rsd r)
    refine .trans (by lifts RE_eq) (congr(($(FE_L (u := kr (rf r)) (rsd r) le_rfl) - (lift al al (GS (rsd r)))ᵀ * $(nop_gram a b))ᵀ).trans (by mats Eb Ib Ob))
  --> re : ∀ {r : ℕ}, r < NR → (lift al (kr (rf r)) (RE r))ᵀ = (Fr r - Ob r 0)ᵀ * Eb (rsd r) al
  obtain ⟨Y, y⟩ : ∃ Y, Y = rot (liftT (kr (jf j 2)) (kr (jf j 0)) (kr (jf j 1)) (xr j (kO (jf j 2))) + (lift al _ (RE (jr j 2)))ᵀ * liftT al _ _ (xx (js j) (jf j 0) (jf j 1))) +
    (lift al _ (RE (jr j 0)))ᵀ * liftT al _ _ (xx (js j) (jf j 1) (jf j 2)) +
    swp (rot ((lift al (kr (jf j 1)) (RE (jr j 1)))ᵀ * liftT al (kr (jf j 0)) (kr (jf j 2)) (xx (js j) (jf j 0) (jf j 2)))) := ⟨_, rfl⟩
  --> Y : Ten (Ix (kr (jf j 0))) (Ix (kr (jf j 1))) (Ix (kr (jf j 2)))
  --> y : Y = rot (liftT (kr (jf j 2)) (kr (jf j 0)) (kr (jf j 1)) (xr j (kO (jf j 2))) + (lift al (kr (jf j 2)) (RE (jr j 2)))ᵀ * liftT al (kr (jf j 0)) (kr (jf j 1)) (xx (js j) (jf j 0) (jf j 1))) + (lift al (kr (jf j 0)) (RE (jr j 0)))ᵀ * liftT al (kr (jf j 1)) (kr (jf j 2)) (xx (js j) (jf j 1) (jf j 2)) + swp (rot ((lift al (kr (jf j 1)) (RE (jr j 1)))ᵀ * liftT al (kr (jf j 0)) (kr (jf j 2)) (xx (js j) (jf j 0) (jf j 2))))
  rw [vtot_eq, ap_sub, VT_atoms _ a b c, UT, ap, Matrix.smul_mul, Matrix.mul_smul, ← ap, ap_kh, ← sub_add_sub_cancel' ((zeta (js j))⁻¹ • Y), ← smul_sub]
  --> ⊢ hs ((zeta (js j))⁻¹ • Y - tsh (js j) (jf j 0) (jf j 1) (jf j 2) + (zeta (js j))⁻¹ • ((Fb (js j) (kr (jf j 0)))ᵀ * kh (Fb (js j) (kr (jf j 1))) (Fb (js j) (kr (jf j 2))) - Y)) ≤ vdiff j (js j) (jf j 0) (jf j 1) (jf j 2) + verr j (js j) (jf j 0) (jf j 1) (jf j 2) / zeta (js j)
  grw [hs_add, hs_smul, abs_inv, abs_of_pos (zeta_pos _), inv_mul_eq_div]; refine add_le_add (le_of_eq ?_) (div_le_div_of_nonneg_right ?_ (zeta_pos _).le)
  --> ⊢ hs ((zeta (js j))⁻¹ • Y - tsh (js j) (jf j 0) (jf j 1) (jf j 2)) = vdiff j (js j) (jf j 0) (jf j 1) (jf j 2)
  · simp only [y, lift_T, lift_liftT, liftT_rot, liftT_swp, liftT_add, liftT_smul, tsh, liftT_sub]
    have this {X} (z : Sup (kr (jf j 0)) (kr (jf j 1)) (kr (jf j 2)) X) : _ = √(∑ a ∈ _, ∑ b ∈ _, ∑ c ∈ _, if ok a b c = 1 then X a b c ^ 2 else 0) :=
      (liftT_hs z).trans (congrArg _ (by
        --> X : ℕ → ℕ → ℕ → ℝ;  z : Sup (kr (jf j 0)) (kr (jf j 1)) (kr (jf j 2)) X
        --> ⊢ ∑ a ∈ kr (jf j 0), ∑ b ∈ kr (jf j 1), ∑ c ∈ kr (jf j 2), X a b c ^ 2 = ∑ a ∈ ?m.729 z, ∑ b ∈ ?m.730 z a, ∑ c ∈ ?m.731 z a b, if ok a b c = 1 then X a b c ^ 2 else 0
        scongr u v w; /-> u : ℕ;  hu : u ∈ kr (jf j 0);  v : ℕ;  hv : v ∈ kr (jf j 1);  w : ℕ;  hw : w ∈ kr (jf j 2)  ⊢ X u v w ^ 2 = if ok u v w = 1 then X u v w ^ 2 else 0 -/ simp +contextual [ok_iff ⟨job_lab h hu, job_lab h hv, kr_lab hw (by omega)⟩, z u hu v hv w hw]))
    --> this : ∀ {X : ℕ → ℕ → ℕ → ℝ}, Sup (kr (jf j 0)) (kr (jf j 1)) (kr (jf j 2)) X → hs (liftT (kr (jf j 0)) (kr (jf j 1)) (kr (jf j 2)) X) = √(∑ a ∈ kr (jf j 0), ∑ b ∈ kr (jf j 1), ∑ c ∈ kr (jf j 2), if ok a b c = 1 then X a b c ^ 2 else 0)
    --> ⊢ (long)
    rw [this fun u hu v hv w hw o => ?_, vdiff_eq]
    · simp [sum_rg, cor_eq, inv_mul_eq_div, add_right_comm _ (lab (kO (jf j 2) + _) / 4), add_comm (lab (kO (jf j 1) + _) / 4)]
    --> u : ℕ;  hu : u ∈ kr (jf j 0);  v : ℕ;  hv : v ∈ kr (jf j 1);  w : ℕ;  hw : w ∈ kr (jf j 2)
    --> o : ¬Ok u v w  ⊢ (long)
    have z {s t u v w X} {f : ℕ → ℝ} (h : Sup al s t X) (a : v ∈ s) (b : w ∈ t) (o : ¬Ok u v w) : ∑ e ∈ al, (if lab e = lab u then f e * X e v w else 0) = 0 :=
      sum_eq_zero fun e k => ite_eq_right_iff.2 fun l => by rw [h e k v a w b (by rwa [Ok, l]), mul_zero]
    rw [xr_eq, if_neg (mt (ok_iff ⟨job_lab h hu, job_lab h hv, kr_lab hw (by omega)⟩).1 o), z (pr_le _ a b 0).2 hu hv (o ·.rot), z (pr_le _ b c 0).2 hv hw o, z (pr_le _ a c 0).2 hu hw (o ·.rot.swp)]
    --> ⊢ (zeta (js j))⁻¹ * (0 + 0 + 0 + sg (lab u / 4 + lab w / 4 + lab v / 4) * 0) - ten (js j) (zO (jf j 0) + (u - kO (jf j 0))) (zO (jf j 1) + (v - kO (jf j 1))) (zO (jf j 2) + (w - kO (jf j 2))) = 0
    simp; by_contra k; apply o
    --> k : ¬ten (js j) (zO (jf j 0) + (u - kO (jf j 0))) (zO (jf j 1) + (v - kO (jf j 1))) (zO (jf j 2) + (w - kO (jf j 2))) = 0
    --> ⊢ Ok u v w
    simpa only [Ok, sh_mem a hu, sh_mem b hv, sh_mem c hw] using (ten_ok (S.1.trans (by simp)) (sh_mem a hu).1 (sh_mem b hv).1 (sh_mem c hw).1 k).1
  --> ⊢ hs ((Fb (js j) (kr (jf j 0)))ᵀ * kh (Fb (js j) (kr (jf j 1))) (Fb (js j) (kr (jf j 2))) - Y) ≤ verr j (js j) (jf j 0) (jf j 1) (jf j 2)
  have x := (hs_mul' _ _).trans (mul_le ((hs_T _).trans_le (rn_le r0 1).1) ((sn_swp ..).trans_le ((fsup_le (js j) (jf j 2)).bd (rn_le r1 0).1).1))
  --> x : hs ((Fr (jr j 0) - Ob (jr j 0) 0)ᵀ * swp (kh (Fb (js j) (kr (jf j 2))) (Fr (jr j 1) - Ob (jr j 1) 0))) ≤ rn (jr j 0) 0 1 * (fsup (js j) (jf j 2) * rn (jr j 1) 0 0)
  have x0 := hs_mix (fun k => (rn_le r2 k).1) (pq_le h a b)
  --> x0 : hs ((Fr (jr j 2) - Ob (jr j 2) 0)ᵀ * (OO j - Eb (js j) al * liftT al (kr (jf j 0)) (kr (jf j 1)) (xx (js j) (jf j 0) (jf j 1)))) ≤ min (rn (jr j 2) 0 0 * pq j (jid (js j) (4 * jf j 0) (4 * jf j 1)) 1) (rn (jr j 2) 0 1 * pq j (jid (js j) (4 * jf j 0) (4 * jf j 1)) 0)
  have x1 := hs_mix (fun k => (rn_le r0 k).1) fun k => (pr_le (js j) b c k).1
  --> x1 : hs ((Fr (jr j 0) - Ob (jr j 0) 0)ᵀ * (kh (Fb (js j) (kr (jf j 1))) (Fb (js j) (kr (jf j 2))) - Eb (js j) al * liftT al (kr (jf j 1)) (kr (jf j 2)) (xx (js j) (jf j 1) (jf j 2)))) ≤ min (rn (jr j 0) 0 0 * pr (js j) (jf j 1) (jf j 2) 1) (rn (jr j 0) 0 1 * pr (js j) (jf j 1) (jf j 2) 0)
  have x2 := hs_mix (fun k => (rn_le r1 k).1) fun k => (pr_le (js j) a c k).1
  --> x2 : hs ((Fr (jr j 1) - Ob (jr j 1) 0)ᵀ * (kh (Fb (js j) (kr (jf j 0))) (Fb (js j) (kr (jf j 2))) - Eb (js j) al * liftT al (kr (jf j 0)) (kr (jf j 2)) (xx (js j) (jf j 0) (jf j 2)))) ≤ min (rn (jr j 1) 0 0 * pr (js j) (jf j 0) (jf j 2) 1) (rn (jr j 1) 0 1 * pr (js j) (jf j 0) (jf j 2) 0)
  rw [← hs_rot] at x0 x2; rw [mul_left_comm] at x; simp only [verr_eq]
  --> x : … ≤ fsup (js j) (jf j 2) * (rn (jr j 0) 0 1 * rn (jr j 1) 0 0);  x0 : hs (rot …) ≤ …
  --> x2 : hs (rot …) ≤ …
  --> ⊢ … ≤ min (rn (jr j 2) 0 0 * pq j (jid (js j) (4 * jf j 0) (4 * jf j 1)) 1) (rn (jr j 2) 0 1 * pq j (jid (js j) (4 * jf j 0) (4 * jf j 1)) 0) + mix (jr j 0) (js j) (jf j 1) (jf j 2) + mix (jr j 1) (js j) (jf j 0) (jf j 2) + fsup (js j) (jf j 2) * (rn (jr j 0) 0 1 * rn (jr j 1) 0 0)
  refine le_trans (le_of_eq (congrArg hs ?_)) ((sn_sub 2 ..).trans (add_le_add ((hs_add ..).trans (add_le_add ((hs_add ..).trans (add_le_add x0 x1)) ((sn_swp 2 _).trans_le x2))) x))
  rw [y, re r0, re r1, re r2, ← xr_L h f, ← Ob]; clear x x0 x1 x2 y
  mats rot_add rot_sub OO kh_subr kh_swp kh_rot kh_swap Fr e e2; abel!
end K

end
end

section -- K.Rules

/-! The passes that improve the bounds on blocks. -/
noncomputable section
namespace K
open Finset Matrix
open Numerics hiding sq neg_eq
variable [HF] {A B C k : ℕ} (s : ℕ) [S : Sd s]
def In (k A : ℕ) : Prop := A < MT ∧ (2 ≤ k → A < MC)
macro "inn" l:(colGt ident)* : tactic => `(tactic| (unfold In at *; cod $l*))
theorem LegNorm.rules {f} (L : LegNorm f) {g : ℕ → ℝ} (h : ∀ A, In k A → f (code s A) ≤ g A) (a : In k A) :
    ((k < 2 ∨ A ≠ 0) → f (code s A) ≤ cn s A 0 * g (neg (lv A))) ∧ (ty A = 1 ∧ (k < 2 ∨ A ≠ 1) → f (code s A) ≤ g (neg (lv A - 1))) ∧
    (ty A = 3 ∧ A + 4 < MC → f (code s A) ≤ cn (1 - s) (A + 1) 0 * g (A + 1) + g (A + 4)) ∧
    (ty A = 3 ∧ A < 12 ∧ k < 2 → f (code s A) ≤ √(g (MC + lv A) ^ 2 + tau s (lv A) * g (A - 2) ^ 2)) := by
  have H {A F} (e : code s A = F) (a) := e ▸ h A a
  --> H : ∀ {A : ℕ} {F : Fam Pa}, code s A = F → In k A → f F ≤ g A
  have l := (lv_Nn A).trans Nn_le.1
  --> l : kO (lv A) ≤ NN
  refine ⟨?_, ?_, ?_, ?_⟩ <;> intro t
  --> t : k < 2 ∨ A ≠ 0  ⊢ f (code s A) ≤ cn s A 0 * g (Numerics.neg (lv A))
  · exact le_trans (by rw [P_code s a.1]) ((L.mul ..).trans (mul_le (cn_le s A 0) (H (code_neg s (lv_le A)) (by inn a t)) (by simp) (L.pos _)))
  --> t : ty A = 1 ∧ (k < 2 ∨ A ≠ 1)  ⊢ f (code s A) ≤ g (Numerics.neg (lv A - 1))
  · have e (n) (h : n ≤ kO (lv A)) : Eb s (rg 0 n) = Eb s (rg 0 (kO (lv A))) * lift _ _ idm := by mats Eb (lift_sel (rg_sub.2 h))
    --> e : ∀ n ≤ kO (lv A), Eb s (rg 0 n) = Eb s (rg 0 (kO (lv A))) * lift (rg 0 (kO (lv A))) (rg 0 n) idm
    refine le_trans ?_ (((L.mul ..).trans (mul_le_of_le_one_left (L.pos _) (P_op s l))).trans (H (code_neg s (by cod)) (by inn a t)))
    --> ⊢ f (code s A) ≤ f { ι := Om LL, fin := omFin LL, M := Pm s (kO (lv A - 1)) * Pm s (kO (lv A)) }
    rw [code1 s ⟨t.1, rfl⟩]; /-> ⊢ f { ι := Om LL, fin := omFin LL, M := Pm s (kO (lv A)) } ≤ … -/ mats Pm (e (kO (lv A - 1)) kO_mono) (asc (EE s l))
  --> t : ty A = 3 ∧ A + 4 < MC  ⊢ f (code s A) ≤ cn (1 - s) (A + 1) 0 * g (A + 1) + g (A + 4)
  · have := cn_le (1 - s) (A + 1) 0; rw [code0 (A := lv A) _ (by cod t), ← sn_T] at this
    --> this : sn 0 { ι := Ix (kr (lv A)), fin := ixFin (kr (lv A)), M := Fb (1 - s) (kr (lv A)) }.Mᵀ ≤ cn (1 - s) (A + 1) 0
    rw [code3 s ⟨t.1, rfl⟩, Km_succ]
    --> ⊢ f { ι := Pa, fin := omFin LL, M := Fb s (kr (lv A)) * (Fb (1 - s) (kr (lv A)))ᵀ + Km s (kO (lv A + 1)) } ≤ …
    exact (L.add ..).trans (add_le_add ((L.mul ..).trans (mul_le this (H (code0 s (by cod t)) (by inn t)) (by simp) (L.pos _))) (H (code3 s (by cod t)) (by inn t)))
  --> t : ty A = 3 ∧ A < 12 ∧ k < 2  ⊢ f (code s A) ≤ √(g (MC + lv A) ^ 2 + tau s (lv A) * g (A - 2) ^ 2)
  · have e := KS s (m := lv A) (by cod t); have g := tau_le s (lv_le A) e
    --> h : ∀ (A : ℕ), In k A → f (code s A) ≤ g✝ A
    --> H : ∀ {A : ℕ} {F : Fam Pa}, code s A = F → In k A → f F ≤ g✝ A
    --> e : Km s (kO (lv A)) * Yb s (kr (MA + lv A)) = Fb s (kr (MA + lv A))
    --> g : op (Km s (kO (lv A)) * (Km s (kO (lv A)))ᵀ - Fb s (kr (MA + lv A)) * (Fb s (kr (MA + lv A)))ᵀ) ≤ tau s (lv A)
    --> ⊢ f (code s A) ≤ √(g✝ (MC + lv A) ^ 2 + tau s (lv A) * g✝ (A - 2) ^ 2)
    rw [code3 s ⟨t.1, rfl⟩]
    --> ⊢ f { ι := Pa, fin := omFin LL, M := Km s (kO (lv A)) } ≤ √(g✝ (MC + lv A) ^ 2 + tau s (lv A) * g✝ (A - 2) ^ 2)
    refine Real.le_sqrt_of_sq_le ((L.split ?_ g).trans (add_le_add (sq_mono (H (code0 (A := MA + lv A) s (by cod t)) (by inn t)) (L.pos _))
      (mul_le_l (sq_mono (H (code1 (m := lv A) s (by cod t)) (by inn t)) (L.pos _)) ((op_nonneg _).trans g))))
    --> ⊢ Km s (kO (lv A)) * (Km s (kO (lv A)))ᵀ = Fb s (kr (MA + lv A)) * (Fb s (kr (MA + lv A)))ᵀ + Pm s (kO (lv A)) * ((Km s (kO (lv A)) * (Km s (kO (lv A)))ᵀ - Fb s (kr (MA + lv A)) * (Fb s (kr (MA + lv A)))ᵀ) * (Pm s (kO (lv A)))ᵀ)
    rw [← e]; /-> ⊢ … = Km s (kO (lv A)) * Yb s (kr (MA + lv A)) * (Km s (kO (lv A)) * Yb s (kr (MA + lv A)))ᵀ + Pm s (kO (lv A)) * ((… - Km s (kO (lv A)) * Yb s (kr (MA + lv A)) * (Km s (kO (lv A)) * Yb s (kr (MA + lv A)))ᵀ) * (Pm s (kO (lv A)))ᵀ) -/ mats (asc (PK s (lv_Nn A))) (sd_sub s ▸ KP (1 - s) (lv_Nn A) : _ * Pm s _ = _)
theorem code_mid (a : In k A) (t : ty A = 2) : Mid (code s A) (code s (A - 1)) (code s (A + 1)) ∧ In k (A - 1) ∧ In k (A + 1) := by
  refine ⟨?_, by inn t⟩; have e := P_code s a.1; rw [code2 s ⟨t, rfl⟩] at e ⊢; dsimp only at e
  --> e : Pm s (kO (lv A)) * Rm s (kO (lv A)) = Rm s (kO (lv A))
  --> ⊢ Mid { ι := Pa, fin := omFin LL, M := Rm s (kO (lv A)) } (code s (A - 1)) (code s (A + 1))
  rw [code1 (m := lv A) s (by cod t), code3 (m := lv A) s (by cod t)]
  --> ⊢ Mid … { ι := Om LL, fin := omFin LL, M := Pm s (kO (lv A)) } { ι := Pa, fin := omFin LL, M := Km s (kO (lv A)) }
  exact ⟨_, Rm s (kO (lv A)) * (Rm s (kO (lv A)))ᵀ, by mats (asc e), rfl, by simpa using (Rm_spec s (kO (lv A))).2.2⟩
def TT (k s : ℕ) := if k < 2 then UT s else UT s - VT s
theorem TT_sym (k) : Sym3 (TT k s) := by
  have u : Sym3 (UT s) := ⟨congrArg ((zeta s)⁻¹ • ·) kh_sym.r, congrArg ((zeta s)⁻¹ • ·) kh_sym.s⟩
  unfold TT; split_ifs; /-> h✝ : k < 2  ⊢ Sym3 (UT s) -/ exacts [u, by constructor <;> simp [rot_sub, u.r, u.s, VT, rot_ap, swp_ap, (XT_sym S.1).r, (XT_sym S.1).s]]
theorem le_ite2 {x a b : ℝ} {P} {_ : Decidable P} (k : P → x ≤ b) (h : x ≤ a) : x ≤ if P then b else a := by grind
def Tab (f : ℕ → ℕ → ℕ → ℕ → ℕ → ℝ) : Prop := ∀ k < 3, ∀ {A B C}, In k A → In k B → In k C → NB (TT k s) k s A B C ≤ f k s A B C
theorem tb1_le : Tab s tb1 := fun k l A B C a b c => by
  --> ⊢ NB (TT k s) k s A B C ≤ tb1 k s A B C
  interval_cases k; exact tb0_le ..; /-> l : 1 < 3;  a : In 1 A;  b : In 1 B;  c : In 1 C  ⊢ NB (TT 1 s) 1 s A B C ≤ tb1 1 s A B C -/ exact tb0_le ..
  --> l : 2 < 3;  a : In 2 A;  b : In 2 B;  c : In 2 C  ⊢ NB (TT 2 s) 2 s A B C ≤ tb1 2 s A B C
  exact (congrArg _ (ap_sub ..)).trans_le ((sn_sub ..).trans (add_le_add (tb0_le s 1 ..) (VT_le s 3 (a.2 le_rfl) (b.2 le_rfl) (c.2 le_rfl))))
theorem rule_le {n x y} (ih : Tab s (kid n x y)) : Tab s (rule n x y) := fun k l A B C a b c => by
  --> ⊢ NB (TT k s) k s A B C ≤ rule n x y k s A B C
  have I := @ih k l; have Y := TT_sym s k; have L := leg1.rules s (fun _ a => I a b c) a; have M := leg2.rules s (fun _ b => I a b c) b
  --> I : ∀ {A B C : ℕ}, In k A → In k B → In k C → NB (TT k s) k s A B C ≤ kid n x y k s A B C
  --> Y : Sym3 (TT k s)
  have d {j A} (a : In k A) (l : j < 2 := by decide) : In j A := ⟨a.1, by omega⟩
  have u {A} (a : A < MC) : In 2 A := by inn a
  rw [rule_eq]; repeat' (with_reducible refine le_ite2 (And.elim fun _ t => ?_) ?_)
  --> x✝ : pa n 5 = 0;  t : k < 3  ⊢ NB (TT k s) k s A B C ≤ kid n x y k s A C B
  · exact Y.swap.trans_le (I a c b)
  --> x✝ : pa n 5 = 1;  t : k ≠ 0 ∨ B = 0  ⊢ NB (TT k s) k s A B C ≤ kid n x y k s C B A
  · refine le_trans (t.elim (fun t => ((Y.cyc t).trans ((Y.cyc t).trans Y.swap)).le) fun t => Y.vac ?_) (I c b a)
    --> t : B = 0  ⊢ Subsingleton (code s B).ι
    rw [code0 (A := 0) s (by cod t)]; /-> ⊢ Subsingleton { ι := Ix (kr 0), fin := ixFin (kr 0), M := Fb s (kr 0) }.ι -/ exact kr0_sub
  --> x✝ : pa n 5 = 2;  t : k ≠ 0  ⊢ NB (TT k s) k s A B C ≤ kid n x y k s B A C
  · exact ((Y.cyc t).trans Y.swap).trans_le (I b a c)
  --> x✝ : pa n 5 = 3;  t : k ≠ 0  ⊢ NB (TT k s) k s A B C ≤ kid n x y k s B C A
  · exact (Y.cyc t).trans_le (I b c a)
  --> x✝ : pa n 5 = 4;  t : k ≠ 0  ⊢ NB (TT k s) k s A B C ≤ kid n x y k s C A B
  · exact (Y.cyc t).ge.trans (I c a b)
  --> x✝ : pa n 5 = 5;  t : k = 0  ⊢ NB (TT k s) k s A B C ≤ kid n x y 1 s A B C
  · subst t; /-> l : 0 < 3;  a : In 0 A;  b : In 0 B;  c : In 0 C;  I : ∀ {A B C : ℕ}, In 0 A → In 0 B → In 0 C → NB (TT 0 s) 0 s A B C ≤ kid n x y 0 s A B C;  Y : Sym3 (TT 0 s);  d : ∀ {j A : ℕ}, In 0 A → autoParam (j < 2) rule_le._auto_1_1 → In j A  ⊢ NB (TT 0 s) 0 s A B C ≤ kid n x y 1 s A B C -/ exact (op_le_hs _).trans (ih 1 (by simp) (d a) (d b) (d c))
  --> x✝ : pa n 5 = 6;  t : k = 1
  --> ⊢ NB (TT k s) k s A B C ≤ cn s A 2 * kid n x y 0 s (Numerics.neg (lv A)) B C
  · have := ih 0 (by simp) (A := neg (lv A)) (by inn) (d b) (d c); rw [NB, code_neg s (lv_le A)] at this
    --> this : nb3 0 (TT 0 s) { ι := Om LL, fin := omFin LL, M := Pm s (kO (lv A)) } (code s B) (code s C) ≤ kid n x y 0 s (Numerics.neg (lv A)) B C
    refine le_trans (le_of_eq ?_) ((hs_mul' ..).trans (mul_le ((hs_T _).trans_le (cn_le s A 2)) this))
    --> ⊢ NB (TT k s) k s A B C = hs ((code s A).Mᵀ * ap (TT 0 s) { ι := Om LL, fin := omFin LL, M := Pm s (kO (lv A)) }.M (code s B).M (code s C).M)
    subst t; rw [ap, ← Matrix.mul_assoc, ← transpose_mul, P_code s a.1]; /-> l : 1 < 3;  a : In 1 A;  b : In 1 B;  c : In 1 C;  I : ∀ {A B C : ℕ}, In 1 A → In 1 B → In 1 C → NB (TT 1 s) 1 s A B C ≤ kid n x y 1 s A B C;  Y : Sym3 (TT 1 s);  d : ∀ {j A : ℕ}, In 1 A → autoParam (j < 2) rule_le._auto_1_1 → In j A  ⊢ NB (TT 1 s) 1 s A B C = hs ((code s A).Mᵀ * (TT 0 s * kroneckerMap (fun x1 x2 => x1 * x2) (code s B).M (code s C).M)) -/ rfl
  --> x✝ : pa n 5 = 7;  t : k < 2 ∧ A < MC ∧ B < MC ∧ C < MC
  --> ⊢ NB (TT k s) k s A B C ≤ kid n x y 2 s A B C + dbn s (3 * k) A B C
  · refine le_trans ?_ (add_le_add ((sn_le_hs (2 * k) _).trans (ih 2 (by simp) (u t.2.1) (u t.2.2.1) (u t.2.2.2))) (VT_le s _ t.2.1 t.2.2.1 t.2.2.2))
    --> ⊢ NB (TT k s) k s A B C ≤ sn (2 * k) (ap (TT 2 s) (code s A).M (code s B).M (code s C).M) + tn (3 * k) (ap (VT s) (code s A).M (code s B).M (code s C).M)
    obtain rfl | rfl : k = 0 ∨ k = 1 := (by omega) <;> exact le_trans (by simp [TT, ap_sub, NB, nb3]) (sn_add ..)
  --> x✝ : pa n 5 = 8;  t : k = 2  ⊢ NB (TT k s) k s A B C ≤ kid n x y 1 s A B C + dbn s 3 A B C
  · subst t; refine le_trans ?_ ((sn_sub 2 ..).trans (add_le_add (ih 1 (by simp) (d a) (d b) (d c)) (VT_le s 3 (a.2 le_rfl) (b.2 le_rfl) (c.2 le_rfl))))
    --> l : 2 < 3;  a : In 2 A;  b : In 2 B;  c : In 2 C
    --> I : ∀ {A B C : ℕ}, In 2 A → In 2 B → In 2 C → NB (TT 2 s) 2 s A B C ≤ kid n x y 2 s A B C
    --> Y : Sym3 (TT 2 s);  d : ∀ {j A : ℕ}, In 2 A → autoParam (j < 2) rule_le._auto_1_1 → In j A
    --> ⊢ NB (TT 2 s) 2 s A B C ≤ sn 2 (ap (TT 1 s) (code s A).M (code s B).M (code s C).M - ap (VT s) (code s A).M (code s B).M (code s C).M)
    rw [← ap_sub]; /-> ⊢ NB (TT 2 s) 2 s A B C ≤ sn 2 (ap (TT 1 s - VT s) (code s A).M (code s B).M (code s C).M) -/ rfl
  --> x✝ : pa n 5 = 9;  t : k < 2 ∨ A ≠ 0
  --> ⊢ NB (TT k s) k s A B C ≤ cn s A 0 * kid n x y k s (Numerics.neg (lv A)) B C
  exact L.1 t; exact L.2.1 t; exact L.2.2.1 t; exact L.2.2.2 t; exact M.1 t; exact M.2.1 t; exact M.2.2.1 t; /-> x✝ : pa n 5 = 16;  t : ty B = 3 ∧ B < 12 ∧ k < 2  ⊢ NB (TT k s) k s A B C ≤ √(kid n x y k s A (MC + lv B) C ^ 2 + tau s (lv B) * kid n x y k s A (B - 2) C ^ 2) -/ exact M.2.2.2 t
  --> x✝ : pa n 5 = 17;  t : ty A = 2
  --> ⊢ NB (TT k s) k s A B C ≤ √(kid n x y k s (A - 1) B C * kid n x y k s (A + 1) B C)
  · obtain ⟨m, p, q⟩ := code_mid s a t; /-> m : Mid (code s A) (code s (A - 1)) (code s (A + 1));  p : In k (A - 1);  q : In k (A + 1) -/ exact m.cs .refl .refl (I p b c) (I q b c)
  --> x✝ : pa n 5 = 18;  t : ty B = 2
  --> ⊢ NB (TT k s) k s A B C ≤ √(kid n x y k s A (B - 1) C * kid n x y k s A (B + 1) C)
  · obtain ⟨m, p, q⟩ := code_mid s b t; /-> m : Mid (code s B) (code s (B - 1)) (code s (B + 1));  p : In k (B - 1);  q : In k (B + 1) -/ exact Mid.refl.cs m .refl (I a p c) (I a q c)
  --> x✝ : pa n 5 = 19;  t : ty A = 2 ∧ ty B = 2
  --> ⊢ NB (TT k s) k s A B C ≤ √(kid n x y k s (A - 1) (B + 1) C * kid n x y k s (A + 1) (B - 1) C)
  · obtain ⟨m, p, q⟩ := code_mid s a t.1; obtain ⟨n, u, v⟩ := code_mid s b t.2; /-> ih : Tab s (kid n✝ x y);  I : ∀ {A B C : ℕ}, In k A → In k B → In k C → NB (TT k s) k s A B C ≤ kid n✝ x y k s A B C;  x✝ : pa n✝ 5 = 19;  m : Mid (code s A) (code s (A - 1)) (code s (A + 1));  p : In k (A - 1);  q : In k (A + 1);  n : Mid (code s B) (code s (B - 1)) (code s (B + 1));  u : In k (B - 1);  v : In k (B + 1)  ⊢ NB (TT k s) k s A B C ≤ √(kid n✝ x y k s (A - 1) (B + 1) C * kid n✝ x y k s (A + 1) (B - 1) C) -/ exact m.cs n.symm .refl (I p v c) (I q u c)
  --> x✝ : pa n 5 = 20;  t : ty B = 2 ∧ ty C = 2
  --> ⊢ NB (TT k s) k s A B C ≤ √(kid n x y k s A (B - 1) (C + 1) * kid n x y k s A (B + 1) (C - 1))
  · obtain ⟨m, p, q⟩ := code_mid s b t.1; obtain ⟨n, u, v⟩ := code_mid s c t.2; /-> ih : Tab s (kid n✝ x y);  I : ∀ {A B C : ℕ}, In k A → In k B → In k C → NB (TT k s) k s A B C ≤ kid n✝ x y k s A B C;  x✝ : pa n✝ 5 = 20;  m : Mid (code s B) (code s (B - 1)) (code s (B + 1));  p : In k (B - 1);  q : In k (B + 1);  n : Mid (code s C) (code s (C - 1)) (code s (C + 1));  u : In k (C - 1);  v : In k (C + 1)  ⊢ NB (TT k s) k s A B C ≤ √(kid n✝ x y k s A (B - 1) (C + 1) * kid n✝ x y k s A (B + 1) (C - 1)) -/ exact Mid.refl.cs m n.symm (I a p v) (I a q u)
  --> x✝ : pa n 5 = 21
  --> t : k = 2 ∧ pa n 8 < NJ ∧ jt (pa n 8) = 2 ∧ js (pa n 8) = s ∧ A = 4 * jf (pa n 8) 0 ∧ B = 4 * jf (pa n 8) 1 ∧ C = 4 * jf (pa n 8) 2
  --> ⊢ NB (TT k s) k s A B C ≤ vtot (pa n 8)
  · obtain ⟨rfl, h, t, rfl, rfl, rfl, rfl⟩ := t
    --> l : 2 < 3;  d : ∀ {j A : ℕ}, In 2 A → autoParam (j < 2) rule_le._auto_1_1 → In j A;  h : pa n 8 < NJ
    --> t : jt (pa n 8) = 2;  S : Sd (js (pa n 8));  ih : Tab (js (pa n 8)) (kid n x y)
    --> I : ∀ {A B C : ℕ}, In 2 A → In 2 B → In 2 C → NB (TT 2 (js (pa n 8))) 2 (js (pa n 8)) A B C ≤ kid n x y 2 (js (pa n 8)) A B C
    --> Y : Sym3 (TT 2 (js (pa n 8)));  a : In 2 (4 * jf (pa n 8) 0);  b : In 2 (4 * jf (pa n 8) 1)
    --> c : In 2 (4 * jf (pa n 8) 2)
    --> ⊢ NB (TT 2 (js (pa n 8))) 2 (js (pa n 8)) (4 * jf (pa n 8) 0) (4 * jf (pa n 8) 1) (4 * jf (pa n 8) 2) ≤ vtot (pa n 8)
    have this {A} (a : 4 * A < MC) := code0 (C := 4 * A) (A := A) (js (pa n 8)) (by cod a)
    --> this : ∀ {A : ℕ}, 4 * A < MC → code (js (pa n 8)) (4 * A) = { ι := Ix (kr A), fin := ixFin (kr A), M := Fb (js (pa n 8)) (kr A) }
    rw [NB, this (a.2 le_rfl), this (b.2 le_rfl), this (c.2 le_rfl)]; /-> ⊢ nb3 2 (TT 2 (js (pa n 8))) { ι := Ix (kr (jf (pa n 8) 0)), fin := ixFin (kr (jf (pa n 8) 0)), M := Fb (js (pa n 8)) (kr (jf (pa n 8) 0)) } { ι := Ix (kr (jf (pa n 8) 1)), fin := ixFin (kr (jf (pa n 8) 1)), M := Fb (js (pa n 8)) (kr (jf (pa n 8) 1)) } { ι := Ix (kr (jf (pa n 8) 2)), fin := ixFin (kr (jf (pa n 8) 2)), M := Fb (js (pa n 8)) (kr (jf (pa n 8) 2)) } ≤ vtot (pa n 8) -/ exact val_le h t
  --> x✝ : pa n 5 = 23;  t : k = 0 ∧ ty B = 0
  --> ⊢ NB (TT k s) k s A B C ≤ √↑(∑ a ∈ range (kN (fm B)), dm (lab (kO (fm B) + a) / 4)) * kid n x y k s C B A
  · obtain ⟨rfl, t⟩ := t
    --> t : ty B = 0;  l : 0 < 3;  a : In 0 A;  b : In 0 B;  c : In 0 C
    --> I : ∀ {A B C : ℕ}, In 0 A → In 0 B → In 0 C → NB (TT 0 s) 0 s A B C ≤ kid n x y 0 s A B C
    --> Y : Sym3 (TT 0 s);  d : ∀ {j A : ℕ}, In 0 A → autoParam (j < 2) rule_le._auto_1_1 → In j A
    --> ⊢ NB (TT 0 s) 0 s A B C ≤ √↑(∑ a ∈ range (kN (fm B)), dm (lab (kO (fm B) + a) / 4)) * kid n x y 0 s C B A
    refine (op_flat _).trans (mul_le ?_ (le_trans ?_ (Y.swap.trans_le (I c b a))))
    --> ⊢ √(∑ _b, 1) ≤ √↑(∑ a ∈ range (kN (fm B)), dm (lab (kO (fm B) + a) / 4))
    · rw [code0 s ⟨t, rfl⟩, sum_ix 1 fun _ => by rfl]; /-> ⊢ √(∑ i ∈ kr (fm B), ∑ m ∈ range (dm (lab i / 4)), 1 i m) ≤ … -/ simp [sum_rg]
    --> ⊢ op (rot (rot (ap (TT 0 s) (code s A).M (code s B).M (code s C).M))) ≤ nb3 0 (TT 0 s) (code s C) (code s A) (code s B)
    · rw [rot_ap, rot_ap, Y.r, Y.r]; /-> ⊢ op (ap (TT 0 s) (code s C).M (code s A).M (code s B).M) ≤ nb3 0 (TT 0 s) (code s C) (code s A) (code s B) -/ rfl
  --> ⊢ NB (TT k s) k s A B C ≤ tb1 k s A B C
  · exact tb1_le s k l a b c
theorem tb_le (n) {f} (h : Tab s f) : Tab s fun k s A B C => if key n k s A B C = 1 then tb n else f k s A B C := by
  induction n using Nat.strong_induction_on generalizing f with | _ n ih
  --> ih : ∀ m < n, ∀ {f : ℕ → ℕ → ℕ → ℕ → ℕ → ℝ}, Tab s f → Tab s fun k s A B C => if key m k s A B C = 1 then tb m else f k s A B C
  refine fun k l A B C a b c => le_ite2 (fun e => ?_) (h k l a b c)
  --> k : ℕ;  l : k < 3;  A B C : ℕ;  a : In k A;  b : In k B;  c : In k C;  e : key n k s A B C = 1
  --> ⊢ NB (TT k s) k s A B C ≤ tb n
  simp [key_eq] at e; rw [tb_eq]; simp only [e]; split_ifs; /-> e : pa n 0 = k ∧ pa n 1 = s ∧ pa n 2 = A ∧ pa n 3 = B ∧ pa n 4 = C;  h✝ : n = 0  ⊢ NB (TT k s) k s A B C ≤ tb1 k s A B C -/ exact tb1_le s k l a b c
  --> e : pa n 0 = k ∧ pa n 1 = s ∧ pa n 2 = A ∧ pa n 3 = B ∧ pa n 4 = C;  h✝ : ¬n = 0
  --> ⊢ NB (TT k s) k s A B C ≤ max (rule n (tb (n - 1 - pa n 6)) (tb (n - 1 - pa n 7)) k s A B C) (tub n)
  exact le_max_of_le_left <| rule_le s (by unfold kid; exact ih _ (by omega) (ih _ (by omega) (tb1_le s))) k l a b c
theorem tf_le (l : k < 3) (a : A < MC) (b : B < MC) (c : C < MC) : NB (TT k s) k s A B C ≤ Numerics.tf k s A B C :=
  tb_le s _ (tb1_le s) k l (by inn a) (by inn b) (by inn c)
theorem UT_le (o) (a : A < MC) (b : B < MC) (c : C < MC) : tn o (ap (UT s) (code s A).M (code s B).M (code s C).M) ≤ Numerics.tn s o A B C := by
  simp only [tn, tn_eq, rot_ap, show rot (UT s) = UT s from (TT_sym s 0).r]; split_ifs
  --> h✝ : o = 0  ⊢ op (ap (UT s) (code s A).M (code s B).M (code s C).M) ≤ tf 0 s A B C
  exacts [tf_le s three_pos a b c, tf_le s three_pos b c a, tf_le s three_pos c a b, tf_le (k := 1) s (by simp) a b c]
end K

end
end

section -- K.Net


/-! Honeycomb tensor networks with holes, their boundary vectors, and the removal of one vertex. -/
noncomputable section
namespace K
open Finset Matrix Function
open Numerics (opp flat MA MC bn)

class Lat (C : Type) extends AddCommGroup C where
  d : Fin 3 → C
variable {C Ω : Type} [Lat C] [Fintype C] [DecidableEq C] [Fintype Ω] [DecidableEq Ω]
def ed (v : Bool × C) (i : Fin 3) : C := bif v.1 then v.2 - Lat.d i else v.2
def nb (v : Bool × C) (i : Fin 3) : Bool × C := (!v.1, bif v.1 then v.2 - Lat.d i else v.2 + Lat.d i)
@[simp] theorem nb_nb (v : Bool × C) (i) : nb (nb v i) i = v := by rcases v with ⟨_ | _, c⟩ <;> simp [nb]
@[simp] theorem ed_nb (v : Bool × C) (i) : ed (nb v i) i = ed v i := by rcases v with ⟨_ | _, c⟩ <;> simp [nb, ed]
@[simp] theorem nb_fst (v : Bool × C) (i) : (nb v i).1 = !v.1 := rfl
@[simp] theorem nb_ne (v : Bool × C) (i) : nb v i ≠ v := fun h => by simpa using congr($(h).1)
theorem ed_eq (w v : Bool × C) (i) : ed w i = ed v i ↔ w = v ∨ w = nb v i := by
  rcases v with ⟨_ | _, c⟩ <;> rcases w with ⟨_ | _, c'⟩ <;> simp [nb, ed, sub_eq_iff_eq_add]

section
variable {α : Type}
def get (x : Fin 3 → C → α) (v : Bool × C) (i : Fin 3) : α := x i (ed v i)
def mv (x : Fin 3 → C → α) (v : Bool × C) (y : Fin 3 → α) : Fin 3 → C → α := fun i => update (x i) (ed v i) (y i)
variable (x : Fin 3 → C → α) (v w : Bool × C) (y z : Fin 3 → α)
@[simp] theorem get_mv : get (mv x v y) v = y := by ext; /-> x✝ : Fin 3  ⊢ get (mv x v y) v x✝ = y x✝ -/ simp [get, mv]
@[simp] theorem mv_get : mv x v (get x v) = x := by ext; /-> x✝¹ : Fin 3;  x✝ : C  ⊢ mv x v (get x v) x✝¹ x✝ = x x✝¹ x✝ -/ simp [get, mv]
@[simp] theorem mv_mv : mv (mv x v y) v z = mv x v z := by ext; /-> x✝¹ : Fin 3;  x✝ : C  ⊢ mv (mv x v y) v z x✝¹ x✝ = mv x v z x✝¹ x✝ -/ simp [mv]
@[simp] theorem get_nb (i) : get x (nb v i) i = get x v i := by simp [get]
theorem get_mv' (i) : get (mv x v y) w i = if w = v ∨ w = nb v i then y i else get x w i := by
  simp [get, mv, update_apply, ed_eq]
end

theorem sum_lens {X A : Type} [Fintype X] [Fintype A] (g : X → A) (s : X → A → X) (h1 : ∀ x a, g (s x a) = a)
    (h2 : ∀ x a, s (s x a) (g x) = x) (f : X → A → ℝ) : ∑ x, ∑ a, f x a = ∑ x, ∑ a, f (s x a) (g x) := by
  simp only [← Fintype.sum_prod_type']
  --> ⊢ ∑ x, f x.1 x.2 = ∑ x, f (s x.1 x.2) (g x.1)
  exact ((show Involutive fun p : X × A => (s p.1 p.2, g p.1) from fun p => by simp [h1, h2]).bijective.sum_comp
    fun p => f p.1 p.2).symm

@[simp] theorem opp_eq_zero (a) : opp a = 0 ↔ a = 0 := by rw [Numerics.opp_eq]; /-> ⊢ (if a % 4 = 1 then a + 2 else if a % 4 = 3 then a - 2 else a) = 0 ↔ a = 0 -/ split_ifs <;> lia
@[simp] theorem opp_zero : opp 0 = 0 := by simp
theorem opp_lt {a} (h : a < MC) : opp a < MC := by rw [Numerics.opp_eq]; rw [Numerics.MC_eq] at *; /-> h : a < 4 * MA  ⊢ (if a % 4 = 1 then a + 2 else if a % 4 = 3 then a - 2 else a) < 4 * MA -/ split_ifs <;> omega
theorem opp_even {a} (h : a % 2 = 0) : opp a = a := by rw [Numerics.opp_eq]; /-> ⊢ (if a % 4 = 1 then a + 2 else if a % 4 = 3 then a - 2 else a) = a -/ split_ifs <;> omega
theorem bn_ge (K o a b c) : (if a = 0 ∧ b = 0 ∧ c = 0 then 1 else 0) ≤ bn K o a b c := by simp [Numerics.bn_eq]
@[simp] theorem bn_pos (K o a b c) : 0 ≤ bn K o a b c := le_trans (by positivity) (bn_ge ..)

/-- An edge kernel, its pieces, and factorisations of sums of pieces. -/
structure Net (Ω : Type) [Fintype Ω] where
  K : Bool → Mat Ω Ω
  F : Bool → ℕ → Mat Ω Ω
  o : Ω
  KT : ∀ s a b, K (!s) a b = K s b a
  dec : ∀ s, ∃ D : ℕ → Mat Ω Ω, K s = ∑ m ∈ range (MA + 1), D m ∧ ∀ c < MC, F s c * (F (!s) (opp c))ᵀ = ∑ m ∈ range (MA + 1), (Numerics.mem c m : ℝ) • D m
  vac : ∀ s a y, y ≠ o → F s 0 a y = 0

def tf (T : Ten Ω Ω Ω) (a : Fin 3 → Ω) : ℝ := T (a 0) (a 1, a 2)
def box (r : Fin 3 → ℕ) : Finset (Fin 3 → ℕ) := Fintype.piFinset fun i => range (r i)
theorem sum_pi3 {α M : Type} [AddCommMonoid M] (s : Fin 3 → Finset α) (f : (Fin 3 → α) → M) :
    ∑ k ∈ Fintype.piFinset s, f k = ∑ a ∈ s 0, ∑ b ∈ s 1, ∑ c ∈ s 2, f ![a, b, c] := by
  have this (k : Fin 3 → α) : ![k 0, k 1, k 2] = k := FinVec.etaExpand_eq k
  simp only [← sum_product']
  --> ⊢ ∑ k ∈ Fintype.piFinset s, f k = ∑ x ∈ s 0 ×ˢ s 1 ×ˢ s 2, f ![x.1, x.2.1, x.2.2]
  apply sum_nbij' (fun k => (k 0, k 1, k 2)) (fun p => ![p.1, p.2.1, p.2.2]) <;> simp +contextual [this, Fin.forall_fin_succ]
theorem sum_fun3 {M : Type} [AddCommMonoid M] (f : (Fin 3 → Ω) → M) : ∑ k, f k = ∑ a, ∑ b, ∑ c, f ![a, b, c] :=
  sum_pi3 (fun _ => univ) f
theorem tf_ap (T : Ten Ω Ω Ω) {α : Type} (A : Fin 3 → Mat Ω α) (y) :
    tf (ap T (A 0) (A 1) (A 2)) y = ∑ a, tf T a * ∏ i, A i (a i) (y i) := by
  simp [tf, sum_fun3, Fin.prod_univ_three, ap, Matrix.mul_apply, Fintype.sum_prod_type, mul_sum]; scongr a b c; /-> a : Ω;  ha : a ∈ univ;  b : Ω;  hb : b ∈ univ;  c : Ω;  hc : c ∈ univ  ⊢ A 0 a (y 0) * (T a (b, c) * (A 1 b (y 1) * A 2 c (y 2))) = T a (b, c) * (A 0 a (y 0) * A 1 b (y 1) * A 2 c (y 2)) -/ ring

def fl (u : Fin 3 → Bool) : ℕ := flat (u 0).toNat (u 1).toNat (u 2).toNat
theorem flat_lt (a b c) : flat a b c < 4 := by rw [Numerics.flat_eq]; /-> ⊢ (if a = b then if b = c then 3 else 2 else if b = c then 0 else 1) < 4 -/ split_ifs <;> omega

structure Cover (u : Fin 3 → Bool) (r : Fin 3 → ℕ) (t : Fin 3 → ℕ → ℕ) (σ : (Fin 3 → ℕ) → ℕ) : Prop where
  lt : ∀ i, ∀ a < r i, t i a < MC ∧ (u i = false → t i a = 0)
  sum : ∀ m : Fin 3 → ℕ, (∀ i, m i < MA * (u i).toNat + 1) → ∑ a ∈ box r, σ a * ∏ i, Numerics.mem (t i (a i)) (m i) = 1
theorem mem_box {r a} : a ∈ box r ↔ ∀ i, a i < r i := by simp [box]

theorem op_sel {α β : Type} [Fintype α] [Fintype β] [DecidableEq β] (P : α → Prop) [DecidablePred P] (f : α → β)
    (h : ∀ a b, P a → P b → f a = f b → a = b) : op (of fun a p => if f a = p then if P a then 1 else 0 else 0) ≤ 1 :=
  op_le_sq zero_le_one fun x => by
    --> ⊢ en ((of fun a p => if f a = p then if P a then 1 else 0 else 0) *ᵥ x) ^ 2 ≤ 1 ^ 2 * en x ^ 2
    simp [en_sq, mulVec, dotProduct, ← sum_filter (p := P)]
    --> ⊢ ∑ a with P a, x (f a) ^ 2 ≤ ∑ i, x i ^ 2
    rw [← sum_image (f := fun p => x p ^ 2) fun a ha b hb => h a b (by simpa using ha) (by simpa using hb)]
    --> ⊢ ∑ x_1 ∈ image f {a | P a}, x x_1 ^ 2 ≤ ∑ i, x i ^ 2
    exact sum_le_univ_sum_of_nonneg fun _ => sq_nonneg _
theorem op_pad {α β γ : Type} [Fintype α] [Fintype β] [Fintype γ] (P Q : α → Prop) [DecidablePred P] [DecidablePred Q]
    (N : Mat β γ) (f : α → β) (g : α → γ) (h : (∀ a b, P a → P b → f a = f b → a = b) ∧ ∀ a b, Q a → Q b → g a = g b → a = b) :
    op (of fun a y => if P a ∧ Q y then N (f a) (g y) else 0) ≤ op N := by
  classical
  refine le_trans (le_of_eq ?_) ((sn_contr 0 (op_sel P f h.1) _).trans (sn_contr' 0 N ((op_T _).trans_le (op_sel Q g h.2))))
  --> ⊢ … = sn 0 ((of fun a p => if f a = p then if P a then 1 else 0 else 0) * (N * (of fun a p => if g a = p then if Q a then 1 else 0 else 0)ᵀ))
  refine congrArg op ?_; ext a y; simp [Matrix.mul_apply]; /-> a y : α  ⊢ (if P a ∧ Q y then N (f a) (g y) else 0) = if Q y then if P a then N (f a) (g y) else 0 else 0 -/ grind
def flatM (o : Ω) (u : Fin 3 → Bool) (B : Ten Ω Ω Ω) : Mat (Fin 3 → Ω) (Fin 3 → Ω) := of fun a y =>
  if (∀ i, u i → a i = o) ∧ ∀ i, u i = false → y i = o then tf B fun i => bif u i then y i else a i else 0
theorem op_flatM (o : Ω) (u) (B : Ten Ω Ω Ω) : op (flatM o u B) ≤ tn (fl u) B := by
  have e (u) : op (flatM o u B) = op (flatM o ![!u 0, !u 1, !u 2] B) := by
    rw [← op_T, show ![!u 0, !u 1, !u 2] = fun i => !u i from FinVec.etaExpand_eq fun i => !u i]
    --> ⊢ op (flatM o u B)ᵀ = op (flatM o (fun i => !u i) B)
    refine congrArg op (ext fun a y => if_congr ?_ (by simp only [Bool.cond_not]) rfl); /-> a y : Fin 3 → Ω  ⊢ ((∀ (i : Fin 3), u i = true → y i = o) ∧ ∀ (i : Fin 3), u i = false → a i = o) ↔ (∀ (i : Fin 3), (fun i => !u i) i = true → a i = o) ∧ ∀ (i : Fin 3), (fun i => !u i) i = false → y i = o -/ simp [and_comm]
  have h3 : op (flatM o ![false, false, false] B) ≤ hs B :=
    (op_pad _ _ (of fun (p : Ω × Ω × Ω) (_ : Unit) => B p.1 p.2) (fun a : Fin 3 → Ω => (a 0, a 1, a 2)) (fun _ => ())
      (by simp +contextual [funext_iff, Fin.forall_fin_succ])).trans
      ((op_le_hs _).trans (by simp [hs_eq, Fintype.sum_prod_type]))
  have h0 : op (flatM o ![false, true, true] B) ≤ op B :=
    op_pad _ _ B (fun a : Fin 3 → Ω => a 0) (fun a => (a 1, a 2)) (by simp +contextual [funext_iff, Fin.forall_fin_succ])
  have h1 : op (flatM o ![true, false, true] B) ≤ op (rot B) :=
    op_pad _ _ (rot B) (fun a : Fin 3 → Ω => a 1) (fun a => (a 2, a 0)) (by simp +contextual [funext_iff, Fin.forall_fin_succ])
  have h2 : op (flatM o ![true, true, false] B) ≤ op (rot (rot B)) :=
    op_pad _ _ (rot (rot B)) (fun a : Fin 3 → Ω => a 2) (fun a => (a 0, a 1)) (by simp +contextual [funext_iff, Fin.forall_fin_succ])
  rw [← show ![u 0, u 1, u 2] = u from FinVec.etaExpand_eq u]
  --> ⊢ op (flatM o ![u 0, u 1, u 2] B) ≤ tn (fl ![u 0, u 1, u 2]) B
  cases u 0 <;> cases u 1 <;> cases u 2
  --> ⊢ op (flatM o ![false, false, false] B) ≤ tn (fl ![false, false, false]) B
  exacts [h3, (e _).trans_le h2, (e _).trans_le h1, h0, (e _).trans_le h0, h1, h2, (e _).trans_le h3]

theorem en_local (v : Bool × C) (M : Mat (Fin 3 → Ω) (Fin 3 → Ω)) (f : (Fin 3 → C → Ω) → ℝ) (o : Ω) :
    en (fun x => ∑ y, M (get x v) y * f (mv x v y)) ≤ op M * en f := by
  have : Nonempty Ω := ⟨o⟩
  have h (f : (Fin 3 → C → Ω) → ℝ) : (Fintype.card (Fin 3 → Ω) : ℝ) * en f ^ 2 = ∑ x, en (fun a => f (mv x v a)) ^ 2 := by
    simp only [en_sq]
    --> ⊢ ↑(Fintype.card (Fin 3 → Ω)) * ∑ i, f i ^ 2 = ∑ x, ∑ i, f (mv x v i) ^ 2
    rw [← sum_lens (get · v) (mv · v ·) (by simp) (by simp) fun x _ => f x ^ 2]; /-> ⊢ ↑(Fintype.card (Fin 3 → Ω)) * ∑ i, f i ^ 2 = ∑ x, ∑ a, f x ^ 2 -/ simp [mul_sum]
  refine le_of_sq (by simp [mul_nonneg]) (le_of_mul_le_mul_left ?_ (Nat.cast_pos.2 (Fintype.card_pos (α := Fin 3 → Ω))))
  --> ⊢ ↑(Fintype.card (Fin 3 → Ω)) * … ^ 2 ≤ ↑(Fintype.card (Fin 3 → Ω)) * (op M * en f) ^ 2
  rw [mul_pow, mul_left_comm, h, h, mul_sum]
  --> ⊢ ∑ x, (en fun a => ∑ y, M (get (mv x v a) v) y * f (mv (mv x v a) v y)) ^ 2 ≤ ∑ i, op M ^ 2 * (en fun a => f (mv i v a)) ^ 2
  simp only [get_mv, mv_mv]
  --> ⊢ ∑ x, (en fun a => ∑ x_1, M a x_1 * f (mv x v x_1)) ^ 2 ≤ ∑ i, op M ^ 2 * (en fun a => f (mv i v a)) ^ 2
  exact sum_le_sum fun x _ => en_mulVec2 M _

namespace Net
variable (N : Net Ω) (T : Bool × C → Ten Ω Ω Ω) (S : Finset (Bool × C))
def ek (ω : Bool × C → Fin 3 → Ω) (v : Bool × C) (i : Fin 3) (c : ℕ) (x : Ω) : ℝ :=
  if v ∈ S then if nb v i ∈ S then if c = 0 ∧ x = N.o then N.K v.1 (ω v i) (ω (nb v i) i) else 0 else N.F v.1 c (ω v i) x
  else if nb v i ∈ S then N.F (!v.1) c (ω (nb v i) i) x else if c = 0 ∧ x = N.o then 1 else 0
theorem ek_ed (ω v i c x) : N.ek S ω (false, ed v i) i c x = N.ek S ω v i c x := by
  rcases (ed_eq (false, ed v i) v i).1 rfl with h | h <;> rw [h]
  --> h : (false, ed v i) = nb v i  ⊢ N.ek S ω (nb v i) i c x = N.ek S ω v i c x
  simp [ek, N.KT]; grind
def vw (v : Bool × C) (a : Fin 3 → Ω) : ℝ := if v ∈ S then tf (T v) a else if a = fun _ => N.o then 1 else 0
def Psi (c : Fin 3 → C → ℕ) (x : Fin 3 → C → Ω) : ℝ :=
  ∑ ω : Bool × C → Fin 3 → Ω, (∏ v, N.vw T S v (ω v)) * ∏ i, ∏ e, N.ek S ω (false, e) i (c i e) (x i e)
def Z : ℝ := N.Psi T S 0 fun _ _ => N.o
def nn (c : Fin 3 → C → ℕ) : ℝ := en (N.Psi T S c)
@[simp] theorem nn_nonneg (c) : 0 ≤ N.nn T S c := en_nonneg _

theorem Psi_zero {c x} (v i) (h : ∀ ω, N.ek S ω v i (get c v i) (get x v i) = 0) : N.Psi T S c x = 0 :=
  sum_eq_zero fun ω _ => mul_eq_zero_of_right _ (prod_eq_zero (mem_univ i) (prod_eq_zero (mem_univ (ed v i))
    ((N.ek_ed ..).trans (h ω))))
theorem nn_zero : N.nn T S 0 = |N.Z T S| := by
  rw [nn, en_eq, Fintype.sum_eq_single (fun _ _ => N.o), Real.sqrt_sq_eq_abs, Z]
  --> ⊢ ∀ (x : Fin 3 → C → Ω), (x ≠ fun x x_1 => N.o) → N.Psi T S 0 x ^ 2 = 0
  intro x hx
  --> x : Fin 3 → C → Ω;  hx : x ≠ fun x x_1 => N.o
  simp only [ne_eq, funext_iff, not_forall] at hx
  --> hx : ∃ x_1 x_2, ¬x x_1 x_2 = N.o
  obtain ⟨i, e, h⟩ := hx
  --> i : Fin 3;  e : C;  h : ¬x i e = N.o
  simpa using N.Psi_zero T S (false, e) i (by simp [ek, get, ed, h, N.vac])
theorem nn_bad {c} (v i) (h : get c v i ≠ 0) (k : v ∈ S ↔ nb v i ∈ S) : N.nn T S c = 0 := by
  have this (x) : N.Psi T S c x = 0 := N.Psi_zero T S v i (by simp +contextual [ek, h, k])
  simp [nn, en_eq, this]
theorem Z_empty : N.Z T ∅ = 1 := by
  have := (Fintype.prod_sum (N.vw T ∅)).symm
  --> this : ∑ x, ∏ i, N.vw T ∅ i (x i) = ∏ i, ∑ j, N.vw T ∅ i j
  simpa [Z, Psi, ek, vw] using this
theorem Psi_congr {T T' : Bool × C → Ten Ω Ω Ω} {S} (h : ∀ v ∈ S, T v = T' v) : N.Psi T S = N.Psi T' S := by
  ext; /-> x✝¹ : Fin 3 → C → ℕ;  x✝ : Fin 3 → C → Ω  ⊢ N.Psi T S x✝¹ x✝ = N.Psi T' S x✝¹ x✝ -/ simp +contextual [Psi, vw, h]

def leg (ω v i) (A : Mat Ω Ω) (k : ℕ) := ∑ y, N.ek (S.erase v) ω v i k y * A (ω v i) y

variable {S} {v : Bool × C}
theorem recur (hv : v ∈ S) (c x) (r : Fin 3 → ℕ) (A : Fin 3 → ℕ → Mat Ω Ω) (k : Fin 3 → ℕ → ℕ)
    (σ : _ → ℝ) (h : ∀ ω, ∏ i, N.ek S ω v i (get c v i) (get x v i) = ∑ a ∈ box r, σ a * ∏ i, N.leg S ω v i (A i (a i)) (k i (a i))) :
    N.Psi T S c x = ∑ a ∈ box r, σ a * ∑ y, (∑ z, tf (T v) z * ∏ i, A i (a i) (z i) (y i)) *
      N.Psi T (S.erase v) (mv c v fun i => k i (a i)) (mv x v y) := by
  obtain ⟨g, hg⟩ : ∃ g : (Fin 3 → ℕ) → (Fin 3 → Ω) → (Bool × C → Fin 3 → Ω) → ℝ, ∀ a y ω, g a y ω =
    ∏ i, ∏ e, N.ek (S.erase v) ω (false, e) i (mv c v (fun i => k i (a i)) i e) (mv x v y i e) := ⟨_, fun _ _ _ => rfl⟩
  have h1 (ω) : ∏ i, ∏ e, N.ek S ω (false, e) i (c i e) (x i e) = ∑ a ∈ box r, σ a * ∑ y, (∏ i, A i (a i) (ω v i) (y i)) * g a y ω := by
    have this (f : Fin 3 → C → ℝ) := (Fintype.prod_congr _ _ fun i => Fintype.prod_eq_mul_prod_compl (ed v i) (f i)).trans prod_mul_distrib
    --> this : ∀ (f : Fin 3 → C → ℝ), ∏ a, ∏ i, f a i = (∏ x, f x (ed v x)) * ∏ x, ∏ i ∈ {ed v x}ᶜ, f x i
    simp only [hg, this, ek_ed, mv, update_self]; erw [h]; simp only [leg, Fintype.prod_sum, mul_sum, sum_mul, prod_mul_distrib, ← mul_assoc]
    scongr a y; refine congrArg₂ _ (by ring) (prod_congr rfl fun i _ => prod_congr rfl fun e he => ?_)
    --> a : Fin 3 → ℕ;  ha : a ∈ box r;  y : Fin 3 → Ω;  hy : y ∈ univ;  i : Fin 3;  x✝ : i ∈ univ;  e : C
    --> he : e ∈ {ed v i}ᶜ
    --> ⊢ … = N.ek (S.erase v) ω (false, e) i (update (c i) (ed v i) (k i (a i)) e) (update (x i) (ed v i) (y i) e)
    have he : e ≠ ed v i := by simpa using he
    have a : (false, e) ≠ v := by rintro rfl; exact he rfl
    --> ⊢ … = N.ek (S.erase v) ω (false, e) i (update (c i) (ed v i) (k i (a✝ i)) e) (update (x i) (ed v i) (y i) e)
    have b : nb (false, e) i ≠ v := by rintro rfl; exact he (by rw [ed_nb]; rfl)
    simp [ek, he, a, b]
  have h2 (a y ω z) : g a y (update ω v z) = g a y ω := by simp +contextual [hg, ek]
  have h3 (ω z) : ∏ w ∈ {v}ᶜ, N.vw T (S.erase v) w (update ω v z w) = ∏ w ∈ {v}ᶜ, N.vw T S w (ω w) :=
    prod_congr rfl (by simp +contextual [vw])
  simp only [Psi, h1, ← hg, sum_mul_sum]; simp only [mul_sum]
  --> ⊢ ∑ x, ∑ x_1 ∈ box r, ∑ i, (∏ v, N.vw T S v (x v)) * (σ x_1 * ((∏ i_1, A i_1 (x_1 i_1) (x v i_1) (i i_1)) * g x_1 i x)) = ∑ x ∈ box r, ∑ x_1, ∑ x_2, ∑ i, σ x * ((tf (T v) x_2 * ∏ i, A i (x i) (x_2 i) (x_1 i)) * ((∏ v_1, N.vw T (S.erase v) v_1 (i v_1)) * g x x_1 i))
  refine pull1.trans ?_; scongr a; refine pull1.trans ?_; scongr y
  --> a : Fin 3 → ℕ;  ha : a ∈ box r;  y : Fin 3 → Ω;  hy : y ∈ univ
  --> ⊢ ∑ x0, (∏ v, N.vw T S v (x0 v)) * (σ a * ((∏ i, A i (a i) (x0 v i) (y i)) * g a y x0)) = ∑ x, ∑ i, σ a * ((tf (T v) x * ∏ i, A i (a i) (x i) (y i)) * (… * g a y i))
  rw [sum_comm, sum_lens (fun ω : Bool × C → Fin 3 → Ω => ω v) (update · v) (by simp) (by simp)]
  --> ⊢ … = ∑ x, ∑ a_1, σ a * ((tf (T v) (x v) * ∏ i, A i (a i) (x v i) (y i)) * ((∏ v_1, N.vw T (S.erase v) v_1 (update x v a_1 v_1)) * g a y (update x v a_1)))
  scongr ω
  --> ω : Bool × C → Fin 3 → Ω;  hω : ω ∈ univ
  --> ⊢ (∏ v, N.vw T S v (ω v)) * (σ a * ((∏ i, A i (a i) (ω v i) (y i)) * g a y ω)) = ∑ a_1, σ a * ((tf (T v) (ω v) * ∏ i, A i (a i) (ω v i) (y i)) * ((∏ v_1, N.vw T (S.erase v) v_1 (update ω v a_1 v_1)) * g a y (update ω v a_1)))
  simp only [h2, Fintype.prod_eq_mul_prod_compl v, h3, update_self]
  --> ⊢ (N.vw T S v (ω v) * ∏ v ∈ {v}ᶜ, N.vw T S v (ω v)) * … = ∑ x, σ a * (… * ((N.vw T (S.erase v) v x * ∏ v ∈ {v}ᶜ, N.vw T S v (ω v)) * g a y ω))
  simp [vw.eq_1 _ _ _ v, hv]; /-> ⊢ (tf (T v) (ω v) * ∏ v ∈ {v}ᶜ, N.vw T S v (ω v)) * … = σ a * (… * ((∏ v ∈ {v}ᶜ, N.vw T S v (ω v)) * g a y ω)) -/ ring

theorem leg_in (hv : v ∈ S) {i} (h : nb v i ∉ S) (ω c x) : N.leg S ω v i (of fun z y => if y = N.o then N.F v.1 c z x else 0) 0 = N.ek S ω v i c x := by
  simp [leg, ek, hv, h]
theorem leg_out (hv : v ∈ S) (ω i x) : ∃ d : ℕ → ℝ, N.ek S ω v i 0 x = ∑ m ∈ range (MA + 1), d m ∧
    ∀ c < MC, N.leg S ω v i (of fun z y => if x = N.o then N.F v.1 c z y else 0) (opp c) = ∑ m ∈ range (MA + 1), Numerics.mem c m * d m := by
  by_cases hx : x = N.o; swap; /-> hx : ¬x = N.o -/ · exact ⟨0, by simp [leg, ek, hv, hx, N.vac]⟩
  --> hx : x = N.o
  by_cases h : nb v i ∈ S
  --> h : nb v i ∈ S
  · obtain ⟨D, a, b⟩ := N.dec v.1
    --> D : ℕ → Mat Ω Ω;  a : N.K v.1 = ∑ m ∈ range (MA + 1), D m
    --> b : ∀ c < MC, N.F v.1 c * (N.F (!v.1) (opp c))ᵀ = ∑ m ∈ range (MA + 1), ↑(Numerics.mem c m) • D m
    refine ⟨(D · (ω v i) (ω (nb v i) i)), by simp [ek, hv, h, hx, a, Matrix.sum_apply], fun c k => ?_⟩
    --> c : ℕ;  k : c < MC
    --> ⊢ … = ∑ m ∈ range (MA + 1), ↑(Numerics.mem c m) * (fun x => D x (ω v i) (ω (nb v i) i)) m
    simpa [leg, ek, h, hx, Matrix.sum_apply, Matrix.mul_apply, mul_comm] using congrFun₂ (b c k) (ω v i) (ω (nb v i) i)
  --> h : nb v i ∉ S
  · exact ⟨Pi.single 0 (N.F v.1 0 (ω v i) x), by simp +contextual [leg, ek, hv, h, hx, Pi.single_apply, Numerics.mem_eq, ite_and]⟩

def blk (T : Ten Ω Ω Ω) (s : Bool) (k : Fin 3 → ℕ) : Ten Ω Ω Ω := ap T (N.F s (k 0)) (N.F s (k 1)) (N.F s (k 2))

variable {u r t σ} (H : Cover u r t σ) {K : ℕ}
def Sat (T : Ten Ω Ω Ω) (s : Bool) (K : ℕ) : Prop := ∀ o (k : Fin 3 → ℕ), (∀ i, k i < MC) → tn o (N.blk T s k) ≤ bn K o (k 0) (k 1) (k 2)
abbrev wf {α : Type} (W : ℕ → ℕ → ℕ → α) (k : Fin 3 → ℕ) := W (k 0) (k 1) (k 2)
include H
theorem recur2 (hv : v ∈ S) (c x) (h0 : ∀ i, u i → get c v i = 0) (h1 : ∀ i, u i = false → nb v i ∉ S) :
    N.Psi T S c x = ∑ a ∈ box r, σ a * ∑ y, flatM N.o u (N.blk (T v) v.1 fun i => get c v i + t i (a i)) (get x v) y *
      N.Psi T (S.erase v) (mv c v fun i => opp (t i (a i))) (mv x v y) := by
  let A (i a) : Mat Ω Ω := of fun z y =>
    if (u i → get x v i = N.o) ∧ (u i = false → y = N.o) then N.F v.1 (get c v i + t i a) z (bif u i then y else get x v i) else 0
  rw [N.recur T hv c x r A (fun i a => opp (t i a)) (σ ·) fun ω => ?_]
  --> ⊢ ∑ a ∈ box r, ↑(σ a) * ∑ y, (∑ z, tf (T v) z * ∏ i, A i (a i) (z i) (y i)) * … = ∑ a ∈ box r, ↑(σ a) * ∑ y, flatM N.o u (N.blk (T v) v.1 fun i => get c v i + t i (a i)) (get x v) y * N.Psi T (S.erase v) (mv c v fun i => opp (t i (a i))) (mv x v y)
  · scongr a; congr 1; scongr y; congr 1
    --> a : Fin 3 → ℕ;  ha : a ∈ box r;  y : Fin 3 → Ω;  hy : y ∈ univ
    --> ⊢ ∑ z, tf (T v) z * ∏ i, A i (a i) (z i) (y i) = flatM N.o u (N.blk (T v) v.1 fun i => get c v i + t i (a i)) (get x v) y
    simp only [A, flatM, blk, of_apply, tf_ap _ fun i => N.F v.1 (get c v i + t i (a i)), Fintype.prod_ite_zero, forall_and]
    --> ⊢ (∑ x_1, tf (T v) x_1 * if (∀ (x_2 : Fin 3), u x_2 = true → get x v x_2 = N.o) ∧ ∀ (x : Fin 3), u x = false → y x = N.o then ∏ i, N.F v.1 (get c v i + t i (a i)) (x_1 i) (bif u i then y i else get x v i) else 0) = if (∀ (i : Fin 3), u i = true → get x v i = N.o) ∧ ∀ (i : Fin 3), u i = false → y i = N.o then ∑ a_1, tf (T v) a_1 * ∏ i, N.F v.1 (get c v i + t i (a i)) (a_1 i) (bif u i then y i else get x v i) else 0
    split_ifs <;> simp
  --> ω : Bool × C → Fin 3 → Ω
  --> ⊢ ∏ i, N.ek S ω v i (get c v i) (get x v i) = ∑ a ∈ box r, ↑(σ a) * ∏ i, N.leg S ω v i (A i (a i)) (opp (t i (a i)))
  have this (i) : ∃ d : ℕ → ℝ, N.ek S ω v i (get c v i) (get x v i) = ∑ m ∈ range (MA * (u i).toNat + 1), d m ∧
      ∀ a < r i, N.leg S ω v i (A i a) (opp (t i a)) = ∑ m ∈ range (MA * (u i).toNat + 1), Numerics.mem (t i a) m * d m := by
    have l := H.lt i; cases h : u i <;> simp [h] at l
    --> h : u i = false;  l : ∀ a < r i, t i a < MC ∧ t i a = 0
    --> ⊢ ∃ d, … = ∑ m ∈ range (MA * false.toNat + 1), d m ∧ ∀ a < r i, N.leg S ω v i (A i a) (opp (t i a)) = ∑ m ∈ range (MA * false.toNat + 1), ↑(Numerics.mem (t i a) m) * d m
    · exact ⟨fun _ => N.ek S ω v i (get c v i) (get x v i), by simp +contextual [A, h, l, N.leg_in hv (h1 i h), Numerics.mem_eq]⟩
    --> h : u i = true;  l : ∀ a < r i, t i a < MC
    --> ⊢ ∃ d, … = ∑ m ∈ range (MA * true.toNat + 1), d m ∧ ∀ a < r i, N.leg S ω v i (A i a) (opp (t i a)) = ∑ m ∈ range (MA * true.toNat + 1), ↑(Numerics.mem (t i a) m) * d m
    · obtain ⟨d, a, b⟩ := N.leg_out hv ω i (get x v i); /-> d : ℕ → ℝ;  a : N.ek S ω v i 0 (get x v i) = ∑ m ∈ range (MA + 1), d m;  b : ∀ c < MC, N.leg S ω v i (of fun z y => if get x v i = N.o then N.F v.1 c z y else 0) (opp c) = ∑ m ∈ range (MA + 1), ↑(Numerics.mem c m) * d m -/ exact ⟨d, by simp +contextual [A, h, h0, l, a, b]⟩
  choose d p q using this
  --> d : Fin 3 → ℕ → ℝ
  --> p : ∀ (i : Fin 3), N.ek S ω v i (get c v i) (get x v i) = ∑ m ∈ range (MA * (u i).toNat + 1), d i m
  --> q : ∀ (i : Fin 3), ∀ a < r i, N.leg S ω v i (A i a) (opp (t i a)) = ∑ m ∈ range (MA * (u i).toNat + 1), ↑(Numerics.mem (t i a) m) * d i m
  rw [sum_congr rfl fun a h => congrArg _ (Fintype.prod_congr _ _ fun i => q i _ (mem_box.1 h i))]
  --> ⊢ … = ∑ a ∈ box r, ↑(σ a) * ∏ a_1, ∑ m ∈ range (MA * (u a_1).toNat + 1), ↑(Numerics.mem (t a_1 (a a_1)) m) * d a_1 m
  simp only [p, prod_univ_sum, prod_mul_distrib, mul_sum, ← mul_assoc]; symm; sperm am m
  --> m : Fin 3 → ℕ;  hm : m ∈ Fintype.piFinset fun i => range (MA * (u i).toNat + 1)
  --> ⊢ ∑ x0 ∈ box r, (↑(σ x0) * ∏ x, ↑(Numerics.mem (t x (x0 x)) (m x))) * ∏ x, d x (m x) = ∏ i, d i (m i)
  rw [← sum_mul]; norm_cast; /-> ⊢ ↑(∑ x ∈ box r, σ x * ∏ i, Numerics.mem (t i (x i)) (m i)) * ∏ x, d x (m x) = ∏ x, d x (m x) -/ simp [H.sum m (mem_box.1 hm)]
theorem step (D : v ∈ S → N.Sat (T v) v.1 K) (c) (hc : ∀ i, get c v i < MC) (h0 : ∀ i, u i → get c v i = 0) (h1 : ∀ i, u i = false → nb v i ∉ S) :
    N.nn T S c ≤ ∑ a ∈ box r, σ a * wf (bn K (fl u)) (fun i => get c v i + t i (a i)) * N.nn T (S.erase v) (mv c v fun i => opp (t i (a i))) := by
  by_cases hv : v ∈ S
  --> hv : v ∈ S
  · rw [nn, funext fun x => N.recur2 T H hv c x h0 h1, ← sum_fn]
    --> ⊢ en (∑ c_1 ∈ box r, fun x => ↑(σ c_1) * ∑ y, flatM N.o u (N.blk (T v) v.1 fun i => get c v i + t i (c_1 i)) (get x v) y * N.Psi T (S.erase v) (mv c v fun i => opp (t i (c_1 i))) (mv x v y)) ≤ …
    refine (en_sum _ _).trans (sum_le_sum fun a h => (en_smul _ _).trans_le ?_); rw [mul_assoc, Nat.abs_cast]
    --> a : Fin 3 → ℕ;  h : a ∈ box r
    --> ⊢ (↑(σ a) * en fun x => ∑ y, flatM N.o u (N.blk (T v) v.1 fun i => get c v i + t i (a i)) (get x v) y * N.Psi T (S.erase v) (mv c v fun i => opp (t i (a i))) (mv x v y)) ≤ ↑(σ a) * ((wf (bn K (fl u)) fun i => get c v i + t i (a i)) * …)
    refine mul_le_l ((en_local _ _ _ N.o).trans (mul_le_r ((op_flatM _ _ _).trans (D hv _ _ fun i => ?_))))
    --> i : Fin 3  ⊢ get c v i + t i (a i) < MC
    have := H.lt i _ (mem_box.1 h i); /-> this : t i (a i) < MC ∧ (u i = false → t i (a i) = 0) -/ cases h : u i <;> simp [this, h, h0, hc]
  --> hv : v ∉ S
  by_cases! h : ∀ i, get c v i = 0
  --> h : ∀ (i : Fin 3), get c v i = 0
  · obtain ⟨a, m, z⟩ := exists_ne_zero_of_sum_ne_zero ((H.sum 0 (by simp)).trans_ne one_ne_zero)
    --> a : Fin 3 → ℕ;  m : a ∈ box r;  z : σ a * ∏ i, Numerics.mem (t i (a i)) (0 i) ≠ 0
    refine le_trans ?_ (single_le_sum (by simp [mul_nonneg]) m); simp [prod_eq_zero_iff, Numerics.mem_eq] at z
    --> z : ¬σ a = 0 ∧ ∀ (x : Fin 3), t x (a x) = 0  ⊢ N.nn T S c ≤ …
    have : mv c v (fun _ => 0) = c := by rw [← funext h]; /-> ⊢ mv c v (get c v) = c -/ exact mv_get _ _
    --> this : (mv c v fun x => 0) = c
    simp [wf, h, this, hv, z]; /-> ⊢ N.nn T S c ≤ ↑(σ a) * bn K (fl u) 0 0 0 * N.nn T S c -/ exact le_mul_of_one_le_left (by simp) (one_le_mul_of_one_le_of_one_le (by simp; omega) (bn_ge K _ 0 0 0))
  --> h : ∃ i, get c v i ≠ 0
  · obtain ⟨i, h⟩ := h
    --> i : Fin 3;  h : get c v i ≠ 0
    rw [N.nn_bad T S v i h (by grind)]; /-> ⊢ 0 ≤ ∑ a ∈ box r, (↑(σ a) * wf (bn K (fl u)) fun i => get c v i + t i (a i)) * N.nn T (S.erase v) (mv c v fun i => opp (t i (a i))) -/ exact sum_nonneg (by simp [mul_nonneg])
omit H
/-- The network as a linear function of the tensor at `v`. -/
theorem source (hv : v ∈ S) (H : Cover (fun _ => true) r t σ) :
    N.Z T S = ∑ a ∈ box r, σ a * tf (N.blk (T v) v.1 fun i => t i (a i)) ⬝ᵥ
      fun y => N.Psi T (S.erase v) (mv 0 v fun i => opp (t i (a i))) (mv (fun _ _ => N.o) v y) :=
  (N.recur2 T H hv 0 (fun _ _ => N.o) (fun _ _ => rfl) (by simp)).trans (by simp [flatM, get, dotProduct])
theorem dot_tf (B : Ten Ω Ω Ω) (c x) : |tf B ⬝ᵥ fun y => N.Psi T S c (mv x v y)| ≤ hs B * N.nn T S c := by
  refine (abs_dot _ _).trans (mul_le (by simp [hs_eq, en_eq, sum_fun3, tf, Fintype.sum_prod_type]) ?_)
  --> ⊢ (en fun y => N.Psi T S c (mv x v y)) ≤ N.nn T S c
  exact en_comp _ (LeftInverse.injective (g := (get · v)) (get_mv x v))
end Net
end K

end
end

section -- K.Crude

/-! The crude bound on boundary vectors, by induction on the set of vertices. -/
noncomputable section
namespace K
open Finset Function Net
open Numerics (opp flat bet eta bn MC sel1 sel2 bit)
variable {C Ω : Type} [Lat C] [Fintype C] [DecidableEq C] [Fintype Ω] [DecidableEq Ω]

variable [HF] {s : ℕ} (hs : s < 2)
def wgt (s : ℕ) (c : Fin 3 → C → ℕ) : ℝ := ∏ i, ∏ e, bet s (c i e)
@[simp] theorem wgt_nonneg (c : Fin 3 → C → ℕ) : 0 ≤ wgt s c := by unfold wgt bet; /-> ⊢ 0 ≤ ∏ i, ∏ e, |Numerics.bet0 s (c i e)| -/ positivity
abbrev Ev (c : ℕ) : Prop := c < 8 ∧ c % 2 = 0
theorem MC_ge : 8 ≤ MC := Nat.mul_le_mul_left 4 HF.consts.2.1
theorem isz_toNat (x) : Numerics.isz x = (decide (x = 0)).toNat := by cases x <;> rfl
include hs
theorem eta_ok : bet s 0 = 1 ∧ 0 ≤ eta s ∧ eta s ≤ 1 / 2 ∧ 0 < 1 - eta s := by
  obtain ⟨a, b, c, -⟩ := HF.consts.2.2 s hs; push_cast at *; /-> a : bet s 0 = 1;  b : 0 ≤ eta s;  c : eta s ≤ 1 / 2 -/ and_intros <;> linarith
theorem crude_one {x : Fin 3 → ℕ} (h : ∀ i, Ev (x i)) (a : ∃ i, x i = 0) (b : ∃ i, x i ≠ 0) : ∃ r σ, (∀ i, r i ≤ 4) ∧ Cover (x · = 0) r (fun _ a => 2 * a) σ ∧
    ∑ a ∈ box r, σ a * wf (bn (10 + s) (fl (x · = 0))) (fun i => x i + 2 * a i) * ∏ i, bet s (2 * a i) ≤ (∏ i, bet s (x i)) * (1 - eta s) := by
  obtain k | k | k | ⟨p, q⟩ := HF.crude s hs _ (h 0).1 _ (h 1).1 _ (h 2).1
  --> k : x 0 % 2 + x 1 % 2 + x 2 % 2 ≠ 0
  iterate 3 simp [Fin.exists_fin_succ, (h _).2] at a b k <;> omega
  --> p : ∀ m0 < Numerics.MA * Numerics.isz (x 0) + 1, ∀ m1 < Numerics.MA * Numerics.isz (x 1) + 1, ∀ m2 < Numerics.MA * Numerics.isz (x 2) + 1, ∑ a ∈ range (3 * Numerics.isz (x 0) + 1), ∑ b ∈ range (3 * Numerics.isz (x 1) + 1), ∑ c ∈ range (3 * Numerics.isz (x 2) + 1), sel1 s (x 0) (x 1) (x 2) a b c * (Numerics.mem (2 * a) m0 * Numerics.mem (2 * b) m1 * Numerics.mem (2 * c) m2) = 1
  --> q : ∑ a ∈ range (3 * Numerics.isz (x 0) + 1), ∑ b ∈ range (3 * Numerics.isz (x 1) + 1), ∑ c ∈ range (3 * Numerics.isz (x 2) + 1), ↑(sel1 s (x 0) (x 1) (x 2) a b c) * bn (10 + s) (flat (Numerics.isz (x 0)) (Numerics.isz (x 1)) (Numerics.isz (x 2))) (x 0 + 2 * a) (x 1 + 2 * b) (x 2 + 2 * c) * Numerics.bet3 s (2 * a) (2 * b) (2 * c) ≤ Numerics.bet3 s (x 0) (x 1) (x 2) * (1 - eta s)
  simp only [isz_toNat] at p q; have := MC_ge
  --> q : ∑ x_1 ∈ range (3 * (decide (x 0 = 0)).toNat + 1), ∑ x_2 ∈ range (3 * (decide (x 1 = 0)).toNat + 1), ∑ x_3 ∈ range (3 * (decide (x 2 = 0)).toNat + 1), ↑(sel1 s (x 0) (x 1) (x 2) x_1 x_2 x_3) * bn (10 + s) (flat (decide (x 0 = 0)).toNat (decide (x 1 = 0)).toNat (decide (x 2 = 0)).toNat) (x 0 + 2 * x_1) (x 1 + 2 * x_2) (x 2 + 2 * x_3) * Numerics.bet3 s (2 * x_1) (2 * x_2) (2 * x_3) ≤ …
  --> this : 8 ≤ MC
  refine ⟨fun i => 3 * (decide (x i = 0)).toNat + 1, wf (wf (sel1 s) x), ?_, ⟨?_, fun m k => ?_⟩, ?_⟩
  --> ⊢ ∀ (i : Fin 3), (fun i => 3 * (decide (x i = 0)).toNat + 1) i ≤ 4
  iterate 2 clear * - this; simp [Bool.toNat]; grind
  --> m : Fin 3 → ℕ;  k : ∀ (i : Fin 3), m i < Numerics.MA * (decide (x i = 0)).toNat + 1
  --> ⊢ ∑ a ∈ box fun i => 3 * (decide (x i = 0)).toNat + 1, wf (wf (sel1 s) x) a * ∏ i, Numerics.mem (2 * a i) (m i) = 1
  all_goals simp only [box, sum_pi3, Fin.prod_univ_three]
  --> ⊢ ∑ a ∈ range (3 * (decide (x 0 = 0)).toNat + 1), ∑ b ∈ range (3 * (decide (x 1 = 0)).toNat + 1), ∑ c ∈ range (3 * (decide (x 2 = 0)).toNat + 1), wf (wf (sel1 s) x) ![a, b, c] * (Numerics.mem (2 * ![a, b, c] 0) (m 0) * Numerics.mem (2 * ![a, b, c] 1) (m 1) * Numerics.mem (2 * ![a, b, c] 2) (m 2)) = 1
  exacts [p _ (k 0) _ (k 1) _ (k 2), q]
theorem crude_two {x y : Fin 3 → ℕ} {j} (h : ∀ i, Ev (x i)) (k : ∀ i, Ev (y i)) (a : ∀ i, x i = 0 ↔ i = j) (b : ∀ i, y i = 0 ↔ i = j) :
    ∃ r σ, Cover (x · = 0) r (fun _ a => a) σ ∧ ∑ a ∈ box r, σ a * wf (bn (10 + s) (fl (x · = 0))) (fun i => x i + a i) *
    wf (bn (10 + s) 3) (fun i => y i + opp (a i)) ≤ (∏ i, bet s (x i)) * (∏ i, bet s (y i)) * (1 - eta s) ^ 2 := by
  obtain e | e | e | e | e | ⟨p, q⟩ := HF.pair s hs _ (h 0).1 _ (h 1).1 _ (h 2).1 _ (k 0).1 _ (k 1).1 _ (k 2).1
  --> e : x 0 % 2 + x 1 % 2 + x 2 % 2 + y 0 % 2 + y 1 % 2 + y 2 % 2 ≠ 0
  iterate 5 fin_cases j <;> simp [Numerics.isz_eq, a, b, (h _).2, (k _).2] at e
  --> p : ∀ m0 < Numerics.MA * Numerics.isz (x 0) + 1, ∀ m1 < Numerics.MA * Numerics.isz (x 1) + 1, ∀ m2 < Numerics.MA * Numerics.isz (x 2) + 1, ∑ a ∈ range (7 * Numerics.isz (x 0) + 1), ∑ b ∈ range (7 * Numerics.isz (x 1) + 1), ∑ c ∈ range (7 * Numerics.isz (x 2) + 1), bit (sel2 s (x 0) (x 1) (x 2) (y 0) (y 1) (y 2)) (a + b + c) * (Numerics.mem a m0 * Numerics.mem b m1 * Numerics.mem c m2) = 1
  simp only [isz_toNat] at p q; have := MC_ge
  --> p : ∀ m0 < Numerics.MA * (decide (x 0 = 0)).toNat + 1, ∀ m1 < Numerics.MA * (decide (x 1 = 0)).toNat + 1, ∀ m2 < Numerics.MA * (decide (x 2 = 0)).toNat + 1, ∑ x_1 ∈ range (7 * (decide (x 0 = 0)).toNat + 1), ∑ x_2 ∈ range (7 * (decide (x 1 = 0)).toNat + 1), ∑ x_3 ∈ range (7 * (decide (x 2 = 0)).toNat + 1), bit … (x_1 + x_2 + x_3) * (Numerics.mem x_1 m0 * Numerics.mem x_2 m1 * Numerics.mem x_3 m2) = 1
  --> this : 8 ≤ MC
  refine ⟨fun i => 7 * (decide (x i = 0)).toNat + 1, fun a => bit (wf (wf (sel2 s) x) y) (a 0 + a 1 + a 2), ⟨by clear * - this; simp [Bool.toNat]; grind, fun m k => ?_⟩, ?_⟩
  --> m : Fin 3 → ℕ;  k : ∀ (i : Fin 3), m i < Numerics.MA * (decide (x i = 0)).toNat + 1
  --> ⊢ ∑ a ∈ box fun i => 7 * (decide (x i = 0)).toNat + 1, bit (wf (wf (sel2 s) x) y) (a 0 + a 1 + a 2) * ∏ i, Numerics.mem (a i) (m i) = 1
  all_goals simp only [box, sum_pi3, Fin.prod_univ_three]
  --> ⊢ ∑ a ∈ range (7 * (decide (x 0 = 0)).toNat + 1), ∑ b ∈ range (7 * (decide (x 1 = 0)).toNat + 1), ∑ c ∈ range (7 * (decide (x 2 = 0)).toNat + 1), bit (wf (wf (sel2 s) x) y) (![a, b, c] 0 + ![a, b, c] 1 + ![a, b, c] 2) * (Numerics.mem (![a, b, c] 0) (m 0) * Numerics.mem (![a, b, c] 1) (m 1) * Numerics.mem (![a, b, c] 2) (m 2)) = 1
  exacts [p _ (k 0) _ (k 1) _ (k 2), q]
theorem wgt_mv (c : Fin 3 → C → ℕ) (v) : wgt s c = wgt s (mv c v 0) * ∏ i, bet s (get c v i) := by
  simp only [wgt, ← prod_mul_distrib]
  --> ⊢ ∏ i, ∏ e, bet s (c i e) = ∏ x, (∏ e, bet s (mv c v 0 x e)) * bet s (get c v x)
  refine prod_congr rfl fun i _ => ?_
  --> i : Fin 3;  x✝ : i ∈ univ  ⊢ ∏ e, bet s (c i e) = (∏ e, bet s (mv c v 0 i e)) * bet s (get c v i)
  simp only [Fintype.prod_eq_mul_prod_compl (ed v i), mv, update_self, Pi.zero_apply, (eta_ok hs).1, one_mul]
  --> ⊢ bet s (c i (ed v i)) * ∏ e ∈ {ed v i}ᶜ, bet s (c i e) = (∏ e ∈ {ed v i}ᶜ, bet s (update (c i) (ed v i) 0 e)) * bet s (get c v i)
  rw [mul_comm]; congr 1; /-> ⊢ ∏ e ∈ {ed v i}ᶜ, bet s (c i e) = ∏ e ∈ {ed v i}ᶜ, bet s (update (c i) (ed v i) 0 e) -/ exact prod_congr rfl (by simp +contextual)

theorem crude (inj : ∀ v : Bool × C, Injective (nb v)) (N : Net Ω) (T : _ → _) (S : Finset (Bool × C)) (D : ∀ v : Bool × C, N.Sat (T v) v.1 (10 + s))
    (R : ∀ S' ⊆ S, ∀ v, (1 - eta s) * |N.Z T (S'.erase v)| ≤ |N.Z T S'|)
    (c) (h9 : ∀ v i, Ev (get c v i)) (h3 : ∀ v ∈ S, ∃ i, get c v i = 0) : N.nn T S c ≤ wgt s c * |N.Z T S| := by
  induction S using Finset.strongInduction generalizing c with | _ S ih
  --> ih : ∀ t ⊂ S, (∀ S' ⊆ t, ∀ (v : Bool × C), (1 - eta s) * |N.Z T (S'.erase v)| ≤ |N.Z T S'|) → ∀ (c : Fin 3 → C → ℕ), (∀ (v : Bool × C) (i : Fin 3), Ev (get c v i)) → (∀ v ∈ t, ∃ i, get c v i = 0) → N.nn T t c ≤ wgt s c * |N.Z T t|
  replace ih (S') (h : S' ⊂ S) := ih S' h fun _ k => R _ (k.trans h.1)
  --> ih : ∀ S' ⊂ S, ∀ (c : Fin 3 → C → ℕ), … → (∀ v ∈ S', ∃ i, get c v i = 0) → N.nn T S' c ≤ wgt s c * |N.Z T S'|
  by_cases! val : ∃ v i, get c v i ≠ 0 ∧ (v ∈ S ↔ nb v i ∈ S)
  --> val : ∃ v i, get c v i ≠ 0 ∧ (v ∈ S ↔ nb v i ∈ S)
  · obtain ⟨v, i, h, k⟩ := val
    --> v : Bool × C;  i : Fin 3;  h : get c v i ≠ 0;  k : v ∈ S ↔ nb v i ∈ S
    rw [N.nn_bad T S v i h k]; /-> ⊢ 0 ≤ wgt s c * |N.Z T S| -/ simp [mul_nonneg]
  --> val : ∀ (v : Bool × C) (i : Fin 3), get c v i ≠ 0 → v ∈ S ∧ nb v i ∉ S ∨ v ∉ S ∧ nb v i ∈ S
  by_cases! ex : ∀ v ∈ S, ∀ i, get c v i = 0
  --> ex : ∀ v ∈ S, ∀ (i : Fin 3), get c v i = 0
  · obtain rfl : c = 0 := by
      ext i e; have := val (false, e) i; have := ex (nb (false, e) i); have := get_nb c (false, e) i
      --> i : Fin 3;  e : C
      --> this✝¹ : get c (false, e) i ≠ 0 → (false, e) ∈ S ∧ nb (false, e) i ∉ S ∨ (false, e) ∉ S ∧ nb (false, e) i ∈ S
      --> this✝ : nb (false, e) i ∈ S → ∀ (i_1 : Fin 3), get c (nb (false, e) i) i_1 = 0
      --> this : get c (nb (false, e) i) i = get c (false, e) i  ⊢ c i e = 0 i e
      change get c (false, e) i = 0; clear ih R D h3 h9 val; grind
    --> ⊢ N.nn T S 0 ≤ wgt s 0 * |N.Z T S|
    simp [nn_zero, wgt, eta_ok hs]
  --> ex : ∃ v ∈ S, ∃ i, get c v i ≠ 0
  have lt (v i) : get c v i < MC := (h9 v i).1.trans_le MC_ge
  replace val (v) (hv : v ∈ S) (i) (h : get c v i ≠ 0) : nb v i ∉ S := by simpa [hv] using val v i h
  by_cases! safe : ∃ v ∈ S, ∃ k, get c v k ≠ 0 ∧ ∀ i, nb v i ∈ S → ∃ j ≠ i, get c (nb v i) j = 0
  --> safe : ∃ v ∈ S, ∃ k, get c v k ≠ 0 ∧ ∀ (i : Fin 3), nb v i ∈ S → ∃ j, j ≠ i ∧ get c (nb v i) j = 0
  · obtain ⟨v, hv, k, hk, sf⟩ := safe
    --> v : Bool × C;  hv : v ∈ S;  k : Fin 3;  hk : get c v k ≠ 0
    --> sf : ∀ (i : Fin 3), nb v i ∈ S → ∃ j, j ≠ i ∧ get c (nb v i) j = 0
    obtain ⟨r, σ, l, H, e⟩ := crude_one hs (h9 v) (h3 v hv) ⟨k, hk⟩
    --> r : Fin 3 → ℕ;  σ : (Fin 3 → ℕ) → ℕ;  l : ∀ (i : Fin 3), r i ≤ 4
    --> H : Cover (fun x => decide (get c v x = 0)) r (fun x a => 2 * a) σ
    --> e : ∑ a ∈ box r, (↑(σ a) * wf (bn (10 + s) (fl fun x => decide (get c v x = 0))) fun i => get c v i + 2 * a i) * ∏ i, bet s (2 * a i) ≤ (∏ i, bet s (get c v i)) * (1 - eta s)
    refine (N.step T H (fun _ => D v) c (lt v) (by simp) (by simpa using val v hv)).trans (le_trans ?_
      ((mul_le_l (a := wgt s (mv c v 0) * |N.Z T (S.erase v)|) e).trans (le_trans (le_of_eq ?_) (mul_le_l (R S subset_rfl v)))))
    --> ⊢ ∑ a ∈ box r, (↑(σ a) * wf (bn (10 + s) (fl fun x => decide (get c v x = 0))) fun i => get c v i + 2 * a i) * N.nn T (S.erase v) (mv c v fun i => opp (2 * a i)) ≤ wgt s (mv c v 0) * |N.Z T (S.erase v)| * ∑ a ∈ box r, (↑(σ a) * wf (bn (10 + s) (fl fun x => decide (get c v x = 0))) fun i => get c v i + 2 * a i) * ∏ i, bet s (2 * a i)
    · simp only [mul_sum, opp_even (Nat.mul_mod_right ..)]
      --> ⊢ ∑ x ∈ box r, (↑(σ x) * wf … fun i => get c v i + 2 * x i) * N.nn T (S.erase v) (mv c v fun i => 2 * x i) ≤ ∑ i ∈ box r, … * ((↑(σ i) * wf … fun i_1 => get c v i_1 + 2 * i i_1) * ∏ i_1, bet s (2 * i i_1))
      refine sum_le_sum fun a ha => (mul_le_l (ih _ (erase_ssubset hv) _ (fun w i => ?_) fun w hw => ?_)).trans_eq ?_
      --> a : Fin 3 → ℕ;  ha : a ∈ box r;  w : Bool × C;  i : Fin 3  ⊢ Ev (get (mv c v fun i => 2 * a i) w i)
      · rw [get_mv']; split_ifs; /-> h✝ : w = v ∨ w = nb v i  ⊢ Ev (2 * a i) -/ exacts [by have := (mem_box.1 ha i).trans_le (l i); constructor <;> omega, h9 _ _]
      --> a : Fin 3 → ℕ;  ha : a ∈ box r;  w : Bool × C;  hw : w ∈ S.erase v
      --> ⊢ ∃ i, get (mv c v fun i => 2 * a i) w i = 0
      · rw [mem_erase] at hw
        --> hw : w ≠ v ∧ w ∈ S
        by_cases! h : ∃ i, w = nb v i
        --> h : ∃ i, w = nb v i
        · obtain ⟨i, rfl⟩ := h
          --> i : Fin 3;  hw : nb v i ≠ v ∧ nb v i ∈ S  ⊢ ∃ i_1, get (mv c v fun i => 2 * a i) (nb v i) i_1 = 0
          obtain ⟨j, h, k⟩ := sf i hw.2
          --> hk : get c v k✝ ≠ 0;  j : Fin 3;  h : j ≠ i;  k : get c (nb v i) j = 0
          exact ⟨j, by simp [get_mv', (inj v).eq_iff, h.symm, k]⟩
        --> h : ∀ (i : Fin 3), w ≠ nb v i
        · simpa [get_mv', hw.1, h] using h3 w hw.2
      --> a : Fin 3 → ℕ;  ha : a ∈ box r
      --> ⊢ (↑(σ a) * wf … fun i => get c v i + 2 * a i) * (wgt s (mv c v fun i => 2 * a i) * |N.Z T (S.erase v)|) = … * ((↑(σ a) * wf … fun i => get c v i + 2 * a i) * ∏ i, bet s (2 * a i))
      · rw [wgt_mv hs _ v]; simp; /-> ⊢ … * ((wgt s (mv c v 0) * ∏ x, bet s (2 * a x)) * |N.Z T (S.erase v)|) = … * (… * ∏ x, bet s (2 * a x)) -/ ring
    --> ⊢ wgt s (mv c v 0) * |N.Z T (S.erase v)| * ((∏ i, bet s (get c v i)) * (1 - eta s)) = wgt s c * ((1 - eta s) * |N.Z T (S.erase v)|)
    · rw [wgt_mv hs c v]; /-> ⊢ … = (wgt s (mv c v 0) * ∏ i, bet s (get c v i)) * ((1 - eta s) * |N.Z T (S.erase v)|) -/ ring
  --> safe : ∀ v ∈ S, ∀ (k : Fin 3), get c v k ≠ 0 → ∃ i, nb v i ∈ S ∧ ∀ (j : Fin 3), j ≠ i → get c (nb v i) j ≠ 0
  obtain ⟨v, hv, k, hk⟩ := ex
  --> v : Bool × C;  hv : v ∈ S;  k : Fin 3;  hk : get c v k ≠ 0
  obtain ⟨j, hw, ew⟩ := safe v hv k hk
  --> j : Fin 3;  hw : nb v j ∈ S;  ew : ∀ (j_1 : Fin 3), j_1 ≠ j → get c (nb v j) j_1 ≠ 0
  obtain ⟨j', hv', ev⟩ := safe _ hw (j + 1) (ew _ (by simp))
  --> j' : Fin 3;  hv' : nb (nb v j) j' ∈ S
  --> ev : ∀ (j_1 : Fin 3), j_1 ≠ j' → get c (nb (nb v j) j') j_1 ≠ 0
  obtain rfl : j' = j := by by_contra h; /-> h : ¬j' = j  ⊢ False -/ exact val _ hw _ (ew _ h) hv'
  rw [nb_nb] at ev
  --> ev : ∀ (j : Fin 3), j ≠ j' → get c v j ≠ 0
  have zv : get c v j' = 0 := by by_contra h; /-> h : ¬get c v j' = 0  ⊢ False -/ exact val v hv _ h hw
  have hw' : nb v j' ∈ S.erase v := by simpa
  have g (k i) : get (mv c v k) (nb v j') i = if i = j' then k i else get c (nb v j') i := by simp [get_mv', (inj v).eq_iff, eq_comm (a := j')]
  have fin := ih ((S.erase v).erase (nb v j')) ((erase_ssubset hw').trans (erase_ssubset hv)) (mv (mv c v 0) (nb v j') 0)
    (fun w i => by simp only [get_mv']; /-> w : Bool × C;  i : Fin 3  ⊢ Ev (if w = nb v j' ∨ w = nb (nb v j') i then 0 i else if w = v ∨ w = nb v i then 0 i else get c w i) -/ split_ifs <;> simp [Ev, h9 w i])
    (fun w h => (h3 w (mem_of_mem_erase (mem_of_mem_erase h))).imp fun i h => by simp [get_mv', h])
  --> fin : N.nn T ((S.erase v).erase (nb v j')) (mv (mv c v 0) (nb v j') 0) ≤ wgt s (mv (mv c v 0) (nb v j') 0) * |N.Z T ((S.erase v).erase (nb v j'))|
  obtain ⟨r, σ, H, e⟩ := crude_two (j := j') hs (h9 v) (h9 (nb v j')) (by clear * - ev zv; grind) (by rw [← get_nb] at zv; clear * - ew zv; /-> zv : get c (nb v j') j' = 0  ⊢ ∀ (i : Fin 3), get c (nb v j') i = 0 ↔ i = j' -/ grind)
  --> r : Fin 3 → ℕ;  σ : (Fin 3 → ℕ) → ℕ;  H : Cover (fun x => decide (get c v x = 0)) r (fun x a => a) σ
  --> e : (∑ a ∈ box r, (↑(σ a) * wf (bn (10 + s) (fl fun x => decide (get c v x = 0))) fun i => get c v i + a i) * wf (bn (10 + s) 3) fun i => get c (nb v j') i + opp (a i)) ≤ ((∏ i, bet s (get c v i)) * ∏ i, bet s (get c (nb v j') i)) * (1 - eta s) ^ 2
  refine (N.step T H (fun _ => D v) c (lt v) (by simp) (by simpa using val v hv)).trans
    (le_trans ?_ ((mul_le e fin (sum_nonneg (by simp [mul_nonneg]))).trans ?_))
  --> ⊢ ∑ a ∈ box r, (↑(σ a) * wf (bn (10 + s) (fl fun x => decide (get c v x = 0))) fun i => get c v i + a i) * N.nn T (S.erase v) (mv c v fun i => opp (a i)) ≤ (∑ a ∈ box r, (↑(σ a) * wf (bn (10 + s) (fl fun x => decide (get c v x = 0))) fun i => get c v i + a i) * wf (bn (10 + s) 3) fun i => get c (nb v j') i + opp (a i)) * N.nn T ((S.erase v).erase (nb v j')) (mv (mv c v 0) (nb v j') 0)
  · rw [sum_mul]; refine sum_le_sum fun a ha => ?_
    --> a : Fin 3 → ℕ;  ha : a ∈ box r
    --> ⊢ (↑(σ a) * wf (bn (10 + s) (fl fun x => decide (get c v x = 0))) fun i => get c v i + a i) * N.nn T (S.erase v) (mv c v fun i => opp (a i)) ≤ ((↑(σ a) * wf (bn (10 + s) (fl fun x => decide (get c v x = 0))) fun i => get c v i + a i) * wf (bn (10 + s) 3) fun i => get c (nb v j') i + opp (a i)) * N.nn T ((S.erase v).erase (nb v j')) (mv (mv c v 0) (nb v j') 0)
    have l (i) := H.lt i _ (mem_box.1 ha i); have z (i) (h : i ≠ j') : a i = 0 := (l i).2 (by simp [ev i h])
    --> l : ∀ (i : Fin 3), a i < MC ∧ (decide (get c v i = 0) = false → a i = 0)
    rw [mul_assoc (_ * _)]
    --> ⊢ … ≤ … * ((wf (bn (10 + s) 3) …) * …)
    refine mul_le_l ((N.step T (u := fun _ => false) (r := 1) (t := 0) (σ := 1) ⟨by simp [(lt v 0).pos], by simp +contextual [box, Numerics.mem_eq]⟩
      (fun _ => D (nb v j')) _ (fun i => ?_) (by simp) fun i _ => ?_).trans_eq ?_)
    --> i : Fin 3  ⊢ get (mv c v fun i => opp (a i)) (nb v j') i < MC
    · rw [g]; split_ifs; /-> h✝ : i = j'  ⊢ opp (a i) < MC -/ exacts [opp_lt (l i).1, lt _ _]
    --> i : Fin 3;  x✝ : false = false  ⊢ nb (nb v j') i ∉ S.erase v
    · by_cases h : i = j'; /-> h : i = j' -/ exacts [by simp [h], by simp [val _ hw i (ew i h)]]
    --> ⊢ ∑ a_1 ∈ box 1, (↑(1 a_1) * wf (bn (10 + s) (fl fun x => false)) fun i => get (mv c v fun i => opp (a i)) (nb v j') i + 0 i (a_1 i)) * N.nn T ((S.erase v).erase (nb v j')) (mv (mv c v fun i => opp (a i)) (nb v j') fun i => opp (0 i (a_1 i))) = … * …
    · simp [box, g]; /-> ⊢ (wf (bn (10 + s) (fl fun x => false)) fun i => if i = j' then opp (a i) else get c (nb v j') i) * N.nn T ((S.erase v).erase (nb v j')) (mv (mv c v fun i => opp (a i)) (nb v j') fun i => 0) = … -/ congr 2 <;> funext i <;> by_cases h : i = j' <;> simp [mv, h, z, zv]
  --> ⊢ ((∏ i, bet s (get c v i)) * ∏ i, bet s (get c (nb v j') i)) * (1 - eta s) ^ 2 * (wgt s (mv (mv c v 0) (nb v j') 0) * |N.Z T ((S.erase v).erase (nb v j'))|) ≤ wgt s c * |N.Z T S|
  · refine le_trans (le_of_eq ?_) (mul_le_l ((mul_le_l (R _ (erase_subset _ _) (nb v j')) (eta_ok hs).2.2.2.le).trans (R S subset_rfl v)))
    --> ⊢ … = wgt s c * ((1 - eta s) * ((1 - eta s) * |N.Z T ((S.erase v).erase (nb v j'))|))
    rw [wgt_mv hs c v, wgt_mv hs (mv c v 0) (nb v j'), show get (mv c v 0) (nb v j') = get c (nb v j') by ext; simp +contextual [g, zv]]; /-> ⊢ … = ((wgt s (mv (mv c v 0) (nb v j') 0) * ∏ i, bet s (get c (nb v j') i)) * ∏ i, bet s (get c v i)) * … -/ ring
end K

end
end

section -- K.Geo


/-! The evaluation of scalar networks along a tree. -/
noncomputable section
namespace K
open Finset Function
open Numerics hiding sq

def nsum (R : ℕ → ℕ) : List ℕ → ((ℕ → ℕ) → ℝ) → (ℕ → ℕ) → ℝ
  | [], f, x => f x
  | e :: l, f, x => ∑ a ∈ range (R e), nsum R l f (update x e a)
section
variable {R : ℕ → ℕ} {l k : List ℕ} {f g : (ℕ → ℕ) → ℝ} {x : ℕ → ℕ}
theorem nsum_append : nsum R (l ++ k) f x = nsum R l (nsum R k f) x := by
  induction l generalizing x <;> simp [nsum, *]
theorem nsum_perm (h : l.Perm k) : nsum R l f x = nsum R k f x := by
  induction h generalizing x with
  | swap a b l =>
    --> a b : ℕ  ⊢ nsum R (b :: a :: l) f x = nsum R (a :: b :: l) f x
    by_cases h : a = b
    --> h : a = b
    · rw [h]
    --> h : ¬a = b
    · simp only [nsum, update_comm h]; /-> ⊢ ∑ a_1 ∈ range (R b), ∑ a_2 ∈ range (R a), nsum R l f (update (update x b a_1) a a_2) = ∑ a_1 ∈ range (R a), ∑ x_1 ∈ range (R b), nsum R l f (update (update x b x_1) a a_1) -/ exact sum_comm
  | _ => simp [nsum, *]
theorem nsum_congr (c : ℝ) (h : ∀ y, (∀ e ∉ l, y e = x e) → (∀ e, e ∈ l ∨ x e < R e → y e < R e) → f y = c * g y) : nsum R l f x = c * nsum R l g x := by
  induction l generalizing x with
  --> h : ∀ (y : ℕ → ℕ), (∀ e ∉ [], y e = x e) → (∀ (e : ℕ), e ∈ [] ∨ x e < R e → y e < R e) → f y = c * g y
  --> ⊢ nsum R [] f x = c * nsum R [] g x
  | nil => exact h _ (by simp) (by simp)
  --> e : ℕ
  --> ih : ∀ {x : ℕ → ℕ}, (∀ (y : ℕ → ℕ), (∀ e ∉ l, y e = x e) → (∀ (e : ℕ), e ∈ l ∨ x e < R e → y e < R e) → f y = c * g y) → nsum R l f x = c * nsum R l g x
  --> h : ∀ (y : ℕ → ℕ), (∀ e_1 ∉ e :: l, y e_1 = x e_1) → (∀ (e_1 : ℕ), e_1 ∈ e :: l ∨ x e_1 < R e_1 → y e_1 < R e_1) → f y = c * g y
  --> ⊢ nsum R (e :: l) f x = c * nsum R (e :: l) g x
  | cons e l ih => simp only [nsum, mul_sum]; scongr a; /-> a : ℕ;  ha : a < R e  ⊢ nsum R l f (update x e a) = c * nsum R l g (update x e a) -/ exact ih fun y k b => h y (by simp +contextual [k]) (by clear * - b ha; /-> y : ℕ → ℕ;  b : ∀ (e_1 : ℕ), e_1 ∈ l ∨ update x e a e_1 < R e_1 → y e_1 < R e_1  ⊢ ∀ (e_1 : ℕ), e_1 ∈ e :: l ∨ x e_1 < R e_1 → y e_1 < R e_1 -/ grind)
theorem nsum_eq (h : ∀ y, (∀ e ∉ l, y e = x e) → (∀ e, e ∈ l ∨ x e < R e → y e < R e) → f y = g y) : nsum R l f x = nsum R l g x :=
  (nsum_congr 1 (by simpa only [one_mul])).trans (one_mul _)
theorem nsum_nonneg (h : ∀ y, 0 ≤ f y) : 0 ≤ nsum R l f x := by
  induction l generalizing x with
  --> ⊢ 0 ≤ nsum R [] f x
  | nil => exact h _
  --> e : ℕ;  ih : ∀ {x : ℕ → ℕ}, 0 ≤ nsum R l f x  ⊢ 0 ≤ nsum R (e :: l) f x
  | cons e l ih => exact sum_nonneg fun _ _ => ih
theorem le_nsum (h : ∀ y, 0 ≤ f y) (k : ∀ e ∈ l, x e < R e) : f x ≤ nsum R l f x := by
  induction l with
  --> k : ∀ e ∈ [], x e < R e  ⊢ f x ≤ nsum R [] f x
  | nil => rfl
  | cons e l ih =>
    --> e : ℕ;  ih : (∀ e ∈ l, x e < R e) → f x ≤ nsum R l f x;  k : ∀ e_1 ∈ e :: l, x e_1 < R e_1
    --> ⊢ f x ≤ nsum R (e :: l) f x
    refine le_trans ?_ (single_le_sum (fun _ _ => nsum_nonneg h) (mem_range.2 (k e (by simp))))
    --> ⊢ f x ≤ nsum R l f (update x e (x e))
    simp_all
theorem nsum_dep (D : ℕ → Prop) (h : ∀ x y : ℕ → ℕ, (∀ e, D e → x e = y e) → f x = f y) {y : ℕ → ℕ} (k : ∀ e, D e → x e = y e) : nsum R l f x = nsum R l f y := by
  induction l generalizing x y with
  --> ⊢ nsum R [] f x = nsum R [] f y
  | nil => exact h _ _ k
  --> e : ℕ;  ih : ∀ {x y : ℕ → ℕ}, (∀ (e : ℕ), D e → x e = y e) → nsum R l f x = nsum R l f y
  --> ⊢ nsum R (e :: l) f x = nsum R (e :: l) f y
  | cons e l ih => scongr a; /-> a : ℕ;  ha : a < R e  ⊢ nsum R l f (update x e a) = nsum R l f (update y e a) -/ exact ih (by simp +contextual [update_apply, k])
theorem nsum_rad {Q : ℕ → ℕ} (n : l.Nodup) (h : ∀ e ∈ l, Q e ≤ R e) : nsum Q l f x = nsum R l (fun y => if ∀ e ∈ l, y e < Q e then f y else 0) x := by
  induction l generalizing x with
  --> n : [].Nodup;  h : ∀ e ∈ [], Q e ≤ R e
  --> ⊢ nsum Q [] f x = nsum R [] (fun y => if ∀ e ∈ [], y e < Q e then f y else 0) x
  | nil => rfl
  | cons e l ih =>
    --> e : ℕ
    --> ih : ∀ {x : ℕ → ℕ}, l.Nodup → (∀ e ∈ l, Q e ≤ R e) → nsum Q l f x = nsum R l (fun y => if ∀ e ∈ l, y e < Q e then f y else 0) x
    --> n : (e :: l).Nodup;  h : ∀ e_1 ∈ e :: l, Q e_1 ≤ R e_1
    --> ⊢ nsum Q (e :: l) f x = nsum R (e :: l) (fun y => if ∀ e_1 ∈ e :: l, y e_1 < Q e_1 then f y else 0) x
    simp at n h; refine sum_subset_zero_on_sdiff (by simp [h]) (fun a z => ?_) fun a z => ?_ <;> simp at z
    --> n : e ∉ l ∧ l.Nodup;  h : Q e ≤ R e ∧ ∀ a ∈ l, Q a ≤ R a;  a : ℕ;  z : a < R e ∧ Q e ≤ a
    --> ⊢ nsum R l (fun y => if ∀ e_1 ∈ e :: l, y e_1 < Q e_1 then f y else 0) (update x e a) = 0
    · exact (nsum_congr (g := 0) 0 fun y k _ => by simp [k e n.1, z.2.not_gt]).trans (zero_mul _)
    --> n : e ∉ l ∧ l.Nodup;  h : Q e ≤ R e ∧ ∀ a ∈ l, Q a ≤ R a;  a : ℕ;  z : a < Q e
    --> ⊢ nsum Q l f (update x e a) = nsum R l … (update x e a)
    · rw [ih n.2 h.2]; /-> ⊢ nsum R l (fun y => if ∀ e ∈ l, y e < Q e then f y else 0) (update x e a) = … -/ exact nsum_eq fun y k _ => by simp [k e n.1, z]
end
theorem sum_radix (m n : ℕ) (F : ℕ → ℝ) : ∑ r ∈ range (n * m), F r = ∑ i ∈ range n, ∑ t ∈ range m, F (n * t + i) := by
  induction m <;> simp [mul_add, sum_range_add, sum_add_distrib, *]

variable {n r m e t : ℕ} {x y : ℕ → ℕ}
theorem pv_succ (n r e) : pv n r (e + 1) = pv n r e * if cls n e = r then rd (nh n) e else 1 := pv_eq ..
@[simp] theorem pv_zero (n r) : pv n r 0 = 1 := pv_eq ..
theorem dig_zero (h : cls n e ≠ r) : dig n r t e = 0 := by simp [dig_eq, pv_succ, h]
theorem dig_add {a} (h : cls n m = r) (k : t < pv n r m) (l : a < rd (nh n) m) : pv n r m * a + t < pv n r (m + 1) ∧
    dig n r (pv n r m * a + t) m = a ∧ ∀ e < m, dig n r (pv n r m * a + t) e = dig n r t e := by
  have : pv n r m * a + t < pv n r (m + 1) := by rw [pv_succ, if_pos h]; /-> ⊢ pv n r m * a + t < pv n r m * rd (nh n) m -/ nlinarith
  refine ⟨this, by simp only [dig_eq, Nat.mod_eq_of_lt this, Nat.mul_add_div k.pos, Nat.div_eq_of_lt k, add_zero], fun e h => ?_⟩
  --> e : ℕ;  h : e < m
  obtain ⟨c, h⟩ : pv n r (e + 1) ∣ pv n r m := by clear * - h; induction m, h using Nat.le_induction; /-> ⊢ pv n r (e + 1) ∣ pv n r e.succ -/ exacts [dvd_rfl, (Dvd.dvd.mul_right ‹_› _).trans (pv_succ ..).symm.dvd]
  simp [dig_eq, h, mul_assoc]
def enc (n r m : ℕ) (x : ℕ → ℕ) := ∑ e ∈ range m, x e * if cls n e = r then pv n r e else 0
theorem enc_ok (r) (h : ∀ e < m, x e < rd (nh n) e) : enc n r m x < pv n r m ∧ ∀ e < m, cls n e = r → dig n r (enc n r m x) e = x e := by
  induction m with
  --> h : ∀ e < 0, x e < rd (nh n) e
  --> ⊢ enc n r 0 x < pv n r 0 ∧ ∀ e < 0, cls n e = r → dig n r (enc n r 0 x) e = x e
  | zero => simp [enc]
  | succ m ih =>
    --> ih : (∀ e < m, x e < rd (nh n) e) → enc n r m x < pv n r m ∧ ∀ e < m, cls n e = r → dig n r (enc n r m x) e = x e
    --> h : ∀ e < m + 1, x e < rd (nh n) e
    --> ⊢ enc n r (m + 1) x < pv n r (m + 1) ∧ ∀ e < m + 1, cls n e = r → dig n r (enc n r (m + 1) x) e = x e
    rw [Nat.forall_lt_succ_right] at h ⊢; obtain ⟨a, b⟩ := ih h.1
    --> h : (∀ m_1 < m, x m_1 < rd (nh n) m_1) ∧ x m < rd (nh n) m;  a : enc n r m x < pv n r m
    --> b : ∀ e < m, cls n e = r → dig n r (enc n r m x) e = x e
    --> ⊢ enc n r (m + 1) x < pv n r (m + 1) ∧ (∀ m_1 < m, cls n m_1 = r → dig n r (enc n r (m + 1) x) m_1 = x m_1) ∧ (cls n m = r → dig n r (enc n r (m + 1) x) m = x m)
    rw [enc, sum_range_succ_comm, ← enc, mul_comm]; split_ifs with k
    --> k : cls n m = r
    --> ⊢ pv n r m * x m + enc n r m x < pv n r (m + 1) ∧ (∀ m_1 < m, cls n m_1 = r → dig n r (pv n r m * x m + enc n r m x) m_1 = x m_1) ∧ (cls n m = r → dig n r (pv n r m * x m + enc n r m x) m = x m)
    · simp +contextual [dig_add k a h.2, b]
    --> k : ¬cls n m = r
    --> ⊢ 0 * x m + enc n r m x < pv n r (m + 1) ∧ (∀ m_1 < m, cls n m_1 = r → dig n r (0 * x m + enc n r m x) m_1 = x m_1) ∧ (cls n m = r → dig n r (0 * x m + enc n r m x) m = x m)
    · simpa [pv_succ, k, a]
abbrev edges (m : ℕ) (f : ℕ → ℕ) := (List.range m).filter (f · = 2)
theorem nsum_dig (f) : nsum (rd (nh n)) (edges m (cls n)) f x = ∑ t ∈ range (pv n 2 m), f fun e => if e < m ∧ cls n e = 2 then dig n 2 t e else x e := by
  induction m generalizing f with
  --> ⊢ nsum (rd (nh n)) (edges 0 (cls n)) f x = ∑ t ∈ range (pv n 2 0), f fun e => if e < 0 ∧ cls n e = 2 then dig n 2 t e else x e
  | zero => simp [edges, nsum]
  | succ m ih =>
    --> ih : ∀ (f : (ℕ → ℕ) → ℝ), nsum (rd (nh n)) (edges m (cls n)) f x = ∑ t ∈ range (pv n 2 m), f fun e => if e < m ∧ cls n e = 2 then dig n 2 t e else x e
    --> ⊢ nsum (rd (nh n)) (edges (m + 1) (cls n)) f x = ∑ t ∈ range (pv n 2 (m + 1)), f fun e => if e < m + 1 ∧ cls n e = 2 then dig n 2 t e else x e
    rw [edges, List.range_succ, List.filter_append, nsum_append, ih, pv_succ]
    --> ⊢ (∑ t ∈ range (pv n 2 m), nsum (rd (nh n)) (List.filter (fun x => decide (cls n x = 2)) [m]) f fun e => if e < m ∧ cls n e = 2 then dig n 2 t e else x e) = ∑ t ∈ range (pv n 2 m * if cls n m = 2 then rd (nh n) m else 1), …
    split_ifs with k <;> (try rw [mul_one]) <;> simp only [ sum_radix, List.filter, k, decide_true, decide_false, nsum] <;> scongr t
    --> k : cls n m = 2;  t : ℕ;  ht : t < pv n 2 m
    --> ⊢ ∑ a ∈ range (rd (nh n) m), f (update (fun e => …) m a) = ∑ t_1 ∈ range (rd (nh n) m), f fun e => if e < m + 1 ∧ cls n e = 2 then dig n 2 (pv n 2 m * t_1 + t) e else x e
    · scongr a; have := (dig_add k ht ha).2; congr 1; ext e; clear * - this k; /-> a : ℕ;  this : dig n 2 (pv n 2 m * a + t) m = a ∧ ∀ e < m, dig n 2 (pv n 2 m * a + t) e = dig n 2 t e;  e : ℕ  ⊢ update … m a e = if e < m + 1 ∧ cls n e = 2 then dig n 2 (pv n 2 m * a + t) e else x e -/ grind
    --> k : ¬cls n m = 2;  t : ℕ;  ht : t < pv n 2 m
    --> ⊢ (f fun e => if e < m ∧ cls n e = 2 then dig n 2 t e else x e) = f fun e => if e < m + 1 ∧ cls n e = 2 then dig n 2 t e else x e
    · congr 1; ext e; simp only [Nat.lt_succ_iff_lt_or_eq]; clear * - k; /-> e : ℕ  ⊢ (if e < m ∧ cls n e = 2 then dig n 2 t e else x e) = if (e < m ∨ e = m) ∧ cls n e = 2 then dig n 2 t e else x e -/ grind
def facW (h p : ℕ) (x : ℕ → ℕ) : ℝ := fac h p (x (fe (h / 3) p 0)) (x (fe (h / 3) p 1)) (x (fe (h / 3) p 2)) (x (fe (h / 3) p 3))
def facP (n : ℕ) (x : ℕ → ℕ) : ℝ := ∏ p ∈ range (nR (nh n / 3)), facW (nh n) p x ^ ins n p
def idx (n : ℕ) (x : ℕ → ℕ) := ∑ e ∈ range (nE n), x e * stride n e
def Rnd (u : ℕ) (x y : ℝ) : Prop := if u = 0 then y ≤ x else x ≤ y
theorem Rnd.trans {u x y z} (a : Rnd u x y) (b : Rnd u y z) : Rnd u x z := by unfold Rnd at *; grind
theorem dec_eq' (x) : dec x = (x % 16777216 : ℕ) * (2 ^ (x / 16777216) * (2 ^ (1048576 : ℤ))⁻¹) := by
  simp only [dec_eq, Nat.cast_ofNat, ← div_eq_mul_inv, ← zpow_natCast, ← zpow_sub₀ (two_ne_zero' ℝ)]; /-> ⊢ ↑(x % 16777216) * 2 ^ (↑(x / 16777216 - 1048576) - ↑(1048576 - x / 16777216)) = ↑(x % 16777216) * 2 ^ (↑(x / 16777216) - 1048576) -/ exact congr(_ * 2 ^ $(by omega))
theorem pack_ok {u} (h : u < 2) (e m : ℕ) {z : ℝ} (p : 0 ≤ z) : Rnd u (m * (2 ^ e * z)) ((pack u e m % 16777216 : ℕ) * (2 ^ (pack u e m / 16777216) * z)) := by
  induction m using Nat.strong_induction_on generalizing e with | _ m ih
  --> ih : ∀ m_1 < m, ∀ (e : ℕ), Rnd u (↑m_1 * (2 ^ e * z)) (↑(pack u e m_1 % 16777216) * (2 ^ (pack u e m_1 / 16777216) * z))
  have this (k) (l : k = 1 ∨ k = 8) : Rnd u (m * (2 ^ e * z)) ((m / 2 ^ k + u % 2 : ℕ) * (2 ^ (e + k) * z)) := by
    rw [add_comm e, pow_add, mul_assoc, ← mul_assoc _ (2 ^ k)]
    --> ⊢ Rnd u (↑m * (2 ^ e * z)) (↑(m / 2 ^ k + u % 2) * 2 ^ k * (2 ^ e * z))
    interval_cases u <;> refine mul_le_r ?_ (by positivity) <;> norm_cast <;> rcases l with rfl | rfl <;> omega
  rw [pack_eq]; split_ifs with a
  --> a : m < 16777216
  --> ⊢ Rnd u (↑m * (2 ^ e * z)) (↑((e * 16777216 + m) % 16777216) * (2 ^ ((e * 16777216 + m) / 16777216) * z))
  · simp [Rnd, Nat.mod_eq_of_lt a, show (e * 16777216 + m) / 16777216 = e by omega]
  --> a : ¬m < 16777216;  h✝ : m < 2147483648
  --> ⊢ Rnd u (↑m * (2 ^ e * z)) (↑(pack u (e + 1) (m / 2 + u % 2) % 16777216) * (2 ^ (pack u (e + 1) (m / 2 + u % 2) / 16777216) * z))
  exacts [(this 1 (.inl rfl)).trans (ih _ (by omega) _), (this 8 (.inr rfl)).trans (ih _ (by omega) _)]
theorem shr_ok {u m e f : ℕ} (h : u < 2) (l : m < 2 ^ 48) (k : f ≤ e) : Rnd u (m * 2 ^ f) (shr u m (e - f) * 2 ^ e) := by
  obtain ⟨d, rfl⟩ := Nat.exists_eq_add_of_le' k
  --> d : ℕ;  k : f ≤ d + f  ⊢ Rnd u (↑m * 2 ^ f) (↑(shr u m (d + f - f)) * 2 ^ (d + f))
  have b (k : ¬ d < 48) : m ≤ 2 ^ d := l.le.trans (Nat.pow_le_pow_right two_pos (by omega))
  have a := Nat.div_add_mod m (2 ^ d); have c := m.mod_lt d.two_pow_pos
  --> a : 2 ^ d * (m / 2 ^ d) + m % 2 ^ d = m;  c : m % 2 ^ d < 2 ^ d
  rw [Nat.add_sub_cancel, pow_add, ← mul_assoc, shr_eq, pw2_eq]
  --> ⊢ Rnd u (↑m * 2 ^ f) (↑(if d = 0 then m else if d < 48 then m / 2 ^ d + u else u) * 2 ^ d * 2 ^ f)
  interval_cases u <;> refine mul_le_r ?_ (by positivity) <;> norm_cast <;> clear * - a b c <;> split_ifs with z w <;> first | (simp [z]; done) | linarith [Nat.zero_le (m % 2 ^ d)] | simpa using b w
theorem fma_ok {u} (h : u < 2) (z x y) : Rnd u (dec z + dec x * dec y) (dec (fma u z x y)) := by
  have l : x % 16777216 * (y % 16777216) < 16777216 * 16777216 := Nat.mul_lt_mul'' (by omega) (by omega)
  have w : z % 16777216 < 2 ^ 48 := by omega
  simp only [fma_eq]; split_ifs with c <;> simp only [dec_eq', zpow_ofNat] <;> generalize 1048576 = B
  --> c : x % 16777216 * (y % 16777216) = 0;  B : ℕ
  --> ⊢ Rnd u (↑(z % 16777216) * (2 ^ (z / 16777216) * (2 ^ B)⁻¹) + ↑(x % 16777216) * (2 ^ (x / 16777216) * (2 ^ B)⁻¹) * (↑(y % 16777216) * (2 ^ (y / 16777216) * (2 ^ B)⁻¹))) (↑(z % 16777216) * (2 ^ (z / 16777216) * (2 ^ B)⁻¹))
  · rcases mul_eq_zero.1 c with c | c <;> simp [c, Rnd]
  --> c : ¬x % 16777216 * (y % 16777216) = 0;  B : ℕ  ⊢ (long)
  refine .trans ?_ (pack_ok h _ _ (by positivity))
  generalize x % _ = a, y % _ = b, x / _ = i, y / _ = k, z % _ = m, z / _ = j at *
  --> a b i k m j : ℕ;  l : a * b < 16777216 * 16777216;  w : m < 2 ^ 48;  c : ¬a * b = 0
  --> ⊢ Rnd u (↑m * (2 ^ j * (2 ^ B)⁻¹) + ↑a * (2 ^ i * (2 ^ B)⁻¹) * (↑b * (2 ^ k * (2 ^ B)⁻¹))) (↑(shr u m (max j (i + k + 23 - B) - j) + shr u (a * b) (max j (i + k + 23 - B) + B - (i + k))) * (2 ^ max j (i + k + 23 - B) * (2 ^ B)⁻¹))
  generalize E : max j _ = e
  --> e : ℕ;  E : max j (i + k + 23 - B) = e
  --> ⊢ Rnd u … (↑(shr u m (e - j) + shr u (a * b) (e + B - (i + k))) * (2 ^ e * (2 ^ B)⁻¹))
  have p := shr_ok h w (show j ≤ e by omega); have q := shr_ok h l (show i + k ≤ e + B by omega)
  --> p : Rnd u (↑m * 2 ^ j) (↑(shr u m (e - j)) * 2 ^ e)
  --> q : Rnd u (↑(a * b) * 2 ^ (i + k)) (↑(shr u (a * b) (e + B - (i + k))) * 2 ^ (e + B))
  have t : (0 : ℝ) < 2 ^ B := by positivity
  clear * - p q t; simp [Rnd, pow_add] at p q ⊢; split_ifs at p q ⊢ <;> field_simp <;> linarith [mul_le_r p t.le]
theorem dot_ok {u k} {W : ℕ → ℕ} (x y : ℕ → ℕ) (hW : ∀ k, W k = if k = 0 then 0 else fma u (W (k - 1)) (x (k - 1)) (y (k - 1))) (h : u < 2) {f g : ℕ → ℝ}
    (H : ∀ s < k, 0 ≤ f s ∧ 0 ≤ g s ∧ Rnd u (f s) (dec (x s)) ∧ Rnd u (g s) (dec (y s))) : Rnd u (∑ s ∈ range k, f s * g s) (dec (W k)) := by
  have p (x) : 0 ≤ dec x := by rw [dec_eq]; /-> ⊢ 0 ≤ ↑(x % 16777216) * (2 ^ (x / 16777216 - 1048576) / 2 ^ (1048576 - x / 16777216)) -/ positivity
  induction' k with k ih
  --> H : ∀ s < 0, 0 ≤ f s ∧ 0 ≤ g s ∧ Rnd u (f s) (dec (x s)) ∧ Rnd u (g s) (dec (y s))
  --> ⊢ Rnd u (∑ s ∈ range 0, f s * g s) (dec (W 0))
  · rw [hW, dec_eq', zpow_ofNat]; generalize 1048576 = B; /-> B : ℕ  ⊢ Rnd u (∑ s ∈ range 0, f s * g s) (↑((if 0 = 0 then 0 else fma u (W (0 - 1)) (x (0 - 1)) (y (0 - 1))) % 16777216) * (2 ^ ((if 0 = 0 then 0 else fma u (W (0 - 1)) (x (0 - 1)) (y (0 - 1))) / 16777216) * (2 ^ B)⁻¹)) -/ simp [Rnd]
  --> ih : (∀ s < k, 0 ≤ f s ∧ 0 ≤ g s ∧ Rnd u (f s) (dec (x s)) ∧ Rnd u (g s) (dec (y s))) → Rnd u (∑ s ∈ range k, f s * g s) (dec (W k))
  --> H : ∀ s < k + 1, 0 ≤ f s ∧ 0 ≤ g s ∧ Rnd u (f s) (dec (x s)) ∧ Rnd u (g s) (dec (y s))
  --> ⊢ Rnd u (∑ s ∈ range (k + 1), f s * g s) (dec (W (k + 1)))
  rw [hW, if_neg (by omega), sum_range_succ]; refine .trans ?_ (fma_ok h ..)
  --> ⊢ Rnd u (∑ x ∈ range k, f x * g x + f k * g k) (dec (W (k + 1 - 1)) + dec (x (k + 1 - 1)) * dec (y (k + 1 - 1)))
  have ⟨a, b, c, d⟩ := H k (by omega); specialize ih fun s _ => H s (by omega)
  --> ih : Rnd u (∑ s ∈ range k, f s * g s) (dec (W k));  a : 0 ≤ f k;  b : 0 ≤ g k
  --> c : Rnd u (f k) (dec (x k));  d : Rnd u (g k) (dec (y k))
  interval_cases u; /-> hW : ∀ (k : ℕ), W k = if k = 0 then 0 else fma 0 (W (k - 1)) (x (k - 1)) (y (k - 1));  h : 0 < 2;  ih : Rnd 0 (∑ s ∈ range k, f s * g s) (dec (W k));  H : ∀ s < k + 1, 0 ≤ f s ∧ 0 ≤ g s ∧ Rnd 0 (f s) (dec (x s)) ∧ Rnd 0 (g s) (dec (y s));  c : Rnd 0 (f k) (dec (x k));  d : Rnd 0 (g k) (dec (y k))  ⊢ Rnd 0 (∑ x ∈ range k, f x * g x + f k * g k) (dec (W (k + 1 - 1)) + dec (x (k + 1 - 1)) * dec (y (k + 1 - 1))) -/ exacts [add_le_add ih (mul_le c d (p _) (p _)), add_le_add ih (mul_le c d a b)]
theorem up_lt (h) : up h < 2 := by rw [up_eq]; /-> ⊢ (if h % 3 = 1 then 0 else 1) < 2 -/ split_ifs <;> omega
structure Node (G : ℕ → ℕ) (n : ℕ) : Prop where
  dep : ∀ p < nR (nh n / 3), ins n p ≠ 0 → ∀ i < 4, fe (nh n / 3) p i < nE n ∧ 0 < cnt n (fe (nh n / 3) p i)
  val : ∀ x : ℕ → ℕ, (∀ e < nE n, x e < rd (nh n) e) → Rnd (up (nh n)) (nsum (rd (nh n)) (edges (nE n) (cnt n)) (facP n) x) (dec (G (yO n + idx n x)))
theorem Node.congr {G} (N : Node G n) (x y : ℕ → ℕ) (h : ∀ e, e < nE n ∧ 0 < cnt n e → x e = y e) : facP n x = facP n y :=
  prod_congr rfl fun p a => by by_cases z : ins n p = 0; /-> z : ins n p = 0  ⊢ facW (nh n) p x ^ ins n p = facW (nh n) p y ^ ins n p -/ exacts [by simp [z], by simp [facW, fun i k => h _ (N.dep p (mem_range.1 a) z i k)]]
theorem idx_ok (h : ∀ e < nE n, x e < rd (nh n) e) : idx n x < yN n ∧ idx n x / nsz n 1 = enc n 0 (nE n) x ∧ idx n x % nsz n 1 = enc n 1 (nE n) x := by
  have a := (enc_ok 0 h).1; have b := (enc_ok 1 h).1; rw [← nsz_eq] at a b
  --> a : enc n 0 (nE n) x < nsz n 0;  b : enc n 1 (nE n) x < nsz n 1
  rw [show idx n x = enc n 0 (nE n) x * nsz n 1 + enc n 1 (nE n) x by simp only [idx, enc, stride_eq, mul_add, sum_add_distrib, sum_mul, mul_assoc],
    yN_eq, Nat.div_mod_unique b.pos]
  --> ⊢ enc n 0 (nE n) x * nsz n 1 + enc n 1 (nE n) x < nsz n 0 * nsz n 1 ∧ enc n 1 (nE n) x + nsz n 1 * enc n 0 (nE n) x = enc n 0 (nE n) x * nsz n 1 + enc n 1 (nE n) x ∧ enc n 1 (nE n) x < nsz n 1
  exact ⟨by nlinarith, by ring, b⟩
theorem offR_sum (k) : offR n r k t m = ∑ e ∈ range m, dig n r t e * stride k e := by
  induction m using Nat.strong_induction_on with | _ m ih
  --> ih : ∀ m_1 < m, offR n r k t m_1 = ∑ e ∈ range m_1, dig n r t e * stride k e
  rw [offR_eq]; rcases m with _ | m; /-> ih : ∀ m < 0, offR n r k t m = ∑ e ∈ range m, dig n r t e * stride k e  ⊢ (if 0 = 0 then 0 else offR n r k t (0 - 1 - skp n r (0 - 1)) + dig n r t (0 - 1) * stride k (0 - 1)) = ∑ e ∈ range 0, dig n r t e * stride k e -/ rfl
  --> ih : ∀ m_1 < m + 1, offR n r k t m_1 = ∑ e ∈ range m_1, dig n r t e * stride k e
  --> ⊢ (if m + 1 = 0 then 0 else offR n r k t (m + 1 - 1 - skp n r (m + 1 - 1)) + dig n r t (m + 1 - 1) * stride k (m + 1 - 1)) = ∑ e ∈ range (m + 1), dig n r t e * stride k e
  rw [ih _ (by omega)]; simp [sum_range_succ]; clear ih
  --> ⊢ ∑ x ∈ range (m - skp n r m), dig n r t x * stride k x = ∑ x ∈ range m, dig n r t x * stride k x
  induction m with | zero => simp | succ m ih => rw [skp_eq]; /-> ih : ∑ x ∈ range (m - skp n r m), dig n r t x * stride k x = ∑ x ∈ range m, dig n r t x * stride k x  ⊢ ∑ x ∈ range (m + 1 - if m + 1 = 0 then 0 else if pv n r (m + 1) = pv n r (m + 1 - 1) then skp n r (m + 1 - 1) + 1 else 0), dig n r t x * stride k x = ∑ x ∈ range (m + 1), dig n r t x * stride k x -/ split_ifs with _ z <;> simp_all [sum_range_succ, dig_eq n r t m]
theorem cnt_le (n e) : cnt n e ≤ 2 := by simp only [cnt_eq, ins_eq]; /-> ⊢ ((if nlo n ≤ ord (nh n) (own (nh n / 3) 0 (e / 3)) ∧ ord (nh n) (own (nh n / 3) 0 (e / 3)) < nhi n then 1 else 0) + if nlo n ≤ ord (nh n) (own (nh n / 3) (max (e / 3) (pnb (nh n / 3) (e / 3) (e % 3))) (e / 3)) ∧ ord (nh n) (own (nh n / 3) (max (e / 3) (pnb (nh n / 3) (e / 3) (e % 3))) (e / 3)) < nhi n then 1 else 0) ≤ 2 -/ split_ifs <;> omega
theorem stride_zero (h : cnt n e ≠ 1) : stride n e = 0 := by rw [stride_eq, cls_eq]; /-> ⊢ ((if (if cnt n e = 1 then if n < nl 1 then 0 else cnt (nk n 1) e else if cnt n e = 2 ∧ (n < nl 1 ∨ cnt (nk n 1) e = 1) then 2 else 3) = 0 then pv n 0 e else 0) * nsz n 1 + if (if cnt n e = 1 then if n < nl 1 then 0 else cnt (nk n 1) e else if cnt n e = 2 ∧ (n < nl 1 ∨ cnt (nk n 1) e = 1) then 2 else 3) = 1 then pv n 1 e else 0) = 0 -/ grind

variable [HF]
theorem node0 : ∀ n < nl 1, Node nG0 n := fun n h => by
  --> ⊢ Node nG0 n
  obtain ⟨a, b, c⟩ := HF.leaves n h
  --> a : nv n < nR (nh n / 3);  b : ∀ p < nR (nh n / 3), ins n p = if p = nv n then 1 else 0
  --> c : ∀ i < 4, fe (nh n / 3) (nv n) i < nE n ∧ 0 < cnt n (fe (nh n / 3) (nv n) i)
  refine ⟨fun p k z => by simp [b p k] at z; rwa [z], fun x k => ?_⟩
  --> x : ℕ → ℕ;  k : ∀ e < nE n, x e < rd (nh n) e
  --> ⊢ Rnd (up (nh n)) (nsum (rd (nh n)) (edges (nE n) (cnt n)) (facP n) x) (dec (nG0 (yO n + idx n x)))
  obtain ⟨i, j, -⟩ := idx_ok k
  --> i : idx n x < yN n;  j : idx n x / nsz n 1 = enc n 0 (nE n) x
  suffices leaf n (idx n x / nsz n 1) = nsum (rd (nh n)) (edges (nE n) (cnt n)) (facP n) x by have a := HF.round n h _ i; rw [this] at a; unfold Rnd; clear * - a; /-> a : (up (nh n) = 0 ∨ nsum (rd (nh n)) (edges (nE n) (cnt n)) (facP n) x ≤ dec (nG0 (yO n + idx n x))) ∧ (up (nh n) = 1 ∨ dec (nG0 (yO n + idx n x)) ≤ nsum (rd (nh n)) (edges (nE n) (cnt n)) (facP n) x)  ⊢ if up (nh n) = 0 then dec (nG0 (yO n + idx n x)) ≤ nsum (rd (nh n)) (edges (nE n) (cnt n)) (facP n) x else nsum (rd (nh n)) (edges (nE n) (cnt n)) (facP n) x ≤ dec (nG0 (yO n + idx n x)) -/ grind
  rw [j, leaf_eq, show edges _ (cnt n) = edges (nE n) (cls n) from List.filter_congr fun e _ => by rw [cls_eq]; clear * - h; grind, nsum_dig, nsz_eq]; scongr t
  --> t : ℕ;  ht : t < pv n 2 (nE n)
  --> ⊢ fac (nh n) (nv n) (lx n (enc n 0 (nE n) x) t 0) (lx n (enc n 0 (nE n) x) t 1) (lx n (enc n 0 (nE n) x) t 2) (lx n (enc n 0 (nE n) x) t 3) = facP n fun e => if e < nE n ∧ cls n e = 2 then dig n 2 t e else x e
  rw [facP, prod_eq_single_of_mem _ (mem_range.2 a) (by simp +contextual [b]), b _ a, if_pos rfl, pow_one, facW]
  have this (i) (l : i < 4) : lx n (enc n 0 (nE n) x) t i = let e := fe (nh n / 3) (nv n) i; if e < nE n ∧ cls n e = 2 then dig n 2 t e else x e := by
    specialize c i l; rw [lx_eq]; generalize fe .. = e at *
    --> e : ℕ;  c : e < nE n ∧ 0 < cnt n e
    --> ⊢ (if cls n e = 0 then dig n 0 (enc n 0 (nE n) x) e else dig n 2 t e) = let e := e; …
    have := And.intro ((enc_ok 0 k).2 e c.1) (And.intro (cls_eq n e) (cnt_le n e)); clear * - this h c; /-> this : (cls n e = 0 → dig n 0 (enc n 0 (nE n) x) e = x e) ∧ (cls n e = if cnt n e = 1 then if n < nl 1 then 0 else cnt (nk n 1) e else if cnt n e = 2 ∧ (n < nl 1 ∨ cnt (nk n 1) e = 1) then 2 else 3) ∧ cnt n e ≤ 2 -/ grind
  simp [this]
theorem node1 {G H V : ℕ → ℕ} {F : ℕ → ℕ → ℕ → ℕ → ℕ → ℕ → ℕ} (l) (hH : ∀ p, H p = if p < yO (nl l) then nG0 p else V (p - yO (nl l)))
    (hV : ∀ p, V p = let n := yW (yO (nl l) + p); let t := yO (nl l) + p - yO n; F (up (nh n)) (nA n 0 (t / nsz n 1)) (nA n 1 (t % nsz n 1)) (oO (4 * n + 2)) (oO (4 * n + 3)) (nsz n 2))
    (hF : ∀ u a b o q k, F u a b o q k = if k = 0 then 0 else fma u (F u a b o q (k - 1)) (G (a + oV (o + (k - 1)))) (G (b + oV (q + (k - 1))))) (ih : ∀ n, n < nl l ∧ (n < nl 1 ∨ nl (l - 1) ≤ n) → Node G n) (hl : l < 32 ∧ l ≠ 0 := by decide) :
    ∀ n, n < nl (l + 1) ∧ (n < nl 1 ∨ nl l ≤ n) → Node H n := fun n h => by
  --> ⊢ Node H n
  obtain ⟨a, -, b⟩ | ⟨l1, z | ⟨t, l2, l3⟩⟩ := HF.depth l hl.1 n h.1
  --> a : n < nl 1;  b : l = 0 ∨ yO n + yN n ≤ yO (nl l)
  · exact ⟨(node0 n a).1, fun x k => by rw [hH, if_pos (by have := (idx_ok k).1; omega)]; /-> x : ℕ → ℕ;  k : ∀ e < nE n, x e < rd (nh n) e  ⊢ Rnd (up (nh n)) (nsum (rd (nh n)) (edges (nE n) (cnt n)) (facP n) x) (dec (nG0 (yO n + idx n x))) -/ exact (node0 n a).2 x k⟩
  --> l1 : nl 1 ≤ n;  z : n < nl l
  · omega
  --> l1 : nl 1 ≤ n;  t : n < NT;  l2 : yO (nl l) ≤ yO n
  --> l3 : ∀ r < 2, nk n r < nl l ∧ (nk n r < nl 1 ∨ nl (l - 1) ≤ nk n r)
  obtain ⟨e, p, c⟩ := (HF.nodes n t).resolve_left l1.not_gt
  --> e : ∀ r < 2, nh (nk n r) = nh n;  p : ∀ p < nR (nh n / 3), ins n p = ins (nk n 0) p + ins (nk n 1) p
  --> c : ∀ e < nE n, cnt n e = cnt (nk n 0) e + cnt (nk n 1) e
  have E (r) (h : r < 2) : nE (nk n r) = nE n := by rw [nE_eq, e r h, nE_eq]
  have A := ih _ (l3 0 two_pos); have B := ih _ (l3 1 one_lt_two); have ⟨a1, a2⟩ := A; have ⟨b1, b2⟩ := B
  --> A : Node G (nk n 0);  B : Node G (nk n 1)
  --> a1 : ∀ p < nR (nh (nk n 0) / 3), ins (nk n 0) p ≠ 0 → ∀ i < 4, fe (nh (nk n 0) / 3) p i < nE (nk n 0) ∧ 0 < cnt (nk n 0) (fe (nh (nk n 0) / 3) p i)
  --> a2 : ∀ (x : ℕ → ℕ), (∀ e < nE (nk n 0), x e < rd (nh (nk n 0)) e) → Rnd (up (nh (nk n 0))) (nsum (rd (nh (nk n 0))) (edges (nE (nk n 0)) (cnt (nk n 0))) (facP (nk n 0)) x) (dec (G (yO (nk n 0) + idx (nk n 0) x)))
  --> b1 : ∀ p < nR (nh (nk n 1) / 3), ins (nk n 1) p ≠ 0 → ∀ i < 4, fe (nh (nk n 1) / 3) p i < nE (nk n 1) ∧ 0 < cnt (nk n 1) (fe (nh (nk n 1) / 3) p i)
  --> b2 : ∀ (x : ℕ → ℕ), (∀ e < nE (nk n 1), x e < rd (nh (nk n 1)) e) → Rnd (up (nh (nk n 1))) (nsum (rd (nh (nk n 1))) (edges (nE (nk n 1)) (cnt (nk n 1))) (facP (nk n 1)) x) (dec (G (yO (nk n 1) + idx (nk n 1) x)))
  simp only [e, E, Nat.reduceLT] at a1 a2 b1 b2
  --> a1 : ∀ p < nR (nh n / 3), ins (nk n 0) p ≠ 0 → ∀ i < 4, fe (nh n / 3) p i < nE n ∧ 0 < cnt (nk n 0) (fe (nh n / 3) p i)
  --> a2 : ∀ (x : ℕ → ℕ), (∀ e < nE n, x e < rd (nh n) e) → Rnd (up (nh n)) (nsum (rd (nh n)) (edges (nE n) (cnt (nk n 0))) (facP (nk n 0)) x) …
  --> b1 : ∀ p < nR (nh n / 3), ins (nk n 1) p ≠ 0 → ∀ i < 4, fe (nh n / 3) p i < nE n ∧ 0 < cnt (nk n 1) (fe (nh n / 3) p i)
  --> b2 : ∀ (x : ℕ → ℕ), (∀ e < nE n, x e < rd (nh n) e) → Rnd (up (nh n)) (nsum (rd (nh n)) (edges (nE n) (cnt (nk n 1))) (facP (nk n 1)) x) …
  refine ⟨fun q h z i k => ?_, fun x k => ?_⟩
  --> q : ℕ;  h : q < nR (nh n / 3);  z : ins n q ≠ 0;  i : ℕ;  k : i < 4
  --> ⊢ fe (nh n / 3) q i < nE n ∧ 0 < cnt n (fe (nh n / 3) q i)
  · clear * - a1 b1 p c h z k; grind
  --> x : ℕ → ℕ;  k : ∀ e < nE n, x e < rd (nh n) e
  --> ⊢ Rnd (up (nh n)) (nsum (rd (nh n)) (edges (nE n) (cnt n)) (facP n) x) (dec (H (yO n + idx n x)))
  obtain ⟨i, j⟩ := idx_ok k
  --> i : idx n x < yN n;  j : idx n x / nsz n 1 = enc n 0 (nE n) x ∧ idx n x % nsz n 1 = enc n 1 (nE n) x
  have o (q t) (h : q < 4) (k : t < pv n (min q 2) (nE n)) : oV (oO (4 * n + q) + t) = ∑ e ∈ range (nE n), dig n (min q 2) t e * stride (nk n (q % 2)) e := by
    rw [oV_eq, (HF.owner n ‹_›).2 q h t (nsz_eq .. ▸ k), show (4 * n + q) / 4 = n by omega, show (4 * n + q) % 4 = q by omega, show (4 * n + q) % 2 = q % 2 by omega, off_eq, offR_sum, Nat.add_sub_cancel_left]
  rw [hH, if_neg (by omega), hV, Nat.add_sub_cancel' (by omega)]; simp only [(HF.owner n t).1 _ i, Nat.add_sub_cancel_left, j]
  --> ⊢ Rnd (up (nh n)) … (dec (F (up (nh n)) (nA n 0 (enc n 0 (nE n) x)) (nA n 1 (enc n 1 (nE n) x)) (oO (4 * n + 2)) (oO (4 * n + 3)) (nsz n 2)))
  replace c (e h) := And.intro (c e h) (And.intro (cnt_le n e) (cls_eq n e)); simp only [l1.not_gt, if_false, false_or] at c
  --> c : ∀ e < nE n, … ∧ cnt n e ≤ 2 ∧ cls n e = if cnt n e = 1 then cnt (nk n 1) e else if cnt n e = 2 ∧ cnt (nk n 1) e = 1 then 2 else 3
  let X (r) := nsum (rd (nh n)) (edges (nE n) (cnt (nk n r))) (facP (nk n r))
  have pos (r y) : 0 ≤ X r y := nsum_nonneg fun _ => prod_nonneg fun _ _ => pow_nonneg (by
    --> r : ℕ;  y : ℕ → ℕ;  x✝ : x✝¹ ∈ range (nR (nh (nk n r) / 3))  ⊢ 0 ≤ facW (nh (nk n r)) x✝¹ x✝²
    rw [facW, fac_eq]; refine ite_nonneg (abs_nonneg _) (ite_nonneg (by simp) (mul_nonneg (mul_nonneg (by simp) (ite_nonneg (by simp) (by simp))) ?_)); unfold un bet; positivity) _
  refine (congrArg (Rnd _ · _) (?hb : nsum (rd (nh n)) (edges (nE n) (cls n)) (fun y => X 0 y * X 1 y) x = _)).mp ?ha; swap
  --> ⊢ Rnd (up (nh n)) (nsum (rd (nh n)) (edges (nE n) (cls n)) (fun y => X 0 y * X 1 y) x) …
  · rw [nsum_dig, nsz_eq]; refine dot_ok (fun s => G (nA n 0 (enc n 0 (nE n) x) + oV (oO (4 * n + 2) + s))) (fun s => G (nA n 1 (enc n 1 (nE n) x) + oV (oO (4 * n + 3) + s))) (hF _ _ _ _ _) (up_lt _) fun s hs => ⟨pos .., pos .., ?_⟩
    --> s : ℕ;  hs : s < pv n 2 (nE n)
    --> ⊢ Rnd (up (nh n)) (X 0 fun e => if e < nE n ∧ cls n e = 2 then dig n 2 s e else x e) (dec (G (nA n 0 (enc n 0 (nE n) x) + oV (oO (4 * n + 2) + s)))) ∧ Rnd (up (nh n)) (X 1 fun e => if e < nE n ∧ cls n e = 2 then dig n 2 s e else x e) (dec (G (nA n 1 (enc n 1 (nE n) x) + oV (oO (4 * n + 3) + s))))
    suffices ∀ r < 2, nA n r (enc n r (nE n) x) + oV (oO (4 * n + (r + 2)) + s) = yO (nk n r) + idx (nk n r) fun e => if e < nE n ∧ cls n e = 2 then dig n 2 s e else x e by
      --> this : ∀ r < 2, nA n r (enc n r (nE n) x) + oV (oO (4 * n + (r + 2)) + s) = yO (nk n r) + idx (nk n r) fun e => if e < nE n ∧ cls n e = 2 then dig n 2 s e else x e
      rw [this 0 two_pos, this 1 one_lt_two]; refine ⟨a2 _ ?z, b2 _ ?z⟩; intro e h; split_ifs with z; swap; /-> e : ℕ;  h : e < nE n;  z : ¬(e < nE n ∧ cls n e = 2)  ⊢ x e < rd (nh n) e -/ exact k e h
      --> e : ℕ;  h : e < nE n;  z : e < nE n ∧ cls n e = 2  ⊢ dig n 2 s e < rd (nh n) e
      rw [dig_eq, pv_succ, if_pos z.2, Nat.mod_mul_right_div_self]; /-> ⊢ s / pv n 2 e % rd (nh n) e < rd (nh n) e -/ exact Nat.mod_lt _ (k e h).pos
    intro r h; obtain ⟨a, b⟩ := enc_ok r k
    --> r : ℕ;  h : r < 2;  a : enc n r (nE n) x < pv n r (nE n)
    --> b : ∀ e < nE n, cls n e = r → dig n r (enc n r (nE n) x) e = x e
    rw [nA_eq, o r _ (by omega) (by simpa [h.le]), o _ s (by omega) (by simpa), add_assoc, ← sum_add_distrib, idx, E r h]; congr 1; scongr e
    --> e : ℕ;  he : e < nE n
    --> ⊢ dig n (min r 2) (enc n r (nE n) x) e * stride (nk n (r % 2)) e + dig n (min (r + 2) 2) s e * stride (nk n ((r + 2) % 2)) e = (if e < nE n ∧ cls n e = 2 then dig n 2 s e else x e) * stride (nk n r) e
    simp only [Nat.add_mod_right, Nat.mod_eq_of_lt h, ← add_mul, min_eq_left h.le, min_eq_right le_add_self]
    --> ⊢ (dig n r (enc n r (nE n) x) e + dig n 2 s e) * stride (nk n r) e = …
    by_cases z : cnt (nk n r) e = 1; swap; /-> z : ¬cnt (nk n r) e = 1 -/ · simp [stride_zero z]
    --> z : cnt (nk n r) e = 1
    congr 1; specialize c e he; specialize b e he; have d := @dig_zero n; clear * - b c d z h he; /-> b : cls n e = r → dig n r (enc n r (nE n) x) e = x e;  c : cnt n e = cnt (nk n 0) e + cnt (nk n 1) e ∧ cnt n e ≤ 2 ∧ cls n e = if cnt n e = 1 then cnt (nk n 1) e else if cnt n e = 2 ∧ cnt (nk n 1) e = 1 then 2 else 3;  d : ∀ {r e t : ℕ}, cls n e ≠ r → dig n r t e = 0  ⊢ dig n r (enc n r (nE n) x) e + dig n 2 s e = if e < nE n ∧ cls n e = 2 then dig n 2 s e else x e -/ interval_cases r <;> grind
  --> ⊢ nsum (rd (nh n)) (edges (nE n) (cls n)) (fun y => X 0 y * X 1 y) x = nsum (rd (nh n)) (edges (nE n) (cnt n)) (facP n) x
  rw [nsum_perm (l := edges _ (cnt n)) (k := edges (nE n) (cls n) ++ (edges (nE n) (cnt (nk n 1)) ++ edges (nE n) (cnt (nk n 0)))) (List.perm_iff_count.2 fun e => by
    --> e : ℕ
    --> ⊢ List.count e (edges (nE n) (cnt n)) = List.count e (edges (nE n) (cls n) ++ (edges (nE n) (cnt (nk n 1)) ++ edges (nE n) (cnt (nk n 0))))
    simp only [List.count_append, (List.nodup_range.filter _).count, List.mem_filter, List.mem_range]; specialize c e; clear * - c; grind), nsum_append]
  --> ⊢ … = nsum (rd (nh n)) (edges (nE n) (cls n)) (nsum (rd (nh n)) (edges (nE n) (cnt (nk n 1)) ++ edges (nE n) (cnt (nk n 0))) (facP n)) x
  refine nsum_eq fun y _ h => ?_
  --> y : ℕ → ℕ;  x✝ : ∀ e ∉ edges (nE n) (cls n), y e = x e
  --> h : ∀ (e : ℕ), e ∈ edges (nE n) (cls n) ∨ x e < rd (nh n) e → y e < rd (nh n) e
  --> ⊢ X 0 y * X 1 y = nsum (rd (nh n)) (edges (nE n) (cnt (nk n 1)) ++ edges (nE n) (cnt (nk n 0))) (facP n) y
  rw [nsum_append]; dsimp only [X]
  --> ⊢ nsum (rd (nh n)) (edges (nE n) (cnt (nk n 0))) (facP (nk n 0)) y * nsum (rd (nh n)) (edges (nE n) (cnt (nk n 1))) (facP (nk n 1)) y = nsum (rd (nh n)) (edges (nE n) (cnt (nk n 1))) (nsum (rd (nh n)) (edges (nE n) (cnt (nk n 0))) (facP n)) y
  have d (r) (h : r < 2) (e) (k : e < nE (nk n r) ∧ 0 < cnt (nk n r) e) : e ∉ edges (nE n) (cnt (nk n (1 - r))) := by
    specialize c e; clear * - c k h; /-> c : e < nE n → … -/ interval_cases r <;> grind
  refine (nsum_congr _ fun z h _ => ?_).symm
  --> z : ℕ → ℕ;  h : ∀ e ∉ edges (nE n) (cnt (nk n 1)), z e = y e
  --> x✝ : ∀ (e : ℕ), e ∈ edges (nE n) (cnt (nk n 1)) ∨ y e < rd (nh n) e → z e < rd (nh n) e
  --> ⊢ nsum (rd (nh n)) (edges (nE n) (cnt (nk n 0))) (facP n) z = … * facP (nk n 1) z
  rw [mul_comm, ← nsum_dep _ A.congr fun e k => h e (d 0 two_pos e k)]
  --> ⊢ … = facP (nk n 1) z * nsum (rd (nh n)) (edges (nE n) (cnt (nk n 0))) (facP (nk n 0)) z
  refine nsum_congr _ fun z h _ => ?_
  --> h✝ : ∀ e ∉ edges (nE n) (cnt (nk n 1)), z✝ e = y e
  --> x✝¹ : ∀ (e : ℕ), e ∈ edges (nE n) (cnt (nk n 1)) ∨ y e < rd (nh n) e → z✝ e < rd (nh n) e
  --> h : ∀ e ∉ edges (nE n) (cnt (nk n 0)), z e = z✝ e
  --> x✝ : ∀ (e : ℕ), e ∈ edges (nE n) (cnt (nk n 0)) ∨ z✝ e < rd (nh n) e → z e < rd (nh n) e
  --> ⊢ facP n z = facP (nk n 1) z✝ * facP (nk n 0) z
  rw [← B.congr _ _ fun e k => h e (d 1 one_lt_two e k)]; simp only [facP, e, Nat.reduceLT, ← prod_mul_distrib]
  --> ⊢ ∏ p ∈ range (nR (nh n / 3)), facW (nh n) p z ^ ins n p = ∏ x ∈ range (nR (nh n / 3)), facW (nh n) x z ^ ins (nk n 1) x * facW (nh n) x z ^ ins (nk n 0) x
  exact prod_congr rfl fun q h => by rw [p q (mem_range.1 h)]; /-> q : ℕ;  h : q ∈ range (nR (nh n / 3))  ⊢ facW (nh n) q z ^ (ins (nk n 0) q + ins (nk n 1) q) = facW (nh n) q z ^ ins (nk n 1) q * facW (nh n) q z ^ ins (nk n 0) q -/ ring
theorem node31 : ∀ n, n < nl 32 ∧ (n < nl 1 ∨ nl 31 ≤ n) → Node nG31 n := node1 31 nG31_eq nV31_eq nF31_eq <| node1 30 nG30_eq nV30_eq nF30_eq <| node1 29 nG29_eq nV29_eq nF29_eq <| node1 28 nG28_eq nV28_eq nF28_eq <| node1 27 nG27_eq nV27_eq nF27_eq <| node1 26 nG26_eq nV26_eq nF26_eq <| node1 25 nG25_eq nV25_eq nF25_eq <| node1 24 nG24_eq nV24_eq nF24_eq <| node1 23 nG23_eq nV23_eq nF23_eq <| node1 22 nG22_eq nV22_eq nF22_eq <| node1 21 nG21_eq nV21_eq nF21_eq <| node1 20 nG20_eq nV20_eq nF20_eq <| node1 19 nG19_eq nV19_eq nF19_eq <| node1 18 nG18_eq nV18_eq nF18_eq <| node1 17 nG17_eq nV17_eq nF17_eq <| node1 16 nG16_eq nV16_eq nF16_eq <| node1 15 nG15_eq nV15_eq nF15_eq <| node1 14 nG14_eq nV14_eq nF14_eq <| node1 13 nG13_eq nV13_eq nF13_eq <| node1 12 nG12_eq nV12_eq nF12_eq <| node1 11 nG11_eq nV11_eq nF11_eq <| node1 10 nG10_eq nV10_eq nF10_eq <| node1 9 nG9_eq nV9_eq nF9_eq <| node1 8 nG8_eq nV8_eq nF8_eq <| node1 7 nG7_eq nV7_eq nF7_eq <| node1 6 nG6_eq nV6_eq nF6_eq <| node1 5 nG5_eq nV5_eq nF5_eq <| node1 4 nG4_eq nV4_eq nF4_eq <| node1 3 nG3_eq nV3_eq nF3_eq <| node1 2 nG2_eq nV2_eq nF2_eq <| node1 1 nG1_eq nV1_eq nF1_eq <| fun n h => node0 n h.1
def dpx (h) := nsum (rd h) (.range (3 * nR (h / 3))) (fun x => ∏ p ∈ range (nR (h / 3)), facW h p x) 0
theorem dp_sum {h} (k : h < 3 * size 10 + 15) : Rnd (up h) (dpx h) (dp h) := by
  obtain ⟨a, b, c, d⟩ := HF.roots h k
  --> a : root h < NT ∧ nl 31 ≤ root h;  b : nh (root h) = h
  --> c : ∀ p < nR (h / 3), ins (root h) p = 1 ∨ 0 < p ∧ p < nC (h / 3)
  --> d : ∀ e < 3 * nR (h / 3), cnt (root h) e = 2 ∧ 0 < rd h e
  have := (node31 _ ⟨a.1, .inr a.2⟩).2 0; simp only [nE_eq, b] at this
  --> this : (∀ e < 3 * nR (h / 3), 0 e < rd h e) → Rnd (up h) (nsum (rd h) (edges (3 * nR (h / 3)) (cnt (root h))) (facP (root h)) 0) (dec (nG31 (yO (root h) + idx (root h) 0)))
  refine (congrArg₂ _ ?_ (by simp [dp_eq, idx])).mp (this fun e k => (d e k).2)
  --> ⊢ nsum (rd h) (edges (3 * nR (h / 3)) (cnt (root h))) (facP (root h)) 0 = dpx h
  rw [dpx]; congr 1; /-> ⊢ edges (3 * nR (h / 3)) (cnt (root h)) = List.range (3 * nR (h / 3)) -/ · simp +contextual [d]
  --> ⊢ facP (root h) = fun x => ∏ p ∈ range (nR (h / 3)), facW h p x
  ext x; rw [facP, b]; refine prod_congr rfl fun p k => ?_
  --> x : ℕ → ℕ;  p : ℕ;  k : p ∈ range (nR (h / 3))  ⊢ facW h p x ^ ins (root h) p = facW h p x
  obtain e | e := c p (mem_range.1 k); /-> e : ins (root h) p = 1 -/ exacts [by simp [e], by simp [facW, fac_eq, e, e.1.ne']]
end K

end
end

section -- K.Region


/-! Expanding a patch: boundary vectors are bounded by the scalar networks. -/
noncomputable section
namespace K
open Finset Function Net
open Numerics (opp nC nU nR nP pnb pe gst un wv src src3 dp dia erad ecode bn kind bet eta pcol dl sel rd MC)
variable {C Ω : Type} [Lat C] [Fintype C] [DecidableEq C] [Fintype Ω] [DecidableEq Ω] [HF]

theorem gst_lt (g) : gst g < 2 := by rw [Numerics.gst_eq]; /-> ⊢ (if g = 1 ∨ 4 ≤ g then 1 else 0) < 2 -/ split_ifs <;> omega
theorem geo1 {g} (h : g < Numerics.size 10 + 5) : 0 < nC g ∧ nC g ≤ nU g ∧ nU g ≤ nR g ∧ nR g ≤ nP g := ⟨by rw [Numerics.nC_eq]; positivity, by simp [HF.geo1 g h]⟩
@[simp] theorem div3 (p : ℕ) (i : Fin 3) : (3 * p + i) / 3 = p ∧ (3 * p + i) % 3 = i ∧ i.1 % 3 = i := by omega
structure Emb (G : ℕ) (φ : ℕ → Bool × C) : Prop where
  lt : G < Numerics.size 10 + 5
  inj : ∀ p < nP G, ∀ q < nP G, φ p = φ q → p = q
  adj : ∀ p < nR G, ∀ i, nb (φ p) i = φ (pnb G p i)
  simple : ∀ v : Bool × C, Injective (nb v)
def cutS (S : Finset (Bool × C)) (φ : ℕ → Bool × C) : ℕ → Finset (Bool × C)
  | 0 => S | j + 1 => (cutS S φ j).erase (φ j)
theorem mem_cutS {S φ j} {v : Bool × C} : v ∈ cutS S φ j ↔ v ∈ S ∧ ∀ p < j, v ≠ φ p := by
  induction j <;> simp [cutS, *]; /-> a✝ : v ∈ cutS S φ n✝ ↔ v ∈ S ∧ ∀ p < n✝, v ≠ φ p  ⊢ (¬v = φ n✝ ∧ v ∈ S ∧ ∀ p < n✝, ¬v = φ p) ↔ v ∈ S ∧ ∀ p ≤ n✝, ¬v = φ p -/ grind
theorem cutS_sub (S) (φ : ℕ → Bool × C) {j k} (h : j ≤ k) : cutS S φ k ⊆ cutS S φ j := by
  intro v; simp only [mem_cutS]; /-> v : Bool × C  ⊢ (v ∈ S ∧ ∀ p < k, v ≠ φ p) → v ∈ S ∧ ∀ p < j, v ≠ φ p -/ grind

def set3 (x : ℕ → ℕ) (j : ℕ) (a : Fin 3 → ℕ) : ℕ → ℕ := update (update (update x (3 * j) (a 0)) (3 * j + 1) (a 1)) (3 * j + 2) (a 2)
theorem set3_apply (x j a p) (i : Fin 3) : set3 x j a (3 * p + i) = if p = j then a i else x (3 * p + i) := by
  fin_cases i <;> simp only [set3, update_apply] <;> split_ifs <;> first | omega | rfl
structure Rel (g : ℕ) (φ : ℕ → Bool × C) (j : ℕ) (x : ℕ → ℕ) (c : Fin 3 → C → ℕ) : Prop where
  tail : ∀ e, 3 * j ≤ e → x e = 0
  lt : ∀ e < 3 * nR g, x e < erad g e
  val : ∀ p < j, ∀ i : Fin 3, get c (φ p) i = if j ≤ pnb g p i then opp (ecode g (3 * p + i) (x (3 * p + i))) else 0
  sup : ∀ v i, get c v i ≠ 0 → ∃ p < j, ed v i = ed (φ p) i
variable {g j : ℕ} {φ : ℕ → Bool × C} {x : ℕ → ℕ} {c : Fin 3 → C → ℕ}
theorem Emb.geo (E : Emb g φ) (p) (h : p < nR g) (i : Fin 3) : pnb g p i < nP g ∧ pnb g (pnb g p i) i = p ∧ pnb g p i ≠ p ∧ (nC g ≤ p ∨ pnb g p i < nR g) :=
  HF.geo2 g E.lt p h i i.2
theorem Emb.code (E : Emb g φ) (h : j < nR g) (i : Fin 3) : ecode g (3 * j + i) 0 = 0 ∧ ∀ a < erad g (3 * j + i), ecode g (3 * j + i) a < MC ∧
    (pnb g j i ≤ j → a = 0) ∧ (nR g ≤ pnb g j i → Ev (ecode g (3 * j + i) a)) := by
  have := HF.codes g E.lt (3 * j + i) (by omega); simp only [div3] at this; /-> this : 0 < erad g (3 * j + ↑i) ∧ (j < pnb g j ↑i ∨ erad g (3 * j + ↑i) = 1) ∧ ecode g (3 * j + ↑i) 0 = 0 ∧ ∀ a < erad g (3 * j + ↑i), ecode g (3 * j + ↑i) a < MC ∧ (pnb g j ↑i < nR g ∨ ecode g (3 * j + ↑i) a < 8 ∧ ecode g (3 * j + ↑i) a % 2 = 0) -/ grind
theorem Rel.zero (E : Emb g φ) : Rel g φ 0 0 0 := by constructor <;> simp +contextual [get, HF.codes g E.lt]
theorem Rel.step (R : Rel g φ j x c) (E : Emb g φ) (hj : j < nR g) {a} (m : a ∈ box fun i => erad g (3 * j + i)) :
    Rel g φ (j + 1) (set3 x j a) (mv c (φ j) fun i => opp (ecode g (3 * j + i) (a i))) := by
  rw [mem_box] at m; have ha (i) := And.intro (E.code hj i).1 ((E.code hj i).2 _ (m i)).2.1
  --> m : ∀ (i : Fin 3), a i < erad g (3 * j + ↑i)
  --> ha : ∀ (i : Fin 3), ecode g (3 * j + ↑i) 0 = 0 ∧ (pnb g j ↑i ≤ j → a i = 0)
  refine ⟨fun e h => ?_, fun e h => ?_, fun p hp i => ?_, fun v i => ?_⟩
  --> e : ℕ;  h : 3 * (j + 1) ≤ e  ⊢ set3 x j a e = 0
  · have := R.tail e; simp only [set3, update_apply]; /-> this : 3 * j ≤ e → x e = 0  ⊢ (if e = 3 * j + 2 then a 2 else if e = 3 * j + 1 then a 1 else if e = 3 * j then a 0 else x e) = 0 -/ split_ifs <;> omega
  --> e : ℕ;  h : e < 3 * nR g  ⊢ set3 x j a e < erad g e
  · simp only [set3, update_apply]; split_ifs <;> subst_vars; /-> h : 3 * j + 2 < 3 * nR g  ⊢ a 2 < erad g (3 * j + 2) -/ exacts [m 2, m 1, m 0, R.lt e h]
  --> p : ℕ;  hp : p < j + 1;  i : Fin 3
  --> ⊢ get … (φ p) i = if j + 1 ≤ pnb g p ↑i then opp (ecode g (3 * p + ↑i) (set3 x j a (3 * p + ↑i))) else 0
  · have g1 := geo1 E.lt; have g2 := E.geo j hj i; have g3 := E.geo p (by omega) i
    --> g1 : 0 < nC g ∧ nC g ≤ nU g ∧ nU g ≤ nR g ∧ nR g ≤ nP g
    --> g2 : pnb g j ↑i < nP g ∧ pnb g (pnb g j ↑i) ↑i = j ∧ pnb g j ↑i ≠ j ∧ (nC g ≤ j ∨ pnb g j ↑i < nR g)
    --> g3 : pnb g p ↑i < nP g ∧ pnb g (pnb g p ↑i) ↑i = p ∧ pnb g p ↑i ≠ p ∧ (nC g ≤ p ∨ pnb g p ↑i < nR g)
    rw [get_mv', set3_apply, E.adj j hj]
    --> ⊢ (if φ p = φ j ∨ φ p = φ (pnb g j ↑i) then opp (ecode g (3 * j + ↑i) (a i)) else get c (φ p) i) = if j + 1 ≤ pnb g p ↑i then opp (ecode g (3 * p + ↑i) (if p = j then a i else x (3 * p + ↑i))) else 0
    have i1 := E.inj p (by omega) j (by omega); have i2 := E.inj p (by omega) _ g2.1
    --> i1 : φ p = φ j → p = j;  i2 : φ p = φ (pnb g j ↑i) → p = pnb g j ↑i
    have v := R.val p; have := ha i
    --> v : p < j → ∀ (i : Fin 3), get c (φ p) i = if j ≤ pnb g p ↑i then opp (ecode g (3 * p + ↑i) (x (3 * p + ↑i))) else 0
    --> this : ecode g (3 * j + ↑i) 0 = 0 ∧ (pnb g j ↑i ≤ j → a i = 0)
    grind [opp_zero]
  --> v : Bool × C;  i : Fin 3
  --> ⊢ get (mv c (φ j) fun i => opp (ecode g (3 * j + ↑i) (a i))) v i ≠ 0 → ∃ p < j + 1, ed v i = ed (φ p) i
  · simp only [get_mv', ← ed_eq]; have := R.sup v i; /-> this : get c v i ≠ 0 → ∃ p < j, ed v i = ed (φ p) i  ⊢ (if ed v i = ed (φ j) i then opp (ecode g (3 * j + ↑i) (a i)) else get c v i) ≠ 0 → ∃ p < j + 1, ed v i = ed (φ p) i -/ grind
theorem Rel.exc (R : Rel g φ j x c) (E : Emb g φ) (hj : j ≤ nR g) {v i} (h : get c v i ≠ 0) :
    ∃ p < j, (v = φ p ∨ v = φ (pnb g p i)) ∧ j ≤ pnb g p i ∧ x (3 * p + i) ≠ 0 ∧
      get c v i = opp (ecode g (3 * p + i) (x (3 * p + i))) := by
  obtain ⟨p, hp, e⟩ := R.sup v i h
  --> p : ℕ;  hp : p < j;  e : ed v i = ed (φ p) i
  rw [show get c v i = _ from (congrArg (c i) e).trans (R.val p hp i)] at h ⊢
  --> h : (if j ≤ pnb g p ↑i then opp (ecode g (3 * p + ↑i) (x (3 * p + ↑i))) else 0) ≠ 0
  --> ⊢ ∃ p_1 < j, (v = φ p_1 ∨ v = φ (pnb g p_1 ↑i)) ∧ j ≤ pnb g p_1 ↑i ∧ x (3 * p_1 + ↑i) ≠ 0 ∧ (if j ≤ pnb g p ↑i then … else 0) = opp (ecode g (3 * p_1 + ↑i) (x (3 * p_1 + ↑i)))
  rw [ed_eq, E.adj p (by omega)] at e
  --> e : v = φ p ∨ v = φ (pnb g p ↑i)
  exact ⟨p, hp, e, by have := (E.code (hp.trans_le hj) i).1; clear * - this h; /-> this : ecode g (3 * p + ↑i) 0 = 0  ⊢ j ≤ pnb g p ↑i ∧ x (3 * p + ↑i) ≠ 0 ∧ … = opp (ecode g (3 * p + ↑i) (x (3 * p + ↑i))) -/ grind [opp_zero]⟩

variable (N : Net Ω) (T : Bool × C → Ten Ω Ω Ω) (S : Finset (Bool × C))
def Net.Ratio (s : ℕ) : Prop := ∀ S' ⊆ S, ∀ v, (1 - eta s) * |N.Z T (S'.erase v)| ≤ |N.Z T S'|
def Net.triv : Ten Ω Ω Ω := Matrix.of fun a p => if a = N.o ∧ p.1 = N.o ∧ p.2 = N.o then 1 else 0
def Net.Good1 (s : ℕ) (T : Ten Ω Ω Ω) (b : Bool) : Prop :=
  N.Sat T b (10 + s) ∧ hs (N.blk T b 0 - N.triv) ≤ max (dl 0 0 0 0) (dl 1 0 0 0)
def Net.Good (s : ℕ) : Prop := ∀ v, N.Good1 s (T v) v.1
variable {N T S}
def wv3 (g p : ℕ) (x : ℕ → ℕ) : ℝ := if p = 0 then facW (3 * g) 0 x else if p < nC g then 1 else wv g p (x (pe g p 0)) (x (pe g p 1)) (x (pe g p 2))
def pre (g j : ℕ) (x : ℕ → ℕ) := ∏ p ∈ range j, wv3 g p x
def un3 (g : ℕ) (x : ℕ → ℕ) := ∏ p ∈ range (nR g), ∏ i : Fin 3, un g p i (x (3 * p + i))
def rest (g j : ℕ) := nsum (erad g) (List.range' (3 * j) (3 * (nR g - j)))
theorem rest_succ (F x) (h : j < nR g) : rest g j F x = ∑ a ∈ box fun i => erad g (3 * j + i), rest g (j + 1) F (set3 x j a) := by
  rw [rest, show 3 * (nR g - j) = 3 * (nR g - (j + 1)) + 3 by omega, box, sum_pi3]; /-> ⊢ nsum (erad g) (List.range' (3 * j) (3 * (nR g - (j + 1)) + 3)) F x = ∑ a ∈ range (erad g (3 * j + ↑0)), ∑ b ∈ range (erad g (3 * j + ↑1)), ∑ c ∈ range (erad g (3 * j + ↑2)), rest g (j + 1) F (set3 x j ![a, b, c]) -/ rfl
@[simp] theorem pre_pos : 0 ≤ pre g j x := prod_nonneg fun _ _ => by
  --> ⊢ 0 ≤ wv3 g x✝¹ x
  simp only [wv3, Numerics.wv_eq]; /-> ⊢ 0 ≤ if x✝¹ = 0 then facW (3 * g) 0 x else if x✝¹ < nC g then 1 else ↑(sel g x✝¹ (x (pe g x✝¹ 0)) (x (pe g x✝¹ 1)) (x (pe g x✝¹ 2))) * if sel g x✝¹ (x (pe g x✝¹ 0)) (x (pe g x✝¹ 1)) (x (pe g x✝¹ 2)) = 0 then 0 else bn (kind g x✝¹) (Numerics.flat (Numerics.isout g x✝¹ 0) (Numerics.isout g x✝¹ 1) (Numerics.isout g x✝¹ 2)) (pcol g x✝¹ 0 (x (pe g x✝¹ 0))) (pcol g x✝¹ 1 (x (pe g x✝¹ 1))) (pcol g x✝¹ 2 (x (pe g x✝¹ 2))) -/ split_ifs <;> simp [mul_nonneg, facW, Numerics.fac_eq]
theorem Emb.cover (E : Emb g φ) (h : j < nR g) (k : ¬(g = 4 ∧ j < nC g)) {y : Fin 3 → ℕ} (l : ∀ i : Fin 3, y i < Numerics.inr g j i) :
    Cover (j < pnb g j ·) (fun i => erad g (3 * j + i)) (fun i => ecode g (3 * j + i)) fun a => wf (sel g j) (y + a) := by
  refine ⟨fun i a k => by have := E.code h i; grind, fun m z => ?_⟩
  --> m : Fin 3 → ℕ;  z : ∀ (i : Fin 3), m i < Numerics.MA * (decide (j < pnb g j ↑i)).toNat + 1
  --> ⊢ ∑ a ∈ box fun i => erad g (3 * j + ↑i), wf (sel g j) (y + a) * ∏ i, Numerics.mem (ecode g (3 * j + ↑i) (a i)) (m i) = 1
  simp only [box, sum_pi3, Fin.prod_univ_three]; simp only [Bool.toNat, Bool.cond_decide] at z
  --> z : ∀ (i : Fin 3), m i < (Numerics.MA * if j < pnb g j ↑i then 1 else 0) + 1
  --> ⊢ ∑ a ∈ range (erad g (3 * j + ↑0)), ∑ b ∈ range (erad g (3 * j + ↑1)), ∑ c ∈ range (erad g (3 * j + ↑2)), wf (sel g j) (y + ![a, b, c]) * (Numerics.mem (ecode g (3 * j + ↑0) (![a, b, c] 0)) (m 0) * Numerics.mem (ecode g (3 * j + ↑1) (![a, b, c] 1)) (m 1) * Numerics.mem (ecode g (3 * j + ↑2) (![a, b, c] 2)) (m 2)) = 1
  exact (HF.cover g E.lt j h _ (l 0) _ (l 1) _ (l 2)).resolve_left k _ (z 0) _ (z 1) _ (z 2)
def Down (N : Net Ω) (T : Bool × C → Ten Ω Ω Ω) (S : Finset (Bool × C)) (g : ℕ) (φ : ℕ → Bool × C) (F : (ℕ → ℕ) → ℝ) (j : ℕ) : Prop :=
  ∀ x c, Rel g φ j x c → pre g j x * N.nn T (cutS S φ j) c ≤ rest g j F x
theorem Down.down {F k} (H : Down N T S g φ F k) (E : Emb g φ) (D : ∀ j < nR g, φ j ∈ S → N.Sat (T (φ j)) (φ j).1 (kind g j))
    (hk : k ≤ nR g) (l : j ≤ k) : nC g ≤ j → Down N T S g φ F j := by
  induction l using Nat.decreasingInduction with | self => exact fun _ => H | of_succ j l ih => ?_
  --> l : j < k;  ih : nC g ≤ j + 1 → Down N T S g φ F (j + 1)
  intro hc x c R; have hj := l.trans_le hk; have g1 := geo1 E.lt; have g2 := E.geo
  --> hc : nC g ≤ j;  x : ℕ → ℕ;  c : Fin 3 → C → ℕ;  R : Rel g φ j x c;  hj : j < nR g
  --> g1 : 0 < nC g ∧ nC g ≤ nU g ∧ nU g ≤ nR g ∧ nR g ≤ nP g
  --> g2 : ∀ p < nR g, ∀ (i : Fin 3), pnb g p ↑i < nP g ∧ pnb g (pnb g p ↑i) ↑i = p ∧ pnb g p ↑i ≠ p ∧ (nC g ≤ p ∨ pnb g p ↑i < nR g)
  --> ⊢ pre g j x * N.nn T (cutS S φ j) c ≤ rest g j F x
  have o (i : Fin 3) (h : j < pnb g j i) : get c (φ j) i = 0 := by
    by_contra k
    --> H : Down N T S g φ F k✝;  hk : k✝ ≤ nR g;  l : j < k✝;  k : ¬get c (φ j) i = 0  ⊢ False
    obtain ⟨p, hp, e | e, -⟩ := R.exc E hj.le k <;> have g3 := g2 p (by omega) i <;> cases E.inj _ (by omega) _ (by omega) e <;> omega
  have n (i : Fin 3) (h : ¬j < pnb g j i) : pe g j i = 3 * pnb g j i + i ∧ get c (φ j) i = opp (ecode g (3 * pnb g j i + i) (x (3 * pnb g j i + i))) := by
    obtain ⟨-, e, k, -⟩ := g2 j hj i
    --> H : Down N T S g φ F k✝;  hk : k✝ ≤ nR g;  l : j < k✝;  e : pnb g (pnb g j ↑i) ↑i = j
    --> k : pnb g j ↑i ≠ j
    rw [← get_nb, E.adj j hj, R.val _ (by omega)]; /-> ⊢ pe g j ↑i = 3 * pnb g j ↑i + ↑i ∧ (if j ≤ pnb g (pnb g j ↑i) ↑i then … else 0) = opp (ecode g (3 * pnb g j ↑i + ↑i) (x (3 * pnb g j ↑i + ↑i))) -/ simp [e, Numerics.pe_eq, not_lt.1 h]
  refine (mul_le_l (N.step T (E.cover hj (by omega) (y := fun i => if j < pnb g j i then 0 else x (pe g j i)) fun i => ?_)
    (fun h => D j hj (mem_cutS.1 h).1) c (fun i => ?_) (by simpa using o)
    fun i h k => (mem_cutS.1 k).2 _ (by have := g2 j hj i; simp at h; omega) (E.adj j hj i))).trans ?_
  --> i : Fin 3  ⊢ (if j < pnb g j ↑i then 0 else x (pe g j ↑i)) < Numerics.inr g j ↑i
  · rw [Numerics.inr_eq]; split_ifs with h; /-> h : j < pnb g j ↑i  ⊢ 0 < 1 -/ exacts [one_pos, R.lt _ (by have := n i h; /-> h : ¬j < pnb g j ↑i;  this : pe g j ↑i = 3 * pnb g j ↑i + ↑i ∧ get c (φ j) i = opp (ecode g (3 * pnb g j ↑i + ↑i) (x (3 * pnb g j ↑i + ↑i)))  ⊢ pe g j ↑i < 3 * nR g -/ omega)]
  --> i : Fin 3  ⊢ get c (φ j) i < MC
  · by_cases h : j < pnb g j i; /-> h : j < pnb g j ↑i -/ · rw [o i h]; /-> ⊢ 0 < MC -/ exact MC_ge.trans' (by simp)
    --> h : ¬j < pnb g j ↑i
    rw [(n i h).2]; /-> ⊢ opp (ecode g (3 * pnb g j ↑i + ↑i) (x (3 * pnb g j ↑i + ↑i))) < MC -/ exact opp_lt ((E.code (by omega) i).2 _ (R.lt _ (by omega))).1
  --> ⊢ pre g j x * ∑ a ∈ box fun i => erad g (3 * j + ↑i), (↑(wf (sel g j) ((fun i => if j < pnb g j ↑i then 0 else x (pe g j ↑i)) + a)) * wf (bn (kind g j) (fl fun x => decide (j < pnb g j ↑x))) fun i => get c (φ j) i + ecode g (3 * j + ↑i) (a i)) * N.nn T ((cutS S φ j).erase (φ j)) (mv c (φ j) fun i => opp (ecode g (3 * j + ↑i) (a i))) ≤ rest g j F x
  rw [rest_succ _ _ hj, mul_sum]; refine sum_le_sum fun a m => le_trans (le_of_eq ?_) (ih hc.step _ _ (R.step E hj m))
  --> a : Fin 3 → ℕ;  m : a ∈ box fun i => erad g (3 * j + ↑i)
  --> ⊢ pre g j x * (… * …) = pre g (j + 1) (set3 x j a) * N.nn T (cutS S φ (j + 1)) (mv c (φ j) fun i => opp (ecode g (3 * j + ↑i) (a i)))
  have e (i : Fin 3) : (if j < pnb g j i then 0 else x (pe g j i)) + a i = set3 x j a (pe g j i) ∧
      get c (φ j) i + ecode g (3 * j + i) (a i) = pcol g j i (set3 x j a (pe g j i)) := by
    by_cases h : j < pnb g j i; · simp [h, o i h, h.le, Numerics.pcol_eq, Numerics.pe_eq, set3_apply]
    --> h : ¬j < pnb g j ↑i
    simp [h, n i h, Numerics.pcol_eq, set3_apply, g2 j hj i, ((E.code hj i).2 _ (mem_box.1 m i)).2.1 (not_lt.1 h), E.code hj i]
  rw [← mul_assoc, pre, pre, prod_range_succ]; congr 2
  --> ⊢ ∏ p ∈ range j, wv3 g p x = ∏ x_1 ∈ range j, wv3 g x_1 (set3 x j a)
  · refine prod_congr rfl fun p h => ?_; rw [mem_range] at h
    --> p : ℕ;  h : p < j  ⊢ wv3 g p x = wv3 g p (set3 x j a)
    have this (e) (h : e < 3 * j) : set3 x j a e = x e := by simp only [set3, update_apply]; /-> ⊢ (if e = 3 * j + 2 then a 2 else if e = 3 * j + 1 then a 1 else if e = 3 * j then a 0 else x e) = x e -/ split_ifs <;> omega
    have f (i) (h : i < 4) := this (Numerics.fe g 0 i) (by rw [Numerics.fe_eq, Numerics.pe_eq]; rw [Numerics.nC_eq] at hc; clear * - hc h; /-> hc : (if g = 4 then 6 else 1) ≤ j;  i : ℕ;  h : i < 4  ⊢ (if g = 4 ∧ 0 = 0 then if i = 3 then 6 else if i = 0 then 1 else 5 * i else 3 * min 0 (pnb g 0 (i % 3)) + i % 3) < 3 * j -/ grind)
    --> f : ∀ i < 4, set3 x j a (Numerics.fe g 0 i) = x (Numerics.fe g 0 i)
    simp (disch := omega) [wv3, facW, f, Numerics.pe_eq, this]
  --> ⊢ … = wv3 g j (set3 x j a)
  · simp only [wf, Pi.add_apply, e]
    --> ⊢ ↑(sel g j (set3 x j a (pe g j ↑0)) (set3 x j a (pe g j ↑1)) (set3 x j a (pe g j ↑2))) * bn (kind g j) … (pcol g j (↑0) (set3 x j a (pe g j ↑0))) (pcol g j (↑1) (set3 x j a (pe g j ↑1))) (pcol g j (↑2) (set3 x j a (pe g j ↑2))) = wv3 g j (set3 x j a)
    simp +contextual [wv3, hc.not_gt, (g1.1.trans_le hc).ne', Numerics.wv_eq, fl, Numerics.isout_eq, Bool.toNat, cond_eq_ite]

theorem Rel.wgt_eq (R : Rel g φ (nR g) x c) (E : Emb g φ) : un3 g x = wgt (gst g) c := by
  have b := (eta_ok (gst_lt g)).1; have g1 := geo1 E.lt
  --> b : bet (gst g) 0 = 1;  g1 : 0 < nC g ∧ nC g ≤ nU g ∧ nU g ≤ nR g ∧ nR g ≤ nP g
  have e (p) (h : p ∈ range (nR g)) (i : Fin 3) : un g p i (x (3 * p + i)) = bet (gst g) (get c (φ p) i) := by
    rw [mem_range] at h; rw [R.val p h, Numerics.un_eq]; split_ifs <;> try omega
    --> h : p < nR g;  h✝¹ : pnb g p ↑i < nR g;  h✝ : ¬nR g ≤ pnb g p ↑i  ⊢ 1 = bet (gst g) 0
    exacts [by simp [b], by rw [opp_even (((E.code h i).2 _ (R.lt _ (by omega))).2.2 ‹_›).2]]
  refine prod_comm.trans (prod_congr rfl fun i _ => prod_bij_ne_one (fun p _ _ => ed (φ p) i) (by simp) (fun p a _ q h k e => ?_) (fun v _ h => ?_) fun p h _ => e p h i)
  --> i : Fin 3;  x✝¹ : i ∈ univ;  p : ℕ;  a : p ∈ range (nR g);  x✝ : un g p (↑i) (x (3 * p + ↑i)) ≠ 1
  --> q : ℕ;  h : q ∈ range (nR g);  k : un g q (↑i) (x (3 * q + ↑i)) ≠ 1;  e : ed (φ p) i = ed (φ q) i
  --> ⊢ p = q
  · simp [Numerics.un_eq] at a h k; rw [ed_eq, E.adj q h] at e; have := E.geo q h i
    --> e : φ p = φ q ∨ φ p = φ (pnb g q ↑i);  a : p < nR g;  h : q < nR g
    --> k : nR g ≤ pnb g q ↑i ∧ ¬bet (gst g) (ecode g (3 * q + ↑i) (x (3 * q + ↑i))) = 1
    --> this : pnb g q ↑i < nP g ∧ pnb g (pnb g q ↑i) ↑i = q ∧ pnb g q ↑i ≠ q ∧ (nC g ≤ q ∨ pnb g q ↑i < nR g)
    obtain e | e := e <;> have := E.inj _ (by omega) _ (by omega) e <;> omega
  --> i : Fin 3;  x✝¹ : i ∈ univ;  v : C;  x✝ : v ∈ univ;  h : bet (gst g) (c i v) ≠ 1
  --> ⊢ ∃ a, ∃ (_ : a ∈ range (nR g)) (_ : un g a (↑i) (x (3 * a + ↑i)) ≠ 1), ed (φ a) i = v
  · obtain ⟨p, a, (rfl : v = _)⟩ := R.sup (false, v) i fun k => h ((congrArg _ k).trans b)
    --> p : ℕ;  a : p < nR g;  x✝ : ed (φ p) i ∈ univ;  h : bet (gst g) (c i (ed (φ p) i)) ≠ 1
    --> ⊢ ∃ a, ∃ (_ : a ∈ range (nR g)) (_ : un g a (↑i) (x (3 * a + ↑i)) ≠ 1), ed (φ a) i = ed (φ p) i
    exact ⟨p, by simpa, by rwa [e p (by simpa)], rfl⟩

theorem region (E : Emb g φ) (G : N.Good T (gst g)) (Q : N.Ratio T (cutS S φ 1) (gst g)) (D : ∀ j < nR g, φ j ∈ S → N.Sat (T (φ j)) (φ j).1 (kind g j)) :
    ∃ F, Down N T S g φ F (nC g) ∧ rest g 0 F 0 ≤ dia g * |N.Z T (cutS S φ (nC g))| := by
  obtain ⟨c0, cu, ur, rp⟩ := geo1 E.lt; have g2 := E.geo; obtain ⟨b1, e0, -, e1⟩ := eta_ok (gst_lt g)
  --> c0 : 0 < nC g;  cu : nC g ≤ nU g;  ur : nU g ≤ nR g;  rp : nR g ≤ nP g
  --> g2 : ∀ p < nR g, ∀ (i : Fin 3), pnb g p ↑i < nP g ∧ pnb g (pnb g p ↑i) ↑i = p ∧ pnb g p ↑i ≠ p ∧ (nC g ≤ p ∨ pnb g p ↑i < nR g)
  --> b1 : bet (gst g) 0 = 1;  e0 : 0 ≤ eta (gst g);  e1 : 0 < 1 - eta (gst g)
  let Z (j) := |N.Z T (cutS S φ (nC g))| / (1 - eta (gst g)) ^ (j : ℕ)
  have z (j) (h : nC g ≤ j) : |N.Z T (cutS S φ j)| ≤ Z j := by
    rw [le_div_iff₀' (pow_pos e1 _)]; induction j, h using Nat.le_induction with
    --> ⊢ (1 - eta (gst g)) ^ nC g * |N.Z T (cutS S φ (nC g))| ≤ |N.Z T (cutS S φ (nC g))|
    | base => exact mul_le_of_le_one_left (by simp) (pow_le_one₀ e1.le (by linarith))
    --> ih : (1 - eta (gst g)) ^ j * |N.Z T (cutS S φ j)| ≤ |N.Z T (cutS S φ (nC g))|
    --> ⊢ (1 - eta (gst g)) ^ (j + 1) * |N.Z T (cutS S φ (j + 1))| ≤ |N.Z T (cutS S φ (nC g))|
    | succ j h ih => grw [pow_succ, mul_assoc, cutS, Q _ (cutS_sub _ _ (by omega)), ih]
  let F (x) := pre g (nR g) x * un3 g x
  have outer : Down N T S g φ (F · * Z (nR g)) (nR g) := fun x c R => by
    --> x : ℕ → ℕ;  c : Fin 3 → C → ℕ;  R : Rel g φ (nR g) x c
    --> ⊢ pre g (nR g) x * N.nn T (cutS S φ (nR g)) c ≤ rest g (nR g) (fun x => F x * Z (nR g)) x
    rw [rest, Nat.sub_self]; refine le_trans ?_ (mul_assoc ..).ge; grw [R.wgt_eq E, ← z _ (by omega)] <;> try simp
    --> ⊢ pre g (nR g) x * N.nn T (cutS S φ (nR g)) c ≤ pre g (nR g) x * (wgt (gst g) c * |N.Z T (cutS S φ (nR g))|)
    refine mul_le_l (crude (gst_lt g) E.simple N T _ (fun v => (G v).1) (fun _ h => Q _ (h.trans (cutS_sub _ _ (by omega)))) c (fun v i => ?_) fun v hv => ?_)
    --> v : Bool × C;  i : Fin 3  ⊢ Ev (get c v i)
    · by_cases h : get c v i = 0; /-> h : get c v i = 0 -/ · simp [h, Ev]
      --> h : ¬get c v i = 0
      obtain ⟨p, hp, -, a, b, e⟩ := R.exc E le_rfl h
      --> p : ℕ;  hp : p < nR g;  a : nR g ≤ pnb g p ↑i;  b : x (3 * p + ↑i) ≠ 0
      --> e : get c v i = opp (ecode g (3 * p + ↑i) (x (3 * p + ↑i)))
      have := ((E.code hp i).2 _ (R.lt _ (by omega))).2.2 a; /-> this : Ev (ecode g (3 * p + ↑i) (x (3 * p + ↑i))) -/ rwa [e, opp_even this.2]
    --> v : Bool × C;  hv : v ∈ cutS S φ (nR g)  ⊢ ∃ i, get c v i = 0
    by_contra! h
    --> h : ∀ (i : Fin 3), get c v i ≠ 0  ⊢ False
    obtain ⟨p, hp, e, a, -⟩ := R.exc E le_rfl (h 0)
    --> p : ℕ;  hp : p < nR g;  e : v = φ p ∨ v = φ (pnb g p ↑0);  a : nR g ≤ pnb g p ↑0
    have this (i : Fin 3) : pnb g (pnb g p 0) i < nR g := by
      obtain ⟨q, hq, e', -⟩ := R.exc E le_rfl (h i)
      --> q : ℕ;  hq : q < nR g;  e' : v = φ q ∨ v = φ (pnb g q ↑i)
      rwa [show pnb g p 0 = _ from E.inj _ (g2 p hp 0).1 _ (g2 q hq i).1 ((e.resolve_left ((mem_cutS.1 hv).2 p hp)).symm.trans
        (e'.resolve_left ((mem_cutS.1 hv).2 q hq))), (g2 q hq i).2.1]
    obtain ⟨-, -, -, k | k | k | k, -⟩ := HF.geo3 g E.lt _ (g2 p hp 0).1
    --> k : pnb g p ↑0 < nR g
    exacts [a.not_gt k, k.not_gt (this 0), k.not_gt (this 1), k.not_gt (this 2)]
  let I (m : ℕ) (f : (ℕ → ℕ) → ℝ) (y : ℕ → ℕ) := @ite _ _ (List.decidableBAll (fun e => y e < rd (3 * g + m) e) (.range (3 * nR g))) (f y) 0
  have d {m} (h : m < 3) := div3 g ⟨m, h⟩; simp only at d
  --> d : ∀ {m : ℕ}, m < 3 → (3 * g + m) / 3 = g ∧ (3 * g + m) % 3 = m ∧ m % 3 = m
  refine ⟨fun y => (F y - I 1 F y) * Z (nR g) + I 2 (pre g (nU g)) y * Z (nU g), Down.down (fun x c R => ?_) E D ur cu le_rfl, ?_⟩
  --> x : ℕ → ℕ;  c : Fin 3 → C → ℕ;  R : Rel g φ (nU g) x c
  --> ⊢ pre g (nU g) x * N.nn T (cutS S φ (nU g)) c ≤ rest g (nU g) (fun y => (F y - I 1 F y) * Z (nR g) + I 2 (pre g (nU g)) y * Z (nU g)) x
  · by_cases! h : ∀ p < nU g, ∀ i : Fin 3, nU g ≤ pnb g p i → x (3 * p + i) = 0
    --> h : ∀ p < nU g, ∀ (i : Fin 3), nU g ≤ pnb g p ↑i → x (3 * p + ↑i) = 0
    · obtain rfl : c = 0 := by
        ext i e; by_contra k
        --> i : Fin 3;  e : C;  k : ¬c i e = 0 i e  ⊢ False
        obtain ⟨p, hp, -, a, b, -⟩ := R.exc E ur (v := (false, e)) k
        --> p : ℕ;  hp : p < nU g;  a : nU g ≤ pnb g p ↑i;  b : x (3 * p + ↑i) ≠ 0
        exact b (h p hp i a)
      --> ⊢ pre g (nU g) x * N.nn T (cutS S φ (nU g)) 0 ≤ …
      have p (y) : 0 ≤ (F y - I 1 F y) * Z (nR g) := mul_nonneg (by
        --> y : ℕ → ℕ  ⊢ 0 ≤ F y - I 1 F y
        simp only [I]; split_ifs <;> simp; exact mul_nonneg pre_pos (by unfold un3 un bet; positivity)) (by positivity)
      refine le_trans (le_add_of_nonneg_of_le (p x) ?_) (le_nsum (fun y => add_nonneg (p y) (mul_nonneg (ite_nonneg pre_pos le_rfl) (by positivity)))
        fun e h => R.lt e (by rw [List.mem_range'_1] at h; /-> e : ℕ;  h : 3 * nU g ≤ e ∧ e < 3 * nU g + 3 * (nR g - nU g)  ⊢ e < 3 * nR g -/ omega))
      --> ⊢ … ≤ (if ∀ x_1 ∈ List.range (3 * nR g), x x_1 < rd (3 * g + 2) x_1 then pre g (nU g) x else 0) * Z (nU g)
      rw [nn_zero]; refine mul_le (if_pos fun e k => ?_).ge (z _ cu)
      --> e : ℕ;  k : e ∈ List.range (3 * nR g)  ⊢ x e < rd (3 * g + 2) e
      have a := R.tail e; have b := R.lt e; have c (k) := h (e / 3) k ⟨e % 3, by omega⟩
      --> a : 3 * nU g ≤ e → x e = 0;  b : e < 3 * nR g → x e < erad g e
      --> c : e / 3 < nU g → nU g ≤ pnb g (e / 3) ↑⟨e % 3, ⋯⟩ → x (3 * (e / 3) + ↑⟨e % 3, ⋯⟩) = 0
      simp only [Numerics.rd_eq, d, Nat.reduceLT, Nat.div_add_mod] at c ⊢; clear * - a b c k; /-> c : e / 3 < nU g → nU g ≤ pnb g (e / 3) (e % 3) → x e = 0  ⊢ x e < if True ∧ 3 * nU g ≤ e ∨ 2 ≠ 0 ∧ e < 3 * nU g ∧ nU g ≤ pnb g (e / 3) (e % 3) then 1 else erad g e -/ grind
    --> h : ∃ p < nU g, ∃ i, nU g ≤ pnb g p ↑i ∧ x (3 * p + ↑i) ≠ 0
    obtain ⟨p, hp, i, a, b⟩ := h
    --> p : ℕ;  hp : p < nU g;  i : Fin 3;  a : nU g ≤ pnb g p ↑i;  b : x (3 * p + ↑i) ≠ 0
    refine (outer.down E D le_rfl ur cu x c R).trans_eq (nsum_eq fun y k _ => ?_)
    --> y : ℕ → ℕ;  k : ∀ e ∉ List.range' (3 * nU g) (3 * (nR g - nU g)), y e = x e
    --> x✝ : ∀ (e : ℕ), e ∈ List.range' (3 * nU g) (3 * (nR g - nU g)) ∨ x e < erad g e → y e < erad g e
    --> ⊢ F y * Z (nR g) = (F y - I 1 F y) * Z (nR g) + I 2 (pre g (nU g)) y * Z (nU g)
    have this (m f) (h : m ≠ 0 ∧ m < 3) : I m f y = 0 := if_neg fun z => by
      --> m : ℕ;  f : (ℕ → ℕ) → ℝ;  h : m ≠ 0 ∧ m < 3;  z : ∀ x ∈ List.range (3 * nR g), y x < rd (3 * g + m) x
      --> ⊢ False
      simpa [Numerics.rd_eq, d, h, a, b, k (3 * p + i) (by rw [List.mem_range'_1]; omega), show 3 * p + i < 3 * nU g by omega] using z (3 * p + i) (by simp; /-> ⊢ 3 * p + ↑i < 3 * nR g -/ omega)
    simp [this]
  --> ⊢ rest g 0 (fun y => (F y - I 1 F y) * Z (nR g) + I 2 (pre g (nU g)) y * Z (nU g)) 0 ≤ dia g * |N.Z T (cutS S φ (nC g))|
  have lin (l x f h k a b) : nsum (erad g) l (fun y => (f y - h y) * a + k y * b) x = (nsum (erad g) l f x - nsum (erad g) l h x) * a + nsum (erad g) l k x * b := by
    clear * -; induction l generalizing x <;> simp [nsum, *, sum_add_distrib, ← sum_mul]
  have w {m} (h : m < 3) (y) : ∏ p ∈ range (nR g), facW (3 * g + m) p y = ∏ p ∈ range (if m = 2 then nU g else nR g), wv3 g p y * ∏ i : Fin 3, un g p i (y (3 * p + i)) := by
    refine (prod_subset_one_on_sdiff (by split_ifs <;> simp [ur]) (fun p k => ?_) fun p k => ?_).symm <;> simp at k
    --> p : ℕ;  k : p < nR g ∧ (if m = 2 then nU g else nR g) ≤ p  ⊢ facW (3 * g + m) p y = 1
    · rw [facW, Numerics.fac_eq]; simp only [d h]; clear * - k c0 cu; /-> ⊢ (if p = 0 then |src g (y (Numerics.fe g p 0)) (y (Numerics.fe g p 1)) (y (Numerics.fe g p 2)) (y (Numerics.fe g p 3))| else if p < nC g ∨ m = 2 ∧ nU g ≤ p then 1 else wv g p (y (Numerics.fe g p 0)) (y (Numerics.fe g p 1)) (y (Numerics.fe g p 2)) * (un g p 0 (y (Numerics.fe g p 0)) * un g p 1 (y (Numerics.fe g p 1)) * un g p 2 (y (Numerics.fe g p 2)))) = 1 -/ grind
    --> p : ℕ;  k : p < if m = 2 then nU g else nR g
    --> ⊢ wv3 g p y * ∏ i, un g p (↑i) (y (3 * p + ↑i)) = facW (3 * g + m) p y
    obtain ⟨a, b⟩ : p < nR g ∧ ¬(m = 2 ∧ nU g ≤ p) := by split_ifs at k <;> omega
    by_cases l : p < nC g; /-> l : p < nC g -/ · simp +contextual [wv3, facW, Numerics.fac_eq, d h, l, Numerics.un_eq, fun i => (g2 p a i).2.2.2.resolve_left l.not_ge]
    --> l : ¬p < nC g
    have this (i) : un g p i (y (pe g p i)) = un g p i (y (3 * p + i)) := ite_congr rfl (fun _ => rfl) fun h => by rw [Numerics.pe_eq, min_eq_left (by omega)]
    simp [wv3, facW, Numerics.fac_eq, d h, l, b, show p ≠ 0 by omega, Numerics.fe_eq, this, Fin.prod_univ_three]
  have v (m) (h : m < 3) : dpx (3 * g + m) = nsum (erad g) (.range (3 * nR g)) (I m (if m = 2 then pre g (nU g) else F)) 0 := by
    rw [dpx, (d h).1]
    --> ⊢ nsum (rd (3 * g + m)) (List.range (3 * nR g)) (fun x => ∏ p ∈ range (nR g), facW (3 * g + m) p x) 0 = …
    refine .trans ?_ (nsum_rad (Q := rd (3 * g + m)) List.nodup_range fun e k => by
      --> e : ℕ;  k : e ∈ List.range (3 * nR g)  ⊢ rd (3 * g + m) e ≤ erad g e
      rw [Numerics.rd_eq, (d h).1]; split_ifs; /-> h✝ : (3 * g + m) % 3 = 2 ∧ 3 * nU g ≤ e ∨ (3 * g + m) % 3 ≠ 0 ∧ e < 3 * nU g ∧ nU g ≤ pnb g (e / 3) (e % 3)  ⊢ 1 ≤ erad g e -/ exacts [(HF.codes g E.lt e (by simpa using k)).1, le_rfl])
    --> ⊢ … = nsum (rd (3 * g + m)) (List.range (3 * nR g)) (if m = 2 then pre g (nU g) else F) 0
    refine nsum_eq fun y _ k => ?_; rw [w h, prod_mul_distrib]; split_ifs with e; swap; /-> y : ℕ → ℕ;  x✝ : ∀ e ∉ List.range (3 * nR g), y e = 0 e;  k : ∀ (e : ℕ), e ∈ List.range (3 * nR g) ∨ 0 e < rd (3 * g + m) e → y e < rd (3 * g + m) e;  e : ¬m = 2  ⊢ (∏ x ∈ range (nR g), wv3 g x y) * ∏ x ∈ range (nR g), ∏ i, un g x (↑i) (y (3 * x + ↑i)) = F y -/ rfl
    --> y : ℕ → ℕ;  x✝ : ∀ e ∉ List.range (3 * nR g), y e = 0 e
    --> k : ∀ (e : ℕ), e ∈ List.range (3 * nR g) ∨ 0 e < rd (3 * g + m) e → y e < rd (3 * g + m) e;  e : m = 2
    --> ⊢ (∏ x ∈ range (nU g), wv3 g x y) * ∏ x ∈ range (nU g), ∏ i, un g x (↑i) (y (3 * x + ↑i)) = pre g (nU g) y
    refine .trans (congrArg _ (prod_eq_one fun p a => prod_eq_one fun i _ => ?_)) (mul_one _)
    --> p : ℕ;  a : p ∈ range (nU g);  i : Fin 3;  x✝ : i ∈ univ  ⊢ un g p (↑i) (y (3 * p + ↑i)) = 1
    rw [mem_range] at a; specialize k (3 * p + i); have c := (E.code (a.trans_le ur) i).1
    --> a : p < nU g
    --> k : 3 * p + ↑i ∈ List.range (3 * nR g) ∨ 0 (3 * p + ↑i) < rd (3 * g + m) (3 * p + ↑i) → y (3 * p + ↑i) < rd (3 * g + m) (3 * p + ↑i)
    --> c : ecode g (3 * p + ↑i) 0 = 0
    simp only [Numerics.rd_eq, Numerics.un_eq, d h, div3] at k ⊢; clear * - k a c b1 e ur; /-> k : (3 * p + ↑i ∈ List.range (3 * nR g) ∨ 0 (3 * p + ↑i) < if m = 2 ∧ 3 * nU g ≤ 3 * p + ↑i ∨ m ≠ 0 ∧ 3 * p + ↑i < 3 * nU g ∧ nU g ≤ pnb g p ↑i then 1 else erad g (3 * p + ↑i)) → y (3 * p + ↑i) < if m = 2 ∧ 3 * nU g ≤ 3 * p + ↑i ∨ m ≠ 0 ∧ 3 * p + ↑i < 3 * nU g ∧ nU g ≤ pnb g p ↑i then 1 else erad g (3 * p + ↑i)  ⊢ (if pnb g p ↑i < nR g then 1 else bet (gst g) (ecode g (3 * p + ↑i) (y (3 * p + ↑i)))) = 1 -/ grind
  have r (m) (h : m < 3) := dp_sum (h := 3 * g + m) (by have := E.lt; /-> m : ℕ;  h : m < 3;  this : g < Numerics.size 10 + 5  ⊢ 3 * g + m < 3 * Numerics.size 10 + 15 -/ omega)
  --> r : ∀ m < 3, Rnd (Numerics.up (3 * g + m)) (dpx (3 * g + m)) (dp (3 * g + m))
  have r0 := r 0 three_pos; have r1 := r 1 (by simp); have r2 := r 2 (by simp); simp [Rnd, Numerics.up_eq] at r0 r1 r2
  --> r0 : dpx (3 * g) ≤ dp (3 * g);  r1 : dp (3 * g + 1) ≤ dpx (3 * g + 1)
  --> r2 : dpx (3 * g + 2) ≤ dp (3 * g + 2)
  grw [Numerics.dia_eq, ← r0, r1, ← r2]; refine le_of_eq ?_
  --> ⊢ … = ((dpx (3 * g) - dpx (3 * g + 1)) / (1 - eta (gst g)) ^ nR g + dpx (3 * g + 2) / (1 - eta (gst g)) ^ nU g) * |N.Z T (cutS S φ (nC g))|
  rw [v 1 (by simp), v 2 (by simp), dpx, rest, lin]
  have := w three_pos; simp [prod_mul_distrib] at this
  --> this : ∀ (y : ℕ → ℕ), ∏ x ∈ range (nR g), facW (3 * g) x y = (∏ x ∈ range (nR g), wv3 g x y) * ∏ x ∈ range (nR g), ∏ i, un g x (↑i) (y (3 * x + ↑i))
  --> ⊢ (long)
  simp [this, show rd (3 * g) = erad g by ext; simp [Numerics.rd_eq], List.range_eq_range', Z, F, pre, un3]; ring

theorem Emb.cover0 (E : Emb g φ) (k : g ≠ 4 := by omega) : Cover (fun _ => true) (erad g ·) (ecode g ·) (wf (sel g 0)) := by
  have h : 0 < nR g := by have := geo1 E.lt; /-> this : 0 < nC g ∧ nC g ≤ nU g ∧ nU g ≤ nR g ∧ nR g ≤ nP g -/ omega
  have this (i) := Nat.pos_of_ne_zero (E.geo 0 h i).2.2.1
  --> this : ∀ (i : Fin 3), 0 < pnb g 0 ↑i
  simpa [this] using E.cover h (y := 0) (by omega) (by simp [Numerics.inr_eq, this])
theorem source3 (hg : g ≠ 4) (E : Emb g φ) (G : N.Good T (gst g)) (Q : N.Ratio T (S.erase (φ 0)) (gst g))
    (D : ∀ j < nR g, φ j ∈ S → N.Sat (T (φ j)) (φ j).1 (kind g j)) (B : (Fin 3 → ℕ) → Ten Ω Ω Ω) (h : ∀ k, (∀ i, k i < MC) → hs (B k) ≤ wf (src3 g) k) :
    |∑ a ∈ box (erad g ·), wf (sel g 0) a * tf (B fun i => ecode g i (a i)) ⬝ᵥ
      fun y => N.Psi T (S.erase (φ 0)) (mv 0 (φ 0) fun i => opp (ecode g i (a i))) (mv (fun _ _ => N.o) (φ 0) y)| ≤
    dia g * |N.Z T (S.erase (φ 0))| := by
  obtain ⟨F, r, e⟩ := region E G Q D; rw [show nC g = 1 from if_neg hg] at r e
  --> F : (ℕ → ℕ) → ℝ;  r : Down N T S g φ F 1;  e : rest g 0 F 0 ≤ dia g * |N.Z T (cutS S φ 1)|
  have z : 0 < nR g := by have := geo1 E.lt; omega
  simp only [rest_succ _ _ z, mul_zero, zero_add] at e
  --> e : ∑ x ∈ box fun i => erad g ↑i, rest g 1 F (set3 0 0 x) ≤ dia g * |N.Z T (cutS S φ 1)|
  refine (abs_sum_le_sum_abs _ _).trans ((sum_le_sum fun a m => le_trans ?_ (r _ _ ((Rel.zero E).step E z (by simpa)))).trans e)
  --> a : Fin 3 → ℕ;  m : a ∈ box fun x => erad g ↑x
  --> ⊢ |…| ≤ pre g 1 (set3 0 0 a) * N.nn T (cutS S φ 1) (mv 0 (φ 0) fun i => opp (ecode g (3 * 0 + ↑i) (a i)))
  grw [abs_mul, N.dot_tf, h _ fun i => by simpa using ((E.code z i).2 _ (by simpa using mem_box.1 m i)).1, le_abs_self (wf (src3 g) _)] <;>
    simp [pre, wv3, facW, Numerics.fac_eq, Numerics.src_eq, Numerics.fe_eq, Numerics.pe_eq, hg, set3, cutS, wf, mul_assoc]

/-- Patches embed around every vertex. -/
def Roomy (N : Net Ω) (T : Bool × C → Ten Ω Ω Ω) (s : ℕ) : Prop :=
  ∀ v, ∃ g φ, Emb g φ ∧ φ 0 = v ∧ ¬(2 ≤ g ∧ g < 5) ∧ s = gst g ∧ dia g ≤ eta s ∧ ∀ j < nR g, N.Sat (T (φ j)) (φ j).1 (kind g j)

variable {s : ℕ} (P : Roomy N T s) (hs : s < 2) (G : N.Good T s)
include P hs G
theorem ratio_step {v} (hv : v ∈ S) (Q : N.Ratio T (S.erase v) s) :
    |N.Z T S - N.Z T (S.erase v)| ≤ eta s * |N.Z T (S.erase v)| := by
  obtain ⟨g, φ, E, rfl, r, st, d, D⟩ := P v
  --> g : ℕ;  φ : ℕ → Bool × C;  E : Emb g φ;  hv : φ 0 ∈ S;  Q : N.Ratio T (S.erase (φ 0)) s
  --> r : ¬(2 ≤ g ∧ g < 5);  st : s = gst g;  d : dia g ≤ eta s
  --> D : ∀ j < nR g, N.Sat (T (φ j)) (φ j).1 (kind g j)
  --> ⊢ |N.Z T S - N.Z T (S.erase (φ 0))| ≤ eta s * |N.Z T (S.erase (φ 0))|
  grw [← d]
  --> ⊢ |N.Z T S - N.Z T (S.erase (φ 0))| ≤ dia g * |N.Z T (S.erase (φ 0))|
  refine le_trans (le_of_eq (congrArg abs ?_)) (source3 (by omega) E (st ▸ G) (st ▸ Q)
    (fun j h _ => D j h) (fun k => N.blk (T (φ 0)) (φ 0).1 k - (∏ i, Numerics.mem (k i) 0) • N.triv) fun k hk => ?_)
  --> ⊢ N.Z T S - N.Z T (S.erase (φ 0)) = ∑ a ∈ box fun x => erad g ↑x, ↑(wf (sel g 0) a) * tf ((N.blk (T (φ 0)) (φ 0).1 fun i => ecode g (↑i) (a i)) - (∏ i, Numerics.mem ((fun i => ecode g (↑i) (a i)) i) 0) • N.triv) ⬝ᵥ fun y => N.Psi T (S.erase (φ 0)) (mv 0 (φ 0) fun i => opp (ecode g (↑i) (a i))) (mv (fun x x_1 => N.o) (φ 0) y)
  · have t (A B : Ten Ω Ω Ω) (n : ℕ) : tf (A - n • B) = tf A - n • tf B := rfl
    simp only [t, sub_dotProduct, mul_sub, sum_sub_distrib, smul_dotProduct]
    rw [← N.source T hv E.cover0, ← one_nsmul (N.Z T (S.erase _)), ← (E.cover0 (by omega)).sum 0 (by simp), sum_smul]; congr 1; scongr a
    --> a : Fin 3 → ℕ;  ha : a ∈ box fun x => erad g ↑x
    --> ⊢ (wf (sel g 0) a * ∏ i, Numerics.mem (ecode g (↑i) (a i)) (0 i)) • N.Z T (S.erase (φ 0)) = ↑(wf (sel g 0) a) * (∏ x, Numerics.mem (ecode g (↑x) (a x)) 0) • (tf N.triv ⬝ᵥ …)
    have e {α : Type} (z : α) : mv (fun _ _ => z) (φ 0) (fun _ => z) = fun _ _ => z := mv_get (fun _ _ => z) _
    --> e : ∀ {α : Type} (z : α), (mv (fun x x_1 => z) (φ 0) fun x => z) = fun x x_1 => z
    have e2 : ![N.o, N.o, N.o] = fun _ => N.o := FinVec.etaExpand_eq (fun _ => N.o)
    --> e2 : ![N.o, N.o, N.o] = fun x => N.o
    have t (a b c) : tf N.triv ![a, b, c] = if a = N.o ∧ b = N.o ∧ c = N.o then 1 else 0 := rfl
    simp +contextual [dotProduct, sum_fun3, t, Pi.zero_def, ite_and, e2, e, Z, Numerics.mem_eq, prod_boole]
  --> k : Fin 3 → ℕ;  hk : ∀ (i : Fin 3), k i < MC
  --> ⊢ K.hs (N.blk (T (φ 0)) (φ 0).1 k - (∏ i, Numerics.mem (k i) 0) • N.triv) ≤ wf (src3 g) k
  · have z : k 0 = 0 ∧ k 1 = 0 ∧ k 2 = 0 ↔ k = 0 := by simp [funext_iff, all3]
    simp [wf, Numerics.src3_eq, if_neg r, Numerics.mem_eq, prod_boole, all3, z]
    --> ⊢ K.hs (N.blk (T (φ 0)) (φ 0).1 k - if k = 0 then N.triv else 0) ≤ if k = 0 then max (dl 0 0 0 0) (dl 1 0 0 0) else bn (kind g 0) 3 (k 0) (k 1) (k 2)
    split_ifs with a; /-> a : k = 0  ⊢ K.hs (N.blk (T (φ 0)) (φ 0).1 k - N.triv) ≤ max (dl 0 0 0 0) (dl 1 0 0 0) -/ exacts [a ▸ (G _).2, by simpa using! D 0 (by have := geo1 E.lt; omega) 3 k hk]

theorem ratio2 (S) : N.Ratio T S s := by
  induction S using Finset.strongInduction with | _ S ih
  --> ih : ∀ t ⊂ S, N.Ratio T t s
  intro S' h v; by_cases hv : v ∈ S'; swap; /-> S' : Finset (Bool × C);  h : S' ⊆ S;  v : Bool × C;  hv : v ∉ S'  ⊢ (1 - eta s) * |N.Z T (S'.erase v)| ≤ |N.Z T S'| -/ · rw [erase_eq_of_notMem hv]; /-> ⊢ (1 - eta s) * |N.Z T S'| ≤ |N.Z T S'| -/ exact mul_le_of_le_one_left (by simp) (by simp [eta_ok hs])
  --> S' : Finset (Bool × C);  h : S' ⊆ S;  v : Bool × C;  hv : v ∈ S'
  --> ⊢ (1 - eta s) * |N.Z T (S'.erase v)| ≤ |N.Z T S'|
  have a := ratio_step P hs G hv (ih _ ((erase_ssubset hv).trans_le h))
  --> a : |N.Z T S' - N.Z T (S'.erase v)| ≤ eta s * |N.Z T (S'.erase v)|
  rw [abs_sub_comm] at a
  --> a : |N.Z T (S'.erase v) - N.Z T S'| ≤ eta s * |N.Z T (S'.erase v)|
  linarith [(abs_sub_abs_le_abs_sub _ _).trans a]
theorem ratio3' {v} (hv : v ∈ S) : |N.Z T S - N.Z T (S.erase v)| ≤ eta s * |N.Z T (S.erase v)| := ratio_step P hs G hv (ratio2 P hs G _)
theorem Z_pos (S) : 0 < N.Z T S := by
  induction S using Finset.induction with
  --> ⊢ 0 < N.Z T ∅
  | empty => simp [Z_empty]
  | insert v S h ih =>
    --> v : Bool × C;  h : v ∉ S;  ih : 0 < N.Z T S  ⊢ 0 < N.Z T (insert v S)
    have := ratio3' P hs G (mem_insert_self v S)
    --> this : |N.Z T (insert v S) - N.Z T ((insert v S).erase v)| ≤ eta s * |N.Z T ((insert v S).erase v)|
    rw [erase_insert h, abs_of_pos ih, abs_le] at this
    --> this : -(eta s * N.Z T S) ≤ N.Z T (insert v S) - N.Z T S ∧ N.Z T (insert v S) - N.Z T S ≤ eta s * N.Z T S
    nlinarith [(eta_ok hs).2.2.2]
theorem ratio3 (S v) : (1 - eta s) * N.Z T (erase S v) ≤ N.Z T S ∧ N.Z T S ≤ 2 * N.Z T (erase S v) := by
  have p := Z_pos P hs G (erase S v)
  --> p : 0 < N.Z T (S.erase v)
  obtain ⟨-, a, b, -⟩ := eta_ok hs
  --> a : 0 ≤ eta s;  b : eta s ≤ 1 / 2
  by_cases h : v ∈ S
  --> h : v ∈ S
  · have := ratio3' P hs G h
    --> this : |N.Z T S - N.Z T (S.erase v)| ≤ eta s * |N.Z T (S.erase v)|
    rw [abs_of_pos p, abs_le] at this
    --> this : -(eta s * N.Z T (S.erase v)) ≤ N.Z T S - N.Z T (S.erase v) ∧ N.Z T S - N.Z T (S.erase v) ≤ eta s * N.Z T (S.erase v)
    constructor <;> nlinarith
  --> h : v ∉ S
  · rw [erase_eq_of_notMem h] at *; /-> p : 0 < N.Z T S  ⊢ (1 - eta s) * N.Z T S ≤ N.Z T S ∧ N.Z T S ≤ 2 * N.Z T S -/ constructor <;> nlinarith
end K

end
end

section -- K.Hex


/-! One move of the zipper. -/
noncomputable section
namespace K
open Finset Function Net
open Numerics (opp nC nU nR nP pnb gst df dia bn kind zz MA MC erad ecode)
variable {C Ω : Type} [Lat C] [Fintype C] [DecidableEq C] [Fintype Ω] [DecidableEq Ω] [HF]

structure Zip (N : Net Ω) (X : ℕ → Ten Ω Ω Ω) (w : ℕ → Ω → ℝ) (s1 s2 : Ω → ℝ) : Prop where
  K1 : ∀ s, N.K s = 1
  F12 : ∀ s, N.F s MC = 1
  F0 : ∀ s z, N.F s 0 z N.o = if z = N.o then 1 else 0
  Fw : ∀ s a, N.F s (4 * a) = Matrix.diagonal (w a)
  one : ∀ z, ∑ a ∈ range MA, w a z * w a z = 1
  S1 : ∀ i k, X 6 N.o (i, k) = Matrix.diagonal s1 i k
  S2 : ∀ i k, X 7 i (k, N.o) = Matrix.diagonal s2 i k
  good : ∀ k b, 2 ≤ k → N.Good1 1 (X k) b ∧ (k < 8 → N.Sat (X k) b k) ∧ (k < 4 ∨ k = 12 → N.Sat (X k) b 15)
  bound : ∀ A < MA, ∀ D < MA, ∀ B < MA, ∀ F < MA, hs (Matrix.of fun p q : Ω × Ω => w A p.1 * w D p.2 * w B q.1 * w F q.2 *
    (∑ i, ∑ k, (∑ e, s1 i * X 4 e (p.1, i) * X 2 e (k, p.2)) * ∑ h, s2 i * X 5 i (q.1, h) * X 3 q.2 (k, h) -
      zz * ∑ k, s2 p.1 * X 5 p.1 (k, p.2) * (s1 q.1 * X 4 q.2 (k, q.1)))) ≤ df A D B F
variable {N : Net Ω} {X : ℕ → Ten Ω Ω Ω} {w : ℕ → Ω → ℝ} {s1 s2 : Ω → ℝ} (Y : Zip N X w s1 s2)
  {φ : ℕ → Bool × C} (E : Emb 4 φ) {T T' : Bool × C → Ten Ω Ω Ω} {S : Finset (Bool × C)}

include Y in
/-- Modes of a leg: 0 in, 1 in with the vacuum, 2 out, 3 out and split into colours. -/
theorem Zip.recur (m : Fin 3 → ℕ) (v) {c x} {G : _ → _ → ℝ} (h : v ∈ S ∧ ∀ i, get c v i = (if m i = 0 then MC else 0) ∧
    (m i ≠ 0 → get x v i = N.o) ∧ if m i < 2 then nb v i ∉ S else m i = 2 → nb v i ∈ S)
    (k : ∀ a y, N.Psi T (S.erase v) (mv c v fun i => if m i = 2 then MC else 4 * a i) (mv x v y) = G a y) :
    N.Psi T S c x = ∑ a ∈ box fun i => if m i ≤ 2 then 1 else MA, ∑ y ∈ Fintype.piFinset fun i => if m i < 2 then {N.o} else univ,
      tf (T v) (fun i => if m i < 2 then get x v i else y i) * (∏ i, if m i ≤ 2 then 1 else w (a i) (y i)) * G a y := by
  rw [N.recur T h.1 c x (fun i => if m i ≤ 2 then 1 else MA) (fun i a => .of fun z y =>
    if m i < 2 → y = N.o then if z = (if m i < 2 then get x v i else y) then if m i ≤ 2 then 1 else w a y else 0 else 0)
    (fun i a => if m i = 2 then MC else 4 * a) fun _ => 1]
  --> ⊢ ∑ a ∈ …, 1 * ∑ y, (∑ z, tf (T v) z * ∏ i, Matrix.of (fun z y => if m i < 2 → y = N.o then if z = if m i < 2 then get x v i else y then if m i ≤ 2 then 1 else w (a i) y else 0 else 0) (z i) (y i)) * N.Psi T (S.erase v) (mv c v fun i => if m i = 2 then MC else 4 * a i) (mv x v y) = ∑ a ∈ box fun i => if m i ≤ 2 then 1 else MA, …
  · scongr a; rw [one_mul, ← Fintype.sum_ite_mem (Fintype.piFinset _)]; scongr y
    --> a : Fin 3 → ℕ;  ha : a ∈ box fun i => if m i ≤ 2 then 1 else MA;  y : Fin 3 → Ω;  hy : y ∈ univ
    --> ⊢ … = if y ∈ … then … else 0
    simp only [Matrix.of_apply, Fintype.prod_ite_zero, ← funext_iff]; simp [mem_ite]; /-> ⊢ (if (fun x x_1 => y x) = fun x x_1 => N.o then ((tf (T v) fun x_1 => if m x_1 ≤ 1 then get x v x_1 else y x_1) * …) * N.Psi T (S.erase v) (mv c v fun i => if m i = 2 then MC else 4 * a i) (mv x v y) else 0) = if ∀ (a : Fin 3), m a ≤ 1 → y a = N.o then ((tf (T v) fun x_1 => if m x_1 ≤ 1 then get x v x_1 else y x_1) * ∏ i, if m i ≤ 2 then 1 else w (a i) (y i)) * G a y else 0 -/ simp only [funext_iff, Nat.lt_succ_iff, k]
  --> ⊢ ∀ (ω : Bool × C → Fin 3 → Ω), ∏ i, N.ek S ω v i (get c v i) (get x v i) = ∑ a ∈ …, 1 * ∏ i, N.leg S ω v i (Matrix.of fun z y => if m i < 2 → y = N.o then if z = if m i < 2 then get x v i else y then if m i ≤ 2 then 1 else w (a i) y else 0 else 0) (if m i = 2 then MC else 4 * a i)
  intro ω; simp only [one_mul]; refine .trans (Fintype.prod_congr _ _ fun i => ?_) (prod_univ_sum _ fun i a => N.leg S ω v i (.of fun z y =>
    if m i < 2 → y = N.o then if z = (if m i < 2 then get x v i else y) then if m i ≤ 2 then 1 else w a y else 0 else 0) (if m i = 2 then MC else 4 * a))
  --> ω : Bool × C → Fin 3 → Ω;  i : Fin 3
  --> ⊢ … = ∑ j ∈ range ((fun i => if m i ≤ 2 then 1 else MA) i), N.leg S ω v i (Matrix.of fun z y => if m i < 2 → y = N.o then if … then if m i ≤ 2 then 1 else w j y else 0 else 0) (if m i = 2 then MC else 4 * j)
  obtain ⟨a, b, d⟩ := h.2 i
  --> a : get c v i = if m i = 0 then MC else 0;  b : m i ≠ 0 → get x v i = N.o
  --> d : if m i < 2 then nb v i ∉ S else m i = 2 → nb v i ∈ S
  rcases e : m i with _ | _ | _ | n <;> simp [e] at a b d
  --> e : m i = 0;  a : get c v i = MC;  b : True;  d : nb v i ∉ S
  --> ⊢ … = ∑ j ∈ …, N.leg S ω v i (Matrix.of fun z y => if 0 < 2 → y = N.o then if z = if 0 < 2 then get x v i else y then if 0 ≤ 2 then 1 else w j y else 0 else 0) (if 0 = 2 then MC else 4 * j)
  · simpa [e, a, Y.F12, Matrix.one_apply] using (N.leg_in h.1 d ω MC _).symm
  --> e : m i = 0 + 1;  a : get c v i = 0;  b : get x v i = N.o;  d : nb v i ∉ S
  --> ⊢ … = ∑ j ∈ …, N.leg S ω v i (Matrix.of fun z y => if 0 + 1 < 2 → y = N.o then if z = if 0 + 1 < 2 then get x v i else y then if 0 + 1 ≤ 2 then 1 else w j y else 0 else 0) (if 0 + 1 = 2 then MC else 4 * j)
  · simpa [e, a, b, Y.F0] using (N.leg_in h.1 d ω 0 N.o).symm
  --> e : m i = 0 + 1 + 1;  a : get c v i = 0;  b : get x v i = N.o;  d : nb v i ∈ S
  --> ⊢ … = ∑ j ∈ …, N.leg S ω v i (Matrix.of fun z y => if 0 + 1 + 1 < 2 → y = N.o then if z = if 0 + 1 + 1 < 2 then get x v i else y then if 0 + 1 + 1 ≤ 2 then 1 else w j y else 0 else 0) (if 0 + 1 + 1 = 2 then MC else 4 * j)
  · simp [leg, ek, e, a, b, d, h.1, Y.K1, Y.F12, Matrix.one_apply, eq_comm, (nb_ne v i).symm]
  --> n : ℕ;  e : m i = n + 1 + 1 + 1;  a : get c v i = 0;  b : get x v i = N.o;  d : True
  --> ⊢ … = ∑ j ∈ …, N.leg S ω v i (Matrix.of fun z y => if n + 1 + 1 + 1 < 2 → y = N.o then if z = if n + 1 + 1 + 1 < 2 then get x v i else y then if n + 1 + 1 + 1 ≤ 2 then 1 else w j y else 0 else 0) (if n + 1 + 1 + 1 = 2 then MC else 4 * j)
  · by_cases z : nb v i ∈ S <;> simp [leg, ek, e, a, b, z, h.1, Y.K1, Y.Fw, Y.F0, Matrix.one_apply, Matrix.diagonal_apply, ite_and, Y.one, HF.consts.2.1.trans_lt' two_pos]
    --> z : nb v i ∈ S
    --> ⊢ (if ω v i = ω (nb v i) i then 1 else 0) = if ω (nb v i) i = ω v i then ∑ x ∈ range MA, w x (ω (nb v i) i) * w x (ω v i) else 0
    · simp +contextual [eq_comm, Y.one]
    --> z : nb v i ∉ S  ⊢ (if ω v i = N.o then 1 else 0) = if ω v i = N.o then w 0 (ω v i) else 0
    · simpa [Matrix.diagonal_apply] using (Y.F0 true _).symm.trans (congrFun₂ (Y.Fw true 0) (ω v i) N.o)

def hexnb (p : ℕ) (i : Fin 3) : ℕ := [1, 6, 5, 0, 2, 6, 6, 1, 3, 4, 6, 2, 3, 5, 6, 6, 4, 0].getD (3 * p + i) 0
theorem hex1 : ∀ p < 6, ∀ q < 6, ∀ i : Fin 3, p < nR 4 ∧ p < nP 4 ∧ (q = pnb 4 p i ↔ q = hexnb p i) := by
  intro p h q k i; have a := geo1 (g := 4) (by simp); rw [show nC 4 = 6 from rfl] at a; refine ⟨by omega, by omega, ?_⟩
  --> p : ℕ;  h : p < 6;  q : ℕ;  k : q < 6;  i : Fin 3;  a : 0 < 6 ∧ 6 ≤ nU 4 ∧ nU 4 ≤ nR 4 ∧ nR 4 ≤ nP 4
  --> ⊢ q = pnb 4 p ↑i ↔ q = hexnb p i
  have := (HF.hex.1 p h).2.2.2; /-> this : pnb 4 p (p % 3) = (p + 1) % 6 ∧ pnb 4 p ((p + 2) % 3) = (p + 5) % 6 ∧ 6 ≤ pnb 4 p ((p + 1) % 3) -/ interval_cases p <;> fin_cases i <;> simp [hexnb] at this ⊢ <;> omega
def hx {α : Type} (φ : ℕ → Bool × C) (z a d b f : α) : Fin 3 → C → α :=
  ![update (fun _ => z) (ed (φ 2) 0) f, update (update (fun _ => z) (ed (φ 0) 1) a) (ed (φ 3) 1) b, update (fun _ => z) (ed (φ 1) 2) d]
def hc (φ : ℕ → Bool × C) (A D B F : ℕ) := hx φ 0 (4 * A) (4 * D) (4 * B) (4 * F)

include E
theorem Emb.eq6 {p q} (a : p < 6) (b : q < 6) : φ p = φ q ↔ p = q :=
  ⟨E.inj _ (hex1 p a q b 0).2.1 _ (hex1 q b q b 0).2.1, congrArg _⟩
theorem Emb.nb6 {p q} (i) (a : p < 6) (b : q < 6) : nb (φ p) i = φ q ↔ q = hexnb p i := by
  obtain ⟨h, -, k⟩ := hex1 p a q b i
  --> h : p < nR 4;  k : q = pnb 4 p ↑i ↔ q = hexnb p i
  rw [← k, E.adj p h, eq_comm]; /-> ⊢ φ q = φ (pnb 4 p ↑i) ↔ q = pnb 4 p ↑i -/ exact ⟨E.inj _ (hex1 q b q b 0).2.1 _ (E.geo p h i).1, congrArg _⟩
theorem Emb.nb7 {p i} (a : p < 6 ∧ hexnb p i < 6) : nb (φ p) i = φ (hexnb p i) := (E.nb6 i a.1 a.2).2 rfl
theorem Emb.ed6 {p q} (i) (a : p < 6) (b : q < 6) : ed (φ q) i = ed (φ p) i ↔ q = p ∨ q = hexnb p i := by
  rw [ed_eq, E.eq6 b a, eq_comm (a := φ q), E.nb6 i a b]
theorem Emb.ext6 {α : Type} {x y : Fin 3 → C → α} (h : (∀ i, ∀ p < 6, x i (ed (φ p) i) = y i (ed (φ p) i)) ∧
    ∀ i e, (∀ p < 6, e ≠ ed (φ p) i) → x i e = y i e) : x = y := by
  ext i e; by_cases! k : ∃ p < 6, e = ed (φ p) i
  --> i : Fin 3;  e : C;  k : ∃ p < 6, e = ed (φ p) i  ⊢ x i e = y i e
  · obtain ⟨p, a, rfl⟩ := k; /-> p : ℕ;  a : p < 6  ⊢ x i (ed (φ p) i) = y i (ed (φ p) i) -/ exact h.1 i p a
  --> i : Fin 3;  e : C;  k : ∀ p < 6, e ≠ ed (φ p) i  ⊢ x i e = y i e
  · exact h.2 i e k

macro "hexs " E:ident l:(colGt ident)* : tactic => `(tactic| simp +contextual [↓all3, K.get, mv, hx, hc, update_apply,
  Emb.eq6 $E, Emb.nb6 $E, Emb.nb7 $E, Emb.ed6 $E, hexnb, $[$l:ident],*])
set_option hygiene false in
macro "hexstep " p:num m:term:max k:term : term => `(Y.recur $m (φ $p) (by hexs E hS h4 h5) fun _ _ => $k)

include Y
nocongr in
theorem Zip.before (hS : ∀ p < 6, φ p ∈ S) (h4 : nb (φ 4) 2 ∉ S) (h5 : nb (φ 5) 0 ∉ S)
    (hT : ∀ p < 6, T (φ p) = X ([4, 2, 3, 5, 7, 6].getD p 0)) :
    N.Z T S = ∑ A ∈ range MA, ∑ D ∈ range MA, ∑ B ∈ range MA, ∑ F ∈ range MA, ∑ a, ∑ d, ∑ b, ∑ f, w A a * w D d * w B b * w F f *
      (∑ i, ∑ k, (∑ e, s1 i * X 4 e (a, i) * X 2 e (k, d)) * ∑ h, s2 i * X 5 i (b, h) * X 3 f (k, h)) *
      N.Psi T (cutS S φ 6) (hc φ A D B F) (hx φ N.o a d b f) := by
  refine Eq.trans (hexstep 0 ![2, 3, 2] hexstep 1 ![0, 2, 3] hexstep 2 ![3, 0, 2] hexstep 3 ![2, 3, 0] hexstep 4 ![0, 2, 1] hexstep 5 ![1, 0, 0] rfl) ?_
  simp [box, sum_pi3, tf, Fin.prod_univ_three, hT, get_mv', E.eq6, E.nb6, eq_comm (b := nb _ _), hexnb, show ∀ (v : Bool × C) i,
    get (fun _ _ => N.o) v i = N.o from fun _ _ => rfl, Y.S1, Y.S2]
  simp only [Matrix.diagonal_apply, mul_ite, ite_mul, mul_zero, zero_mul, sum_ite_irrel, sum_const_zero, sum_ite_eq, sum_ite_eq', mem_univ, if_true]
  simp only [↓mul_sum, ↓sum_mul, mul_sum, sum_mul]
  sperm AeaiDkdFfhBb ADBFadbfikhe
  --> A : ℕ;  hA : A ∈ range MA;  D : ℕ;  hD : D ∈ range MA;  B : ℕ;  hB : B ∈ range MA;  F : ℕ
  --> hF : F ∈ range MA;  a : Ω;  ha : a ∈ univ;  d : Ω;  hd : d ∈ univ;  b : Ω;  hb : b ∈ univ;  f : Ω
  --> hf : f ∈ univ;  i : Ω;  hi : i ∈ univ;  k : Ω;  hk : k ∈ univ;  h : Ω;  hh : h ∈ univ;  e : Ω
  --> he : e ∈ univ  ⊢ (long)
  simp only [← mul_assoc]; refine congrArg₂ _ (by ring) (congrArg₂ _ ?_ ?_) <;>
    refine E.ext6 ⟨by simp only [Nat.forall_lt_succ_right]; hexs E, by hexs E⟩
nocongr in
theorem Zip.after (hS : ∀ p < 4, φ p ∈ S) (h4 : φ 4 ∉ S) (h5 : φ 5 ∉ S)
    (hT : ∀ p < 4, T (φ p) = X ([7, 5, 4, 6].getD p 0)) :
    N.Z T S = ∑ A ∈ range MA, ∑ D ∈ range MA, ∑ B ∈ range MA, ∑ F ∈ range MA, ∑ a, ∑ d, ∑ b, ∑ f, w A a * w D d * w B b * w F f *
      (∑ k, s2 a * X 5 a (k, d) * (s1 b * X 4 f (k, b))) * N.Psi T (cutS S φ 4) (hc φ A D B F) (hx φ N.o a d b f) := by
  refine Eq.trans (hexstep 0 ![2, 3, 1] hexstep 1 ![0, 2, 3] hexstep 2 ![3, 0, 2] hexstep 3 ![1, 3, 0] rfl) ?_
  simp [box, sum_pi3, tf, Fin.prod_univ_three, hT, get_mv', E.eq6, E.nb6, eq_comm (b := nb _ _), hexnb, show ∀ (v : Bool × C) i,
    get (fun _ _ => N.o) v i = N.o from fun _ _ => rfl, Y.S1, Y.S2]
  simp only [Matrix.diagonal_apply, mul_ite, ite_mul, mul_zero, zero_mul, sum_ite_irrel, sum_const_zero, sum_ite_eq, sum_ite_eq', mem_univ, if_true]
  simp only [↓mul_sum, ↓sum_mul, mul_sum, sum_mul]
  sperm AaDkdFfbB ADBFadbfk
  --> A : ℕ;  hA : A ∈ range MA;  D : ℕ;  hD : D ∈ range MA;  B : ℕ;  hB : B ∈ range MA;  F : ℕ
  --> hF : F ∈ range MA;  a : Ω;  ha : a ∈ univ;  d : Ω;  hd : d ∈ univ;  b : Ω;  hb : b ∈ univ;  f : Ω
  --> hf : f ∈ univ;  k : Ω;  hk : k ∈ univ  ⊢ (long)
  simp only [← mul_assoc]; refine congrArg₂ _ (by ring) (congrArg₂ _ ?_ ?_) <;>
    refine E.ext6 ⟨by simp only [Nat.forall_lt_succ_right]; hexs E, by hexs E⟩

nocongr in
theorem Zip.defect (G : N.Good T 1) (Q : N.Ratio T (cutS S φ 1) 1) (H : ∀ j < nR 4, φ j ∈ S → N.Sat (T (φ j)) (φ j).1 (kind 4 j)) :
    ∑ A ∈ range MA, ∑ D ∈ range MA, ∑ B ∈ range MA, ∑ F ∈ range MA, df A D B F * N.nn T (cutS S φ 6) (hc φ A D B F) ≤
    dia 4 * |N.Z T (cutS S φ 6)| := by
  obtain ⟨P, r, e⟩ := region E G Q H
  --> P : (ℕ → ℕ) → ℝ;  r : Down N T S 4 φ P (nC 4);  e : rest 4 0 P 0 ≤ dia 4 * |N.Z T (cutS S φ (nC 4))|
  have l {p} (h : p < 6) := (hex1 p h p h 0).1
  --> l : ∀ {p : ℕ}, p < 6 → p < nR 4
  have k (j x) (h : j < 6) := (rest_succ P x (l h)).trans (sum_pi3 ..)
  --> k : ∀ (j : ℕ) (x : ℕ → ℕ), j < 6 → rest 4 j P x = ∑ a ∈ range ((fun i => erad 4 (3 * j + ↑i)) 0), ∑ b ∈ range ((fun i => erad 4 (3 * j + ↑i)) 1), ∑ c ∈ range ((fun i => erad 4 (3 * j + ↑i)) 2), rest 4 (j + 1) P (set3 x j ![a, b, c])
  simp [↓k, ↓HF.hex.2] at e
  --> e : ∑ b ∈ range MA, ∑ c ∈ range MA, ∑ a ∈ range MA, ∑ b_1 ∈ range MA, rest 4 6 P (set3 (set3 (set3 (set3 (set3 (set3 0 0 ![0, b, 0]) 1 ![0, 0, c]) 2 ![a, 0, 0]) 3 ![0, b_1, 0]) 4 ![0, 0, 0]) 5 ![0, 0, 0]) ≤ dia 4 * |N.Z T (cutS S φ (nC 4))|
  refine le_trans (sum_le_sum fun A a => sum_le_sum fun D d => sum_comm.trans_le <| sum_le_sum fun F f => sum_le_sum fun B b => ?_) e
  --> A : ℕ;  a : A ∈ range MA;  D : ℕ;  d : D ∈ range MA;  F : ℕ;  f : F ∈ range MA;  B : ℕ
  --> b : B ∈ range MA
  --> ⊢ … ≤ rest 4 6 P (set3 (set3 (set3 (set3 (set3 (set3 0 0 ![0, A, 0]) 1 ![0, 0, D]) 2 ![F, 0, 0]) 3 ![0, B, 0]) 4 ![0, 0, 0]) 5 ![0, 0, 0])
  rw [mem_range] at a b d f
  --> a : A < MA;  d : D < MA;  f : F < MA;  b : B < MA
  --> ⊢ … ≤ (fun i => rest 4 6 P (set3 (set3 (set3 … 3 ![0, i, 0]) 4 ![0, 0, 0]) 5 ![0, 0, 0])) B
  have st {j x c} (R : Rel 4 φ j x c) {a} (h : j < 6 ∧ _) := R.step E (l h.1) (a := a) h.2
  --> st : ∀ {j : ℕ} {x : ℕ → ℕ} {c : Fin 3 → C → ℕ}, Rel 4 φ j x c → ∀ {a : Fin 3 → ℕ}, (j < 6 ∧ a ∈ box fun i => erad 4 (3 * j + ↑i)) → Rel 4 φ (j + 1) (set3 x j a) (mv c (φ j) fun i => opp (ecode 4 (3 * j + ↑i) (a i)))
  refine le_trans (mul_le ?_ (le_of_eq (congrArg _ ?_)) ((hs_nonneg _).trans (Y.bound A a D d B b F f))) (r _ _ (st (st (st (st (st (st (.zero E) ?_) ?_) ?_) ?_) ?_) ?_))
  --> ⊢ df A D B F ≤ pre 4 (nC 4) (set3 (set3 (set3 … 3 ![0, B, 0]) 4 ![0, 0, 0]) 5 ![0, 0, 0])
  · simp [pre, prod_range_succ, wv3, Numerics.nC_eq, facW, Numerics.fac_eq, Numerics.fe_eq, Numerics.src_eq, set3, le_abs_self]
  · have x := HF.hex.2; have y (a) := opp_even (a := 4 * a) (by omega); have z := a.pos
    --> x : ∀ e < 18, (erad 4 e = if e = 1 ∨ e = 5 ∨ e = 10 ∨ e = 6 then MA else 1) ∧ ∀ a < MA, ecode 4 e a = 4 * a
    --> y : ∀ (a : ℕ), opp (4 * a) = 4 * a;  z : 0 < MA  ⊢ (long)
    exact E.ext6 ⟨by intro i p h; interval_cases p <;> revert i <;> hexs E x y z a b d f, by hexs E⟩
  --> ⊢ 0 < 6 ∧ ![0, A, 0] ∈ box fun i => erad 4 (3 * 0 + ↑i)
  all_goals simp [mem_box, all3, HF.hex.2, a, b, d, f]

theorem Zip.move (G : N.Good T 1) (Q : N.Ratio T (cutS S φ 1) 1) (H : ∀ j < nR 4, φ j ∈ S → N.Sat (T (φ j)) (φ j).1 (kind 4 j)) {S'}
    (hS : ∀ p < 6, φ p ∈ S ∧ T (φ p) = X ([4, 2, 3, 5, 7, 6].getD p 0)) (h4 : nb (φ 4) 2 ∉ S) (h5 : nb (φ 5) 0 ∉ S)
    (kS : ∀ p < 4, φ p ∈ S' ∧ T' (φ p) = X ([7, 5, 4, 6].getD p 0)) (k4 : φ 4 ∉ S') (k5 : φ 5 ∉ S')
    (e : ∀ v, (∀ p < 6, v ≠ φ p) → (v ∈ S' ↔ v ∈ S) ∧ T' v = T v) :
    |N.Z T S - zz * N.Z T' S'| ≤ dia 4 * |N.Z T (cutS S φ 6)| := by
  have c : cutS S' φ 4 = cutS S φ 6 := by
    rw [show cutS S' φ 4 = cutS S' φ 6 by simp [cutS, k4, k5]]
    --> ⊢ cutS S' φ 6 = cutS S φ 6
    ext v; simp only [mem_cutS]; /-> v : Bool × C  ⊢ (v ∈ S' ∧ ∀ p < 6, v ≠ φ p) ↔ v ∈ S ∧ ∀ p < 6, v ≠ φ p -/ exact and_congr_left fun h => (e v h).1
  rw [Y.before E (fun p h => (hS p h).1) h4 h5 fun p h => (hS p h).2, Y.after E (fun p h => (kS p h).1)
    k4 k5 fun p h => (kS p h).2, c, N.Psi_congr fun v h => (e v (mem_cutS.1 h).2).2]
  refine le_trans ?_ (Y.defect E G Q H)
  have this (f g h : ℕ → ℝ) (k : ∀ a < MA, |f a - zz * g a| ≤ h a) : |∑ a ∈ range MA, f a - zz * ∑ a ∈ range MA, g a| ≤ ∑ a ∈ range MA, h a := by
    rw [mul_sum, ← sum_sub_distrib]; /-> ⊢ |∑ x ∈ range MA, (f x - zz * g x)| ≤ ∑ a ∈ range MA, h a -/ exact (abs_sum_le_sum_abs _ _).trans (sum_le_sum (by simpa))
  refine this _ _ _ fun A a => this _ _ _ fun D d => this _ _ _ fun B b => this _ _ _ fun F f => ?_
  --> A : ℕ;  a : A < MA;  D : ℕ;  d : D < MA;  B : ℕ;  b : B < MA;  F : ℕ;  f : F < MA  ⊢ (long)
  refine le_trans (le_of_eq (congrArg abs ?_)) ((abs_dot _ _).trans (mul_le (Y.bound A a D d B b F f)
    (en_comp _ (LeftInverse.injective (f := fun p : (Ω × Ω) × Ω × Ω => hx φ N.o p.1.1 p.1.2 p.2.1 p.2.2)
    (g := fun x => ((get x (φ 0) 1, get x (φ 1) 2), get x (φ 3) 1, get x (φ 2) 0)) fun p => by hexs E))))
  simp only [dotProduct, Fintype.sum_prod_type, Matrix.of_apply]
  iterate 4 rw [mul_sum, ← sum_sub_distrib]; scongr a
  --> a✝² : Ω;  ha✝² : a✝² ∈ univ;  a✝¹ : Ω;  ha✝¹ : a✝¹ ∈ univ;  a✝ : Ω;  ha✝ : a✝ ∈ univ;  a : Ω
  --> ha : a ∈ univ  ⊢ (long)
  ring
end K

end
end

section -- K.Zipper


/-! The finite model and the defect of its boundary state. -/
noncomputable section
namespace K
open Finset Matrix Kronecker
open Numerics hiding sq neg_eq
section
variable {α : Type} [Fintype α] (X Y : Ten α α α)
def H1 : Mat (α × α) (α × α) := of fun p q => ∑ e, X e (p.1, q.1) * Y e (p.2, q.2)
def H2 : Mat (α × α) (α × α) := of fun p q => ∑ e, X p.1 (q.1, e) * Y p.2 (e, q.2)
def H3 : Mat (α × α) (α × α) := of fun p q => ∑ e, X p.1 (e, p.2) * Y q.2 (e, q.1)
theorem H1_le : hs (H1 X Y) ≤ hs X * op Y := by
  grw [← hs_T X, ← hs_mul']; simp only [hs_eq, Fintype.sum_prod_type]; refine le_of_eq (congrArg _ ?_); sperm adi aid; /-> a : α;  ha : a ∈ univ;  i : α;  hi : i ∈ univ;  d : α;  hd : d ∈ univ  ⊢ ∑ y, H1 X Y (a, d) (i, y) ^ 2 = ∑ y, (Xᵀ * Y) (a, i) (d, y) ^ 2 -/ rfl
theorem H3_le : hs (H3 X Y) ≤ op (rot X) * hs Y := by
  grw [← hs_rot Y, ← op_T, ← hs_mul]; simp only [hs_eq, Fintype.sum_prod_type]; /-> ⊢ √(∑ x, ∑ y, ∑ x_1, ∑ y_1, H3 X Y (x, y) (x_1, y_1) ^ 2) ≤ √(∑ x, ∑ y, ∑ x_1, ∑ y_1, ((rot X)ᵀ * rot Y) (x, y) (x_1, y_1) ^ 2) -/ exact (congrArg _ sum_comm).le
theorem H2_le : op (H2 X Y) ≤ op (rot X) * op Y := op_le (by simp [mul_nonneg]) fun v => by
  --> ⊢ en (H2 X Y *ᵥ v) ≤ op (rot X) * op Y * en v
  let Z := (of fun f b => v (b, f)) * rot X
  have a : hs Z ≤ en v * op (rot X) := (hs_mul' ..).trans (mul_le_r (hs_T _).ge)
  have b := (hs_mul' _ Yᵀ).trans (mul_le ((sn_swp 2 (rot (rot Z))).trans_le (le_trans (by simp [sn]) a)) (op_T Y).le)
  --> b : hs (swp (rot (rot Z)) * Yᵀ) ≤ en v * op (rot X) * op Y
  refine le_trans (le_of_eq (congrArg en ?_)) (b.trans_eq (by ring))
  --> ⊢ H2 X Y *ᵥ v = fun p => (swp (rot (rot Z)) * Yᵀ) p.1 p.2
  ext p; simp [Z, H2, mulVec, dotProduct, mul_apply, Fintype.sum_prod_type, sum_mul]; sperm bfe efb; /-> p : α × α;  e : α;  he : e ∈ univ;  f : α;  hf : f ∈ univ;  b : α;  hb : b ∈ univ  ⊢ X p.1 (b, e) * Y p.2 (e, f) * v (b, f) = v (b, f) * X p.1 (b, e) * Y p.2 (e, f) -/ ring
end
theorem pulld {α : Type} {u : Finset α} {f : ℕ → ℕ → α → ℝ} : ∑ J ∈ range 7, ∑ m ∈ range (dm J), ∑ e ∈ u, f J m e = ∑ e ∈ u, ∑ J ∈ range 7, ∑ m ∈ range (dm J), f J m e :=
  (sum_congr rfl fun _ _ => sum_comm).trans sum_comm
abbrev I2 := Ix zr × Ix zr
def cg2 (p : I2) (J m : ℕ) := CG (lab p.1.i / 4) (lab p.2.i / 4) J p.1.m p.2.m m
def lift4 : (ℕ → ℕ → ℕ → ℕ → ℕ → ℝ) →ₗ[ℝ] Mat I2 I2 := ⟨⟨fun M => of fun p q =>
  ∑ J ∈ range 7, ∑ m ∈ range (dm J), M p.1.i p.2.i q.1.i q.2.i J * (cg2 p J m * cg2 q J m),
  fun _ _ => by ext; simp [add_mul, sum_add_distrib]⟩, fun _ _ => by ext; /-> i✝ j✝ : I2  ⊢ { toFun := fun M => of fun p q => ∑ J ∈ range 7, ∑ m ∈ range (dm J), M p.1.i p.2.i q.1.i q.2.i J * (cg2 p J m * cg2 q J m), map_add' := ⋯ }.toFun (x✝¹ • x✝) i✝ j✝ = ((RingHom.id ℝ) x✝¹ • { toFun := fun M => of fun p q => ∑ J ∈ range 7, ∑ m ∈ range (dm J), M p.1.i p.2.i q.1.i q.2.i J * (cg2 p J m * cg2 q J m), map_add' := ⋯ }.toFun x✝) i✝ j✝ -/ simp [mul_sum, mul_assoc]⟩
theorem lift4_apply (M p q) : lift4 M p q = ∑ J ∈ range 7, ∑ m ∈ range (dm J), M p.1.i p.2.i q.1.i q.2.i J * (cg2 p J m * cg2 q J m) := rfl
def wc (A i : ℕ) : ℝ := if colr i = A then 1 else 0
def Pj (A D : ℕ) : Mat I2 I2 := diagonal fun p => wc A p.1.i * wc D p.2.i
def L1 : Ten (Ix zr) (Ix zr) (Ix zr) := of fun e p => sd 0 p.2.i * XT 2 e p
def N2 : Ten (Ix zr) (Ix zr) (Ix zr) := of fun e p => sd 1 e.i * XT 5 e p
variable [HF] {a b d f i J w A B D F : ℕ} {M N : ℕ → ℕ → ℕ → ℕ → ℕ → ℝ}

theorem zr_lab (h : a ∈ zr) : lab a / 4 < 4 := Nat.div_lt_of_lt_mul (lab_lt (ZN_add ▸ (mem_rg.1 h).2))
theorem zr_lab7 (h : a ∈ zr) : lab a / 4 < 7 := (zr_lab h).trans (by simp)
theorem cg2_orth {I m n} (F : ℕ → ℕ → ℝ) (h : J < 7) (k : I < 7) (hm : m < dm J) (hn : n < dm I) : ∑ p : I2, F p.1.i p.2.i * (cg2 p J m * cg2 p I n) =
    if J = I then if m = n then ∑ a ∈ zr, ∑ b ∈ zr, if tri (lab a / 4) (lab b / 4) J = 1 then F a b else 0 else 0 else 0 := by
  refine (sum_ix2 (fun a b u v => F a b * (CG (lab a / 4) (lab b / 4) J u v m * CG (lab a / 4) (lab b / 4) I u v n)) fun _ => rfl).trans ?_
  --> ⊢ ∑ a ∈ zr, ∑ b ∈ zr, ∑ m_1 ∈ range (dm (lab a / 4)), ∑ n_1 ∈ range (dm (lab b / 4)), F a b * (CG (lab a / 4) (lab b / 4) J m_1 n_1 m * CG (lab a / 4) (lab b / 4) I m_1 n_1 n) = …
  simp only [ite_sum_zero, ← mul_sum]; scongr a b; rw [← cpl, CG_orth ⟨zr_lab7 ha, zr_lab7 hb, h, k⟩ hm hn]; /-> a : ℕ;  ha : a ∈ zr;  b : ℕ;  hb : b ∈ zr  ⊢ (F a b * if J = I ∧ m = n ∧ tri (lab a / 4) (lab b / 4) J = 1 then 1 else 0) = if J = I then if m = n then … else 0 else 0 -/ simp only [ite_and, mul_ite, mul_one, mul_zero]
def Sup4 (M : ℕ → ℕ → ℕ → ℕ → ℕ → ℝ) : Prop := ∀ a ∈ zr, ∀ d ∈ zr, ∀ b ∈ zr, ∀ f ∈ zr, ∀ J, M a d b f J ≠ 0 →
  tri (lab a / 4) (lab d / 4) J = 1 ∧ tri (lab b / 4) (lab f / 4) J = 1 ∧ pl a d J = pl b f J
theorem lift4_mul (h : Sup4 M) : lift4 M * lift4 N = lift4 fun a d b f J => ∑ i ∈ zr, ∑ k ∈ zr, M a d i k J * N i k b f J := by
  ext p q; simp only [mul_apply, lift4_apply, sum_mul (range _)]; sper rJm Jm
  --> p q : I2;  J : ℕ;  hJ : J < 7;  m : ℕ;  hm : m < dm J
  --> ⊢ ∑ x0, M p.1.i p.2.i x0.1.i x0.2.i J * (cg2 p J m * cg2 x0 J m) * ∑ J ∈ range 7, ∑ m ∈ range (dm J), N x0.1.i x0.2.i q.1.i q.2.i J * (cg2 x0 J m * cg2 q J m) = (∑ i ∈ zr, ∑ k ∈ zr, M p.1.i p.2.i i k J * N i k q.1.i q.2.i J) * (cg2 p J m * cg2 q J m)
  trans ∑ I ∈ range 7, ∑ n ∈ range (dm I), cg2 p J m * cg2 q I n * ∑ r : I2, M p.1.i p.2.i r.1.i r.2.i J * N r.1.i r.2.i q.1.i q.2.i I * (cg2 r J m * cg2 r I n)
  --> ⊢ … = ∑ I ∈ range 7, ∑ n ∈ range (dm I), cg2 p J m * cg2 q I n * ∑ r, M p.1.i p.2.i r.1.i r.2.i J * N r.1.i r.2.i q.1.i q.2.i I * (cg2 r J m * cg2 r I n)
  · simp only [mul_sum]; sperm rIn Inr; /-> I : ℕ;  hI : I ∈ range 7;  n : ℕ;  hn : n ∈ range (dm I);  r : I2;  hr : r ∈ univ  ⊢ M p.1.i p.2.i r.1.i r.2.i J * (cg2 p J m * cg2 r J m) * (N r.1.i r.2.i q.1.i q.2.i I * (cg2 r I n * cg2 q I n)) = cg2 p J m * cg2 q I n * (… * (cg2 r J m * cg2 r I n)) -/ ring
  --> ⊢ ∑ I ∈ range 7, ∑ n ∈ range (dm I), cg2 p J m * cg2 q I n * ∑ r, M p.1.i p.2.i r.1.i r.2.i J * N r.1.i r.2.i q.1.i q.2.i I * (cg2 r J m * cg2 r I n) = …
  rw [sum_congr rfl fun I a => sum_congr rfl fun n b => by rw [cg2_orth (fun i k => M _ _ i k J * N i k _ _ I) hJ (mem_range.1 a) hm (mem_range.1 b)]]
  --> ⊢ (∑ I ∈ range 7, ∑ n ∈ range (dm I), cg2 p J m * cg2 q I n * if J = I then if m = n then ∑ a ∈ zr, ∑ b ∈ zr, if tri (lab a / 4) (lab b / 4) J = 1 then M p.1.i p.2.i a b J * N a b q.1.i q.2.i I else 0 else 0 else 0) = …
  simp [hJ, hm]; rw [mul_comm]; congr 1; scongr i k; have := h _ p.1.hi _ p.2.hi i hi k hk J; clear * - this; /-> i k : ℕ;  this : M p.1.i p.2.i i k J ≠ 0 → tri (lab p.1.i / 4) (lab p.2.i / 4) J = 1 ∧ tri (lab i / 4) (lab k / 4) J = 1 ∧ pl p.1.i p.2.i J = pl i k J  ⊢ (if tri (lab i / 4) (lab k / 4) J = 1 then … else 0) = M p.1.i p.2.i i k J * N i k q.1.i q.2.i J -/ grind
theorem lift4_hs (h : Sup4 M) : hs (lift4 M) ^ 2 = ∑ a ∈ zr, ∑ d ∈ zr, ∑ b ∈ zr, ∑ f ∈ zr, ∑ J ∈ range 7, if ok4 a d b f J = 1 then dm J * M a d b f J ^ 2 else 0 := by
  rw [hs_tr, trace_mul_comm, show (lift4 M)ᵀ = lift4 fun a d b f => M b f a d by ext; simp [lift4_apply, mul_comm], lift4_mul h]
  --> ⊢ trace (lift4 fun a d b f J => ∑ i ∈ zr, ∑ k ∈ zr, M a d i k J * M b f i k J) = …
  simp only [sum_comm (t := range 7), trace, diag_apply, lift4_apply]; scongr J
  --> J : ℕ;  hJ : J < 7
  --> ⊢ ∑ x, ∑ m ∈ range (dm J), (∑ i ∈ zr, ∑ k ∈ zr, M x.1.i x.2.i i k J * M x.1.i x.2.i i k J) * (cg2 x J m * cg2 x J m) = ∑ x ∈ zr, ∑ x_1 ∈ zr, ∑ x_2 ∈ zr, ∑ x_3 ∈ zr, if ok4 x x_1 x_2 x_3 J = 1 then ↑(dm J) * M x x_1 x_2 x_3 J ^ 2 else 0
  rw [sum_comm, sum_congr rfl fun m k => cg2_orth (fun a d => ∑ i ∈ zr, ∑ k ∈ zr, M a d i k J * M a d i k J) hJ hJ (mem_range.1 k) (mem_range.1 k)]
  --> ⊢ (∑ m ∈ range (dm J), if J = J then if m = m then ∑ a ∈ zr, ∑ b ∈ zr, if tri (lab a / 4) (lab b / 4) J = 1 then ∑ i ∈ zr, ∑ k ∈ zr, M a b i k J * M a b i k J else 0 else 0 else 0) = …
  simp only [if_true, sum_const, card_range, nsmul_eq_mul, ite_sum_zero, mul_sum]; scongr a d b f
  --> a : ℕ;  ha : a ∈ zr;  d : ℕ;  hd : d ∈ zr;  b : ℕ;  hb : b ∈ zr;  f : ℕ;  hf : f ∈ zr
  --> ⊢ (↑(dm J) * if tri (lab a / 4) (lab d / 4) J = 1 then M a d b f J * M a d b f J else 0) = if ok4 a d b f J = 1 then ↑(dm J) * M a d b f J ^ 2 else 0
  by_cases z : M a d b f J = 0; /-> z : M a d b f J = 0 -/ · simp [z]
  --> z : ¬M a d b f J = 0
  obtain ⟨x, -, y⟩ := h a ha d hd b hb f hf J z
  --> x : tri (lab a / 4) (lab d / 4) J = 1;  y : pl a d J = pl b f J
  simp [ok4_eq, ← y, x, sq, show pl a d J ≠ 31 by have := fuse_div x; rw [pl_eq]; /-> this : fuse (lab a) (lab d) J / 4 = J  ⊢ fuse (lab a) (lab d) J ≠ 31 -/ omega]
theorem lift4_Pj : Pj A D * lift4 M = lift4 (fun a d b f J => wc A a * wc D d * M a d b f J) ∧ lift4 M * Pj A D = lift4 fun a d b f J => wc A b * wc D f * M a d b f J := by
  constructor <;> ext <;> simp [Pj, lift4_apply, mul_sum, sum_mul] <;> scongr J m <;> ring
theorem cpl_scalar {g h} (a : g < 7) (F) : cpl g h 0 F 0 = if g = h then (∑ m ∈ range (dm g), F m m) / √(dm g) else 0 := by
  split_ifs with e; swap; /-> e : ¬g = h  ⊢ cpl g h 0 F 0 = 0 -/ exact cpl_tri (by rw [Ne, tri_iff]; omega) ..
  --> e : g = h  ⊢ cpl g h 0 F 0 = (∑ m ∈ range (dm g), F m m) / √↑(dm g)
  subst e; rw [sum_div]; scongr m; rw [sum_congr rfl fun n h => by rw [CG, ← cg_cyc, cg_zero a hm (mem_range.1 h)]]; /-> m : ℕ;  hm : m < dm g  ⊢ ∑ n ∈ range (dm g), (√↑(dm 0) * if m = n then (√↑(dm g))⁻¹ else 0) * F m n = F m m / √↑(dm g) -/ simp [hm, inv_mul_eq_div]
theorem sixj (X Y) : H2 (liftT zr zr zr X) (swp (liftT zr zr zr Y)) =
    lift4 fun a d b f J => ∑ e ∈ zr, X a b e * Y d f e * six (lab a / 4) (lab b / 4) (lab e / 4) (lab d / 4) (lab f / 4) J := by
  ext ⟨a, d⟩ ⟨b, f⟩; simp only [lift4_apply, sum_mul]
  --> a d b f : Ix zr
  --> ⊢ H2 (liftT zr zr zr X) (swp (liftT zr zr zr Y)) (a, d) (b, f) = ∑ x ∈ range 7, ∑ x_1 ∈ range (dm x), ∑ i ∈ zr, X a.i b.i i * Y d.i f.i i * six (lab a.i / 4) (lab b.i / 4) (lab i / 4) (lab d.i / 4) (lab f.i / 4) x * (cg2 (a, d) x x_1 * cg2 (b, f) x x_1)
  refine (sum_ix (fun e m => X a.i b.i e * cg (lab a.i / 4) (lab b.i / 4) (lab e / 4) a.m b.m m * (Y d.i f.i e * cg (lab d.i / 4) (lab f.i / 4) (lab e / 4) d.m f.m m)) fun _ => rfl).trans ?_
  --> ⊢ ∑ i ∈ zr, ∑ m ∈ range (dm (lab i / 4)), X a.i b.i i * cg (lab a.i / 4) (lab b.i / 4) (lab i / 4) a.m b.m m * (Y d.i f.i i * cg (lab d.i / 4) (lab f.i / 4) (lab i / 4) d.m f.m m) = …
  symm; rw [pulld]; scongr e; have := dm_pos (lab e / 4)
  --> e : ℕ;  he : e ∈ zr;  this : 0 < dm (lab e / 4)
  --> ⊢ ∑ J ∈ range 7, ∑ m ∈ range (dm J), X a.i b.i e * Y d.i f.i e * six (lab a.i / 4) (lab b.i / 4) (lab e / 4) (lab d.i / 4) (lab f.i / 4) J * (cg2 (a, d) J m * cg2 (b, f) J m) = ∑ m ∈ range (dm (lab e / 4)), X a.i b.i e * cg (lab a.i / 4) (lab b.i / 4) (lab e / 4) a.m b.m m * (Y d.i f.i e * cg (lab d.i / 4) (lab f.i / 4) (lab e / 4) d.m f.m m)
  have := ninej (i := 0) ⟨zr_lab a.hi, zr_lab b.hi, zr_lab he, zr_lab d.hi, zr_lab f.hi, zr_lab he, by simp⟩ ⟨one_pos, a.hm, b.hm, d.hm, f.hm⟩
  --> this : c4 (lab a.i / 4) (lab b.i / 4) (lab e / 4) (lab d.i / 4) (lab f.i / 4) (lab e / 4) 0 a.m b.m d.m f.m 0 = ∑ g ∈ range 7, ∑ h ∈ range 7, uu (lab a.i / 4) (lab b.i / 4) (lab e / 4) (lab d.i / 4) (lab f.i / 4) (lab e / 4) g h 0 * c4 (lab a.i / 4) (lab d.i / 4) g (lab b.i / 4) (lab f.i / 4) h 0 a.m d.m b.m f.m 0
  refine .trans ?_ (congr(X a.i b.i e * Y d.i f.i e / √(dm (lab e / 4)) * $this.symm).trans ?_) <;> simp only [c4]
  --> ⊢ … = X a.i b.i e * Y d.i f.i e / √↑(dm (lab e / 4)) * ∑ g ∈ range 7, ∑ h ∈ range 7, uu (lab a.i / 4) (lab b.i / 4) (lab e / 4) (lab d.i / 4) (lab f.i / 4) (lab e / 4) g h 0 * cpl g h 0 (fun p q => CG (lab a.i / 4) (lab d.i / 4) g a.m d.m p * CG (lab b.i / 4) (lab f.i / 4) h b.m f.m q) 0
  · rw [mul_sum]; scongr J; simp [cpl_scalar hJ, hJ, sum_div, mul_sum, six_eq, cg2]; scongr m; /-> J : ℕ;  hJ : J < 7;  m : ℕ;  hm : m < dm J  ⊢ (long) -/ ring
  --> ⊢ X a.i b.i e * Y d.i f.i e / √↑(dm (lab e / 4)) * cpl (lab e / 4) (lab e / 4) 0 (fun p q => CG (lab a.i / 4) (lab b.i / 4) (lab e / 4) a.m b.m p * CG (lab d.i / 4) (lab f.i / 4) (lab e / 4) d.m f.m q) 0 = …
  · simp [cpl_scalar (zr_lab7 he), sum_div, mul_sum, CG]; scongr m; /-> m : ℕ;  hm : m < dm (lab e / 4)  ⊢ … * (√↑(dm (lab e / 4)) * … * (√↑(dm (lab e / 4)) * …) / √↑(dm (lab e / 4))) = X a.i b.i e * cg (lab a.i / 4) (lab b.i / 4) (lab e / 4) a.m b.m m * (Y d.i f.i e * cg (lab d.i / 4) (lab f.i / 4) (lab e / 4) d.m f.m m) -/ field_simp
theorem ten_dot {t} (h : t < 14) (x : a ∈ zr) (y : b ∈ zr) (u d f) (g : ℕ → ℝ) : ∑ e ∈ zr, ten t a b e * ten u d f e * g e = ∑ e ∈ range (min (eN (trow t a b)) (eN (trow u d f))),
    if tpos t a b e = 0 ∨ tpos u d f e = 0 then 0 else tv (tpos t a b e) * tv (tpos u d f e) * g (NC + e) := by
  simp only [sum_rg, ten_eq, Nat.add_sub_cancel_left]; refine (sum_subset_zero_on_sdiff ?_ (fun c h => ?_) (by simp +contextual [or_imp, HF.tens.1])).symm
  --> ⊢ range (min (eN (trow t a b)) (eN (trow u d f))) ⊆ range ZN
  · rw [mem_rg] at x y; have := ((HF.tens.2 t h).2 (a - NC) (by omega) (b - NC) (by omega)).1; simp [x, y] at this; /-> x : NC ≤ a ∧ a < NC + ZN;  y : NC ≤ b ∧ b < NC + ZN;  this : eN (trow t a b) ≤ ZN -/ simp [this]
  --> c : ℕ;  h : c ∈ range ZN \ range (min (eN (trow t a b)) (eN (trow u d f)))
  --> ⊢ tv (tpos t a b c) * tv (tpos u d f c) * g (NC + c) = 0
  · simp at h; simp only [tpos_eq]; split_ifs <;> simp [HF.tens.1]; /-> h : c < ZN ∧ (c < eN (trow t a b) → eN (trow u d f) ≤ c);  h✝¹ : c < eN (trow t a b);  h✝ : c < eN (trow u d f)  ⊢ (tv (eZ (eO (trow t a b) + c)) = 0 ∨ tv (eZ (eO (trow u d f) + c)) = 0) ∨ g (NC + c) = 0 -/ omega
theorem hG_sum (h : w < 2) (x : a ∈ zr) (y : b ∈ zr) (d f J) : hG w a d b f J =
    ∑ e ∈ zr, sd w (if w = 0 then b else a) * ten (3 + 2 * w) a b e * ten w d f e * six (lab a / 4) (lab b / 4) (lab e / 4) (lab d / 4) (lab f / 4) J := by
  trans hF w a d b f J; /-> ⊢ hG w a d b f J = hF w a d b f J -/ · rw [hG_eq]; /-> ⊢ (have p := min (hO (min (xO (65536 * w + 256 * pt a d 0 + pt b f 0) + pt a d 1 * pt b f 2 + pt b f 1) xT) + J - hlo a d b f) (hT - 1); have v := hK p; if v / 1099511627776 % 2 = w ∧ v / 1073741824 % 1024 = a ∧ v / 1048576 % 1024 = d ∧ v / 1024 % 1024 = b ∧ v % 1024 = f ∧ v / 2199023255552 = J then hV p else hF w a d b f J) = hF w a d b f J -/ exact ite_eq_right_iff.2 fun h => by simp only [hV_eq, h]
  --> ⊢ hF w a d b f J = …
  rw [hF_eq, ← ten_dot (by omega) x y _ _ _ fun e => six _ _ (lab e / 4) _ _ J, mul_sum]; /-> ⊢ ∑ i ∈ zr, sd w (if w = 0 then b else a) * (ten (3 + 2 * w) a b i * ten w d f i * six (lab a / 4) (lab b / 4) (lab i / 4) (lab d / 4) (lab f / 4) J) = … -/ simp only [mul_assoc]
theorem aft_sum (x : a ∈ zr) (y : d ∈ zr) (b f J) : aft a d b f J = sd 1 a * sd 0 b * (sg (lab a / 4 + lab d / 4 + J) / dm J *
    ∑ e ∈ zr, ten 7 d a e * ten 4 b f e * if lab e / 4 = J then 1 else 0) := by
  rw [aft_eq, ten_dot (by simp) y x]; congr 2; scongr e; clear * -; /-> e : ℕ  ⊢ (if tpos 7 d a e = 0 ∨ tpos 4 b f e = 0 ∨ lab (NC + e) / 4 ≠ J then 0 else tv (tpos 7 d a e) * tv (tpos 4 b f e)) = if tpos 7 d a e = 0 ∨ tpos 4 b f e = 0 then 0 else tv (tpos 7 d a e) * tv (tpos 4 b f e) * if lab (NC + e) / 4 = J then 1 else 0 -/ grind
theorem hG_sup (h : w < 2) : Sup4 (hG w) := fun a x d y b u f v J z => by
  --> ⊢ tri (lab a / 4) (lab d / 4) J = 1 ∧ tri (lab b / 4) (lab f / 4) J = 1 ∧ pl a d J = pl b f J
  rw [hG_sum h x u] at z; obtain ⟨e, k, z⟩ := exists_ne_zero_of_sum_ne_zero z; simp [six_eq] at z
  --> z✝ : ∑ e ∈ zr, sd w (if w = 0 then b else a) * ten (3 + 2 * w) a b e * ten w d f e * six (lab a / 4) (lab b / 4) (lab e / 4) (lab d / 4) (lab f / 4) J ≠ 0
  --> e : ℕ;  k : e ∈ zr
  --> z : ((¬sd w (if w = 0 then b else a) = 0 ∧ ¬ten (3 + 2 * w) a b e = 0) ∧ ¬ten w d f e = 0) ∧ ¬uu (lab a / 4) (lab b / 4) (lab e / 4) (lab d / 4) (lab f / 4) (lab e / 4) J J 0 = 0
  have p := (ten_ok (by omega) x u k z.1.1.2).1.2.2; have q := (ten_ok (by omega) y v k z.1.2).1.2.2
  --> p : (lab a + lab b + lab e) % 2 = 0 ∧ (lab a / 2 + lab b / 2 + lab e / 2) % 2 = 0
  --> q : (lab d + lab f + lab e) % 2 = 0 ∧ (lab d / 2 + lab f / 2 + lab e / 2) % 2 = 0
  obtain ⟨-, -, -, r, s, -⟩ := uu_tri z.2; simp only [pl_eq, fuse_eq, r, s, if_true]; clear * - p q; /-> ⊢ True ∧ True ∧ 4 * J + 2 * ((lab a / 2 + lab d / 2) % 2) + (lab a + lab d) % 2 = 4 * J + 2 * ((lab b / 2 + lab f / 2) % 2) + (lab b + lab f) % 2 -/ lia
theorem aft_sup : Sup4 aft := fun a x d y b u f v J z => by
  --> ⊢ tri (lab a / 4) (lab d / 4) J = 1 ∧ tri (lab b / 4) (lab f / 4) J = 1 ∧ pl a d J = pl b f J
  rw [aft_sum x y] at z; obtain ⟨e, k, z⟩ := exists_ne_zero_of_sum_ne_zero (right_ne_zero_of_mul (right_ne_zero_of_mul z))
  --> z✝ : sd 1 a * sd 0 b * (sg (lab a / 4 + lab d / 4 + J) / ↑(dm J) * ∑ e ∈ zr, ten 7 d a e * ten 4 b f e * if lab e / 4 = J then 1 else 0) ≠ 0
  --> e : ℕ;  k : e ∈ zr;  z : (ten 7 d a e * ten 4 b f e * if lab e / 4 = J then 1 else 0) ≠ 0
  simp at z; obtain ⟨rfl, z1, z2⟩ := z
  --> z : sd 1 a * sd 0 b * (sg (lab a / 4 + lab d / 4 + lab e / 4) / ↑(dm (lab e / 4)) * ∑ e_1 ∈ zr, ten 7 d a e_1 * ten 4 b f e_1 * if lab e_1 / 4 = lab e / 4 then 1 else 0) ≠ 0
  --> z1 : ¬ten 7 d a e = 0;  z2 : ¬ten 4 b f e = 0
  --> ⊢ tri (lab a / 4) (lab d / 4) (lab e / 4) = 1 ∧ tri (lab b / 4) (lab f / 4) (lab e / 4) = 1 ∧ pl a d (lab e / 4) = pl b f (lab e / 4)
  obtain ⟨-, r, p⟩ := (ten_ok (by simp) y x k z1).1.rot.swp; obtain ⟨-, s, q⟩ := (ten_ok (by simp) u v k z2).1
  --> r : tri (lab a / 4) (lab d / 4) (lab e / 4) = 1
  --> p : (lab a + lab d + lab e) % 2 = 0 ∧ (lab a / 2 + lab d / 2 + lab e / 2) % 2 = 0
  --> s : tri (lab b / 4) (lab f / 4) (lab e / 4) = 1
  --> q : (lab b + lab f + lab e) % 2 = 0 ∧ (lab b / 2 + lab f / 2 + lab e / 2) % 2 = 0
  simp only [pl_eq, fuse_eq, r, s, if_true]; clear * - p q; /-> ⊢ True ∧ True ∧ 4 * (lab e / 4) + 2 * ((lab a / 2 + lab d / 2) % 2) + (lab a + lab d) % 2 = 4 * (lab e / 4) + 2 * ((lab b / 2 + lab f / 2) % 2) + (lab b + lab f) % 2 -/ lia
theorem H_lift : H1 L1 (XT 0) = lift4 (hG 0) ∧ H2 N2 (XT 1) = lift4 (hG 1) ∧ H3 N2 L1 = lift4 aft := by
  have this {w} (h : w < 2) := (sixj (fun a b e => sd w (if w = 0 then b else a) * ten (3 + 2 * w) a b e) (ten w)).trans (c := lift4 (hG w)) (by
    --> w : ℕ;  h : w < 2
    --> ⊢ (lift4 fun a d b f J => ∑ e ∈ zr, sd w (if w = 0 then b else a) * ten (3 + 2 * w) a b e * ten w d f e * six (lab a / 4) (lab b / 4) (lab e / 4) (lab d / 4) (lab f / 4) J) = lift4 (hG w)
    ext; /-> i✝ j✝ : I2  ⊢ lift4 (fun a d b f J => …) i✝ j✝ = lift4 (hG w) i✝ j✝ -/ simp only [lift4_apply, hG_sum h, Ix.hi])
  --> this : ∀ {w : ℕ}, w < 2 → H2 (liftT zr zr zr fun a b e => sd w (if w = 0 then b else a) * ten (3 + 2 * w) a b e) (swp (liftT zr zr zr (ten w))) = lift4 (hG w)
  have r (t) (h : decide (t < 14)) (a b c) : XT t a (b, c) = _ := congrFun₂ (XT_rot (of_decide_eq_true h)) b (c, a)
  --> r : ∀ (t : ℕ), decide (t < 14) = true → ∀ (a b c : Ix zr), XT t a (b, c) = XT (Numerics.rot t) b (c, a)
  refine ⟨.trans ?_ (this two_pos), .trans ?_ (this one_lt_two), ?_⟩ <;> ext ⟨a, d⟩ ⟨b, f⟩
  --> a d b f : Ix zr
  --> ⊢ H1 L1 (XT 0) (a, d) (b, f) = H2 (liftT zr zr zr fun a b e => sd 0 (if 0 = 0 then b else a) * ten (3 + 2 * 0) a b e) (swp (liftT zr zr zr (ten 0))) (a, d) (b, f)
  · scongr e; rw [L1, of_apply, r 2 rfl, r 0 rfl]; simp [XT, liftT, rot_eq]; ring_nf; /-> e : Ix zr;  he : e ∈ univ  ⊢ True ∨ ten 0 d.i f.i e.i = 0 ∨ cg (lab d.i / 4) (lab f.i / 4) (lab e.i / 4) d.m f.m e.m = 0 -/ simp
  --> a d b f : Ix zr
  --> ⊢ H2 N2 (XT 1) (a, d) (b, f) = H2 (liftT zr zr zr fun a b e => sd 1 (if 1 = 0 then b else a) * ten (3 + 2 * 1) a b e) (swp (liftT zr zr zr (ten 1))) (a, d) (b, f)
  · scongr e; rw [← (XT_sym one_lt_two).s]; /-> e : Ix zr;  he : e ∈ univ  ⊢ N2 (a, d).1 ((b, f).1, e) * swp (XT 1) (a, d).2 (e, (b, f).2) = liftT zr zr zr (fun a b e => …) (a, d).1 ((b, f).1, e) * swp (liftT zr zr zr (ten 1)) (a, d).2 (e, (b, f).2) -/ simp [N2, XT, liftT, mul_assoc]
  --> a d b f : Ix zr  ⊢ H3 N2 L1 (a, d) (b, f) = lift4 aft (a, d) (b, f)
  refine (sum_ix (fun e m => sd 1 a.i * (ten 7 d.i a.i e * cg (lab d.i / 4) (lab a.i / 4) (lab e / 4) d.m a.m m) *
    (sd 0 b.i * (ten 4 b.i f.i e * cg (lab b.i / 4) (lab f.i / 4) (lab e / 4) b.m f.m m))) fun e => by rw [N2, L1, of_apply, of_apply, r 5 rfl, r (Numerics.rot 5) rfl, r 2 rfl, r (Numerics.rot 2) rfl]; rfl).trans ?_
  --> ⊢ ∑ i ∈ zr, ∑ m ∈ range (dm (lab i / 4)), sd 1 a.i * (ten 7 d.i a.i i * cg (lab d.i / 4) (lab a.i / 4) (lab i / 4) d.m a.m m) * (sd 0 b.i * (ten 4 b.i f.i i * cg (lab b.i / 4) (lab f.i / 4) (lab i / 4) b.m f.m m)) = lift4 aft (a, d) (b, f)
  simp only [lift4_apply, aft_sum a.hi d.hi, mul_sum, sum_mul]; symm; rw [pulld]; scongr e
  --> e : ℕ;  he : e ∈ zr
  --> ⊢ ∑ J ∈ range 7, ∑ m ∈ range (dm J), sd 1 a.i * sd 0 b.i * (sg (lab a.i / 4 + lab d.i / 4 + J) / ↑(dm J) * (ten 7 d.i a.i e * ten 4 b.i f.i e * if lab e / 4 = J then 1 else 0)) * (cg2 (a, d) J m * cg2 (b, f) J m) = ∑ m ∈ range (dm (lab e / 4)), sd 1 a.i * (ten 7 d.i a.i e * cg (lab d.i / 4) (lab a.i / 4) (lab e / 4) d.m a.m m) * (sd 0 b.i * (ten 4 b.i f.i e * cg (lab b.i / 4) (lab f.i / 4) (lab e / 4) b.m f.m m))
  simp [zr_lab7 he]; scongr m; simp only [cg2, CG, cg_swap (lab d.i / 4) (lab a.i / 4), add_comm (lab d.i / 4)]; field_simp; rw [sq_sqrt_nat]; ring

theorem zr_colr (h : i ∈ zr) : colr i < MA ∧ ∀ m, i < zO m ↔ colr i < m := by
  obtain ⟨A, a, k, b, rfl⟩ := zr_cases h; /-> A : ℕ;  a : A < MA;  k : ℕ;  b : k < zN A;  h : zO A + k ∈ zr  ⊢ colr (zO A + k) < MA ∧ ∀ (m : ℕ), zO A + k < zO m ↔ colr (zO A + k) < m -/ simp [zO_lt b, HF.cols A a, a, b]
theorem wt_mem {C z} (h : i ∈ zr) (c : C < MC) (k : 2 ≤ z) : wt z C i = Numerics.mem C (colr i) * if 2 < z then sd (z - 3) i else 1 := by
  simp only [wt_eq, ← mem_rg, mem_wr c, k.not_gt, false_and, if_false, Numerics.mem_eq]; push_cast; rw [boole_mul]; refine if_congr ?_ rfl rfl
  --> ⊢ zO ((C + 3) / 4) ≤ i ∧ i < zO (if C % 4 = 0 then (C + 3) / 4 + 1 else MA) ↔ C = 4 * colr i ∨ C % 4 ≠ 0 ∧ C < 4 * colr i
  obtain ⟨a, b⟩ := zr_colr h; rw [← not_lt, b, b]; clear * - a; /-> a : colr i < MA  ⊢ (¬colr i < (C + 3) / 4 ∧ colr i < if C % 4 = 0 then (C + 3) / 4 + 1 else MA) ↔ … -/ grind
theorem mem_wc (A i) : Numerics.mem (4 * A) (colr i) = wc A i := by simp [Numerics.mem_eq, wc, eq_comm]
theorem MC_mul (h : A < MA) : 4 * A < MC := by rw [MC_eq]; /-> ⊢ 4 * A < 4 * MA -/ omega
theorem wc_sum (h : A < MA) (g : ℕ → ℝ) : ∑ i ∈ zr, (if colr i = A then g i else 0) = ∑ i ∈ range (zN A), g (zO A + i) := by
  refine .trans (by scongr i; simp [wq_eq, wt_mem hi (MC_mul h), mem_wc, wc]) ((wsum (z := 2) (MC_mul h) g).trans ?_)
  --> ⊢ ∑ c ∈ range (wn (4 * A)), wq 2 (4 * A) (wlo (4 * A) + c) * g (wlo (4 * A) + c) = ∑ i ∈ range (zN A), g (zO A + i)
  simp [wq_eq, wt_eq, wn_eq, wlo_eq, show lv (4 * A) = A by cod h]; scongr i; /-> i : ℕ;  hi : i < zN A  ⊢ (if i < zN A then g (zO A + i) else 0) = g (zO A + i) -/ exact if_pos hi
theorem wc_one (i : Ix zr) (x : ℝ) : ∑ A ∈ range MA, wc A i.i * wc A i.i * x = x := by simp [wc, zr_colr i.hi]
theorem H_le (a : A < MA) (d : D < MA) (b : B < MA) (f : F < MA) : hs (Pj A D * H1 L1 (XT 0) * Pj B F) ≤ nH1 A D B F ∧ op (Pj A D * H2 N2 (XT 1) * Pj B F) ≤ nH2 A D B F ∧
    hs (Pj A D * H3 N2 L1 * Pj B F) ≤ ∑ C ∈ range MA, dbn 9 1 (4 * A) (4 * C) (4 * D) * dbn 8 3 (4 * F) (4 * C) (4 * B) := by
  have l {A B C} (K : Fin 10) (o) (a : A < MA) (b : B < MA) (c : C < MA) := dbn_le o K.2 (MC_mul a) (MC_mul b) (MC_mul c)
  --> l : ∀ {A B C : ℕ} (K : Fin 10) (o : ℕ), A < MA → B < MA → C < MA → tn o (WT (kt ↑K) (kz (↑K) 0) (kz (↑K) 1) (kz (↑K) 2) (4 * A) (4 * B) (4 * C)) ≤ dbn (↑K) o (4 * A) (4 * B) (4 * C)
  have s (p) {X : Mat I2 I2} {Y : ℕ → Mat I2 I2} {t : ℕ → ℝ} (h : ∀ C < MA, sn p (Y C) ≤ t C) (e : ∀ x y, ∑ C ∈ range MA, Y C x y = X x y) : sn p X ≤ ∑ C ∈ range MA, t C :=
    le_trans (le_of_eq (congrArg _ (by ext; simp only [Matrix.sum_apply, e]))) ((sn_sum p _ Y).trans (sum_le_sum (by simpa)))
  rw [nH1_eq, nH2_eq]
  --> ⊢ hs (Pj A D * H1 L1 (XT 0) * Pj B F) ≤ ∑ C ∈ range MA, dbn 8 3 (4 * C) (4 * A) (4 * B) * dbn 2 0 (4 * C) (4 * D) (4 * F) ∧ op (Pj A D * H2 N2 (XT 1) * Pj B F) ≤ ∑ C ∈ range MA, dbn 9 1 (4 * A) (4 * B) (4 * C) * dbn 3 0 (4 * D) (4 * C) (4 * F) ∧ …
  refine ⟨s 2 (fun C c => (H1_le ..).trans (mul_le (l 8 3 c a b) (l 2 0 c d f))) ?_, s 0 (fun C c => (H2_le ..).trans (mul_le (l 9 1 a b c) (l 3 0 d c f))) ?_,
    s 2 (fun C c => (H3_le ..).trans (mul_le (l 9 1 a c d) (l 8 3 f c b))) ?_⟩ <;> intro p q <;>
    simp only [Pj, mul_diagonal, diagonal_mul, H1, H2, H3, of_apply, mul_sum, sum_mul] <;> sperm ce e <;> refine .trans ?_ (wc_one e _) <;> scongr c <;>
    simp [WT, ap, dg, diagonal_kronecker_diagonal, kt_eq, kz_eq, wt_mem, MC_mul, a, b, hc, d, f, mem_wc, L1, N2] <;> ring
theorem dfe_le (a : A < MA) (d : D < MA) (b : B < MA) (f : F < MA) (r : selR (MA * A + D) (MA * B + F) = 1) : hs (Pj A D * (∑ I ∈ range MA, ∑ E ∈ range MA,
    (if selM (MA * A + D) (MA * B + F) (MA * I + E) = 1 then H1 L1 (XT 0) * (Pj I E * H2 N2 (XT 1)) else 0) - zz • H3 N2 L1) * Pj B F) ≤ dfe A D B F := by
  rw [show ∑ I ∈ range MA, _ = lift4 (bef A D B F) from ?_, H_lift.2.2, ← map_smul, ← map_sub, lift4_Pj.1, lift4_Pj.2, dfe_eq, if_pos r]
  --> ⊢ hs (lift4 fun a d b f J => wc B b * wc F f * (wc A a * wc D d * (bef A D B F - zz • aft) a d b f J)) ≤ √(∑ a ∈ range (zN A), ∑ d ∈ range (zN D), ∑ b ∈ range (zN B), ∑ f ∈ range (zN F), ∑ J ∈ range 7, if ok4 (zO A + a) (zO D + d) (zO B + b) (zO F + f) J = 1 then ↑(dm J) * (bef A D B F (zO A + a) (zO D + d) (zO B + b) (zO F + f) J - zz * aft (zO A + a) (zO D + d) (zO B + b) (zO F + f) J) ^ 2 else 0)
  · refine Real.le_sqrt_of_sq_le ((lift4_hs fun a x d y b u f v J z => ?_).trans ?_).le
    --> a : ℕ;  x : a ∈ zr;  d : ℕ;  y : d ∈ zr;  b : ℕ;  u : b ∈ zr;  f : ℕ;  v : f ∈ zr;  J : ℕ
    --> z : wc B b * wc F f * (wc A a * wc D d * (bef A D B F - zz • aft) a d b f J) ≠ 0
    --> ⊢ tri (lab a / 4) (lab d / 4) J = 1 ∧ tri (lab b / 4) (lab f / 4) J = 1 ∧ pl a d J = pl b f J
    · by_cases k : aft a d b f J = 0; swap; /-> k : ¬aft a d b f J = 0 -/ exact aft_sup a x d y b u f v J k
      --> k : aft a d b f J = 0
      simp [k, bef_eq] at z; replace z := z.2.2
      --> z : ¬(∑ I ∈ range MA, ∑ E ∈ range MA, if selM (MA * A + D) (MA * B + F) (MA * I + E) = 1 then ∑ i ∈ range (zN I), ∑ e ∈ range (zN E), if pl (zO I + i) (zO E + e) J = pl a d J then hG 0 a d (zO I + i) (zO E + e) J * hG 1 (zO I + i) (zO E + e) b f J else 0 else 0) = 0
      iterate 2
        obtain ⟨I, i, z⟩ := exists_ne_zero_of_sum_ne_zero z; obtain ⟨E, e, z⟩ := exists_ne_zero_of_sum_ne_zero z; replace z := (ite_ne_right_iff.1 z).2
      --> i✝ : I✝ ∈ range MA
      --> z✝² : (∑ E ∈ range MA, if selM (MA * A + D) (MA * B + F) (MA * I✝ + E) = 1 then ∑ i ∈ range (zN I✝), ∑ e ∈ range (zN E), if pl (zO I✝ + i) (zO E + e) J = pl a d J then hG 0 a d (zO I✝ + i) (zO E + e) J * hG 1 (zO I✝ + i) (zO E + e) b f J else 0 else 0) ≠ 0
      --> e✝ : E✝ ∈ range MA
      --> z✝¹ : (∑ i ∈ range (zN I✝), ∑ e ∈ range (zN E✝), if pl (zO I✝ + i) (zO E✝ + e) J = pl a d J then hG 0 a d (zO I✝ + i) (zO E✝ + e) J * hG 1 (zO I✝ + i) (zO E✝ + e) b f J else 0) ≠ 0
      --> I : ℕ;  i : I ∈ range (zN I✝)
      --> z✝ : (∑ e ∈ range (zN E✝), if pl (zO I✝ + I) (zO E✝ + e) J = pl a d J then hG 0 a d (zO I✝ + I) (zO E✝ + e) J * hG 1 (zO I✝ + I) (zO E✝ + e) b f J else 0) ≠ 0
      --> E : ℕ;  e : E ∈ range (zN E✝)
      --> z : hG 0 a d (zO I✝ + I) (zO E✝ + E) J * hG 1 (zO I✝ + I) (zO E✝ + E) b f J ≠ 0
      have m {A i} (h : i ∈ range (zN A)) (k : A ∈ range MA) : zO A + i ∈ zr := mem_rg.2 ⟨(zO_ge A).trans le_self_add, ZN_add ▸ (zO_lt (mem_range.1 h)).2 (mem_range.1 k)⟩
      have p := hG_sup two_pos a x d y _ (m i ‹_›) _ (m e ‹_›) J (left_ne_zero_of_mul z)
      --> p : tri (lab a / 4) (lab d / 4) J = 1 ∧ tri (lab (zO I✝ + I) / 4) (lab (zO E✝ + E) / 4) J = 1 ∧ pl a d J = pl (zO I✝ + I) (zO E✝ + E) J
      have q := hG_sup one_lt_two _ (m i ‹_›) _ (m e ‹_›) b u f v J (right_ne_zero_of_mul z)
      --> q : tri (lab (zO I✝ + I) / 4) (lab (zO E✝ + E) / 4) J = 1 ∧ tri (lab b / 4) (lab f / 4) J = 1 ∧ pl (zO I✝ + I) (zO E✝ + E) J = pl b f J
      exact ⟨p.1, q.2.1, p.2.2.trans q.2.2⟩
    --> ⊢ (∑ a ∈ zr, ∑ d ∈ zr, ∑ b ∈ zr, ∑ f ∈ zr, ∑ J ∈ range 7, if ok4 a d b f J = 1 then ↑(dm J) * (wc B b * wc F f * …) ^ 2 else 0) = ∑ a ∈ range (zN A), …
    trans ∑ a ∈ zr, ∑ d ∈ zr, ∑ b ∈ zr, ∑ f ∈ zr, ∑ J ∈ range 7, if colr a = A then if colr d = D then if colr b = B then if colr f = F then
      if ok4 a d b f J = 1 then dm J * (bef A D B F a d b f J - zz * aft a d b f J) ^ 2 else 0 else 0 else 0 else 0 else 0
    --> ⊢ … = ∑ a ∈ zr, ∑ d ∈ zr, ∑ b ∈ zr, ∑ f ∈ zr, ∑ J ∈ range 7, if colr a = A then if colr d = D then if colr b = B then if colr f = F then if ok4 a d b f J = 1 then ↑(dm J) * (bef A D B F a d b f J - zz * aft a d b f J) ^ 2 else 0 else 0 else 0 else 0 else 0
    · scongr a d b f J; simp only [wc, Pi.sub_apply, Pi.smul_apply, smul_eq_mul]; split_ifs <;> simp
    --> ⊢ (∑ a ∈ zr, ∑ d ∈ zr, ∑ b ∈ zr, ∑ f ∈ zr, ∑ J ∈ range 7, if colr a = A then if colr d = D then if colr b = B then if colr f = F then if ok4 a d b f J = 1 then ↑(dm J) * (bef A D B F a d b f J - zz * aft a d b f J) ^ 2 else 0 else 0 else 0 else 0 else 0) = …
    · simp only [sum_ite_irrel, sum_const_zero, wc_sum a, wc_sum d, wc_sum b, wc_sum f]
  --> ⊢ … = lift4 (bef A D B F)
  simp only [H_lift, lift4_Pj, lift4_mul (hG_sup two_pos)]; ext p q
  --> p q : I2
  --> ⊢ (∑ x ∈ range MA, ∑ x_1 ∈ range MA, if selM (MA * A + D) (MA * B + F) (MA * x + x_1) = 1 then lift4 fun a d b f J => ∑ i ∈ zr, ∑ k ∈ zr, hG 0 a d i k J * (wc x i * wc x_1 k * hG 1 i k b f J) else 0) p q = lift4 (bef A D B F) p q
  simp only [Matrix.sum_apply, apply_ite (fun M : Mat I2 I2 => M p q), lift4_apply, Matrix.zero_apply, bef_eq, sum_mul (range MA)]; symm; rw [pulld]; scongr I; rw [pulld]; scongr E
  --> I : ℕ;  hI : I < MA;  E : ℕ;  hE : E < MA  ⊢ (long)
  split_ifs; swap; /-> h✝ : ¬selM (MA * A + D) (MA * B + F) (MA * I + E) = 1  ⊢ ∑ x ∈ range 7, ∑ x_1 ∈ range (dm x), 0 * (cg2 p x x_1 * cg2 q x x_1) = 0 -/ · simp
  --> h✝ : selM (MA * A + D) (MA * B + F) (MA * I + E) = 1
  --> ⊢ ∑ x ∈ range 7, ∑ x_1 ∈ range (dm x), (∑ i ∈ range (zN I), ∑ e ∈ range (zN E), if pl (zO I + i) (zO E + e) x = pl p.1.i p.2.i x then hG 0 p.1.i p.2.i (zO I + i) (zO E + e) x * hG 1 (zO I + i) (zO E + e) q.1.i q.2.i x else 0) * (cg2 p x x_1 * cg2 q x x_1) = ∑ J ∈ range 7, ∑ m ∈ range (dm J), (∑ i ∈ zr, ∑ k ∈ zr, hG 0 p.1.i p.2.i i k J * (wc I i * wc E k * hG 1 i k q.1.i q.2.i J)) * (cg2 p J m * cg2 q J m)
  scongr J m; congr 1
  --> J : ℕ;  hJ : J < 7;  m : ℕ;  hm : m < dm J
  --> ⊢ (∑ i ∈ range (zN I), ∑ e ∈ range (zN E), if pl (zO I + i) (zO E + e) J = pl p.1.i p.2.i J then hG 0 p.1.i p.2.i (zO I + i) (zO E + e) J * hG 1 (zO I + i) (zO E + e) q.1.i q.2.i J else 0) = ∑ i ∈ zr, …
  trans ∑ i ∈ zr, ∑ k ∈ zr, if colr i = I then if colr k = E then if pl i k J = pl p.1.i p.2.i J then hG 0 p.1.i p.2.i i k J * hG 1 i k q.1.i q.2.i J else 0 else 0 else 0
  --> ⊢ … = ∑ i ∈ zr, ∑ k ∈ zr, if colr i = I then if colr k = E then if pl i k J = pl p.1.i p.2.i J then hG 0 p.1.i p.2.i i k J * hG 1 i k q.1.i q.2.i J else 0 else 0 else 0
  · simp only [sum_ite_irrel, sum_const_zero, wc_sum hI, wc_sum hE]
  --> ⊢ (∑ i ∈ zr, ∑ k ∈ zr, if colr i = I then if colr k = E then if pl i k J = pl p.1.i p.2.i J then hG 0 p.1.i p.2.i i k J * hG 1 i k q.1.i q.2.i J else 0 else 0 else 0) = …
  scongr i k; have := hG_sup two_pos _ p.1.hi _ p.2.hi i hi k hk J; rw [wc, wc]; clear * - this; /-> i k : ℕ;  this : hG 0 p.1.i p.2.i i k J ≠ 0 → tri (lab p.1.i / 4) (lab p.2.i / 4) J = 1 ∧ tri (lab i / 4) (lab k / 4) J = 1 ∧ pl p.1.i p.2.i J = pl i k J  ⊢ (if colr i = I then … else 0) = hG 0 p.1.i p.2.i i k J * (((if colr i = I then 1 else 0) * if colr k = E then 1 else 0) * hG 1 i k q.1.i q.2.i J) -/ grind
theorem df_le (a : A < MA) (d : D < MA) (b : B < MA) (f : F < MA) : hs (Pj A D * (H1 L1 (XT 0) * H2 N2 (XT 1) - zz • H3 N2 L1) * Pj B F) ≤ df A D B F := by
  let P (I E) := selR (MA * A + D) (MA * B + F) = 1 ∧ selM (MA * A + D) (MA * B + F) (MA * I + E) = 1
  let X (I E) := H1 L1 (XT 0) * (Pj I E * H2 N2 (XT 1))
  have : ∑ I ∈ range MA, ∑ E ∈ range MA, Pj I E = 1 := by ext p q; /-> p q : I2  ⊢ (∑ I ∈ range MA, ∑ E ∈ range MA, Pj I E) p q = 1 p q -/ simp [Pj, Matrix.sum_apply, diagonal_apply, wc, zr_colr, one_apply]
  rw [show H1 L1 (XT 0) * H2 N2 (XT 1) = ∑ I ∈ range MA, ∑ E ∈ range MA, (ite (P I E) (X I E) 0 + ite (P I E) 0 (X I E)) by simp [ite_add_ite, X, ← mul_sum, ← sum_mul, this]]
  --> ⊢ hs (Pj A D * (∑ I ∈ range MA, ∑ E ∈ range MA, ((if P I E then X I E else 0) + if P I E then 0 else X I E) - zz • H3 N2 L1) * Pj B F) ≤ df A D B F
  simp only [sum_add_distrib, add_sub_right_comm, mul_add, add_mul, df_eq]; refine (hs_add ..).trans (add_le_add ?_ ?_)
  --> ⊢ hs (Pj A D * ((∑ x ∈ range MA, ∑ x_1 ∈ range MA, if P x x_1 then X x x_1 else 0) - zz • H3 N2 L1) * Pj B F) ≤ if selR (MA * A + D) (MA * B + F) = 1 then dfe A D B F else zz * ∑ C ∈ range MA, dbn 9 1 (4 * A) (4 * C) (4 * D) * dbn 8 3 (4 * F) (4 * C) (4 * B)
  · split_ifs with r <;> simp [P, r]; /-> r : selR (MA * A + D) (MA * B + F) = 1  ⊢ hs (Pj A D * ((∑ x ∈ range MA, ∑ x_1 ∈ range MA, if selM (MA * A + D) (MA * B + F) (MA * x + x_1) = 1 then X x x_1 else 0) - zz • H3 N2 L1) * Pj B F) ≤ dfe A D B F -/ exact dfe_le a d b f r
    --> r : ¬selR (MA * A + D) (MA * B + F) = 1  ⊢ hs (-(zz • (Pj A D * H3 N2 L1 * Pj B F))) ≤ …
    have := HF.consts.1; push_cast at this; /-> this : 1 ≤ zz -/ grw [← neg_smul, hs_smul, (H_le a d b f).2.2, abs_neg, abs_of_pos (by linarith)]
  --> ⊢ hs ((Pj A D * ∑ x ∈ range MA, ∑ x_1 ∈ range MA, if P x x_1 then 0 else X x x_1) * Pj B F) ≤ ∑ I ∈ range MA, ∑ E ∈ range MA, if selR (MA * A + D) (MA * B + F) = 1 ∧ selM (MA * A + D) (MA * B + F) (MA * I + E) = 1 then 0 else nH1 A D I E * nH2 I E B F
  simp only [mul_sum, sum_mul]
  --> ⊢ hs (∑ x ∈ range MA, ∑ i ∈ range MA, (Pj A D * if P x i then 0 else X x i) * Pj B F) ≤ …
  refine (sn_sum 2 ..).trans (sum_le_sum fun I i => (sn_sum 2 ..).trans (sum_le_sum fun E e => ?_)); rw [mem_range] at i e
  --> I : ℕ;  i : I < MA;  E : ℕ;  e : E < MA  ⊢ sn 2 ((Pj A D * if P I E then 0 else X I E) * Pj B F) ≤ …
  simp only [P]; split_ifs; /-> h✝ : selR (MA * A + D) (MA * B + F) = 1 ∧ selM (MA * A + D) (MA * B + F) (MA * I + E) = 1  ⊢ sn 2 (Pj A D * 0 * Pj B F) ≤ 0 -/ · simp
  --> h✝ : ¬(selR (MA * A + D) (MA * B + F) = 1 ∧ selM (MA * A + D) (MA * B + F) (MA * I + E) = 1)
  --> ⊢ sn 2 (Pj A D * X I E * Pj B F) ≤ nH1 A D I E * nH2 I E B F
  refine le_trans (le_of_eq (congrArg hs ?_)) ((hs_mul' ..).trans (mul_le (H_le a d i e).1 (H_le i e b f).2.1))
  --> ⊢ Pj A D * X I E * Pj B F = Pj A D * H1 L1 (XT 0) * Pj I E * (Pj I E * H2 N2 (XT 1) * Pj B F)
  mats X (asc (show Pj I E * Pj I E = Pj I E by simp +contextual [Pj, wc]))

theorem NC_zr : NC ∈ zr ∧ lab NC = 0 ∧ ∀ i ∈ zr, colr i = 0 ↔ i = NC := by
  have p := HF.cuts.2.2.2.1; have z : zO 0 = NC := zO_eq 0
  --> p : 3 ≤ MA
  refine ⟨by simpa [z] using! (zO_lt HF.cuts.2.2.1.ge).2 (by omega), by simpa [z, HF.cuts] using (HF.cols 0 (by omega)).2.2, fun i h => ?_⟩
  --> i : ℕ;  h : i ∈ zr
  have := (zr_colr h).2 1; rw [zO_succ, z, HF.cuts.2.2.1] at this; rw [mem_rg] at h; /-> h : NC ≤ i ∧ i < NC + ZN;  this : i < NC + 1 ↔ colr i < 1 -/ omega
def vac : Ix zr := ⟨NC, 0, NC_zr.1, by simp⟩
theorem eq_vac (x : Ix zr) : colr x.i = 0 ↔ x = vac := by
  rw [NC_zr.2.2 _ x.hi, Ix.ext_iff]; /-> ⊢ x.i = NC ↔ x.i = vac.i ∧ x.m = vac.m -/ exact iff_self_and.2 fun h => by simpa [h, NC_zr, vac, -Ix.hm] using x.hm
def fcol (c i : ℕ) : ℝ := if c = MC then 1 else Numerics.mem c (colr i)
theorem fcol_lt {c} (h : c < MC) (i) : fcol c i = Numerics.mem c (colr i) := if_neg h.ne
theorem fcol_zero (x y) : dg zr (fcol 0) x y = if x = vac then if y = vac then 1 else 0 else 0 := by
  simp [dg, diagonal_apply, fcol_lt (MC_ge.trans_lt' (Nat.succ_pos 7)), Numerics.mem_eq, eq_vac]; /-> ⊢ (if x = y then if x = vac then 1 else 0 else 0) = if x = vac then if y = vac then 1 else 0 else 0 -/ grind
def finNet : Net (Ix zr) := ⟨fun _ => 1, fun _ c => dg zr (fcol c), vac, by simp [one_apply, eq_comm], fun _ => ⟨fun m => dg zr (wc m), by
  --> ⊢ 1 = ∑ m ∈ range (MA + 1), (fun m => dg zr (wc m)) m
  ext x; simp [dg, Matrix.sum_apply, diagonal_apply, one_apply, wc, (zr_colr x.hi).1.le], fun c h => by
  --> ⊢ dg zr (fcol c) * (dg zr (fcol (opp c)))ᵀ = ∑ m ∈ range (MA + 1), ↑(mem c m) • (fun m => dg zr (wc m)) m
  have e (m) : Numerics.mem (opp c) m = Numerics.mem c m := if_congr (by rw [opp_eq]; grind) rfl rfl
  ext x y; simp [dg, Matrix.sum_apply, diagonal_apply, wc, (zr_colr x.hi).1.le, fcol_lt, h, opp_lt, e]; /-> x y : Ix zr  ⊢ (if x = y then ↑(mem c (colr x.i)) * ↑(mem c (colr y.i)) else 0) = if x = y then ↑(mem c (colr x.i)) else 0 -/ simp +contextual [Numerics.mem_eq]⟩,
  by simp +contextual [fcol_zero]⟩
theorem ap_triv {α β : Type} [Fintype α] [Fintype β] [DecidableEq α] [DecidableEq β] (N : Net β) {T : Ten α α α} {A : Mat α β} {o}
    (h : ∀ x y, A x y = if x = o then if y = N.o then 1 else 0 else 0) (k : T o (o, o) = 1) : ap T A A A = N.triv := by
  ext; simp [ap_apply, h, k, Net.triv]; /-> i✝ : β;  j✝ : β × β  ⊢ (if j✝.2 = N.o then if j✝.1 = N.o then if i✝ = N.o then 1 else 0 else 0 else 0) = if i✝ = N.o ∧ j✝.1 = N.o ∧ j✝.2 = N.o then 1 else 0 -/ grind
theorem dl_pos : 0 ≤ max (dl 0 0 0 0) (dl 1 0 0 0) := by
  have := MC_ge.trans_lt' (Nat.succ_pos 7); /-> this : 0 < MC -/ exact le_max_of_le_left (nb3_nonneg.trans (tf_le (k := 2) 0 (by simp) this this this))
theorem finZip : Zip finNet (fun k => XT (kt (if k < 8 then k else 2))) (fun a x => fcol (4 * a) x.i) (sd 0 ·.i) (sd 1 ·.i) := by
  have s (z) (h : z < 2) (i k) : XT (9 + 2 * z) i (k, vac) = diagonal (sd z ·.i) i k := by
    by_cases e : i.i = k.i
    --> e : i.i = k.i
    · simp [XT, liftT, diagonal_apply, Ix.ext_iff, e, vac, NC_zr, ← cg_cyc 0, cg_zero (zr_lab7 k.hi) (e ▸ i.hm) k.hm, sd_eq, div_eq_mul_inv]
    --> e : ¬i.i = k.i
    rw [diagonal_apply_ne _ (mt (congrArg _) e)]
    --> ⊢ XT (9 + 2 * z) i (k, vac) = 0
    exact mul_eq_zero_of_left (by_contra fun n => e ((ten_ok (by omega) i.hi k.hi vac.hi n).2.2.2.resolve_left (by omega)).1) _
  refine ⟨fun _ => rfl, by simp [finNet, dg, fcol], fun _ _ => (fcol_zero ..).trans (if_congr .rfl (if_pos rfl) rfl), fun _ _ => rfl, fun x => ?_,
    fun i k => (congrFun₂ (XT_rot (t := 8) (by simp)) i (k, vac)).trans (s 0 two_pos i k), s 1 one_lt_two, fun k b h => ?_,
    fun A a D d B b F f => le_trans (le_of_eq (congrArg hs ?_)) (df_le a d b f)⟩
  --> x : Ix zr  ⊢ ∑ a ∈ range MA, fcol (4 * a) x.i * fcol (4 * a) x.i = 1
  · rw [← wc_one x 1]; scongr a; /-> a : ℕ;  ha : a < MA  ⊢ fcol (4 * a) x.i * fcol (4 * a) x.i = wc a x.i * wc a x.i * 1 -/ simp [fcol_lt (MC_mul ha), mem_wc]
  --> k : ℕ;  b : Bool;  h : 2 ≤ k
  --> ⊢ finNet.Good1 1 (XT (kt (if k < 8 then k else 2))) b ∧ (k < 8 → finNet.Sat (XT (kt (if k < 8 then k else 2))) b k) ∧ (k < 4 ∨ k = 12 → finNet.Sat (XT (kt (if k < 8 then k else 2))) b 15)
  · have t {k} (h : 2 ≤ k) (l : k < 8) : finNet.Sat (XT (kt k)) b k := fun o c m => by
      --> h✝ : 2 ≤ k✝;  l : k < 8;  o : ℕ;  c : Fin 3 → ℕ;  m : ∀ (i : Fin 3), c i < MC
      --> ⊢ tn o (finNet.blk (XT (kt k)) b c) ≤ bn k o (c 0) (c 1) (c 2)
      have this (o i) : dg zr (wt (kz k o) (c i)) = dg zr (fcol (c i)) := by
        rw [show kz k o = 2 by interval_cases k <;> rfl]; /-> ⊢ dg zr (wt 2 (c i)) = dg zr (fcol (c i)) -/ simp [dg, wt_mem, m, fcol_lt]
      refine le_trans (by simp only [WT, this]; rfl) ((dbn_le (K := k) o (by omega) (m 0) (m 1) (m 2)).trans ?_)
      --> ⊢ dbn k o (c 0) (c 1) (c 2) ≤ bn k o (c 0) (c 1) (c 2)
      interval_cases k <;> simp [bn_eq, bn0_eq, m]
    obtain ⟨j, e, x, y, z⟩ : ∃ j, (if k < 8 then k else 2) = j ∧ 2 ≤ j ∧ j < 8 ∧ (k < 4 ∨ k = 12 → j < 4) := ⟨_, rfl, by split_ifs <;> omega⟩
    refine ⟨?_, fun l => by rw [if_pos l]; exact t h l, fun l o c m => ?_⟩ <;> rw [e]; swap
    --> l : k < 4 ∨ k = 12;  o : ℕ;  c : Fin 3 → ℕ;  m : ∀ (i : Fin 3), c i < MC
    --> ⊢ tn o (finNet.blk (XT (kt j)) b c) ≤ bn 15 o (c 0) (c 1) (c 2)
    · refine (t x y o c m).trans ?_; rw [bn_eq, bn_eq]; refine max_le_max le_rfl ?_; specialize z l; /-> z : j < 4  ⊢ (long) -/ interval_cases j <;> simp [m]
    --> ⊢ finNet.Good1 1 (XT (kt j)) b
    clear! k; rename' j => k
    --> x : 2 ≤ k;  y : k < 8  ⊢ finNet.Good1 1 (XT (kt k)) b
    refine ⟨fun o c m => (t x y o c m).trans ?_, ?_⟩
    --> o : ℕ;  c : Fin 3 → ℕ;  m : ∀ (i : Fin 3), c i < MC
    --> ⊢ bn k o (c 0) (c 1) (c 2) ≤ bn (10 + 1) o (c 0) (c 1) (c 2)
    · rw [bn_eq, bn_eq]; refine max_le_max le_rfl ?_; interval_cases k <;> simp [m]
    --> ⊢ hs (finNet.blk (XT (kt k)) b 0 - finNet.triv) ≤ max (dl 0 0 0 0) (dl 1 0 0 0)
    rw [show finNet.blk (XT (kt k)) b 0 = _ from ap_triv finNet fcol_zero ?_, sub_self]; /-> ⊢ hs 0 ≤ max (dl 0 0 0 0) (dl 1 0 0 0) -/ exact (sn_zero 2).trans_le dl_pos
    --> ⊢ XT (kt k) vac (vac, vac) = 1
    simp [XT, liftT, vac, NC_zr, cg_zero (j := 0) (by simp) one_pos one_pos, HF.tens.2 (kt k) (by interval_cases k <;> decide)]
  --> A : ℕ;  a : A < MA;  D : ℕ;  d : D < MA;  B : ℕ;  b : B < MA;  F : ℕ;  f : F < MA  ⊢ (long)
  have u (e k d) : XT 0 e (k, d) = XT 0 e (d, k) := congrFun₂ (XT_sym two_pos).s e (d, k)
  have v (f k h) : XT 1 f (k, h) = XT 1 k (h, f) := congrFun₂ (XT_sym one_lt_two).r k (h, f)
  ext p q; simp [Pj, fcol_lt, MC_mul, a, d, b, f, mem_wc, kt_eq]; simp only [mul_apply, H1, H2, H3, L1, N2, of_apply, u _ _ p.2, v q.2, Fintype.sum_prod_type]; /-> p q : Ix zr × Ix zr  ⊢ (long) -/ ring
end K

end
end

section -- K.Torus

/-! The torus: embedding the patches, and the two sweeps. -/
noncomputable section
namespace K
open Finset Function Net Real Problem
open Numerics (nR nP pnb gst ps px py dl dia kind kindA kindB eta zz MC)
variable {Ω : Type} [Fintype Ω] [DecidableEq Ω] {L : ℕ} [NeZero L]

instance latCell : Lat (Cell L) := ⟨![0, (1, 0), (0, 1)]⟩
theorem lat_d : Lat.d = (![0, (1, 0), (0, 1)] : Fin 3 → Cell L) := rfl
def emb (G : ℕ) (v : Bool × Cell L) (p : ℕ) : Bool × Cell L :=
  (v.1 ^^ ps G p = 1, v.2 + @cond (Cell L) v.1 (16 - px G p, 16 - py G p) (px G p - 16, py G p - 16))
variable [HF]
theorem pos_lt {G p} (h : G < Numerics.size 10 + 5) (k : p < nP G) : ps G p < 2 ∧ px G p < 32 ∧ py G p < 32 := by simp [HF.geo3 G h p k]
theorem emb_ok (hL : 32 ≤ L) {G} (h : G < Numerics.size 10 + 5) (v : Bool × Cell L) : Emb G (emb G v) := by
  refine ⟨h, fun p a q b e => ((HF.geo3 G h p a).2.2.2.2 q b).resolve_right ?_, fun p a i => ?_, fun v i j => ?_⟩
  --> p : ℕ;  a : p < nP G;  q : ℕ;  b : q < nP G;  e : emb G v p = emb G v q
  --> ⊢ ¬(ps G p ≠ ps G q ∨ px G p ≠ px G q ∨ py G p ≠ py G q)
  · have hp := pos_lt h a; have hq := pos_lt h b
    --> hp : ps G p < 2 ∧ px G p < 32 ∧ py G p < 32;  hq : ps G q < 2 ∧ px G q < 32 ∧ py G q < 32
    have c (a b : ℕ) (ha : a < 32) (hb : b < 32) : (a : ZMod L) = b ↔ a = b := by
      rw [ZMod.natCast_eq_natCast_iff', Nat.mod_eq_of_lt, Nat.mod_eq_of_lt] <;> omega
    rcases v with ⟨_ | _, v⟩ <;> simp [emb, c, hp, hq] at e <;> omega
  --> p : ℕ;  a : p < nR G;  i : Fin 3  ⊢ nb (emb G v p) i = emb G v (pnb G p ↑i)
  · obtain ⟨e, k⟩ := HF.geo4 G h p a i i.2
    --> e : ps G (pnb G p ↑i) = 1 - ps G p
    --> k : px G (pnb G p ↑i) + ↑i % 2 * 2 * ps G p = px G p + ↑i % 2 ∧ py G (pnb G p ↑i) + ↑i / 2 * 2 * ps G p = py G p + ↑i / 2
    have hp := (pos_lt h (a.trans_le (geo1 h).2.2.2)).1
    --> hp : ps G p < 2
    simp only [emb, nb, e]
    rcases v with ⟨_ | _, x, y⟩ <;> interval_cases ps G p <;> fin_cases i <;> simp at k <;> simp [← eq_sub_iff_add_eq, lat_d] <;> replace k := k.imp (congrArg (Nat.cast (R := ZMod L))) (congrArg (Nat.cast (R := ZMod L))) <;> push_cast at k <;> clear * - k <;> grind
  --> i j : Fin 3  ⊢ nb v i = nb v j → i = j
  · have : Fact (1 < L) := ⟨by omega⟩
    rcases v with ⟨_ | _, v⟩ <;> fin_cases i <;> fin_cases j <;> simp [nb, lat_d, Prod.ext_iff, sub_eq_add_neg]
theorem emb_zero {G} (h : G < Numerics.size 10 + 5 ∧ G ≠ 4) (v : Bool × Cell L) : emb G v 0 = v := by simp [emb, Prod.mk_zero_zero, (HF.geo1 G h.1).2.2.2.resolve_left h.2]
theorem roomy (hL : 32 ≤ L) {N : Net Ω} {T : Bool × Cell L → _} {s} (hs : s < 2) (G : N.Good T s) (y)
    (B : ∀ v, s = 1 → (v.2.2.val + 16 - y) / 2 ≠ 8 → N.Sat (T v) v.1 15) : Roomy N T s := fun v => by
  --> ⊢ ∃ g φ, Emb g φ ∧ φ 0 = v ∧ ¬(2 ≤ g ∧ g < 5) ∧ s = gst g ∧ dia g ≤ eta s ∧ ∀ j < nR g, N.Sat (T (φ j)) (φ j).1 (kind g j)
  interval_cases s; /-> hs : 0 < 2;  G : N.Good T 0;  B : ∀ (v : Bool × Cell L), 0 = 1 → (v.2.2.val + 16 - y) / 2 ≠ 8 → N.Sat (T v) v.1 15  ⊢ ∃ g φ, Emb g φ ∧ φ 0 = v ∧ ¬(2 ≤ g ∧ g < 5) ∧ 0 = gst g ∧ dia g ≤ eta 0 ∧ … -/ · exact ⟨0, _, emb_ok hL (by simp) v, emb_zero (by simp) v, by simp, rfl, HF.bands.1, fun _ _ => (G _).1⟩
  --> hs : 1 < 2;  G : N.Good T 1
  --> B : ∀ (v : Bool × Cell L), 1 = 1 → (v.2.2.val + 16 - y) / 2 ≠ 8 → N.Sat (T v) v.1 15
  --> ⊢ ∃ g φ, Emb g φ ∧ φ 0 = v ∧ ¬(2 ≤ g ∧ g < 5) ∧ 1 = gst g ∧ dia g ≤ eta 1 ∧ …
  obtain ⟨t, e⟩ : ∃ t : ZMod L, t = cond v.1 (v.2.2 + 15 - y) (y + 16 - v.2.2) := ⟨_, rfl⟩
  obtain ⟨a, b, c, d⟩ := HF.bands.2 (min t.val 31) (by omega); generalize Numerics.gy _ = g at *
  --> g : ℕ;  a : g < Numerics.size 10 + 5;  b : g = 1 ∨ 4 < g;  c : dia g ≤ eta 1
  --> d : ∀ p < 32, Numerics.hot g p = 1 ∨ p ≠ 0 ∧ p ≠ min t.val 31 ∧ p ≠ min t.val 31 + 1
  refine ⟨g, _, emb_ok hL a v, emb_zero (by omega) v, by omega, (if_pos (by omega)).symm, c, fun j h => ?_⟩
  --> j : ℕ;  h : j < nR g  ⊢ N.Sat (T (emb g v j)) (emb g v j).1 (kind g j)
  rw [Numerics.kind_eq, if_neg (by omega), if_pos b]; split_ifs with z; /-> z : Numerics.hot g (py g j) = 1  ⊢ N.Sat (T (emb g v j)) (emb g v j).1 11 -/ exact (G _).1
  --> z : ¬Numerics.hot g (py g j) = 1  ⊢ N.Sat (T (emb g v j)) (emb g v j).1 15
  have l := (pos_lt a (h.trans_le (geo1 a).2.2.2)).2.2
  --> l : py g j < 32
  refine B _ rfl fun k => ?_; specialize d _ l
  --> d : Numerics.hot g (py g j) = 1 ∨ py g j ≠ 0 ∧ py g j ≠ min t.val 31 ∧ py g j ≠ min t.val 31 + 1
  --> k : ((emb g v j).2.2.val + 16 - y) / 2 = 8  ⊢ False
  have : (emb g v j).2.2.val = y ∨ (emb g v j).2.2.val = y + 1 := by omega
  replace := this.imp (congrArg (Nat.cast (R := ZMod L))) (congrArg (Nat.cast (R := ZMod L)))
  --> this : ↑(emb g v j).2.2.val = ↑y ∨ ↑(emb g v j).2.2.val = ↑(y + 1)
  obtain k | k : t = py g j ∨ t = (py g j - 1 : ℕ) := by
    rw [Nat.cast_pred (by omega)]; /-> ⊢ t = ↑(py g j) ∨ t = ↑(py g j) - 1 -/ rcases v with ⟨_ | _, v⟩ <;> simp [emb] at e this <;> clear * - e this <;> grind
  all_goals rw [k, ZMod.val_cast_of_lt (by omega)] at d; omega
abbrev Bulk (L x : ℕ) := 16 ≤ x ∧ x + 16 < L
theorem emb_val {G p x y} (h : G < Numerics.size 10 + 5) (k : p < nP G) (hx : Bulk L x) (hy : Bulk L y) (b) : let v := emb (L := L) G (b, x, y) p
    v.1.toNat = cond b (1 - ps G p) (ps G p) ∧ v.2.1.val + 16 = x + cond b (32 - px G p) (px G p) ∧ v.2.2.val + 16 = y + cond b (32 - py G p) (py G p) := by
  obtain ⟨a, d, c⟩ := pos_lt h k
  --> a : ps G p < 2;  d : px G p < 32;  c : py G p < 32
  have this (x a : ℕ) (h : Bulk L x) (k : a < 32) : (x + @cond (ZMod L) b (16 - a) (a - 16)).val + 16 = x + cond b (32 - a) a := by
    rw [show (x + _ : ZMod L) = (x - 16 + cond b (32 - a) a : ℕ) by cases b <;> simp [h.1, k.le] <;> ring, ZMod.val_cast_of_lt] <;> grind
  refine ⟨by simp only [emb]; interval_cases ps G p <;> cases b <;> rfl, ?_⟩; /-> ⊢ ((emb G (b, ↑x, ↑y) p).2.1.val + 16 = …) ∧ (emb G (b, ↑x, ↑y) p).2.2.val + 16 = … -/ cases b <;> exact ⟨this _ _ hx d, this _ _ hy c⟩
theorem vert_ext {v w : Bool × Cell L} (h : v.1.toNat = w.1.toNat ∧ v.2.1.val = w.2.1.val ∧ v.2.2.val = w.2.2.val) : v = w :=
  Prod.ext ((by decide : Injective Bool.toNat) h.1) (Prod.ext (ZMod.val_injective L h.2.1) (ZMod.val_injective L h.2.2))

theorem log_close {a b z e r : ℝ} (h : |a - b| ≤ e * |z|) (hz : 0 < z) (hr : 0 < r) (ha : r * z ≤ a) (hb : r * z ≤ b) :
    |log a - log b| ≤ e / r := by
  rw [abs_of_pos hz] at h
  --> h : |a - b| ≤ e * z
  have he : 0 ≤ e := nonneg_of_mul_nonneg_left ((abs_nonneg _).trans h) hz
  have this (a b) (h : a - b ≤ e * z) (ha : r * z ≤ a) (hb : r * z ≤ b) : log a - log b ≤ e / r := by
    have a0 := (mul_pos hr hz).trans_le ha; have b0 := (mul_pos hr hz).trans_le hb
    --> a0 : 0 < a;  b0 : 0 < b
    rw [← log_div a0.ne' b0.ne']; refine (log_le_sub_one_of_pos (by positivity)).trans ?_
    --> ⊢ a / b - 1 ≤ e / r
    field_simp; /-> ⊢ (a - b) * r ≤ b * e -/ nlinarith
  rw [abs_sub_le_iff] at *
  --> h : a - b ≤ e * z ∧ b - a ≤ e * z  ⊢ log a - log b ≤ e / r ∧ log b - log a ≤ e / r
  exact ⟨this _ _ h.1 ha hb, this _ _ h.2 hb ha⟩
theorem sweep {f : ℕ → ℝ} {l e c : ℝ} (hc : 0 ≤ c) (h : ∀ x, |f x - f (x + 1) - l| ≤ e + if Bulk L x then 0 else c) :
    |f 0 - f L - L * l| ≤ L * e + 32 * c := by
  have this (x : ℕ) : ∃ n : ℕ, n ≤ min x 16 + (x + 16 - L) ∧ |f 0 - f x - x * l| ≤ x * e + n * c := by
    induction x with
    --> ⊢ ∃ n ≤ min 0 16 + (0 + 16 - L), |f 0 - f 0 - ↑0 * l| ≤ ↑0 * e + ↑n * c
    | zero => exact ⟨0, by simp⟩
    | succ x ih =>
      --> ih : ∃ n ≤ min x 16 + (x + 16 - L), |f 0 - f x - ↑x * l| ≤ ↑x * e + ↑n * c
      --> ⊢ ∃ n ≤ min (x + 1) 16 + (x + 1 + 16 - L), |f 0 - f (x + 1) - ↑(x + 1) * l| ≤ ↑(x + 1) * e + ↑n * c
      obtain ⟨n, a, b⟩ := ih
      --> n : ℕ;  a : n ≤ min x 16 + (x + 16 - L);  b : |f 0 - f x - ↑x * l| ≤ ↑x * e + ↑n * c
      specialize h x; simp only [abs_le, Bulk] at *
      --> h : -(e + if 16 ≤ x ∧ x + 16 < L then 0 else c) ≤ f x - f (x + 1) - l ∧ f x - f (x + 1) - l ≤ e + if 16 ≤ x ∧ x + 16 < L then 0 else c
      --> b : -(↑x * e + ↑n * c) ≤ f 0 - f x - ↑x * l ∧ f 0 - f x - ↑x * l ≤ ↑x * e + ↑n * c
      --> ⊢ ∃ n ≤ min (x + 1) 16 + (x + 1 + 16 - L), -(↑(x + 1) * e + ↑n * c) ≤ f 0 - f (x + 1) - ↑(x + 1) * l ∧ f 0 - f (x + 1) - ↑(x + 1) * l ≤ ↑(x + 1) * e + ↑n * c
      split_ifs at h <;> [use n; use n + 1] <;> refine ⟨by omega, ?_, ?_⟩ <;> push_cast <;> linarith
  obtain ⟨n, a, b⟩ := this L
  --> n : ℕ;  a : n ≤ min L 16 + (L + 16 - L);  b : |f 0 - f L - ↑L * l| ≤ ↑L * e + ↑n * c
  exact b.trans (by gcongr; norm_cast; /-> ⊢ n ≤ 32 -/ omega)

variable (hL : 32 ≤ L) {N : Net Ω} {T T' : Bool × Cell L → Ten Ω Ω Ω}
theorem eta3_pos {s} (h : s < 2) : 0 < 1 - eta s := (eta_ok h).2.2.2
def ZK (N : Net Ω) (X : ℕ → Ten Ω Ω Ω) (k : Bool × Cell L → ℕ) : ℝ := N.Z (fun v => X (k v)) {v | k v ≠ 12}
def cfg (κ : ℕ → ℕ → ℕ → ℕ) (L x y : ℕ) (v : Bool × Cell L) : ℕ := κ v.1.toNat (v.2.1.val + 16 - x) (v.2.2.val + 16 - y)
variable {X : ℕ → Ten Ω Ω Ω} {s : ℕ}
include hL
theorem lip (hs : s < 2) {k k' : Bool × Cell L → ℕ} (h : N.Good (fun v => X (k v)) s) (h' : N.Good (fun v => X (k' v)) s)
    (P : Roomy N (fun v => X (k v)) s) (P' : Roomy N (fun v => X (k' v)) s) (x y m : ℕ)
    (e : ∀ v : Bool × Cell L, ¬(v.2.1.val ∈ Ico x (x + m) ∧ v.2.2.val ∈ Ico y (y + 2)) → k v = k' v) :
    |log (ZK N X k) - log (ZK N X k')| ≤ 8 * m := by
  have rm {T : Bool × Cell L → _} (G : N.Good T s) (P : Roomy N T s) (S D) : |log (N.Z T S) - log (N.Z T (S \ D))| ≤ #D := by
    induction D using Finset.induction with
    --> ⊢ |log (N.Z T S) - log (N.Z T (S \ ∅))| ≤ ↑(#∅)
    | empty => simp
    | insert v D hv ih =>
      --> v : Bool × Cell L;  hv : v ∉ D;  ih : |log (N.Z T S) - log (N.Z T (S \ D))| ≤ ↑(#D)
      --> ⊢ |log (N.Z T S) - log (N.Z T (S \ insert v D))| ≤ ↑(#(insert v D))
      rw [card_insert_of_notMem hv, sdiff_insert, Nat.cast_succ]
      --> ⊢ |log (N.Z T S) - log (N.Z T ((S \ D).erase v))| ≤ ↑(#D) + 1
      refine (abs_sub_le _ _ _).trans (add_le_add ih ?_)
      --> ⊢ |log (N.Z T (S \ D)) - log (N.Z T ((S \ D).erase v))| ≤ 1
      obtain ⟨-, a, b, c⟩ := eta_ok hs
      --> a : 0 ≤ eta s;  b : eta s ≤ 1 / 2;  c : 0 < 1 - eta s
      have p := Z_pos P hs G ((S \ D).erase v)
      --> p : 0 < N.Z T ((S \ D).erase v)
      by_cases m : v ∈ S \ D
      --> e : ∀ (v : Bool × Cell L), ¬(v.2.1.val ∈ Ico x (x + m✝) ∧ v.2.2.val ∈ Ico y (y + 2)) → k v = k' v
      --> m : v ∈ S \ D
      · exact (log_close (ratio3' P hs G m) p c (ratio3 P hs G _ _).1
          (by nlinarith)).trans (by rw [div_le_one] <;> linarith)
      --> e : ∀ (v : Bool × Cell L), ¬(v.2.1.val ∈ Ico x (x + m✝) ∧ v.2.2.val ∈ Ico y (y + 2)) → k v = k' v
      --> m : v ∉ S \ D
      · simp [erase_eq_of_notMem m]
  let D : Finset (Bool × Cell L) := {v | v.2.1.val ∈ Ico x (x + m) ∧ v.2.2.val ∈ Ico y (y + 2)}
  have c : #D ≤ #((univ : Finset Bool) ×ˢ Ico x (x + m) ×ˢ Ico y (y + 2)) :=
    card_le_card_of_injOn _ (fun v h => by simpa [D] using h) (injective_id.prodMap ((ZMod.val_injective L).prodMap (ZMod.val_injective L))).injOn
  replace e (v) (h : v ∉ D) := e v (by simpa [D] using h)
  --> e : ∀ v ∉ D, k v = k' v
  have a := rm h P {v | k v ≠ 12} D; have b := rm h' P' {v | k' v ≠ 12} D
  --> a : |log (N.Z (fun v => X (k v)) {v | k v ≠ 12}) - log (N.Z (fun v => X (k v)) ({v | k v ≠ 12} \ D))| ≤ ↑(#D)
  --> b : |log (N.Z (fun v => X (k' v)) {v | k' v ≠ 12}) - log (N.Z (fun v => X (k' v)) ({v | k' v ≠ 12} \ D))| ≤ ↑(#D)
  have : N.Z (fun v => X (k v)) (({v | k v ≠ 12} : Finset _) \ D) = N.Z (fun v => X (k' v)) (({v | k' v ≠ 12} : Finset _) \ D) := by
    rw [Z, Z, N.Psi_congr (T' := fun v => X (k' v)) fun v h => by rw [e v (mem_sdiff.1 h).2]]
    --> ⊢ (N.Psi (fun v => X (k' v)) ({v | k v ≠ 12} \ D) 0 fun x x_1 => N.o) = N.Psi (fun v => X (k' v)) ({v | k' v ≠ 12} \ D) 0 fun x x_1 => N.o
    congr 1; ext v; /-> v : Bool × Cell L  ⊢ v ∈ {v | k v ≠ 12} \ D ↔ v ∈ {v | k' v ≠ 12} \ D -/ simp +contextual [e]
  --> this : N.Z (fun v => X (k v)) ({v | k v ≠ 12} \ D) = N.Z (fun v => X (k' v)) ({v | k' v ≠ 12} \ D)
  simp at c; rify at c; rw [this] at a; unfold ZK; rw [abs_le] at *; constructor <;> linarith

theorem sweep2 (hs : s < 2) {κ} (hk : κ = kindA ∨ κ = kindB) (G : ∀ b x y, N.Good1 s (X (κ b.toNat x y)) b)
    (B : ∀ b x y, s = 1 → y / 2 ≠ 8 → N.Sat (X (κ b.toNat x y)) b 15) {l e : ℝ} (z : 0 ≤ l)
    (b : ∀ x y, Bulk L x → Bulk L y → |log (ZK N X (cfg κ L x y)) - log (ZK N X (cfg κ L (x + 1) y)) - l| ≤ e) :
    |log (ZK (L := L) N X (κ ·.1.toNat 0 32)) - log (ZK (L := L) N X (κ ·.1.toNat 0 0)) - L ^ 2 * l| ≤ L ^ 2 * |e| + L * (1040 + 64 * l) := by
  have e0 := abs_nonneg e; have e1 := le_abs_self e
  --> e0 : 0 ≤ |e|;  e1 : e ≤ |e|
  have two (x y) : N.Good (fun v => X (cfg κ L x y v)) s := fun _ => G ..
  have R (x y) := roomy hL hs (two x y) y fun _ => B _ _ _
  --> R : ∀ (x y : ℕ), Roomy N (fun v => X (cfg κ L x y v)) s
  have loc (b : Bool) {x y u v} (h : y < 16 ∧ v < 16 ∨ (17 < y ∨ y = 17 ∧ 16 < x) ∧ (17 < v ∨ v = 17 ∧ 16 < u) ∨ y = v ∧ (x < 16 ∧ u < 16 ∨ 17 < x ∧ 16 < u) ∨
      x < 16 ∧ (y = 16 ∧ v < 16 ∨ y = 17 ∧ v = 16 ∧ 16 < u)) : κ b.toNat x y = κ b.toNat u v := by
    have := b.toNat_lt; generalize b.toNat = s at *; /-> hs : s✝ < 2;  G : ∀ (b : Bool) (x y : ℕ), N.Good1 s✝ (X (κ b.toNat x y)) b;  B : ∀ (b : Bool) (x y : ℕ), s✝ = 1 → y / 2 ≠ 8 → N.Sat (X (κ b.toNat x y)) b 15;  two : ∀ (x y : ℕ), N.Good (fun v => X (cfg κ L x y v)) s✝;  R : ∀ (x y : ℕ), Roomy N (fun v => X (cfg κ L x y v)) s✝;  this : s < 2  ⊢ κ s x y = κ s u v -/ rcases hk with rfl | rfl <;> simp only [Numerics.kindA_eq, Numerics.kindB_eq] <;> clear * - this h <;> grind (splits := 60)
  have row (y) := sweep (L := L) (f := fun x => log (ZK N X (cfg κ L x y))) (l := l) (c := 16 + l) (e := |e| + if Bulk L y then 0 else 16 + l) (by positivity) fun x => by
    --> y x : ℕ
    --> ⊢ |log (ZK N X (cfg κ L x y)) - log (ZK N X (cfg κ L (x + 1) y)) - l| ≤ (|e| + if Bulk L y then 0 else 16 + l) + if Bulk L x then 0 else 16 + l
    have := lip hL hs (two x y) (two (x + 1) y) (R _ _) (R _ _) x y 2 fun v h => loc _ (by simp only [mem_Ico] at h; /-> v : Bool × Cell L;  h : ¬((x ≤ v.2.1.val ∧ v.2.1.val < x + 2) ∧ y ≤ v.2.2.val ∧ v.2.2.val < y + 2)  ⊢ (long) -/ omega)
    --> this : |log (ZK N X (cfg κ L x y)) - log (ZK N X (cfg κ L (x + 1) y))| ≤ 8 * ↑2
    push_cast at this; split_ifs with p q
    --> this : |log (ZK N X (cfg κ L x y)) - log (ZK N X (cfg κ L (x + 1) y))| ≤ 8 * 2;  p : Bulk L y
    --> q : Bulk L x  ⊢ |log (ZK N X (cfg κ L x y)) - log (ZK N X (cfg κ L (x + 1) y)) - l| ≤ |e| + 0 + 0
    · simpa using (b _ _ q p).trans e1
    --> this : |log (ZK N X (cfg κ L x y)) - log (ZK N X (cfg κ L (x + 1) y))| ≤ 8 * 2;  p : Bulk L y
    --> q : ¬Bulk L x
    --> ⊢ |log (ZK N X (cfg κ L x y)) - log (ZK N X (cfg κ L (x + 1) y)) - l| ≤ |e| + 0 + (16 + l)
    all_goals rw [abs_le] at *; constructor <;> linarith
  --> row : ∀ (y : ℕ), |log (ZK N X (cfg κ L 0 y)) - log (ZK N X (cfg κ L L y)) - ↑L * l| ≤ ↑L * (|e| + if Bulk L y then 0 else 16 + l) + 32 * (16 + l)
  have all := sweep (L := L) (f := fun y => log (ZK N X (cfg κ L 0 y))) (l := L * l) (c := L * (16 + l)) (e := L * |e| + 520 + 32 * l) (by positivity) fun y => by
    --> y : ℕ
    --> ⊢ |log (ZK N X (cfg κ L 0 y)) - log (ZK N X (cfg κ L 0 (y + 1))) - ↑L * l| ≤ ↑L * |e| + 520 + 32 * l + if Bulk L y then 0 else ↑L * (16 + l)
    have := lip hL hs (two L y) (two 0 (y + 1)) (R _ _) (R _ _) 0 (y + 1) 1 fun v h => loc _ (by have := v.2.1.val_lt; simp only [mem_Ico] at h; /-> v : Bool × Cell L;  this : v.2.1.val < L;  h : ¬((0 ≤ v.2.1.val ∧ v.2.1.val < 0 + 1) ∧ y + 1 ≤ v.2.2.val ∧ v.2.2.val < y + 1 + 2)  ⊢ (long) -/ omega)
    --> this : |log (ZK N X (cfg κ L L y)) - log (ZK N X (cfg κ L 0 (y + 1)))| ≤ 8 * ↑1
    specialize row y; push_cast at this
    --> row : |log (ZK N X (cfg κ L 0 y)) - log (ZK N X (cfg κ L L y)) - ↑L * l| ≤ ↑L * (|e| + if Bulk L y then 0 else 16 + l) + 32 * (16 + l)
    --> this : |log (ZK N X (cfg κ L L y)) - log (ZK N X (cfg κ L 0 (y + 1)))| ≤ 8 * 1
    split_ifs at row ⊢ <;> rw [abs_le] at * <;> constructor <;> linarith
  --> all : |log (ZK N X (cfg κ L 0 0)) - log (ZK N X (cfg κ L 0 L)) - ↑L * (↑L * l)| ≤ ↑L * (↑L * |e| + 520 + 32 * l) + 32 * (↑L * (16 + l))
  have first := lip hL hs (fun v => G v.1 0 32) (two 0 0) (roomy hL hs (fun v => G v.1 0 32) 0 fun _ h _ => B _ _ _ h (by simp)) (R _ _) 0 0 L fun v h => loc _ (by have := v.2.1.val_lt; simp only [mem_Ico] at h; omega)
  --> first : |log (ZK N X fun v => κ v.1.toNat 0 32) - log (ZK N X (cfg κ L 0 0))| ≤ 8 * ↑L
  rw [show cfg κ L 0 L = (κ ·.1.toNat 0 0) from funext fun v => loc _ (by have := v.2.2.val_lt; omega)] at all
  --> all : |log (ZK N X (cfg κ L 0 0)) - log (ZK N X fun x => κ x.1.toNat 0 0) - ↑L * (↑L * l)| ≤ …
  rw [abs_le] at *; constructor <;> linarith

theorem stageA (hX : ∀ b : Bool, ∀ k, k = b.toNat ∨ k = b.toNat + 13 → N.Good1 0 (X k) b ∧ N.Sat (X k) b k)
    (h : ∀ b k, (∀ i, k i < MC) → hs (N.blk (X b.toNat) b k - N.blk (X (b.toNat + 13)) b k) ≤ wf (dl b.toNat) k) :
    |log (N.Z (fun v : Bool × Cell L => X v.1.toNat) univ) - log (N.Z (fun v : Bool × Cell L => X (v.1.toNat + 13)) univ)| ≤
      L ^ 2 * |(dia 2 + dia 3) / (1 - eta 0)| + L * 1040 := by
  have G (b x y) := hX b (kindA b.toNat x y) (ite_eq_or_eq ..).symm
  --> G : ∀ (b : Bool) (x y : ℕ), N.Good1 0 (X (kindA b.toNat x y)) b ∧ N.Sat (X (kindA b.toNat x y)) b (kindA b.toNat x y)
  have n (b : Bool) (x y) : kindA b.toNat x y ≠ 12 := by have := b.toNat_lt; rw [Numerics.kindA_eq]; /-> this : b.toNat < 2  ⊢ (if y < 16 ∨ y = 16 ∧ x < 16 then b.toNat + 13 else b.toNat) ≠ 12 -/ split_ifs <;> omega
  refine le_trans (by simp [ZK, n]; rfl) ((sweep2 hL two_pos (.inl rfl) (fun _ _ _ => (G ..).1) (by simp) le_rfl fun x y hx hy => ?_).trans_eq (by rw [mul_zero, add_zero]))
  --> x y : ℕ;  hx : Bulk L x;  hy : Bulk L y
  --> ⊢ |log (ZK N X (cfg kindA L x y)) - log (ZK N X (cfg kindA L (x + 1) y)) - 0| ≤ (dia 2 + dia 3) / (1 - eta 0)
  let M (d) (v : Bool × Cell L) := X (kindA v.1.toNat (v.2.1.val + 16 - x - min 1 (d - v.1.toNat)) (v.2.2.val + 16 - y))
  have g (d) : N.Good (M d) 0 := fun v => (G ..).1
  have P {d} := roomy hL two_pos (g d) 0 (by simp)
  --> P : ∀ {d : ℕ}, Roomy N (M d) 0
  have vx {x} (h : Bulk L x) : (x : ZMod L).val = x := ZMod.val_cast_of_lt (by have := h.2; /-> hx : Bulk L x✝;  h : Bulk L x;  this : x + 16 < L  ⊢ x < L -/ omega)
  suffices ∀ b : Bool, |log (N.Z (M b.toNat) univ) - log (N.Z (M (b.toNat + 1)) univ)| ≤ dia (b.toNat + 2) / (1 - eta 0) by
    --> this : ∀ (b : Bool), |log (N.Z (M b.toNat) univ) - log (N.Z (M (b.toNat + 1)) univ)| ≤ dia (b.toNat + 2) / (1 - eta 0)
    simpa [ZK, cfg, n, M, add_div, Nat.sub_sub, (by decide : ∀ b : Bool, 1 ≤ 2 - b.toNat)] using (abs_sub_le ..).trans (add_le_add (this false) (this true))
  intro b; have lt := b.toNat_lt; have E := emb_ok hL (G := b.toNat + 2) (by omega) (b, x, y)
  --> b : Bool;  lt : b.toNat < 2;  E : Emb (b.toNat + 2) (emb (b.toNat + 2) (b, ↑x, ↑y))
  have e : N.Psi (M (b.toNat + 1)) (univ.erase (b, x, y)) = N.Psi (M b.toNat) _ := N.Psi_congr fun v h => congrArg X (if_congr (by
    --> v : Bool × Cell L;  h : v ∈ univ.erase (b, ↑x, ↑y)
    --> ⊢ v.2.2.val + 16 - y < 16 ∨ v.2.2.val + 16 - y = 16 ∧ v.2.1.val + 16 - x - min 1 (b.toNat + 1 - v.1.toNat) < 16 ↔ v.2.2.val + 16 - y < 16 ∨ v.2.2.val + 16 - y = 16 ∧ v.2.1.val + 16 - x - min 1 (b.toNat - v.1.toNat) < 16
    have := mt vert_ext (mem_erase.1 h).1; simp only [vx hx, vx hy] at this; have := v.1.toNat_lt; omega) rfl rfl)
  --> e : N.Psi (M (b.toNat + 1)) (univ.erase (b, ↑x, ↑y)) = N.Psi (M b.toNat) (univ.erase (b, ↑x, ↑y))
  refine log_close ?_ (Z_pos P two_pos (g _) (univ.erase (b, x, y))) (eta3_pos two_pos) (ratio3 P two_pos (g _) _ _).1
    (by rw [Z, ← e]; /-> ⊢ ((1 - eta 0) * N.Psi (M (b.toNat + 1)) (univ.erase (b, ↑x, ↑y)) 0 fun x x_1 => N.o) ≤ N.Z (M (b.toNat + 1)) univ -/ exact (ratio3 P two_pos (g _) _ _).1)
  --> ⊢ |N.Z (M b.toNat) univ - N.Z (M (b.toNat + 1)) univ| ≤ dia (b.toNat + 2) * |N.Z (M b.toNat) (univ.erase (b, ↑x, ↑y))|
  have g0 : 0 = gst (b.toNat + 2) := by cases b <;> rfl
  have := source3 (S := univ) (by omega) E (g0 ▸ g b.toNat) (g0 ▸ ratio2 P two_pos (g _) _) (fun j k _ => ?_) _ fun k hk => (h b k hk).trans (by simp [wf, Numerics.src3_eq, show b.toNat + 2 < 5 by omega])
  · have t (A B : Ten Ω Ω Ω) : tf (A - B) = tf A - tf B := rfl
    rw [emb_zero (by omega)] at this; refine le_trans ?_ this
    simp only [t, sub_dotProduct, mul_sub, sum_sub_distrib, N.source (M _) (v := (b, x, y)) (mem_univ _) E.cover0, e]
    simp [M, vx hx, vx hy, Numerics.kindA_eq]
  --> j : ℕ;  k : j < nR (b.toNat + 2);  x✝ : emb (b.toNat + 2) (b, ↑x, ↑y) j ∈ univ
  --> ⊢ N.Sat (M b.toNat (emb (b.toNat + 2) (b, ↑x, ↑y) j)) (emb (b.toNat + 2) (b, ↑x, ↑y) j).1 (kind (b.toNat + 2) j)
  · have c := emb_val E.lt (k.trans_le (geo1 E.lt).2.2.2) hx hy b; have p := (pos_lt E.lt (k.trans_le (geo1 E.lt).2.2.2)).1
    --> c : have v := emb (b.toNat + 2) (b, ↑x, ↑y) j; (v.1.toNat = bif b then 1 - ps (b.toNat + 2) j else ps (b.toNat + 2) j) ∧ (v.2.1.val + 16 = x + bif b then 32 - px (b.toNat + 2) j else px (b.toNat + 2) j) ∧ v.2.2.val + 16 = y + bif b then 32 - py (b.toNat + 2) j else py (b.toNat + 2) j
    --> p : ps (b.toNat + 2) j < 2
    convert (G ..).2 using 1; dsimp only at c; simp only [c]; cases b <;> simp [Numerics.kind_eq] at p ⊢; congr 2; omega

theorem kindB_mem (b : Bool) (x y) : 2 ≤ kindB b.toNat x y ∧ (kindB b.toNat x y ≠ 12 → kindB b.toNat x y < 8) := by
  have := b.toNat_lt; rw [Numerics.kindB_eq]; /-> this : b.toNat < 2  ⊢ (long) -/ split_ifs <;> omega
theorem Zip.stageB {w s1 s2} (Y : Zip N X w s1 s2) : |log (N.Z (fun v : Bool × Cell L => X (2 + v.1.toNat)) univ) - L ^ 2 * log zz| ≤
    L ^ 2 * |dia 4 / (1 - eta 1) ^ 6| + L * (1040 + 64 * log zz) := by
  have g (b x y) := Y.good _ b (kindB_mem hL b x y).1
  --> g : ∀ (b : Bool) (x y : ℕ), N.Good1 1 (X (kindB b.toNat x y)) b ∧ (kindB b.toNat x y < 8 → N.Sat (X (kindB b.toNat x y)) b (kindB b.toNat x y)) ∧ (kindB b.toNat x y < 4 ∨ kindB b.toNat x y = 12 → N.Sat (X (kindB b.toNat x y)) b 15)
  have B (b x y) (_ : 1 = 1) (h : y / 2 ≠ 8) := (g b x y).2.2 (by have := b.toNat_lt; rw [Numerics.kindB_eq]; /-> b : Bool;  x y : ℕ;  x✝ : 1 = 1;  h : y / 2 ≠ 8;  this : b.toNat < 2  ⊢ (long) -/ split_ifs <;> omega)
  --> B : ∀ (b : Bool) (x y : ℕ), 1 = 1 → y / 2 ≠ 8 → N.Sat (X (kindB b.toNat x y)) b 15
  refine le_trans (by simp [ZK, Numerics.kindB_eq, Z_empty, (by decide : ∀ b : Bool, 2 + b.toNat ≠ 12)])
    (sweep2 hL one_lt_two (.inr rfl) (fun _ _ _ => (g ..).1) B (log_nonneg HF.consts.1) fun x y hx hy => ?_)
  --> x y : ℕ;  hx : Bulk L x;  hy : Bulk L y
  --> ⊢ |log (ZK N X (cfg kindB L x y)) - log (ZK N X (cfg kindB L (x + 1) y)) - log zz| ≤ dia 4 / (1 - eta 1) ^ 6
  have E := emb_ok hL (G := 4) (by simp) (false, x, y)
  --> E : Emb 4 (emb 4 (false, ↑x, ↑y))
  have co (p h) := emb_val (p := p) E.lt h hx hy false
  --> co : ∀ p < nP 4, have v := emb 4 (false, ↑x, ↑y) p; (v.1.toNat = bif false then 1 - ps 4 p else ps 4 p) ∧ (v.2.1.val + 16 = x + bif false then 32 - px 4 p else px 4 p) ∧ v.2.2.val + 16 = y + bif false then 32 - py 4 p else py 4 p
  generalize emb (L := L) 4 (false, x, y) = φ at *
  --> φ : ℕ → Bool × Cell L;  E : Emb 4 φ;  co : ∀ p < nP 4, have v := φ p; …
  simp only [cond_false] at co
  --> co : ∀ p < nP 4, (φ p).1.toNat = ps 4 p ∧ (φ p).2.1.val + 16 = x + px 4 p ∧ (φ p).2.2.val + 16 = y + py 4 p
  have k0 (p) (h : p < nP 4) : cfg kindB L x y (φ p) = kind 4 p := by simp [cfg, co p h, Numerics.kind_eq]
  have G (x) : N.Good (fun v => X (cfg kindB L x y v)) 1 := fun _ => (g ..).1
  have P {x} := roomy hL one_lt_two (G x) y fun _ => B _ _ _
  --> P : ∀ {x : ℕ}, Roomy N (fun v => X (cfg kindB L x y v)) 1
  have d (p) (h : p < 6) : (φ p).1.toNat = 1 - p % 2 ∧ (φ p).2.1.val = x + (p + 1) / 3 % 2 ∧ (φ p).2.2.val = y + (1 - p / 3) := by
    have := co p (hex1 p h p h 0).2.1; obtain ⟨a, b, c, -⟩ := HF.hex.1 p h; /-> this : (φ p).1.toNat = ps 4 p ∧ (φ p).2.1.val + 16 = x + px 4 p ∧ (φ p).2.2.val + 16 = y + py 4 p;  a : ps 4 p = 1 - p % 2;  b : px 4 p = 16 + (p + 1) / 3 % 2;  c : py 4 p = 17 - p / 3 -/ omega
  have o (p) (i : Fin 3) (k : p = 4 ∧ i = 2 ∨ p = 5 ∧ i = 0) : cfg kindB L x y (nb (φ p) i) = 12 := by
    have h : p < 6 := by omega
    have l := (hex1 p h p h 0).1; obtain ⟨a, b, c, -⟩ := HF.hex.1 p h; have := HF.geo4 4 E.lt p l i i.2
    --> l : p < nR 4;  a : ps 4 p = 1 - p % 2;  b : px 4 p = 16 + (p + 1) / 3 % 2;  c : py 4 p = 17 - p / 3
    --> this : ps 4 (pnb 4 p ↑i) = 1 - ps 4 p ∧ px 4 (pnb 4 p ↑i) + ↑i % 2 * 2 * ps 4 p = px 4 p + ↑i % 2 ∧ py 4 (pnb 4 p ↑i) + ↑i / 2 * 2 * ps 4 p = py 4 p + ↑i / 2
    rw [E.adj p l, k0 _ (E.geo p l i).1]; apply if_pos (t := 12); /-> ⊢ py 4 (pnb 4 p ↑i) < 16 ∨ py 4 (pnb 4 p ↑i) = 16 ∧ px 4 (pnb 4 p ↑i) < 16 + ps 4 (pnb 4 p ↑i) -/ rcases k with ⟨rfl, rfl⟩ | ⟨rfl, rfl⟩ <;> simp [a] at this ⊢ <;> omega
  have e (v) (h : ∀ p < 6, v ≠ φ p) : cfg kindB L (x + 1) y v = cfg kindB L x y v := by
    have this (p) (a : p < 6) : ¬(v.1.toNat = 1 - p % 2 ∧ v.2.1.val = x + (p + 1) / 3 % 2 ∧ v.2.2.val = y + (1 - p / 3)) := fun k => h p a (vert_ext (by simp [k, d p a]))
    have lt := v.1.toNat_lt
    --> lt : v.1.toNat < 2
    simp only [cfg, Numerics.kindB_eq, Nat.forall_lt_succ_right] at this ⊢
    generalize v.1.toNat = s at *; clear * - this lt; /-> s : ℕ;  lt : s < 2  ⊢ (long) -/ grind (splits := 60)
  have m := Y.move E (G x) (ratio2 P one_lt_two (G x) _) (S := {v | cfg kindB L x y v ≠ 12}) (S' := {v | cfg kindB L (x + 1) y v ≠ 12})
    (T' := fun v => X (cfg kindB L (x + 1) y v)) (fun j h m => k0 j (h.trans_le (geo1 E.lt).2.2.2) ▸ (g ..).2.1 ((kindB_mem hL ..).2 (mem_filter.1 m).2)) (fun p h => by interval_cases p <;> simp [cfg, d, Numerics.kindB_eq, add_assoc] <;> split_ifs <;> simp)
    (by simp [o]) (by simp [o]) (fun p h => by interval_cases p <;> simp [cfg, d, Numerics.kindB_eq, add_assoc] <;> split_ifs <;> simp) (by simp [cfg, d, Numerics.kindB_eq, add_assoc]) (by simp [cfg, d, Numerics.kindB_eq, add_assoc]) fun v h => by simp [e v h]
  --> m : |N.Z (fun v => X (cfg kindB L x y v)) {v | cfg kindB L x y v ≠ 12} - zz * N.Z (fun v => X (cfg kindB L (x + 1) y v)) {v | cfg kindB L (x + 1) y v ≠ 12}| ≤ dia 4 * |N.Z (fun v => X (cfg kindB L x y v)) (cutS {v | cfg kindB L x y v ≠ 12} φ 6)|
  · have r (x S j) : (1 - eta 1) ^ j * N.Z (fun v => X (cfg kindB L x y v)) (cutS S φ j) ≤ N.Z (fun v => X (cfg kindB L x y v)) S := by
      induction j with
      --> ⊢ (1 - eta 1) ^ 0 * N.Z (fun v => X (cfg kindB L x y v)) (cutS S φ 0) ≤ N.Z (fun v => X (cfg kindB L x y v)) S
      | zero => simp [cutS]
      --> ih : (1 - eta 1) ^ j * N.Z (fun v => X (cfg kindB L x y v)) (cutS S φ j) ≤ N.Z (fun v => X (cfg kindB L x y v)) S
      --> ⊢ (1 - eta 1) ^ (j + 1) * N.Z (fun v => X (cfg kindB L x y v)) (cutS S φ (j + 1)) ≤ …
      | succ j ih => rw [pow_succ, mul_assoc]; /-> ⊢ (1 - eta 1) ^ j * ((1 - eta 1) * …) ≤ … -/ exact (mul_le_l (ratio3 P one_lt_two (G x) _ _).1 (pow_pos (eta3_pos one_lt_two) _).le).trans ih
    have p := Z_pos P one_lt_two (G (x + 1))
    --> p : ∀ (S : Finset (Bool × Cell L)), 0 < N.Z (fun v => X (cfg kindB L (x + 1) y v)) S
    rw [sub_sub, add_comm _ (log zz), ZK, ZK, ← log_mul (by linarith [HF.consts.1]) (p _).ne']
    --> ⊢ |log (N.Z (fun v => X (cfg kindB L x y v)) {v | cfg kindB L x y v ≠ 12}) - log (zz * N.Z (fun v => X (cfg kindB L (x + 1) y v)) {v | cfg kindB L (x + 1) y v ≠ 12})| ≤ dia 4 / (1 - eta 1) ^ 6
    refine log_close m (Z_pos P one_lt_two (G x) _) (pow_pos (eta3_pos one_lt_two) _) (r ..)
      (le_trans (le_of_eq ?_) ((r _ _ 6).trans (le_mul_of_one_le_left (p _).le HF.consts.1)))
    --> ⊢ (1 - eta 1) ^ 6 * N.Z (fun v => X (cfg kindB L x y v)) (cutS {v | cfg kindB L x y v ≠ 12} φ 6) = (1 - eta 1) ^ 6 * N.Z … (cutS {v | cfg kindB L (x + 1) y v ≠ 12} φ 6)
    rw [Z, Z, N.Psi_congr (T' := fun v => X (cfg kindB L (x + 1) y v)) fun v h => by rw [e v (mem_cutS.1 h).2]]
    --> ⊢ ((1 - eta 1) ^ 6 * N.Psi … (cutS {v | cfg kindB L x y v ≠ 12} φ 6) 0 fun x x_1 => N.o) = (1 - eta 1) ^ 6 * N.Psi (fun v => X (cfg kindB L (x + 1) y v)) … 0 fun x x_1 => N.o
    congr 2; ext v; /-> v : Bool × Cell L  ⊢ v ∈ cutS {v | cfg kindB L x y v ≠ 12} φ 6 ↔ v ∈ cutS {v | cfg kindB L (x + 1) y v ≠ 12} φ 6 -/ simp +contextual [mem_cutS, e]
end K

end
end

section -- K.Gauge

/-! A network whose tensors are sums of products, as a spin model. -/
noncomputable section
namespace K.Net
open Finset Matrix
variable {C Ω X : Type} [Lat C] [Fintype C] [DecidableEq C] [Fintype Ω] [DecidableEq Ω] [Fintype X] (N : Net Ω)

theorem Z_spin (T : Bool → Ten Ω Ω Ω) (t : Bool → X → ℝ) (A : Bool → Fin 3 → Mat Ω X) (h : ∀ s a, tf (T s) a = ∑ x, t s x * ∏ i, A s i (a i) x) :
    N.Z (fun v : Bool × C => T v.1) univ = ∑ x : Bool × C → X, (∏ v, t v.1 (x v)) *
      ∏ i, ∏ c, ((A false i)ᵀ * (N.K false * A true i)) (x (false, c)) (x (true, c + Lat.d i)) := by
  simp only [Z, Psi, vw, mem_univ, if_true, h, Fintype.prod_sum, sum_mul, prod_mul_distrib, mul_assoc]
  --> ⊢ ∑ x, ∑ x_1, (∏ x, t x.1 (x_1 x)) * ((∏ x_2, ∏ i, A x_2.1 i (x x_2 i) (x_1 x_2)) * ∏ x_2, ∏ x_3, N.ek univ x (false, x_3) x_2 (0 x_2 x_3) N.o) = …
  sperm wx x; rw [← mul_sum]; congr 1
  --> x : Bool × C → X;  hx : x ∈ univ
  --> ⊢ ∑ i, (∏ x_1, ∏ i_1, A x_1.1 i_1 (i x_1 i_1) (x x_1)) * ∏ x, ∏ x_1, N.ek univ i (false, x_1) x (0 x x_1) N.o = …
  have e (A B : Mat Ω X) (x y) : (Aᵀ * (N.K false * B)) x y = ∑ p : Ω × Ω, B p.2 y * A p.1 x * N.K false p.1 p.2 := by
    simp only [mul_apply, Fintype.sum_prod_type, mul_sum, transpose_apply]; scongr a b; /-> a : Ω;  ha : a ∈ univ;  b : Ω;  hb : b ∈ univ  ⊢ A a x * (N.K false a b * B b y) = B b y * A a x * N.K false a b -/ ring
  simp only [e, Fintype.prod_sum]
  --> ⊢ … = ∑ x_1, ∏ i, ∏ i_1, A true i (x_1 i i_1).2 (x (true, i_1 + Lat.d i)) * A false i (x_1 i i_1).1 (x (false, i_1)) * N.K false (x_1 i i_1).1 (x_1 i i_1).2
  refine sum_nbij' (fun ω i c => (ω (false, c) i, ω (true, c + Lat.d i) i)) (fun p v i => bif v.1 then (p i (v.2 - Lat.d i)).2 else (p i v.2).1)
    (by simp) (by simp) (fun _ _ => by ext ⟨_ | _, c⟩ <;> simp) (by simp) fun ω _ => ?_
  --> ω : Bool × C → Fin 3 → Ω;  x✝ : ω ∈ univ  ⊢ (long)
  rw [prod_comm, ← prod_mul_distrib]; refine prod_congr rfl fun i _ => ?_
  --> i : Fin 3;  x✝ : i ∈ univ  ⊢ (long)
  rw [Fintype.prod_prod_type, Fintype.prod_bool, ← Equiv.prod_comp (Equiv.addRight (Lat.d i))]; simp [ek, nb, prod_mul_distrib]
theorem Z_gauge [DecidableEq X] {Y : Type} [Fintype Y] [DecidableEq Y] (M : Net Y) (T : Bool → Ten X X X) (A : Bool → Mat Ω X) (B : Bool → Mat Y X)
    (h : (A false)ᵀ * (N.K false * A true) = (B false)ᵀ * (M.K false * B true)) :
    N.Z (fun v : Bool × C => ap (T v.1) (A v.1)ᵀ (A v.1)ᵀ (A v.1)ᵀ) univ = M.Z (fun v : Bool × C => ap (T v.1) (B v.1)ᵀ (B v.1)ᵀ (B v.1)ᵀ) univ := by
  refine (N.Z_spin _ _ (fun s i => (A s).submatrix id fun x : Fin 3 → X => x i) fun s => tf_ap (T s) fun _ => (A s)ᵀ).trans
    (.trans ?_ (M.Z_spin _ _ (fun s i => (B s).submatrix id fun x : Fin 3 → X => x i) fun s => tf_ap (T s) fun _ => (B s)ᵀ).symm)
  --> ⊢ ∑ x, (∏ v, tf (T v.1) (x v)) * ∏ i, ∏ c, ((submatrix (A false) id fun x => x i)ᵀ * (N.K false * submatrix (A true) id fun x => x i)) (x (false, c)) (x (true, c + Lat.d i)) = ∑ x, (∏ v, tf (T v.1) (x v)) * ∏ i, ∏ c, ((submatrix (B false) id fun x => x i)ᵀ * (M.K false * submatrix (B true) id fun x => x i)) (x (false, c)) (x (true, c + Lat.d i))
  scongr x; congr 1; /-> x : Bool × C → Fin 3 → X;  hx : x ∈ univ  ⊢ ∏ i, ∏ c, ((submatrix (A false) id fun x => x i)ᵀ * (N.K false * submatrix (A true) id fun x => x i)) (x (false, c)) (x (true, c + Lat.d i)) = ∏ i, ∏ c, ((submatrix (B false) id fun x => x i)ᵀ * (M.K false * submatrix (B true) id fun x => x i)) (x (false, c)) (x (true, c + Lat.d i)) -/ exact prod_congr rfl fun _ _ => prod_congr rfl fun _ _ => congrFun₂ h _ _
end K.Net

end
end

section -- K.Trotter

/-! The Trotter error of the free energy is extensive. -/
noncomputable section
namespace K
open Finset Matrix NormedSpace

section
variable {𝔸 C : Type} [NormedRing 𝔸] [NormedAlgebra ℝ 𝔸] [CompleteSpace 𝔸] [Fintype C] [DecidableEq C]
theorem exp_add' {x y : 𝔸} (h : Commute x y) : exp (x + y) = exp x * exp y :=
  let _ := NormedAlgebra.restrictScalars ℚ ℝ 𝔸; NormedSpace.exp_add_of_commute h
theorem exp_cancel (x y : 𝔸) : exp (-x) * (exp x * y) = y := by rw [← mul_assoc, ← exp_add' (Commute.refl x).neg_left]; simp
theorem exp_rem {x : 𝔸} (h : ‖x‖ ≤ 1) : ∃ r, ‖r‖ ≤ ‖x‖ ^ 2 ∧ exp x = 1 + x + r := by
  refine ⟨exp x - (1 + x), le_trans ?_ (le_of_abs_le (Real.abs_exp_sub_one_sub_id_le (by simpa))), by simp⟩
  --> ⊢ ‖exp x - (1 + x)‖ ≤ Real.exp ‖x‖ - 1 - ‖x‖
  simpa [sum_range_succ, sub_sub, Real.exp_eq_exp_ℝ] using ((hasSum_nat_add_iff' 2).2 (exp_series_hasSum_exp' (𝕂 := ℝ) x)).norm_le_of_bounded
    ((hasSum_nat_add_iff' 2).2 (exp_series_hasSum_exp' (𝕂 := ℝ) ‖x‖)) fun n => by
      --> n : ℕ  ⊢ ‖(↑(n + 2).factorial)⁻¹ • x ^ (n + 2)‖ ≤ (↑(n + 2).factorial)⁻¹ • ‖x‖ ^ (n + 2)
      rw [norm_smul]; /-> ⊢ ‖(↑(n + 2).factorial)⁻¹‖ * ‖x ^ (n + 2)‖ ≤ (↑(n + 2).factorial)⁻¹ • ‖x‖ ^ (n + 2) -/ exact mul_le (by simp) (norm_pow_le' _ (by simp))
theorem exp_invol {J : 𝔸} (h : J * J = 1) (x : ℝ) : exp (x • J) = x.cosh • 1 + x.sinh • J := by
  refine (exp_series_hasSum_exp' (𝕂 := ℝ) _).unique (.even_add_odd ?_ ?_) <;>
    simp only [smul_pow, smul_smul, pow_succ J, pow_mul J, pow_zero, one_mul, h, one_pow, inv_mul_eq_div]
  --> ⊢ HasSum (fun k => (x ^ (2 * k) / ↑(2 * k).factorial) • 1) (Real.cosh x • 1)
  exacts [x.hasSum_cosh.smul_const _, x.hasSum_sinh.smul_const _]
def Ad (x b : 𝔸) : 𝔸 := exp x * b * exp (-x)
theorem Ad_le {x b : 𝔸} {e c} (h : ‖x‖ ≤ e) (k : ‖b‖ ≤ c) (l : e ≤ 1 / 4) :
    ‖b - Ad x b + (x * b - b * x)‖ ≤ 4 * e ^ 2 * c ∧ ‖b - Ad x b‖ ≤ 3 * e * c := by
  obtain ⟨r, a, a'⟩ := exp_rem (x := x) (by linarith)
  --> r : 𝔸;  a : ‖r‖ ≤ ‖x‖ ^ 2;  a' : exp x = 1 + x + r
  obtain ⟨s, d, d'⟩ := exp_rem (x := -x) (by rw [norm_neg]; /-> ⊢ ‖x‖ ≤ 1 -/ linarith)
  --> s : 𝔸;  d : ‖s‖ ≤ ‖-x‖ ^ 2;  d' : exp (-x) = 1 + -x + s
  have e0 := (norm_nonneg _).trans h; have c0 := (norm_nonneg _).trans k
  --> e0 : 0 ≤ e;  c0 : 0 ≤ c
  have m (n : ℕ) := mul_le_l l (mul_nonneg (pow_nonneg e0 n) c0)
  --> m : ∀ (n : ℕ), e ^ n * c * e ≤ e ^ n * c * (1 / 4)
  have : ‖b - Ad x b + (x * b - b * x)‖ ≤ 4 * e ^ 2 * c := by
    rw [show b - Ad x b + (x * b - b * x) = (x + r) * b * (x - s) - r * b - b * s by rw [Ad, a', d']; /-> ⊢ b - (1 + x + r) * b * (1 + -x + s) + (x * b - b * x) = (x + r) * b * (x - s) - r * b - b * s -/ noncomm_ring]
    --> ⊢ ‖(x + r) * b * (x - s) - r * b - b * s‖ ≤ 4 * e ^ 2 * c
    grw [norm_sub_le, norm_sub_le, norm_mul₃_le, norm_mul_le, norm_mul_le, norm_add_le, norm_sub_le, a, d, norm_neg, h, k, h]
    --> ⊢ (e + e ^ 2) * c * (e + e ^ 2) + e ^ 2 * c + c * e ^ 2 ≤ 4 * e ^ 2 * c
    linarith [m 2, m 3, mul_nonneg (sq_nonneg e) c0]
  refine ⟨this, (norm_le_add_norm_add _ (x * b - b * x)).trans ?_⟩
  --> ⊢ ‖b - Ad x b + (x * b - b * x)‖ + ‖x * b - b * x‖ ≤ 3 * e * c
  grw [this, norm_sub_le, norm_mul_le, norm_mul_le, h, k]; /-> ⊢ 4 * e ^ 2 * c + (e * c + c * e) ≤ 3 * e * c -/ linarith [m 1]
theorem Ad_local {a : C → 𝔸} (h : ∀ c d, Commute (a c) (a d)) (t : ℝ) (S : Finset C) {b} (k : ∀ c ∉ S, Commute (a c) b) :
    Ad (t • ∑ c, a c) b = Ad (t • ∑ c ∈ S, a c) b := by
  have h := ((Commute.sum_left S _ _ fun c _ => .sum_right Sᶜ _ _ fun d _ => h c d).smul_left t).smul_right t
  --> h : Commute (t • ∑ i ∈ S, a i) (t • ∑ i ∈ Sᶜ, a i)
  have k := ((Commute.sum_left Sᶜ a b (by simpa)).smul_left t).neg_left.exp_left
  --> k : Commute (exp (-(t • ∑ i ∈ Sᶜ, a i))) b
  rw [← sum_add_sum_compl S, smul_add, Ad, neg_add_rev, exp_add' h, exp_add' h.symm.neg_left.neg_right]
  --> ⊢ exp (t • ∑ i ∈ S, a i) * exp (t • ∑ i ∈ Sᶜ, a i) * b * (exp (-(t • ∑ i ∈ Sᶜ, a i)) * exp (-(t • ∑ i ∈ S, a i))) = Ad (t • ∑ c ∈ S, a c) b
  simp only [Ad, mul_assoc, ← k.left_comm]; congr 1; /-> ⊢ exp (t • ∑ i ∈ Sᶜ, a i) * (exp (-(t • ∑ i ∈ Sᶜ, a i)) * (b * exp (-(t • ∑ i ∈ S, a i)))) = b * exp (-(t • ∑ c ∈ S, a c)) -/ simpa using exp_cancel (-(t • ∑ c ∈ Sᶜ, a c)) _
structure Near (a b : C → 𝔸) : Prop where
  norm : ∀ c, ‖a c‖ ≤ 1
  comm : ∀ c d, Commute (a c) (a d)
  near : ∀ d, ∃ S : Finset C, #S ≤ 3 ∧ ∀ c ∉ S, Commute (a c) (b d)
def gen (A B : 𝔸) (t : ℝ) : 𝔸 := Ad (t • B) (B - Ad (t • A) B)
theorem Near.gen_le {a b : C → 𝔸} (A : Near a b) (B : Near b a) {t : ℝ} (t0 : 0 ≤ t) (t1 : t ≤ 1 / 36) :
    ‖gen (∑ c, a c) (∑ c, b c) t + (t • (∑ c, a c) * ∑ c, b c - (∑ c, b c) * t • ∑ c, a c)‖ ≤ ∑ _c : C, 279 * t ^ 2 := by
  refine le_trans (le_of_eq (congrArg _ ?_)) (norm_sum_le_of_le _ (f := fun d =>
    Ad (t • ∑ c, b c) (b d - Ad (t • ∑ c, a c) (b d)) + (t • (∑ c, a c) * b d - b d * t • ∑ c, a c)) fun d _ => ?_)
  --> ⊢ … = ∑ b_1, (Ad (t • ∑ c, b c) (b b_1 - Ad (t • ∑ c, a c) (b b_1)) + ((t • ∑ c, a c) * b b_1 - b b_1 * t • ∑ c, a c))
  · simp only [gen, Ad, sum_add_distrib, sum_sub_distrib, ← mul_sum, ← sum_mul]
  --> d : C;  x✝ : d ∈ univ
  --> ⊢ ‖Ad (t • ∑ c, b c) (b d - Ad (t • ∑ c, a c) (b d)) + ((t • ∑ c, a c) * b d - b d * t • ∑ c, a c)‖ ≤ 279 * t ^ 2
  obtain ⟨S, s, hS⟩ := A.near d
  --> S : Finset C;  s : #S ≤ 3;  hS : ∀ c ∉ S, Commute (a c) (b d)
  choose T u hT using B.near
  --> T : C → Finset C;  u : ∀ (d : C), #(T d) ≤ 3;  hT : ∀ (d c : C), c ∉ T d → Commute (b c) (a d)
  have n {a b : C → 𝔸} (A : Near a b) {S n} (h : #S ≤ n) : ‖t • ∑ c ∈ S, a c‖ ≤ t * n := by
    rw [norm_smul_of_nonneg t0]; /-> ⊢ t * ‖∑ c ∈ S, a c‖ ≤ t * ↑n -/ exact mul_le_l ((norm_sum_le_of_le _ fun c _ => A.norm c).trans (by simpa)) t0
  obtain ⟨p, q⟩ := Ad_le (n A s) (B.norm d) (by push_cast; /-> ⊢ t * 3 ≤ 1 / 4 -/ linarith)
  --> p : ‖b d - Ad (t • ∑ c ∈ S, a c) (b d) + ((t • ∑ c ∈ S, a c) * b d - b d * t • ∑ c ∈ S, a c)‖ ≤ 4 * (t * ↑3) ^ 2 * 1
  --> q : ‖b d - Ad (t • ∑ c ∈ S, a c) (b d)‖ ≤ 3 * (t * ↑3) * 1
  replace q := (Ad_le (n B (n := 9) ((card_biUnion_le_card_mul S T 3 fun c _ => u c).trans (by omega))) q (by push_cast; linarith)).2
  --> q : ‖b d - Ad (t • ∑ c ∈ S, a c) (b d) - Ad (t • ∑ c ∈ S.biUnion T, b c) (b d - Ad (t • ∑ c ∈ S, a c) (b d))‖ ≤ 3 * (t * ↑9) * (3 * (t * ↑3) * 1)
  refine le_trans (le_of_eq (congrArg _ ?_)) ((norm_sub_le_of_le p q).trans_eq (by ring))
  --> ⊢ … = b d - Ad (t • ∑ c ∈ S, a c) (b d) + ((t • ∑ c ∈ S, a c) * b d - b d * t • ∑ c ∈ S, a c) - (b d - Ad (t • ∑ c ∈ S, a c) (b d) - Ad (t • ∑ c ∈ S.biUnion T, b c) (b d - Ad (t • ∑ c ∈ S, a c) (b d)))
  have : t • (∑ c ∈ S, a c) * b d - b d * t • ∑ c ∈ S, a c = t • (∑ c, a c) * b d - b d * t • ∑ c, a c := by
    simp only [smul_sum, sum_mul, mul_sum, ← sum_sub_distrib]; /-> ⊢ ∑ x ∈ S, (t • a x * b d - b d * t • a x) = ∑ x, (t • a x * b d - b d * t • a x) -/ exact sum_subset (by simp) fun c _ h => by simp [(hS c h).eq]
  rw [Ad_local A.comm t S hS, Ad_local B.comm t (S.biUnion T), this]; /-> ⊢ … + ((t • ∑ c, a c) * b d - b d * t • ∑ c, a c) = b d - Ad (t • ∑ c ∈ S, a c) (b d) + ((t • ∑ c, a c) * b d - b d * t • ∑ c, a c) - (b d - Ad (t • ∑ c ∈ S, a c) (b d) - Ad (t • ∑ c ∈ S.biUnion T, b c) (b d - Ad (t • ∑ c ∈ S, a c) (b d))) -/ · abel
  --> ⊢ ∀ c ∉ S.biUnion T, Commute (b c) (b d - Ad (t • ∑ c ∈ S, a c) (b d))
  intro c h
  --> c : C;  h : c ∉ S.biUnion T
  have := (Commute.sum_right S a (b c) fun e he => hT e c fun k => h (mem_biUnion.2 ⟨e, he, k⟩)).smul_right t
  --> this : Commute (b c) (t • ∑ i ∈ S, a i)
  exact (B.comm c d).sub_right ((this.exp_right.mul_right (B.comm c d)).mul_right this.neg_right.exp_right)
theorem gen_deriv (A B Y : 𝔸) (f : 𝔸 →L[ℝ] ℝ) (t : ℝ) : HasDerivAt (fun t : ℝ => f (exp (t • B) * exp (t • A) * exp (t • -(A + B)) * Y))
    (f (gen A B t * (exp (t • B) * exp (t • A) * exp (t • -(A + B)) * Y))) t := by
  refine f.hasFDerivAt.comp_hasDerivAt t (((((hasDerivAt_exp_smul_const B t).fun_mul (hasDerivAt_exp_smul_const A t)).fun_mul
    (hasDerivAt_exp_smul_const' _ t)).mul_const Y).congr_deriv ?_)
  --> ⊢ ((exp (t • B) * B * exp (t • A) + exp (t • B) * (exp (t • A) * A)) * exp (t • -(A + B)) + exp (t • B) * exp (t • A) * (-(A + B) * exp (t • -(A + B)))) * Y = gen A B t * …
  generalize exp (t • -(A + B)) = Z
  --> Z : 𝔸
  --> ⊢ (… * Z + exp (t • B) * exp (t • A) * (-(A + B) * Z)) * Y = gen A B t * (exp (t • B) * exp (t • A) * Z * Y)
  simp only [gen, Ad, mul_assoc, exp_cancel, sub_mul]; /-> ⊢ ((exp (t • B) * (B * exp (t • A)) + exp (t • B) * (exp (t • A) * A)) * Z + exp (t • B) * (exp (t • A) * (-(A + B) * Z))) * Y = exp (t • B) * (B * (exp (t • A) * (Z * Y)) - exp (t • A) * (B * (Z * Y))) -/ noncomm_ring
end

variable {α : Type} [Fintype α] [DecidableEq α]
theorem tr_mono {X Y : Mat α α} {c : ℝ} (hc : 0 ≤ c) (h : ∀ x, en (X *ᵥ x) ^ 2 ≤ c * en (Y *ᵥ x) ^ 2) (n : ℕ) :
    trace ((Xᵀ * X) ^ (n + 1)) ≤ c ^ (n + 1) * trace ((Yᵀ * Y) ^ (n + 1)) := by
  have this (X : Mat α α) : ∃ (V : Mat α α) (d : α → ℝ), (∀ x, en (V *ᵥ x) ^ 2 = en x ^ 2) ∧ (∀ i, en (V i) ^ 2 = 1 ∧ d i = en (X *ᵥ V i) ^ 2) ∧
      (∀ x, en (X *ᵥ x) ^ 2 = ∑ i, (V *ᵥ x) i ^ 2 * d i) ∧ trace ((Xᵀ * X) ^ (n + 1)) = ∑ i, d i ^ (n + 1) := by
    obtain ⟨V, d, a, b, e⟩ := eig (A := Xᵀ * X) (by simp)
    --> V : Mat α α;  d : α → ℝ;  a : Vᵀ * V = 1;  b : V * Vᵀ = 1;  e : Xᵀ * X = V * diagonal d * Vᵀ
    have k (x) : en (X *ᵥ x) ^ 2 = ∑ i, (Vᵀ *ᵥ x) i ^ 2 * d i := by
      rw [en_mulVec_sq, e, ← mulVec_mulVec, ← mulVec_mulVec, dot_T]; scongr i; rw [mulVec_diagonal]; /-> i : α;  hi : i ∈ univ  ⊢ (Vᵀ *ᵥ x) i * (d i * (Vᵀ *ᵥ x) i) = (Vᵀ *ᵥ x) i ^ 2 * d i -/ ring
    have o (i j) : (Vᵀ *ᵥ Vᵀ j) i = (1 : Mat α α) i j := congr($a i j)
    exact ⟨Vᵀ, d, fun x => by rw [en_mulVec_sq, en_dot]; simp [b], fun i => ⟨(en_dot _).trans ((o i i).trans (by simp)), by simp [k, o, Matrix.one_apply]⟩,
      k, by rw [e, tr_pow_comm]; /-> ⊢ ((Vᵀ * (V * diagonal d)) ^ (n + 1)).trace = ∑ i, d i ^ (n + 1) -/ simp [← mul_assoc, a, diagonal_pow]⟩
  obtain ⟨V, d, a1, a2, -, a4⟩ := this X; obtain ⟨W, e, b1, b2, b3, b4⟩ := this Y
  --> V : Mat α α;  d : α → ℝ;  a1 : ∀ (x : α → ℝ), en (V *ᵥ x) ^ 2 = en x ^ 2
  --> a2 : ∀ (i : α), en (V i) ^ 2 = 1 ∧ d i = en (X *ᵥ V i) ^ 2
  --> a4 : ((Xᵀ * X) ^ (n + 1)).trace = ∑ i, d i ^ (n + 1);  W : Mat α α;  e : α → ℝ
  --> b1 : ∀ (x : α → ℝ), en (W *ᵥ x) ^ 2 = en x ^ 2
  --> b2 : ∀ (i : α), en (W i) ^ 2 = 1 ∧ e i = en (Y *ᵥ W i) ^ 2
  --> b3 : ∀ (x : α → ℝ), en (Y *ᵥ x) ^ 2 = ∑ i, (W *ᵥ x) i ^ 2 * e i
  --> b4 : ((Yᵀ * Y) ^ (n + 1)).trace = ∑ i, e i ^ (n + 1)
  have k (i) : d i ^ (n + 1) ≤ c ^ (n + 1) * ∑ j, (W *ᵥ V i) j ^ 2 * e j ^ (n + 1) := by
    grw [(a2 i).2, h, mul_pow, b3]
    --> ⊢ c ^ (n + 1) * (∑ i_1, (W *ᵥ V i) i_1 ^ 2 * e i_1) ^ (n + 1) ≤ …
    exact mul_le_l (Real.pow_arith_mean_le_arith_mean_pow _ _ _ (by simp [sq_nonneg]) (by rw [← en_sq, b1, (a2 i).1]) (by simp [b2]) _) (by positivity)
  grw [a4, b4, sum_le_sum fun i _ => k i, ← mul_sum, sum_comm]
  --> ⊢ c ^ (n + 1) * ∑ y, ∑ x, (W *ᵥ V x) y ^ 2 * e y ^ (n + 1) ≤ c ^ (n + 1) * ∑ i, e i ^ (n + 1)
  have s (i j) : (W *ᵥ V i) j = (V *ᵥ W j) i := dotProduct_comm _ _
  simp only [← sum_mul, s, ← en_sq, a1, (b2 _).1, one_mul, le_rfl]

open scoped Matrix.Norms.L2Operator in
theorem trotter {C : Type} [Fintype C] [DecidableEq C] {a b : C → Mat α α} (A : Near a b) (B : Near b a) (sa : ∀ c, (a c)ᵀ = a c)
    (sb : ∀ c, (b c)ᵀ = b c) {τ : ℝ} (t0 : 0 < τ) (t1 : τ ≤ 1 / 36) (x) :
    let p := en ((exp (τ • ∑ c, b c) * exp (τ • ∑ c, a c)) *ᵥ x) ^ 2; let q := en (exp (τ • (∑ c, a c + ∑ c, b c)) *ᵥ x) ^ 2
    let c := Real.exp (558 * Fintype.card C * τ ^ 2 * τ); p ≤ c * q ∧ q ≤ c * p := by
  have g {t} := A.gen_le B (t := t)
  --> g : ∀ {t : ℝ}, 0 ≤ t → t ≤ 1 / 36 → ‖gen (∑ c, a c) (∑ c, b c) t + ((t • ∑ c, a c) * ∑ c, b c - (∑ c, b c) * t • ∑ c, a c)‖ ≤ ∑ _c, 279 * t ^ 2
  replace sa : (∑ c, a c)ᵀ = ∑ c, a c := by simp [transpose_sum, sa]
  replace sb : (∑ c, b c)ᵀ = ∑ c, b c := by simp [transpose_sum, sb]
  clear A B; generalize ∑ c, a c = A at *; generalize ∑ c, b c = B at *
  --> A : Mat α α;  sa : Aᵀ = A;  B : Mat α α;  sb : Bᵀ = B
  --> g : ∀ {t : ℝ}, 0 ≤ t → t ≤ 1 / 36 → ‖gen A B t + (t • A * B - B * t • A)‖ ≤ ∑ _c, 279 * t ^ 2
  --> ⊢ let p := en ((exp (τ • B) * exp (τ • A)) *ᵥ x) ^ 2; let q := en (exp (τ • (A + B)) *ᵥ x) ^ 2; …
  let w (t : ℝ) := (exp (t • B) * exp (t • A) * exp (t • -(A + B)) * exp (τ • (A + B))) *ᵥ x
  set k := 558 * Fintype.card C * τ ^ 2 with hk
  --> ⊢ let p := …; let q := en (exp (τ • (A + B)) *ᵥ x) ^ 2; let c := Real.exp (k * τ); p ≤ c * q ∧ q ≤ c * p
  have d (t i) : HasDerivAt (w · i) ((gen A B t *ᵥ w t) i) t := by
    rw [mulVec_mulVec]; /-> ⊢ HasDerivAt (fun x => w x i) (((gen A B t * (exp (t • B) * exp (t • A) * exp (t • -(A + B)) * exp (τ • (A + B)))) *ᵥ x) i) t -/ exact gen_deriv A B _ (LinearMap.toContinuousLinearMap (.proj i ∘ₗ (mulVecBilin ℝ ℝ).flip x)) t
  replace d (σ t) := (HasDerivAt.fun_sum (u := univ) fun i _ => (d t i).fun_pow 2).fun_mul (hasDerivAt_const_mul (σ * k)).exp
  --> d : ∀ (σ t : ℝ), HasDerivAt (fun i => (∑ i_1, w i i_1 ^ 2) * Real.exp (σ * k * i)) ((∑ i, ↑2 * w t i ^ (2 - 1) * (gen A B t *ᵥ w t) i) * Real.exp (σ * k * t) + (∑ i, w t i ^ 2) * (Real.exp (σ * k * t) * (σ * k))) t
  have m (σ : ℝ) (h : σ = 1 ∨ σ = -1) : σ * en (w 0) ^ 2 ≤ σ * (en (w τ) ^ 2 * Real.exp (σ * k * τ)) := by
    obtain ⟨t, ⟨a, b⟩, e⟩ := exists_hasDerivAt_eq_slope _ _ t0 (HasDerivAt.continuousOn fun t _ => d σ t) fun t _ => d σ t
    --> t : ℝ
    --> e : (∑ i, ↑2 * w t i ^ (2 - 1) * (gen A B t *ᵥ w t) i) * Real.exp (σ * k * t) + (∑ i, w t i ^ 2) * (Real.exp (σ * k * t) * (σ * k)) = ((∑ i, w τ i ^ 2) * Real.exp (σ * k * τ) - (∑ i, w 0 i ^ 2) * Real.exp (σ * k * 0)) / (τ - 0)
    --> a : 0 < t;  b : t < τ
    rw [eq_div_iff (by linarith)] at e; simp [← en_sq, mul_assoc (2 : ℝ), ← mul_sum] at e; rw [← dotProduct] at e
    --> e : (2 * (w t ⬝ᵥ gen A B t *ᵥ w t * Real.exp (σ * k * t)) + en (w t) ^ 2 * (Real.exp (σ * k * t) * (σ * k))) * τ = en (w τ) ^ 2 * Real.exp (σ * k * τ) - en (w 0) ^ 2
    have q (M : Mat α α) {c} (h : ‖M‖ ≤ c) : |w t ⬝ᵥ M *ᵥ w t| ≤ en (w t) * (c * en (w t)) :=
      (abs_dot _ _).trans (mul_le_l ((l2_opNorm_mulVec M (WithLp.toLp 2 (w t))).trans (mul_le_r h)))
    replace q := q _ (g a.le (by linarith))
    --> q : |w t ⬝ᵥ (gen A B t + (t • A * B - B * t • A)) *ᵥ w t| ≤ en (w t) * ((∑ _c, 279 * t ^ 2) * en (w t))
    have s : w t ⬝ᵥ (A * B) *ᵥ w t = w t ⬝ᵥ (B * A) *ᵥ w t := by rw [dot_T, dotProduct_comm, transpose_mul, sa, sb]
    simp [add_mulVec, sub_mulVec, smul_mulVec, s] at q
    --> q : |w t ⬝ᵥ gen A B t *ᵥ w t| ≤ en (w t) * (↑(Fintype.card C) * (279 * t ^ 2) * en (w t))
    have := en_nonneg (w t)
    --> this : 0 ≤ en (w t)
    grw [pow_le_pow_left₀ a.le b.le 2, abs_le] at q
    --> q : -(en (w t) * (↑(Fintype.card C) * (279 * τ ^ 2) * en (w t))) ≤ w t ⬝ᵥ gen A B t *ᵥ w t ∧ w t ⬝ᵥ gen A B t *ᵥ w t ≤ en (w t) * (↑(Fintype.card C) * (279 * τ ^ 2) * en (w t))
    have p := mul_nonneg t0.le (σ * k * t).exp_nonneg
    --> p : 0 ≤ τ * Real.exp (σ * k * t)
    have := mul_le_l q.1 p; have := mul_le_l q.2 p
    --> this✝ : τ * Real.exp (σ * k * t) * -(en (w t) * (↑(Fintype.card C) * (279 * τ ^ 2) * en (w t))) ≤ τ * Real.exp (σ * k * t) * w t ⬝ᵥ gen A B t *ᵥ w t
    --> this : τ * Real.exp (σ * k * t) * w t ⬝ᵥ gen A B t *ᵥ w t ≤ τ * Real.exp (σ * k * t) * (en (w t) * (↑(Fintype.card C) * (279 * τ ^ 2) * en (w t)))
    clear_value k; subst hk; rcases h with rfl | rfl <;> linarith
  have p := m 1 (by simp); have q := m (-1) (by simp)
  --> p : 1 * en (w 0) ^ 2 ≤ 1 * (en (w τ) ^ 2 * Real.exp (1 * k * τ))
  --> q : -1 * en (w 0) ^ 2 ≤ -1 * (en (w τ) ^ 2 * Real.exp (-1 * k * τ))
  have e := exp_cancel (τ • (A + B)) 1
  --> e : exp (-(τ • (A + B))) * (exp (τ • (A + B)) * 1) = 1
  simp only [mul_one] at e
  --> e : exp (-(τ • (A + B))) * exp (τ • (A + B)) = 1
  simp only [w, smul_neg, mul_assoc _ _ (exp _), e, zero_smul, neg_zero, exp_zero, one_mul, mul_one, neg_mul, neg_le_neg_iff, Real.exp_neg] at p q
  --> p : en (exp (τ • (A + B)) *ᵥ x) ^ 2 ≤ en ((exp (τ • B) * exp (τ • A)) *ᵥ x) ^ 2 * Real.exp (k * τ)
  --> q : en ((exp (τ • B) * exp (τ • A)) *ᵥ x) ^ 2 * (Real.exp (k * τ))⁻¹ ≤ en (exp (τ • (A + B)) *ᵥ x) ^ 2
  exact ⟨(mul_inv_le_iff₀' (Real.exp_pos _)).1 q, p.trans_eq (mul_comm _ _)⟩
end K

end
end

section -- K.Quantum


/-! The partition function is close to a classical one. -/
noncomputable section
namespace K
open Finset Matrix NormedSpace Problem
open Numerics (aa ex lcosh)
open scoped Matrix.Norms.L2Operator
section
variable {P C : Type} [Fintype P] [DecidableEq P] [Fintype C] [DecidableEq C] (E F : C × Fin 3 ≃ P)

theorem pm_mul (f g : P → P) : pm f * pm g = pm (f ∘ g) := by
  ext s t; /-> s t : P → Bool  ⊢ (pm f * pm g) s t = pm (f ∘ g) s t -/ rw [mul_apply, Fintype.sum_eq_single (s ∘ f)] <;> simp +contextual [pm, kd, Function.comp_assoc]
theorem triM_T (f : Fin 3 → P) : (triM f)ᵀ = triM f := by
  have this (a b : P) : (pm (Equiv.swap a b))ᵀ = pm (Equiv.swap a b) := by
    ext s t; /-> s t : P → Bool  ⊢ (pm ⇑(Equiv.swap a b))ᵀ s t = pm (⇑(Equiv.swap a b)) s t -/ exact if_congr ((Equiv.eq_comp_symm (.swap a b) _ _).trans eq_comm) rfl rfl
  simp [triM, transpose_sum, this]
theorem triM_comm {f g : Fin 3 → P} (h : ∀ i j, f i ≠ g j) : Commute (triM f) (triM g) := by
  refine .sub_left (.sub_right (.smul_left (.smul_right (.sum_left _ _ _ fun i _ => .sum_right _ _ _ fun j _ => ?_) _) _) (by simp)) (by simp)
  --> i : Fin 3;  x✝¹ : i ∈ univ;  j : Fin 3;  x✝ : j ∈ univ
  --> ⊢ Commute (pm ⇑(Equiv.swap (f i) (f (i + 1)))) (pm ⇑(Equiv.swap (g j) (g (j + 1))))
  rw [commute_iff_eq, pm_mul, pm_mul]; congr 1; ext p
  --> p : P
  --> ⊢ (⇑(Equiv.swap (f i) (f (i + 1))) ∘ ⇑(Equiv.swap (g j) (g (j + 1)))) p = (⇑(Equiv.swap (g j) (g (j + 1))) ∘ ⇑(Equiv.swap (f i) (f (i + 1)))) p
  rw [Function.comp, (Equiv.injective _).map_swap, Equiv.swap_apply_of_ne_of_ne (h _ _).symm (h _ _).symm,
    Equiv.swap_apply_of_ne_of_ne (h _ _).symm (h _ _).symm]; /-> ⊢ (Equiv.swap (g j) (g (j + 1))) ((Equiv.swap (f i) (f (i + 1))) p) = … -/ rfl
theorem lay_mul (M N) : lay E M * lay E N = lay E (M * N) := by simp [lay, tp_mul]
theorem lay_one : lay E 1 = 1 := by ext; /-> i✝ j✝ : P → Bool  ⊢ lay E 1 i✝ j✝ = 1 i✝ j✝ -/ simp [lay, tp, one_apply, prod_boole, ← funext_iff]
def at1 (c : C) : Mat (Fin 3 → Bool) (Fin 3 → Bool) →ₐ[ℝ] Mat (P → Bool) (P → Bool) :=
  have e (M s t) : lay E (Pi.mulSingle c M) s t = M (cur E s c) (cur E t c) * ∏ d ∈ {c}ᶜ, kd (cur E s d) (cur E t d) := by
    exact (Fintype.prod_eq_mul_prod_compl c _).trans (congrArg₂ _ (by simp) (prod_congr rfl (by simp +contextual [one_apply, kd])))
  .ofLinearMap ⟨⟨fun M => lay E (Pi.mulSingle c M), fun _ _ => by ext; simp [e, add_mul]⟩, fun _ _ => by ext; /-> i✝ j✝ : P → Bool  ⊢ { toFun := fun M => lay E (Pi.mulSingle c M), map_add' := ⋯ }.toFun (x✝¹ • x✝) i✝ j✝ = ((RingHom.id ℝ) x✝¹ • { toFun := fun M => lay E (Pi.mulSingle c M), map_add' := ⋯ }.toFun x✝) i✝ j✝ -/ simp [e, mul_assoc]⟩
    (by simp [lay_one]) (by simp [lay_mul, Pi.mulSingle_mul])
theorem at1_eq (c M) : at1 E c M = lay E (Pi.mulSingle c M) := rfl
def Tc (c : C) := triM fun i => E (c, i)
theorem Tc_eq (c) : Tc E c = at1 E c (triM id) := by
  have this (i j) : at1 E c (pm (Equiv.swap i j)) = pm (Equiv.swap (E (c, i)) (E (c, j))) := by
    ext s t; rw [pm_apply, ← E.prod_comp, Fintype.prod_prod_type, at1_eq]; refine prod_congr rfl fun d _ => ?_
    --> s t : P → Bool;  d : C;  x✝ : d ∈ univ
    --> ⊢ Pi.mulSingle c (pm ⇑(Equiv.swap i j)) d ((cur E) s d) ((cur E) t d) = ∏ y, kd (s ((Equiv.swap (E (c, i)) (E (c, j))) (E (d, y)))) (t (E (d, y)))
    by_cases h : d = c <;> simp [h, cur_apply, ← pm_id, pm_apply, E.injective.swap_apply, (Prod.mk_right_injective c).swap_apply, Equiv.swap_apply_of_ne_of_ne]
  simp [Tc, triM, this]
theorem Tc_sq (c) : Tc E c * Tc E c = 1 := by
  let M : Matrix (Fin 3 → Bool) (Fin 3 → Bool) ℤ := of fun s t => ∑ i, if t = s ∘ Equiv.swap i (i + 1) then 1 else 0
  have a := congr((Int.castRingHom ℝ).mapMatrix $(show M * M = M + M + M by decide +kernel))
  --> a : (Int.castRingHom ℝ).mapMatrix (M * M) = (Int.castRingHom ℝ).mapMatrix (M + M + M)
  rw [Tc_eq, ← map_mul, ← map_one (at1 E c), triM, show ∑ i : Fin 3, _ = (Int.castRingHom ℝ).mapMatrix M by ext; /-> i✝ j✝ : Fin 3 → Bool  ⊢ (∑ i, pm ⇑(Equiv.swap (id i) (id (i + 1)))) i✝ j✝ = (Int.castRingHom ℝ).mapMatrix M i✝ j✝ -/ simp [M, Matrix.sum_apply, pm, kd]]
  --> ⊢ (at1 E c) (((2 / 3) • (Int.castRingHom ℝ).mapMatrix M - 1) * ((2 / 3) • (Int.castRingHom ℝ).mapMatrix M - 1)) = (at1 E c) 1
  congr 1; simp only [map_mul, map_add] at a; simp only [mul_sub, sub_mul, smul_mul_smul, a, mul_one, one_mul]; /-> a : (Int.castRingHom ℝ).mapMatrix M * (Int.castRingHom ℝ).mapMatrix M = (Int.castRingHom ℝ).mapMatrix M + (Int.castRingHom ℝ).mapMatrix M + (Int.castRingHom ℝ).mapMatrix M  ⊢ (2 / 3 * (2 / 3)) • ((Int.castRingHom ℝ).mapMatrix M + (Int.castRingHom ℝ).mapMatrix M + (Int.castRingHom ℝ).mapMatrix M) - … - … = 1 -/ module
theorem Tc_comm (c d) : Commute (Tc E c) (Tc E d) := by
  by_cases h : c = d; /-> h : c = d -/ exacts [h ▸ rfl, triM_comm (by simp [h])]
theorem Tc_near {x : ℝ} (y : ℝ) (h : |x| ≤ 1) : Near (x • Tc E ·) (y • Tc F ·) := by
  refine ⟨fun c => ?_, fun c d => ((Tc_comm E c d).smul_left _).smul_right _, fun d => ⟨univ.image fun i => (E.symm (F (d, i))).1,
    card_image_le, fun c h => ((triM_comm fun i j e => h (mem_image.2 ⟨j, by simp [← e]⟩)).smul_left _).smul_right _⟩⟩
  --> c : C  ⊢ ‖x • Tc E c‖ ≤ 1
  have := l2_opNorm_conjTranspose_mul_self (Tc E c)
  --> this : ‖(Tc E c)ᴴ * Tc E c‖ = ‖Tc E c‖ * ‖Tc E c‖
  rw [show (Tc E c)ᴴ = Tc E c from triM_T _, Tc_sq, norm_one] at this
  --> this : 1 = ‖Tc E c‖ * ‖Tc E c‖
  rw [norm_smul]; /-> ⊢ ‖x‖ * ‖Tc E c‖ ≤ 1 -/ exact mul_le_one₀ h (by simp) (by nlinarith)
theorem exp_Tc (x : ℝ) : exp (∑ c, -x • Tc E c) = x.cosh ^ Fintype.card C • lay E fun _ => 1 - x.tanh • triM id := by
  suffices ∀ S, exp (∑ c ∈ S, -x • Tc E c) = x.cosh ^ #S • lay E fun c => if c ∈ S then 1 - x.tanh • triM id else 1 by simpa using this univ
  intro S; induction S using Finset.induction with
  --> ⊢ exp (∑ c ∈ ∅, -x • Tc E c) = Real.cosh x ^ #∅ • lay E fun c => if c ∈ ∅ then 1 - Real.tanh x • triM id else 1
  | empty => simpa using! (lay_one E).symm
  | insert c S h ih =>
    --> c : C;  S : Finset C;  h : c ∉ S
    --> ih : exp (∑ c ∈ S, -x • Tc E c) = Real.cosh x ^ #S • lay E fun c => if c ∈ S then 1 - Real.tanh x • triM id else 1
    --> ⊢ exp (∑ c ∈ insert c S, -x • Tc E c) = Real.cosh x ^ #(insert c S) • lay E fun c_1 => if c_1 ∈ insert c S then 1 - Real.tanh x • triM id else 1
    have : exp (-x • Tc E c) = x.cosh • at1 E c (1 - x.tanh • triM id) := (exp_invol (Tc_sq E c) _).trans (by
      --> ⊢ Real.cosh (-x) • 1 + Real.sinh (-x) • Tc E c = Real.cosh x • (at1 E c) (1 - Real.tanh x • triM id)
      simp [Tc_eq, Real.tanh_eq_sinh_div_cosh]; /-> ⊢ Real.cosh x • 1 + -(Real.sinh x • (at1 E c) (triM id)) = Real.cosh x • (1 - (Real.sinh x / Real.cosh x) • (at1 E c) (triM id)) -/ match_scalars <;> field_simp)
    rw [sum_insert h, Matrix.exp_add_of_commute _ _ (.sum_right _ _ _ fun d _ => ((Tc_comm E c d).smul_left _).smul_right _), ih, this,
      smul_mul_smul, at1_eq, lay_mul, card_insert_of_notMem h, pow_succ']
    --> ⊢ (Real.cosh x * Real.cosh x ^ #S) • lay E (Pi.mulSingle c (1 - Real.tanh x • triM id) * fun c => if c ∈ S then 1 - Real.tanh x • triM id else 1) = (Real.cosh x * Real.cosh x ^ #S) • …
    congr 2; funext d; /-> d : C  ⊢ … d = if d ∈ insert c S then 1 - Real.tanh x • triM id else 1 -/ by_cases k : d = c <;> simp [h, k]
end

theorem aa_spec (s) {x : ℝ} (h : ex s = Real.exp (x + x)) : x.tanh = 3 * aa s ^ 2 ∧ lcosh s = 2 ^ 26 * x.cosh.log := by
  have : 1 ≤ ex s := by rw [Numerics.ex_eq]; /-> ⊢ 1 ≤ Real.exp ((9 / 4 * if s = 0 then 1 else 7 / 10) / 67108864) -/ exact Real.one_le_exp (by positivity)
  rw [Numerics.aa_eq, Real.sq_sqrt (by bound), Numerics.lcosh_eq, h, Real.exp_add, Real.sqrt_mul_self x.exp_nonneg, Real.tanh_eq, Real.cosh_eq, Real.exp_neg]
  --> ⊢ (Real.exp x - (Real.exp x)⁻¹) / (Real.exp x + (Real.exp x)⁻¹) = 3 * ((Real.exp x * Real.exp x - 1) / (Real.exp x * Real.exp x + 1) / 3) ∧ 67108864 * Real.log ((Real.exp x * Real.exp x + 1) / (2 * Real.exp x)) = 2 ^ 26 * Real.log ((Real.exp x + (Real.exp x)⁻¹) / 2)
  exact ⟨by field_simp, congrArg₂ _ (by norm_num) (congrArg _ (by field_simp))⟩
def Zcl (L l : ℕ) [NeZero L] : ℝ := ∑ ω : Cell L → Om l, ∑ η : Cell L → Om l,
  ∏ c, rc l ^ 2 * ∏ i, ker false (aa 0) (aa 1) l (ω c) (η (c + ![0, (1, 0), (0, 1)] i))
theorem quantum (L) [NeZero L] {l} (hl : l = 26) (pos : 0 < Zcl L l) :
    |(partition L).log - (L ^ 2 * (Real.log 8 + lcosh 0 + lcosh 1) + (Zcl L l).log)| ≤ L ^ 2 / 10 ^ 12 := by
  let E := Equiv.refl (Site L); let F : Site L ≃ Site L := shear ![0, (1, 0), (0, 1)]
  obtain ⟨k, rfl⟩ : ∃ k, l = k + 1 := ⟨_, hl⟩
  --> ⊢ |Real.log (partition L) - (… + Real.log (Zcl L (k + 1)))| ≤ ↑L ^ 2 / 10 ^ 12
  have hk : (2 : ℝ) ^ k = 33554432 := by rw [Nat.succ.inj hl]; /-> ⊢ 2 ^ 25 = 33554432 -/ norm_num
  clear hl
  obtain ⟨τ, hτ⟩ : ∃ τ : ℝ, τ = 3 / 2 ^ 27 := ⟨_, rfl⟩
  obtain ⟨a1, a2⟩ := aa_spec 0 (x := τ * (3 / 4)) (by norm_num [Numerics.ex_eq, hτ])
  --> a1 : Real.tanh (τ * (3 / 4)) = 3 * aa 0 ^ 2
  --> a2 : lcosh 0 = 2 ^ 26 * Real.log (Real.cosh (τ * (3 / 4)))
  obtain ⟨b1, b2⟩ := aa_spec 1 (x := τ * (21 / 40)) (by norm_num [Numerics.ex_eq, hτ])
  --> b1 : Real.tanh (τ * (21 / 40)) = 3 * aa 1 ^ 2
  --> b2 : lcosh 1 = 2 ^ 26 * Real.log (Real.cosh (τ * (21 / 40)))
  have s (E : Site L ≃ Site L) (c) : (Tc E c)ᵀ = Tc E c := triM_T _
  have t := trotter (Tc_near E F (x := -(3 / 4)) (-(21 / 40)) (by norm_num)) (Tc_near F E _ (by norm_num)) (by simp [s]) (by simp [s])
    (τ := τ) (by linarith) (by linarith)
  --> t : ∀ (x : (Site L → Bool) → ℝ), have p := en ((exp (τ • ∑ c, -(21 / 40) • Tc F c) * exp (τ • ∑ c, -(3 / 4) • Tc E c)) *ᵥ x) ^ 2; have q := en (exp (τ • (∑ c, -(3 / 4) • Tc E c + ∑ c, -(21 / 40) • Tc F c)) *ᵥ x) ^ 2; have c := Real.exp (558 * ↑(Fintype.card (Cell L)) * τ ^ 2 * τ); p ≤ c * q ∧ q ≤ c * p
  have p := And.intro (tr_mono (Real.exp_nonneg _) (fun x => (t x).1) (2 ^ k - 1)) (tr_mono (Real.exp_nonneg _) (fun x => (t x).2) (2 ^ k - 1))
  have H : ∑ c, -(3 / 4 : ℝ) • Tc E c + ∑ c, -(21 / 40 : ℝ) • Tc F c = -hamiltonian L := by
    have e (p q) : exchange L p q = (1 / 2 : ℝ) • pm (Equiv.swap p q) - (1 / 4 : ℝ) • pm id := by ext; /-> i✝ j✝ : Config L  ⊢ exchange L p q i✝ j✝ = ((1 / 2) • pm ⇑(Equiv.swap p q) - (1 / 4) • pm id) i✝ j✝ -/ simp [exchange, pm, kd]
    rw [hamiltonian, ← sum_neg_distrib, ← sum_add_distrib]; scongr c
    --> c : Cell L;  hc : c ∈ univ
    --> ⊢ -(3 / 4) • Tc E c + -(21 / 40) • Tc F c = -(triangle L (c, 0) (c, 1) (c, 2) + (7 / 10) • triangle L (c, 0) (c - (1, 0), 1) (c - (0, 1), 2))
    simp [triangle, e, Tc, triM, Fin.sum_univ_three, E, F, shear, pm_id]; module
  have HT : (-hamiltonian L)ᵀ = -hamiltonian L := by rw [← H]; /-> ⊢ (∑ c, -(3 / 4) • Tc E c + ∑ c, -(21 / 40) • Tc F c)ᵀ = ∑ c, -(3 / 4) • Tc E c + ∑ c, -(21 / 40) • Tc F c -/ simp [transpose_sum, s]
  have q := hubbard (avg_tri (aa 0)) (avg_tri (aa 1)) E F (k + 1)
  --> q : trace (iter ((lay E fun x => 1 - (3 * aa 0 ^ 2) • triM id) * lay F fun x => 1 - (3 * aa 1 ^ 2) • triM id) (k + 1)) * (rc (k + 1) ^ 4) ^ Fintype.card (Cell L) = (2 * rc (k + 1) ^ 2) ^ Fintype.card (Site L) * ∑ ω, ∑ η, ∏ p, ker false (aa 0) (aa 1) (k + 1) (ω (E.symm p).1) (η (F.symm p).1)
  have N : Fintype.card (Cell L) = L ^ 2 := by simp [sq]
  have r := rc_pos (k + 1)
  --> r : 0 < rc (k + 1)
  replace q := mul_right_cancel₀ (c := 8 ^ L ^ 2 * Zcl L (k + 1)) (by positivity) (q.trans (by
    --> ⊢ (2 * rc (k + 1) ^ 2) ^ Fintype.card (Site L) * ∑ ω, ∑ η, ∏ p, ker false (aa 0) (aa 1) (k + 1) (ω (E.symm p).1) (η (F.symm p).1) = 8 ^ L ^ 2 * Zcl L (k + 1) * (rc (k + 1) ^ 4) ^ Fintype.card (Cell L)
    simp only [Zcl, prod_mul_distrib, ← mul_sum, Fintype.prod_prod_type (α₂ := Fin 3), prod_const, card_univ, Fintype.card_prod _ (Fin 3), N]
    --> ⊢ (2 * rc (k + 1) ^ 2) ^ (L ^ 2 * Fintype.card (Fin 3)) * ∑ x, ∑ x_1, ∏ x_2, ∏ y, ker false (aa 0) (aa 1) (k + 1) (x (E.symm (x_2, y)).1) (x_1 (F.symm (x_2, y)).1) = 8 ^ L ^ 2 * ((rc (k + 1) ^ 2) ^ L ^ 2 * ∑ i, ∑ i_1, ∏ x, ∏ i_2, ker false (aa 0) (aa 1) (k + 1) (i x) (i_1 (x + ![0, (1, 0), (0, 1)] i_2))) * (rc (k + 1) ^ 4) ^ L ^ 2
    simp [E, F, shear, pow_mul']; /-> ⊢ ((2 * rc (k + 1) ^ 2) ^ 3) ^ L ^ 2 * ∑ x, ∑ x_1, ∏ x_2, ∏ y, ker false (aa 0) (aa 1) (k + 1) (x x_2) (x_1 (x_2 + ![0, (1, 0), (0, 1)] y)) = 8 ^ L ^ 2 * ((rc (k + 1) ^ 2) ^ L ^ 2 * ∑ x, ∑ x_1, ∏ x_2, ∏ x_3, ker false (aa 0) (aa 1) (k + 1) (x x_2) (x_1 (x_2 + ![0, (1, 0), (0, 1)] x_3))) * (rc (k + 1) ^ 4) ^ L ^ 2 -/ ring))
  --> q : … = 8 ^ L ^ 2 * Zcl L (k + 1)
  have V : exp (τ • ∑ c, -(21 / 40 : ℝ) • Tc F c) * exp (τ • ∑ c, -(3 / 4 : ℝ) • Tc E c) =
      (exp (∑ c, -(τ * (3 / 4)) • Tc E c) * exp (∑ c, -(τ * (21 / 40)) • Tc F c))ᵀ := by
    simp only [transpose_mul, ← exp_transpose, transpose_sum, transpose_smul, s, smul_sum, smul_smul, mul_neg]
  have Z : trace (((exp (τ • -hamiltonian L))ᵀ * exp (τ • -hamiltonian L)) ^ 2 ^ k) = partition L := by
    rw [← exp_transpose, transpose_smul, HT, ← sq, ← Matrix.exp_nsmul, ← Matrix.exp_nsmul, partition]; congr 2
    --> ⊢ 2 ^ k • 2 • τ • -hamiltonian L = (-3 / 2) • hamiltonian L
    match_scalars; /-> ⊢ 2 ^ k * (2 * (τ * -1)) = -3 / 2 * 1 -/ norm_num [hk, hτ]
  rw [iter_succ] at q
  --> q : trace ((… * ((lay E fun x => 1 - (3 * aa 0 ^ 2) • triM id) * lay F fun x => 1 - (3 * aa 1 ^ 2) • triM id)ᵀ) ^ 2 ^ k) = 8 ^ L ^ 2 * Zcl L (k + 1)
  rw [Nat.sub_add_cancel Nat.one_le_two_pow, H, Z, V, exp_Tc, exp_Tc, a1, b1, transpose_transpose, smul_mul_smul, transpose_smul,
    smul_mul_smul, smul_pow, trace_smul, q, N, smul_eq_mul] at p
  have z : 0 < partition L := pos_of_mul_pos_right (lt_of_lt_of_le (by positivity) p.1) (by positivity)
  replace p := And.intro (Real.log_le_log (by positivity) p.1) (Real.log_le_log z p.2)
  simp (disch := positivity) only [Real.log_mul, Real.log_pow, Real.log_exp] at p
  push_cast [hk] at p
  rw [a2, b2, abs_le]; subst hτ; constructor <;> linarith [p.1, p.2, sq_nonneg (L : ℝ)]
end K

end
end

section -- K.Main




/-! The classical model as a network, and the limit. -/
noncomputable section
namespace K
open Finset Matrix Problem
open Numerics hiding sq neg_eq
def path0 : Pa := Classical.ofNonempty
def Wm (A : ℕ) : Mat Pa (Ix (kr A)) := if A = 0 then of fun y _ => kd y path0 else Eb 0 (rg 0 Nn) * lift _ _ idm
variable [HF] {A C : ℕ}
def sqF (s C : ℕ) : Mat Pa Pa := if ty C = 0 then Fb s (kr (fm C)) * (Wm (fm C))ᵀ else sqc s C
def vac0 : Ix (kr 0) := ⟨0, 0, by simp [HF.cuts], by simp⟩
theorem Wm_iso (h : A < MA) : (Wm A)ᵀ * Wm A = 1 := by
  rw [Wm]; split_ifs with e
  --> e : A = 0  ⊢ ((of fun y x => kd y path0)ᵀ * of fun y x => kd y path0) = 1
  · subst e; have := kr0_sub; ext; /-> h : 0 < MA;  this : Subsingleton (Ix (kr 0));  i✝ j✝ : Ix (kr 0)  ⊢ ((of fun y x => kd y path0)ᵀ * of fun y x => kd y path0) i✝ j✝ = 1 i✝ j✝ -/ simp [mul_apply, kd, one_apply, eq_iff_true_of_subsingleton]
  --> e : ¬A = 0
  --> ⊢ (Eb 0 (rg 0 Nn) * lift (rg 0 Nn) (kr A) idm)ᵀ * (Eb 0 (rg 0 Nn) * lift (rg 0 Nn) (kr A) idm) = 1
  · mats (asc (EE 0 Nn_le.1)) lift_idT (lift_sel (kr_sub h)) lift_one
theorem sqF_code (s) [Sd s] (h : C < MC) : ∃ X, op X ≤ 1 ∧ sqF s C = (code s C).M * X := by
  by_cases t : ty C = 0
  --> t : ty C = 0
  · rw [code0 s ⟨t, rfl⟩]; /-> ⊢ ∃ X, op X ≤ 1 ∧ sqF s C = { ι := Ix (kr (fm C)), fin := ixFin (kr (fm C)), M := Fb s (kr (fm C)) }.M * X -/ exact ⟨_, (op_T _).trans_le (op_iso (Wm_iso (by cod h))), if_pos t⟩
  --> t : ¬ty C = 0
  · rw [code, if_neg t]; /-> ⊢ ∃ X, op X ≤ 1 ∧ sqF s C = { ι := Om LL, fin := omFin LL, M := sqc s C }.M * X -/ exact ⟨(1 : Mat Pa Pa), op_one, by simp [sqF, t]⟩
theorem sqF_zero (s) : sqF s 0 = Fb s (kr 0) * (Wm 0)ᵀ := by rw [sqF, if_pos (by cod), show fm 0 = 0 by cod]
theorem sqF_dec (s) [Sd s] : ∃ D : ℕ → Mat Pa Pa, KK s = ∑ m ∈ range (MA + 1), D m ∧
    ∀ c < MC, sqF s c * (sqF (1 - s) (opp c))ᵀ = ∑ m ∈ range (MA + 1), (Numerics.mem c m : ℝ) • D m := by
  let f (m) := if m ≤ MA then Km s (kO m) else 0
  have e (n) (h : n ≤ MA) : Km s (kO n) = ∑ m ∈ range (MA + 1), if n ≤ m then f m - f (m + 1) else 0 :=
    .trans (by simp [f, h]) ((sum_range_sub' (fun m => f (max m n)) (MA + 1)).symm.trans (by scongr m; /-> n : ℕ;  h : n ≤ MA;  m : ℕ;  hm : m < MA + 1  ⊢ f (max m n) - f (max (m + 1) n) = if n ≤ m then f m - f (m + 1) else 0 -/ grind))
  refine ⟨fun m => f m - f (m + 1), .trans (by rw [kO_0]; simp [Km, Fb, Yb, Matrix.mul_assoc, asc (show lift al (rg 0 0) (CF s) * (lift al _ (CF (1 - s)))ᵀ = 0 by
    rw [lift_T, lift_mul]; ext; simp [lift, mm, sum_rg])]) ((e 0 (by simp)).trans (by simp)), fun c h => ?_⟩
  --> c : ℕ;  h : c < MC
  --> ⊢ sqF s c * (sqF (1 - s) (opp c))ᵀ = ∑ m ∈ range (MA + 1), ↑(mem c m) • (fun m => f m - f (m + 1)) m
  by_cases t : ty c = 0
  --> t : ty c = 0
  · obtain ⟨A, a, rfl, x, y⟩ : ∃ A < MA, c = 4 * A ∧ opp c = c ∧ fm c = A := ⟨c / 4, by rw [opp_eq]; /-> ⊢ c / 4 < MA ∧ c = 4 * (c / 4) ∧ (if c % 4 = 1 then c + 2 else if c % 4 = 3 then c - 2 else c) = c ∧ fm c = c / 4 -/ cod h t⟩
    --> ⊢ sqF s (4 * A) * (sqF (1 - s) (opp (4 * A)))ᵀ = ∑ m ∈ range (MA + 1), ↑(mem (4 * A) m) • (fun m => f m - f (m + 1)) m
    rw [x, sqF, sqF, y]; /-> ⊢ (if ty (4 * A) = 0 then Fb s (kr A) * (Wm A)ᵀ else sqc s (4 * A)) * (if ty (4 * A) = 0 then Fb (1 - s) (kr A) * (Wm A)ᵀ else sqc (1 - s) (4 * A))ᵀ = … -/ mats t (asc (Wm_iso a)) Numerics.mem_eq a a.le f (Km_succ s A)
  --> t : ¬ty c = 0
  refine .trans ?_ ((e _ (lv_le c)).trans ?_)
  --> ⊢ sqF s c * (sqF (1 - s) (opp c))ᵀ = Km s (kO (lv c))
  · obtain ⟨x, y⟩ : lv (opp c) = lv c ∧ ty (opp c) = 4 - ty c := by rw [opp_eq]; /-> ⊢ lv (if c % 4 = 1 then c + 2 else if c % 4 = 3 then c - 2 else c) = lv c ∧ ty (if c % 4 = 1 then c + 2 else if c % 4 = 3 then c - 2 else c) = 4 - ty c -/ cod h t
    rcases ty_cases c with t | t | t | t; contradiction; /-> t : ty c = 1 -/ all_goals simp [sqF, sqc, x, y, t, Rm_spec, KP, PK, lv_Nn]
  --> ⊢ (∑ m ∈ range (MA + 1), if lv c ≤ m then f m - f (m + 1) else 0) = …
  · scongr m; simp [Numerics.mem_eq]; /-> m : ℕ;  hm : m < MA + 1  ⊢ (if lv c ≤ m then f m - f (m + 1) else 0) = if c = 4 * m ∨ ¬c % 4 = 0 ∧ c < 4 * m then f m - f (m + 1) else 0 -/ exact if_congr (by cod h t) rfl rfl
theorem toNat_not (b : Bool) : (!b).toNat = 1 - b.toNat := by cases b <;> rfl
def trueNet : Net Pa := ⟨(KK ·.toNat), (sqF ·.toNat), path0, fun s => by simp only [toNat_not]; /-> ⊢ ∀ (a b : Pa), KK (1 - s.toNat) a b = KK s.toNat b a -/ exact congrFun₂ (KK_T _).symm,
  fun s => by simp only [toNat_not]; exact sqF_dec _, by simp +contextual [sqF_zero, Wm, mul_apply, kd]⟩
theorem blk_le (T b o) {k : Fin 3 → ℕ} (h : ∀ i, k i < MC) :
    tn o (trueNet.blk T b k) ≤ tn o (ap T (code b.toNat (k 0)).M (code b.toNat (k 1)).M (code b.toNat (k 2)).M) := by
  choose X a e using fun i => sqF_code b.toNat (h i)
  --> X : (i : Fin 3) → Mat (code b.toNat (k i)).ι Pa;  a : ∀ (i : Fin 3), op (X i) ≤ 1
  --> e : ∀ (i : Fin 3), sqF b.toNat (k i) = (code b.toNat (k i)).M * X i
  simpa only [ap_ap, ← e] using! tn_ap o (ap T (code _ _).M (code _ _).M (code _ _).M) (a 0) (a 1) (a 2)
theorem blk_dl (b k) (h : ∀ i, k i < MC) : hs (trueNet.blk (UT b.toNat) b k - trueNet.blk (VT b.toNat) b k) ≤ Net.wf (dl b.toNat) k := by
  rw [Net.blk, Net.blk, ← ap_sub]; /-> ⊢ hs (ap (UT b.toNat - VT b.toNat) (trueNet.F b (k 0)) (trueNet.F b (k 1)) (trueNet.F b (k 2))) ≤ Net.wf (dl b.toNat) k -/ exact (blk_le _ b 3 h).trans (tf_le (k := 2) _ (by simp) (h 0) (h 1) (h 2))
def XA (k : ℕ) := if k < 2 then UT k else VT (k - 13)
theorem XA_eq (b : Bool) : XA b.toNat = UT b.toNat ∧ XA (b.toNat + 13) = VT b.toNat := ⟨if_pos b.toNat_lt, if_neg (by omega)⟩
theorem XA_good (b : Bool) (k : ℕ) (h : k = b.toNat ∨ k = b.toNat + 13) : trueNet.Good1 0 (XA k) b ∧ trueNet.Sat (XA k) b k := by
  have t : trueNet.Sat (XA k) b k := fun o c m => (blk_le _ _ _ m).trans <| by
    --> o : ℕ;  c : Fin 3 → ℕ;  m : ∀ (i : Fin 3), c i < MC
    --> ⊢ tn o (ap (XA k) (code b.toNat (c 0)).M (code b.toNat (c 1)).M (code b.toNat (c 2)).M) ≤ bn k o (c 0) (c 1) (c 2)
    rcases h with rfl | rfl <;> simp only [XA_eq] <;> [grw [UT_le _ _ (m 0) (m 1) (m 2)]; grw [VT_le _ _ (m 0) (m 1) (m 2)]] <;> cases b <;> simp [bn_eq, bn0_eq, m]
  have p : 0 < MA := two_pos.trans_le HF.consts.2.1
  have v : trueNet.blk (VT b.toNat) b 0 = trueNet.triv := by
    change ap _ (sqF _ 0) (sqF _ 0) (sqF _ 0) = _; rw [sqF_zero, ← ap_ap, VT_atoms _ p p p]; have := kr0_sub
    --> this : Subsingleton (Ix (kr 0))  ⊢ ap (tsh b.toNat 0 0 0) (Wm 0)ᵀ (Wm 0)ᵀ (Wm 0)ᵀ = trueNet.triv
    exact ap_triv (o := vac0) _ (fun _ _ => (if_pos (this.1 ..)).symm) (by simp [tsh, liftT, vac0, HF.cuts, zO_eq 0, cg_zero (j := 0) (by simp) one_pos one_pos, HF.tens.2 _ (b.toNat_lt.trans (by simp))])
  refine ⟨⟨fun o c m => (t o c m).trans ?_, ?_⟩, t⟩
  --> o : ℕ;  c : Fin 3 → ℕ;  m : ∀ (i : Fin 3), c i < MC
  --> ⊢ bn k o (c 0) (c 1) (c 2) ≤ bn (10 + 0) o (c 0) (c 1) (c 2)
  · rw [bn_eq, bn_eq]; refine max_le_max le_rfl ?_; rcases h with rfl | rfl <;> cases b <;> simp [m]
  --> ⊢ hs (trueNet.blk (XA k) b 0 - trueNet.triv) ≤ max (dl 0 0 0 0) (dl 1 0 0 0)
  rcases h with rfl | rfl <;> simp only [XA_eq, ← v, sub_self]
  --> t : trueNet.Sat (XA b.toNat) b b.toNat
  --> ⊢ hs (trueNet.blk (UT b.toNat) b 0 - trueNet.blk (VT b.toNat) b 0) ≤ max (dl 0 0 0 0) (dl 1 0 0 0)
  exacts [(blk_dl b 0 fun _ => MC_mul p).trans (by cases b <;> simp [Net.wf]), (sn_zero 2).trans_le dl_pos]

theorem close (L) [NeZero L] (h : 32 ≤ L) : |(partition L).log - L ^ 2 * Numerics.val| ≤ L ^ 2 * (err + 1 / 10 ^ 12) + L * (2080 + 64 * zz.log) := by
  have a := stageA h XA_good (by simpa only [XA_eq] using blk_dl); have b := finZip.stageB h
  --> a : |Real.log (trueNet.Z (fun v => XA v.1.toNat) univ) - Real.log (trueNet.Z (fun v => XA (v.1.toNat + 13)) univ)| ≤ ↑L ^ 2 * |(dia 2 + dia 3) / (1 - eta 0)| + ↑L * 1040
  --> b : |Real.log (finNet.Z (fun v => XT (kt (if 2 + v.1.toNat < 8 then 2 + v.1.toNat else 2))) univ) - ↑L ^ 2 * Real.log zz| ≤ ↑L ^ 2 * |dia 4 / (1 - eta 1) ^ 6| + ↑L * (1040 + 64 * Real.log zz)
  have p := Z_pos (roomy h two_pos (fun v => (XA_good v.1 _ (.inl rfl)).1) 0 (by simp)) two_pos (fun v => (XA_good v.1 _ (.inl rfl)).1) univ
  --> p : 0 < trueNet.Z (fun v => XA v.1.toNat) univ
  have g := trueNet.Z_gauge (C := Cell L) finNet (XT ·.toNat) (fun b => Yb (1 - b.toNat) zr) (fun _ => Chi) (by
    --> ⊢ (Yb (1 - false.toNat) zr)ᵀ * (trueNet.K false * Yb (1 - true.toNat) zr) = Chiᵀ * (finNet.K false * Chi)
    have e := bio 0 le_rfl (u := rg 0 Nn); rw [sw_id _ (rg_sub.2 Nn_le.1), lift_one] at e
    --> e : (Fb (1 - 0) (rg 0 Nn))ᵀ * Yb 0 (rg 0 Nn) = 1
    simpa [trueNet, finNet, Y_zr, Chi_sq, Fb, Matrix.mul_assoc, Sel_gram] using congr(Selᵀ * $e * Sel))
  --> g : trueNet.Z (fun v => ap (XT v.1.toNat) (Yb (1 - v.1.toNat) zr)ᵀ (Yb (1 - v.1.toNat) zr)ᵀ (Yb (1 - v.1.toNat) zr)ᵀ) univ = finNet.Z (fun v => ap (XT v.1.toNat) Chiᵀ Chiᵀ Chiᵀ) univ
  have s := trueNet.Z_spin (C := Cell L) (UT ·.toNat) (fun b _ => rc LL / zeta b.toNat) (fun _ _ => (1 : Mat Pa Pa)) fun b a => by
    --> b : Bool;  a : Fin 3 → Pa  ⊢ tf (UT b.toNat) a = ∑ x, rc LL / zeta b.toNat * ∏ i, 1 (a i) x
    simp [tf, UT, kh, Fin.prod_univ_three, one_apply, inv_mul_eq_div]; /-> ⊢ (if a 0 = a 2 then if a 0 = a 1 then rc LL / zeta b.toNat else 0 else 0) = if a 1 = a 2 then if a 0 = a 2 then rc LL / zeta b.toNat else 0 else 0 -/ by_cases e : a 0 = a 2 <;> simp [e, eq_comm]
  --> s : trueNet.Z (fun v => UT v.1.toNat) univ = ∑ x, (∏ v, rc LL / zeta v.1.toNat) * ∏ i, ∏ c, (1ᵀ * (trueNet.K false * 1)) (x (false, c)) (x (true, c + Lat.d i))
  have z0 := zeta_pos 0; have z1 := zeta_pos 1
  --> z0 : 0 < zeta 0;  z1 : 0 < zeta 1
  have z : Zcl L LL = (zeta 0 * zeta 1) ^ L ^ 2 * trueNet.Z (fun v : Bool × Cell L => UT v.1.toNat) univ := by
    rw [s, mul_sum, Zcl, ← Fintype.sum_prod_type']
    --> ⊢ ∑ x, ∏ c, rc LL ^ 2 * ∏ i, ker false (aa 0) (aa 1) LL (x.1 c) (x.2 (c + ![0, (1, 0), (0, 1)] i)) = ∑ i, (zeta 0 * zeta 1) ^ L ^ 2 * ((∏ v, rc LL / zeta v.1.toNat) * ∏ i_1, ∏ c, (1ᵀ * (trueNet.K false * 1)) (i (false, c)) (i (true, c + Lat.d i_1)))
    refine (Fintype.sum_equiv ((Equiv.curry Bool (Cell L) Pa).trans (.boolArrowEquivProd _)) _ _ fun x => ?_).symm
    --> x : Bool × Cell L → Pa
    --> ⊢ (zeta 0 * zeta 1) ^ L ^ 2 * ((∏ v, rc LL / zeta v.1.toNat) * ∏ i, ∏ c, (1ᵀ * (trueNet.K false * 1)) (x (false, c)) (x (true, c + Lat.d i))) = ∏ c, rc LL ^ 2 * ∏ i, ker false (aa 0) (aa 1) LL ((((Equiv.curry Bool (Cell L) Pa).trans (Equiv.boolArrowEquivProd (Cell L → Pa))) x).1 c) ((((Equiv.curry Bool (Cell L) Pa).trans (Equiv.boolArrowEquivProd (Cell L → Pa))) x).2 (c + ![0, (1, 0), (0, 1)] i))
    rw [prod_comm, prod_mul_distrib, ← mul_assoc]; congr 1
    --> ⊢ (zeta 0 * zeta 1) ^ L ^ 2 * ∏ v, rc LL / zeta v.1.toNat = ∏ x, rc LL ^ 2
    · simp [Fintype.prod_prod_type, ← sq, div_pow]; field_simp; /-> ⊢ (zeta 0 * zeta 1) ^ L ^ 2 * rc LL ^ (2 * L ^ 2) = zeta 1 ^ L ^ 2 * zeta 0 ^ L ^ 2 * (rc LL ^ 2) ^ L ^ 2 -/ ring
    --> ⊢ ∏ y, ∏ x_1, (1ᵀ * (trueNet.K false * 1)) (x (false, y)) (x (true, y + Lat.d x_1)) = ∏ x_1, ∏ i, ker false (aa 0) (aa 1) LL (… x_1) (… (x_1 + ![0, (1, 0), (0, 1)] i))
    · simp [trueNet, KK, lat_d]
  simp only [XA_eq] at a p; unfold VT at a; simp only [Chi_sq, XT_chi (Bool.toNat_lt _)] at g
  --> a : |Real.log (trueNet.Z (fun v => UT v.1.toNat) univ) - Real.log (trueNet.Z (fun v => ap (XT v.1.toNat) (Yb (1 - v.1.toNat) zr)ᵀ (Yb (1 - v.1.toNat) zr)ᵀ (Yb (1 - v.1.toNat) zr)ᵀ) univ)| ≤ …
  --> p : 0 < trueNet.Z (fun v => UT v.1.toNat) univ;  g : … = finNet.Z (fun v => XT v.1.toNat) univ
  simp only [(by decide : ∀ b : Bool, kt (if 2 + b.toNat < 8 then 2 + b.toNat else 2) = b.toNat), ← g] at b
  --> b : |Real.log (trueNet.Z (fun v => ap (XT v.1.toNat) (Yb (1 - v.1.toNat) zr)ᵀ (Yb (1 - v.1.toNat) zr)ᵀ (Yb (1 - v.1.toNat) zr)ᵀ) univ) - ↑L ^ 2 * Real.log zz| ≤ …
  have q := quantum L LL_eq (by rw [z]; /-> ⊢ 0 < (zeta 0 * zeta 1) ^ L ^ 2 * trueNet.Z (fun v => UT v.1.toNat) univ -/ positivity)
  --> q : |Real.log (partition L) - (↑L ^ 2 * (Real.log 8 + lcosh 0 + lcosh 1) + Real.log (Zcl L LL))| ≤ ↑L ^ 2 / 10 ^ 12
  rw [z, Real.log_mul (by positivity) p.ne', Real.log_pow, Real.log_mul z0.ne' z1.ne'] at q
  --> q : |Real.log (partition L) - (… + (↑(L ^ 2) * (Real.log (zeta 0) + Real.log (zeta 1)) + Real.log (trueNet.Z (fun v => UT v.1.toNat) univ)))| ≤ ↑L ^ 2 / 10 ^ 12
  rw [Numerics.val_eq, err_eq]; clear * - a b q; push_cast at *; rw [abs_le] at *; constructor <;> linarith
open Filter in
theorem value_mem : Numerics.val - err - 1 / 10 ^ 12 ≤ value ∧ value ≤ Numerics.val + err + 1 / 10 ^ 12 := by
  have t (ε) (h : 0 < ε) : ∀ᶠ n : ℕ in atTop, (partition (n + 1)).log / (n + 1) ^ 2 ∈ Set.Icc (Numerics.val - err - 1 / 10 ^ 12 - ε) (Numerics.val + err + 1 / 10 ^ 12 + ε) := by
    filter_upwards [eventually_ge_atTop 32, tendsto_natCast_atTop_atTop.eventually_ge_atTop ((2080 + 64 * zz.log) / ε)] with n a b
    --> n : ℕ;  a : 32 ≤ n;  b : (2080 + 64 * Real.log zz) / ε ≤ ↑n
    have c := abs_le.1 (close (n + 1) a.step); rw [div_le_iff₀ h] at b; have : (0 : ℝ) < n + 1 := by positivity
    --> b : 2080 + 64 * Real.log zz ≤ ↑n * ε
    --> c : -(↑(n + 1) ^ 2 * (err + 1 / 10 ^ 12) + ↑(n + 1) * (2080 + 64 * Real.log zz)) ≤ Real.log (partition (n + 1)) - ↑(n + 1) ^ 2 * Numerics.val ∧ Real.log (partition (n + 1)) - ↑(n + 1) ^ 2 * Numerics.val ≤ ↑(n + 1) ^ 2 * (err + 1 / 10 ^ 12) + ↑(n + 1) * (2080 + 64 * Real.log zz)
    rw [Set.mem_Icc, le_div_iff₀ (by positivity), div_le_iff₀ (by positivity)]; push_cast at c; /-> c : -((↑n + 1) ^ 2 * (err + 1 / 10 ^ 12) + (↑n + 1) * (2080 + 64 * Real.log zz)) ≤ Real.log (partition (n + 1)) - (↑n + 1) ^ 2 * Numerics.val ∧ Real.log (partition (n + 1)) - (↑n + 1) ^ 2 * Numerics.val ≤ (↑n + 1) ^ 2 * (err + 1 / 10 ^ 12) + (↑n + 1) * (2080 + 64 * Real.log zz)  ⊢ … * (↑n + 1) ^ 2 ≤ Real.log (partition (n + 1)) ∧ Real.log (partition (n + 1)) ≤ … * (↑n + 1) ^ 2 -/ constructor <;> nlinarith [c.1, c.2]
  exact ⟨le_of_forall_sub_le fun ε h => le_limsup_of_frequently_le ((t ε h).mono fun _ => (·.1)).frequently ⟨_, (t ε h).mono fun _ => (·.2)⟩,
    le_of_forall_pos_le_add fun ε h => limsup_le_of_le (isCoboundedUnder_le_of_eventually_le _ ((t ε h).mono fun _ => (·.1))) ((t ε h).mono fun _ => (·.2))⟩
end K

end
end

section -- K.Final

theorem main : Facts → Lower (2.836342380499625) :=
  fun h => by have := HF.mk h; have a := K.value_mem; have b := HF.result; unfold Lower; push_cast at b; /-> this : HF;  a : Numerics.val - Numerics.err - 1 / 10 ^ 12 ≤ value ∧ value ≤ Numerics.val + Numerics.err + 1 / 10 ^ 12;  b : 2836342380499625 / 1000000000000000 ≤ Numerics.val - Numerics.err - 1 / 1000000000000 ∧ Numerics.val + Numerics.err + 1 / 1000000000000 ≤ 2836342406056699 / 1000000000000000  ⊢ 2.836342380499625 ≤ value -/ linarith only [a.1, a.2, b.1, b.2]

end
```

## Numerical facts for the upper bound

The proof assumes some finite numerical facts, as the proposition `Facts`, with their definitions in the namespace `Numerics`. They were checked in ball arithmetic by a generated program, which isn't shown.

## Proof for the upper bound

What is the same as in the lower bound's proof, or nearly so, is left out.

```lean
-- Left out here: 2683 repetitive declarations (pull0, pull1, pull2, …, value_mem).
section

theorem main : Facts → Upper (2.836342406056699) :=
  fun h => by have := HF.mk h; have a := K.value_mem; have b := HF.result; unfold Upper; push_cast at b; /-> this : HF;  a : Numerics.val - Numerics.err - 1 / 10 ^ 12 ≤ value ∧ value ≤ Numerics.val + Numerics.err + 1 / 10 ^ 12;  b : 2836342380499625 / 1000000000000000 ≤ Numerics.val - Numerics.err - 1 / 1000000000000 ∧ Numerics.val + Numerics.err + 1 / 1000000000000 ≤ 2836342406056699 / 1000000000000000  ⊢ value ≤ 2.836342406056699 -/ linarith only [a.1, a.2, b.1, b.2]

end
```
